# Energy of the molecule C₄H₁₀BN (SMILES BC(=CC)NC): bounds proved in Lean

## Problem

I want rigorous lower and upper bounds on the ground-state energy of the molecule C₄H₁₀BN (SMILES BC(=CC)NC), in hartree. It has 46 electrons, whose total spin is free. The Hamiltonian is the nonrelativistic Coulomb one, with fixed point nuclei, and the energy includes their repulsion. The Lean file below gives their positions in bohr.

## Result

The exact value is between -247.23633 and -236.98136. The bounds differ by 4.1% of the size of the lower one.

## The claim in Lean 4

```lean
import Mathlib

open MeasureTheory

abbrev Space := EuclideanSpace ℝ (Fin 3)

/-- `N` quantum particles: their masses, their potential energy, and a condition on their wave function. -/
structure Particles (N : ℕ) where
  mass : Fin N → ℝ
  potential : (Fin N → Space) → ℝ
  Allowed : ((Fin N → Space) → ℝ) → Prop

def Particles.IsState {N : ℕ} (S : Particles N) (ψ : (Fin N → Space) → ℝ) : Prop :=
  ContDiff ℝ (⊤ : ℕ∞) ψ ∧ HasCompactSupport ψ ∧ S.Allowed ψ ∧ ∫ x, ψ x ^ 2 = 1

noncomputable def kinetic {N : ℕ} (mass : Fin N → ℝ) (ψ : (Fin N → Space) → ℝ)
    (x : Fin N → Space) : ℝ :=
  ∑ i, ∑ k, fderiv ℝ ψ x (Pi.single i (EuclideanSpace.single k 1)) ^ 2 / (2 * mass i)

noncomputable def Particles.energy {N : ℕ} (S : Particles N) (ψ : (Fin N → Space) → ℝ) : ℝ :=
  ∫ x, (kinetic S.mass ψ x + S.potential x * ψ x ^ 2)

noncomputable def Particles.groundEnergy {N : ℕ} (S : Particles N) : ℝ :=
  sInf (S.energy '' {ψ | S.IsState ψ})

/-- The Pauli principle for electrons, of which the first `up` have spin up and the rest spin down. -/
def Pauli {N : ℕ} (up : ℕ) (ψ : (Fin N → Space) → ℝ) : Prop :=
  ∀ i j : Fin N, i ≠ j → (i.val < up ↔ j.val < up) → ∀ x, ψ (x ∘ Equiv.swap i j) = -ψ x

/-- The Coulomb energy of electrons at `x`, among nuclei given as (charge, position). -/
noncomputable def coulomb {N : ℕ} (nuclei : List (ℝ × Space)) (x : Fin N → Space) : ℝ :=
  ∑ i, ((∑ j ∈ Finset.Iio i, 1 / ‖x i - x j‖) - (nuclei.map fun n => n.1 / ‖x i - n.2‖).sum)

/-- The Coulomb repulsion of the nuclei, with each pair counted once. -/
noncomputable def nuclearRepulsion : List (ℝ × Space) → ℝ
  | [] => 0
  | n :: rest => (rest.map fun m => n.1 * m.1 / ‖n.2 - m.2‖).sum + nuclearRepulsion rest

/-- `N` electrons, `up` of them with spin up, among fixed nuclei. -/
noncomputable def molecule (N up : ℕ) (nuclei : List (ℝ × Space)) : Particles N where
  mass _ := 1
  potential x := coulomb nuclei x + nuclearRepulsion nuclei
  Allowed := Pauli up

/-- The same particles, with a further condition on their wave function. -/
def Particles.restrict {N : ℕ} (S : Particles N) (P : ((Fin N → Space) → ℝ) → Prop) : Particles N :=
  { S with Allowed := fun ψ => S.Allowed ψ ∧ P ψ }

/-- The same particles, with `V` added to their potential energy. -/
def Particles.perturb {N : ℕ} (S : Particles N) (V : (Fin N → Space) → ℝ) : Particles N :=
  { S with potential := fun x => S.potential x + V x }

/-- The energy levels, by the min-max principle. They are counted from 0, with multiplicity. -/
noncomputable def Particles.level {N : ℕ} (S : Particles N) (k : ℕ) : ℝ :=
  sInf {E | ∃ ψ : Fin (k + 1) → (Fin N → Space) → ℝ, ∀ c : Fin (k + 1) → ℝ, ∑ a, c a ^ 2 = 1 →
    S.IsState (∑ a, c a • ψ a) ∧ S.energy (∑ a, c a • ψ a) ≤ E}

noncomputable def mean {N : ℕ} (f ψ : (Fin N → Space) → ℝ) : ℝ :=
  ∫ x, f x * ψ x ^ 2

/-- The value of `A` in the ground state, or its least value if there are several: the lower limit of
`A ψ` as the energy of `ψ` tends to the lowest. -/
noncomputable def Particles.groundValue {N : ℕ} (S : Particles N) (A : ((Fin N → Space) → ℝ) → ℝ) : ℝ :=
  sSup {a | ∃ ε > 0, ∀ ψ, S.IsState ψ → S.energy ψ ≤ S.groundEnergy + ε → a ≤ A ψ}

noncomputable def nuclei : List (ℝ × Space) :=
  [(5, !₂[0.202, 2.831, -3.196]), (6, !₂[-0.08, 1.016, -0.94]), (6, !₂[0.281, 1.885, 1.443]),
   (6, !₂[-0.248, 0.513, 3.845]), (7, !₂[-0.947, -1.483, -1.341]), (6, !₂[0.636, -3.581, -0.57]),
   (1, !₂[1.018, 4.86, -2.891]), (1, !₂[-0.41, 2.192, -5.227]), (1, !₂[0.971, 3.794, 1.654]),
   (1, !₂[-1.615, -0.99, 3.535]), (1, !₂[-0.994, 1.826, 5.244]), (1, !₂[1.476, -0.305, 4.635]),
   (1, !₂[-1.475, -1.713, -3.167]), (1, !₂[-0.478, -5.314, -0.65]), (1, !₂[1.297, -3.312, 1.354]),
   (1, !₂[2.302, -3.818, -1.79])]

noncomputable def quantity : ℝ :=
  (molecule 46 23 nuclei).groundEnergy

def Claim (bound : ℝ) : Prop :=
  bound ≤ quantity
```

## Numerical facts

These assertions were checked in ball arithmetic. The proof assumes them, as the proposition `Facts` about exact real numbers, with their definitions in the namespace `Numerics`. A body of `...` stands for an array in the certificate.

```python
bits = 128
def sz(i0: Nat) -> Nat: ...
def par(i0: Nat) -> Real: ...
def sa(i0: Nat) -> Real: ...
def sc(i0: Nat) -> Nat: ...
def sL(i0: Nat) -> Nat: ...
def fs(i0: Nat) -> Nat: ...
def fp(i0: Nat, i1: Nat) -> Nat: ...
def fi(i0: Nat, i1: Nat) -> Nat: ...
def ish(i0: Nat) -> Nat: ...
def ipw(i0: Nat) -> Nat: ...
def cdat(i0: Nat, i1: Nat) -> Real: ...
def tx(i0: Nat) -> Nat: ...
def ty(i0: Nat) -> Nat: ...
def tz(i0: Nat) -> Nat: ...
n = sz(0)
nu = sz(1)
nv = sz(2)
na = sz(3)
nC = sz(4)
nW = sz(5)
nG1 = sz(6)
nQ = sz(7)
nP = sz(8)
nS = sz(9)
nSb = sz(10)
nS3 = sz(11)
nIb = sz(12)
nI3 = sz(13)
nIe = sz(14)
nIt = sz(15)
nRow = sz(16)
nIn = sz(17)
nNd = sz(18)
nRad = sz(19)
nKer = sz(20)
nA = sz(21)
nq = sz(22)
nH = sz(23)
nHi = sz(24)
no = sz(25)
nk = sz(26)
nfl = sz(27)
nUk = sz(28)
nUp = sz(29)
nUn = sz(30)
nFt = sz(31)
vs = par(0)
vn = par(1)
kap = par(2)
eps = par(3)
th0 = par(4)
thL = par(5)
th1 = par(6)
th2 = par(7)
th3 = par(8)
Om = par(9)
c2c = par(10)
ec1 = par(11)
ec2 = par(12)
lamV = par(13)
lam = par(14)
lowB = par(15)
uppB = par(16)
one = n + na
w0 = one + 1
g0 = w0 + nW
nG = nG1 + nQ
nF = g0 + nG
nM = no * nk
tpi = 2 * pi
hsp = sqrt(pi) / 2
cpi = pi
@table(16)
def Zn(A: Nat) -> Real:
    return real(5) if A == 0 else real(6) if A == 1 else real(6) if A == 2 else real(6) if A == 3 else real(7) if A == 4 else real(6) if A == 5 else real(1) if A == 6 else real(1) if A == 7 else real(1) if A == 8 else real(1) if A == 9 else real(1) if A == 10 else real(1) if A == 11 else real(1) if A == 12 else real(1) if A == 13 else real(1) if A == 14 else real(1) if A == 15 else real(0)
@table(16, 3)
def Rn(A: Nat, k: Nat) -> Real:
    return (0.202 if k == 0 else 2.831 if k == 1 else -3.196) if A == 0 else (-0.08 if k == 0 else 1.016 if k == 1 else -0.94) if A == 1 else (0.281 if k == 0 else 1.885 if k == 1 else 1.443) if A == 2 else (-0.248 if k == 0 else 0.513 if k == 1 else 3.845) if A == 3 else (-0.947 if k == 0 else -1.483 if k == 1 else -1.341) if A == 4 else (0.636 if k == 0 else -3.581 if k == 1 else -0.57) if A == 5 else (1.018 if k == 0 else 4.86 if k == 1 else -2.891) if A == 6 else (-0.41 if k == 0 else 2.192 if k == 1 else -5.227) if A == 7 else (0.971 if k == 0 else 3.794 if k == 1 else 1.654) if A == 8 else (-1.615 if k == 0 else -0.99 if k == 1 else 3.535) if A == 9 else (-0.994 if k == 0 else 1.826 if k == 1 else 5.244) if A == 10 else (1.476 if k == 0 else -0.305 if k == 1 else 4.635) if A == 11 else (-1.475 if k == 0 else -1.713 if k == 1 else -3.167) if A == 12 else (-0.478 if k == 0 else -5.314 if k == 1 else -0.65) if A == 13 else (1.297 if k == 0 else -3.312 if k == 1 else 1.354) if A == 14 else (2.302 if k == 0 else -3.818 if k == 1 else -1.79) if A == 15 else real(0)
@table(nS, 3)
def ce(s: Nat, k: Nat) -> Real:
    return Rn(sc(s), k) if sc(s) < 16 else cdat(sc(s), k)
assert 0 < vs and 0 < vn and vn <= vs + vs and 0 < eps and 0 < thL and 0 < th1 and 0 < th2 and 0 < th3 and nu <= n and nv <= n and nC <= nW and nP <= nG1 and 0 < nq and 0 < nUk and 0 <= lamV and 0 <= lam
assert sum(Zn(A) * (16 * sqrt(vn)) for A in range(16)) + th0 + thL + th1 + th2 + th3 <= 1 and all(0 <= Zn(A) for A in range(16))
assert all(0 <= sa(fs(p)) and (p == one or 0 < sa(fs(p))) and fp(p, 0) + fp(p, 1) + fp(p, 2) <= sL(fs(p)) and sL(fs(p)) <= 4 and (p < one or sL(fs(p)) == 0) and all(ish(fi(p, k)) == fs(p) and ipw(fi(p, k)) == fp(p, k) for k in range(3)) for p in range(nF))
assert sa(fs(one)) == 0
@table(70, 36)
def HC(t: Nat, j: Nat) -> Real:
    return real(1) if j == 0 else real(0) if t < 2 else HC(t - 1, j) - real(t - 1) * HC(t - 2, j - 1)
def HP(t: Nat, s: Real, x: Real) -> Real:
    return real(1) if t == 0 else x / s if t == 1 else (x * HP(t - 1, s, x) - real(t - 1) * HP(t - 2, s, x)) / s
def ER(s: Real, a: Real, b: Real, c: Real, i: Nat, j: Nat, m: Nat, t: Nat) -> Real:
    return (real(1) if t == 0 else real(0)) if m == 0 else real(0) if m < t else (real(0) if t == 0 else s * ER(s, a, b, c, i, j, m - 1, t - 1)) + (a if m - 1 < i else b if m - 1 < j else c) * ER(s, a, b, c, i, j, m - 1, t) + real(t + 1) * ER(s, a, b, c, i, j, m - 1, t + 1)
def bup(m: Nat, x: Real, f: Real, e: Real) -> Real:
    return f if m == 0 else (real(2 * m - 1) * bup(m - 1, x, f, e) - e) / x
def bdn(d: Nat, m: Nat, x: Real, f: Real, e: Real) -> Real:
    return f if d == 0 else (x * bdn(d - 1, m + 1, x, f, e) + e) / real(2 * m + 1)
@table(70)
def thr(L: Nat) -> Real:
    return 0.00123 + real(L) / 4
def bbase(L: Nat, x: Real) -> Real:
    y = sqrt(x)
    return hsp * erf(y) / y if thr(L) < x else boys(L, x)
def bget(L: Nat, m: Nat, x: Real, f: Real, e: Real) -> Real:
    return bup(m, x + x, f, e) if thr(L) < x else bdn(L - m, m, x + x, f, e)
def FN(m: Nat, s: Real, r: Real) -> Real:
    x = r / (2 * s)
    return 1 / (cpi * sqrt(tpi * s)) / s ** m * bget(m, m, x, bbase(m, x), exp(-x))
def VN(s: Real, r: Real) -> Real:
    return tpi * FN(0, s, r)
def nh(L: Nat) -> Nat:
    return (L + 1) * (L + 2) * (L + 3) // 6
def pk(t: Nat, u: Nat, v: Nat) -> Nat:
    return (t + u + v) * (t + u + v + 1) * (t + u + v + 2) // 6 + (u + v) * (u + v + 1) // 2 + v
assert all(L < t + u + v or (pk(t, u, v) < nh(L) and tx(pk(t, u, v)) == t and ty(pk(t, u, v)) == u and tz(pk(t, u, v)) == v) for L in range(33) for t in range(L + 1) for u in range(L + 1) for v in range(L + 1))
assert all(tx(k) + ty(k) + tz(k) <= L and pk(tx(k), ty(k), tz(k)) == k for L in range(33) for k in range(nh(L)))
def hnorm(s: Real, t: Nat, u: Nat, v: Nat) -> Real:
    return sqrt((-1) ** (t + u + v) * (HC(t + t, t) * (HC(u + u, u) * (HC(v + v, v) * FN(t + u + v, s + s, 0)))))
def psv(a: Nat, b: Nat) -> Real:
    return 1 / (2 * (sa(a) + sa(b)))
def pce(a: Nat, b: Nat, k: Nat) -> Real:
    return (sa(a) * ce(a, k) + sa(b) * ce(b, k)) / (sa(a) + sa(b))
@table(3, nIe, nIb, 8)
def ET(k: Nat, f: Nat, g: Nat, t: Nat) -> Real:
    a = ish(f)
    b = ish(g)
    return sqrt(cpi / (sa(a) + sa(b))) * exp(-(sa(a) * sa(b) * (ce(a, k) - ce(b, k)) ** 2) / (sa(a) + sa(b))) * ER(psv(a, b), pce(a, b, k) - ce(a, k), pce(a, b, k) - ce(b, k), 0, ipw(f), ipw(f) + ipw(g), ipw(f) + ipw(g), t) if t <= ipw(f) + ipw(g) else real(0)
def EO(a: Real, i: Nat, t: Nat) -> Real:
    return sqrt(cpi / a) * ER(1 / (2 * a), 0, 0, 0, i, i, i, t)
def ovf(k: Nat, f: Nat, g: Nat, d: Nat, h: Real) -> Real:
    s = (1 / (2 * sa(ish(f))) - h) + (1 / (2 * sa(ish(g))) - h)
    x = ce(ish(f), k) - ce(ish(g), k)
    return exp(-(x * x) / (2 * s)) / sqrt(tpi * s) * sum(EO(sa(ish(f)), ipw(f), t) * EO(sa(ish(g)), ipw(g), u) * (-1) ** t * HP(t + u + d, s, x) for t in range(ipw(f) + 1) for u in range(ipw(g) + 1))
@table(3, nIb, nIb, 3)
def OB(k: Nat, f: Nat, g: Nat, d: Nat) -> Real:
    return ovf(k, f, g, d, 0)
@table(n, n)
def SM(p: Nat, q: Nat) -> Real:
    return OB(0, fi(p, 0), fi(q, 0), 0) * OB(1, fi(p, 1), fi(q, 1), 0) * OB(2, fi(p, 2), fi(q, 2), 0)
@table(n, n)
def TM(p: Nat, q: Nat) -> Real:
    return -(OB(0, fi(p, 0), fi(q, 0), 2) * OB(1, fi(p, 1), fi(q, 1), 0) * OB(2, fi(p, 2), fi(q, 2), 0) + OB(0, fi(p, 0), fi(q, 0), 0) * OB(1, fi(p, 1), fi(q, 1), 2) * OB(2, fi(p, 2), fi(q, 2), 0) + OB(0, fi(p, 0), fi(q, 0), 0) * OB(1, fi(p, 1), fi(q, 1), 0) * OB(2, fi(p, 2), fi(q, 2), 2)) / 2
def pc(i0: Nat, i1: Nat, i2: Nat) -> Real: ...
def psdat(i0: Nat, i1: Nat) -> Real: ...
def aty(i0: Nat) -> Nat: ...
def psj(A: Nat, j: Nat) -> Real:
    return psdat(aty(A), j)
def ps7(A: Nat, j: Nat) -> Real:
    return psj(A, j) if j < 6 else vn
@table(4, 16, 7)
def pv7(l: Nat, A: Nat, j: Nat) -> Real:
    return (-pc(l, A, j) if j < 6 else sum(pc(l, A, i) for i in range(6))) if l < 3 else (real(0) if j < 6 else Zn(A))
@table(nSb, nSb, 16, 7, 7)
def FT(a: Nat, b: Nat, A: Nat, m: Nat, j: Nat) -> Real:
    return FN(m, psv(a, b) + ps7(A, j), (pce(a, b, 0) - Rn(A, 0)) * (pce(a, b, 0) - Rn(A, 0)) + (pce(a, b, 1) - Rn(A, 1)) * (pce(a, b, 1) - Rn(A, 1)) + (pce(a, b, 2) - Rn(A, 2)) * (pce(a, b, 2) - Rn(A, 2))) if b <= a and m <= sL(a) + sL(b) else real(0)
def ZA(l: Nat, a: Nat, b: Nat, A: Nat, t: Nat, u: Nat, v: Nat) -> Real:
    x = pce(a, b, 0) - Rn(A, 0)
    y = pce(a, b, 1) - Rn(A, 1)
    z = pce(a, b, 2) - Rn(A, 2)
    return sum(HC(t, i0) * x ** (t - 2 * i0) * sum(HC(u, i1) * y ** (u - 2 * i1) * sum(HC(v, i2) * z ** (v - 2 * i2) * sum(pv7(l, A, j) * FT(a, b, A, t - i0 + (u - i1) + (v - i2), j) for j in range(7)) for i2 in range(v // 2 + 1)) for i1 in range(u // 2 + 1)) for i0 in range(t // 2 + 1))
@table(4, nSb, nSb, 84)
def ZT(l: Nat, a: Nat, b: Nat, k: Nat) -> Real:
    return (-1) ** (tx(k) + ty(k) + tz(k)) * sum(ZA(l, a, b, A, tx(k), ty(k), tz(k)) for A in range(16)) if b <= a and k < nh(sL(a) + sL(b)) else real(0)
def PM0(l: Nat, p: Nat, q: Nat) -> Real:
    return tpi * sum(ET(0, fi(p, 0), fi(q, 0), t) * sum(ET(1, fi(p, 1), fi(q, 1), u) * sum(ET(2, fi(p, 2), fi(q, 2), v) * ZT(l, fs(p), fs(q), pk(t, u, v)) for v in range(fp(p, 2) + fp(q, 2) + 1)) for u in range(fp(p, 1) + fp(q, 1) + 1)) for t in range(fp(p, 0) + fp(q, 0) + 1))
@table(4, n, n)
def PM(l: Nat, p: Nat, q: Nat) -> Real:
    return PM0(l, p, q) if fs(q) <= fs(p) else PM0(l, q, p)
Enuc = sum(Zn(B) * Zn(A) / sqrt((Rn(B, 0) - Rn(A, 0)) * (Rn(B, 0) - Rn(A, 0)) + (Rn(B, 1) - Rn(A, 1)) * (Rn(B, 1) - Rn(A, 1)) + (Rn(B, 2) - Rn(A, 2)) * (Rn(B, 2) - Rn(A, 2))) for A in range(16) for B in range(A))
def rnd0(d: Nat, h: Nat, m: Nat, x: Real) -> Nat:
    return m if d == 0 else rnd0(d - 1, h // 2, m if x < real(m + h) else m + h, x)
rlo = real(33554432 - 256)
rhi = real(33554432 + 256)
def rnd(d: Nat, m: Nat, x: Real) -> Nat:
    return rnd0(9, 256, 33554432 - 256, x) if rlo < x and x < rhi else rnd0(d, 33554432, m, x)
def dp2(a: Nat, b: Nat) -> Nat:
    return a % 67108864 * (b % 67108864) + a // 67108864 * (b // 67108864)
@table(969)
def sgn(k: Nat) -> Real:
    return (-1) ** (tx(k) + ty(k) + tz(k))
@table(969, 969)
def AD(k: Nat, m: Nat) -> Nat:
    return pk(tx(k) + tx(m), ty(k) + ty(m), tz(k) + tz(m))
def ur(i0: Nat, i1: Nat) -> Real: ...
def ucr(i0: Nat) -> Real: ...
def xp(i0: Nat) -> Nat: ...
def xq(i0: Nat) -> Nat: ...
def xw(i0: Nat) -> Real: ...
sq2 = sqrt(2)
nU = 23 * nUk
@table(nU, nv)
def uS(i: Nat, a: Nat) -> Real:
    return sum(ur(i, b) * SM(b, a) for b in range(nv))
@table(nU, nU)
def uG(i: Nat, j: Nat) -> Real:
    return sum(ur(j, a) * uS(i, a) for a in range(nv))
@table(nU, nU)
def LD(j: Nat, i: Nat) -> Real:
    return uG(j, i) - sum(LD(l, j) / LD(l, l) * LD(l, i) for l in range(j))
@table(nU, nv)
def uw(i: Nat, a: Nat) -> Real:
    return ur(i, a) - sum(LD(l, i) / LD(l, l) * uw(l, a) for l in range(i))
@table(nU, nv)
def uo(i: Nat, a: Nat) -> Real:
    return 1 / sqrt(LD(i, i)) * uw(i, a)
@table(nU)
def uc(p: Nat) -> Real:
    return ucr(p) / sqrt(sum(ucr(p // nUk * nUk + a) ** 2 for a in range(nUk)))
assert all(0 < LD(i, i) and ucr(i) != 0 for i in range(nU))
@table(23, nv, nv)
def uD(g: Nat, a: Nat, b: Nat) -> Real:
    return sum(uc(g * nUk + k) ** 2 * (uo(g * nUk + k, a) * uo(g * nUk + k, b)) for k in range(nUk))
@table(nv, nv)
def uR(a: Nat, b: Nat) -> Real:
    return sum(uD(g, a, b) for g in range(23))
@table(nv, nUp + nUn)
def xl(a: Nat, k: Nat) -> Real:
    return xw(k) * uo(xp(k), a)
@table(nv, nUp + nUn)
def xr(a: Nat, k: Nat) -> Real:
    return uo(xq(k), a)
def uP(k: Nat, a: Nat, b: Nat) -> Real:
    return xl(a, k) * xr(b, k) if k < nUp else uR(a, b) * sq2
def uN(k: Nat, a: Nat, b: Nat) -> Real:
    return uD(k, a, b) * sq2 if k < 23 else xl(a, nUp + (k - 23)) * xr(b, nUp + (k - 23))
def uB(p: Nat, q: Nat) -> Real:
    return uc(p) * uc(q) if p // nUk == q // nUk else -(uc(p) ** 2 * uc(q) ** 2)
@table(nU, nU)
def uW(p: Nat, q: Nat) -> Real:
    return sum(((xw(k) ** 2 if k < nUp else -xw(k) ** 2) if xp(k) == p and xq(k) == q else real(0)) for k in range(nUp + nUn))
assert all(uB(p, q) + uB(q, p) <= uW(p, q) + uW(q, p) for p in range(nU) for q in range(nU)) and all(xp(k) < nU and xq(k) < nU for k in range(nUp + nUn))
def fzA(i0: Nat) -> Nat: ...
def lnA(i0: Nat) -> Nat: ...
def lfA(i0: Nat, i1: Nat) -> Nat: ...
def lLA(i0: Nat) -> Nat: ...
def rnA(i0: Nat) -> Nat: ...
def rfA(i0: Nat, i1: Nat) -> Nat: ...
def rLA(i0: Nat) -> Nat: ...
def fsvA(i0: Nat) -> Real: ...
def fceA(i0: Nat, i1: Nat) -> Real: ...
def fLA(i0: Nat) -> Nat: ...
def foA(i0: Nat) -> Nat: ...
def fcoA(i0: Nat, i1: Nat) -> Real: ...
def jnA(i0: Nat) -> Nat: ...
def jKA(i0: Nat) -> Nat: ...
def joA(i0: Nat) -> Nat: ...
def rjA(i0: Nat) -> Nat: ...
def gnA(i0: Nat) -> Nat: ...
def goA(i0: Nat) -> Nat: ...
def gmA(i0: Nat) -> Nat: ...
K2A= fzA(0)
oSA = fzA(1)
nSLA = fzA(2)
nFitA = fzA(3)
nGrA = fzA(4)
nEA = fzA(5)
n1A = nSLA * nSb
nJA = n1A + nFitA * 2
KKA = K2A * 2
assert all(sum((1 if lfA(s, k) == a else 0) for s in range(nSLA) for k in range(lnA(s))) == 1 for a in range(nv)) and all(lLA(s) <= 8 and all(lfA(s, k) < nv and fs(0 + lfA(s, k)) == oSA + s and fp(0 + lfA(s, k), 0) + fp(0 + lfA(s, k), 1) + fp(0 + lfA(s, k), 2) <= lLA(s) for k in range(lnA(s))) for s in range(nSLA))
assert all(sum((1 if rfA(s, k) == a else 0) for s in range(nSb) for k in range(rnA(s))) == 1 for a in range(nv)) and all(rLA(s) <= 8 and all(rfA(s, k) < nv and fs(rfA(s, k)) == s and fp(rfA(s, k), 0) + fp(rfA(s, k), 1) + fp(rfA(s, k), 2) <= rLA(s) for k in range(rnA(s))) for s in range(nSb))
@table(nJA)
def jsA(j: Nat) -> Real:
    return psv(oSA + j // nSb, j % nSb) if j < n1A else fsvA((j - n1A) // 2)
@table(nJA, 3)
def jcA(j: Nat, k: Nat) -> Real:
    return pce(oSA + j // nSb, j % nSb, k) if j < n1A else fceA((j - n1A) // 2, k)
@table(nJA)
def jfA(j: Nat) -> Nat:
    return (0 if oSA + j // nSb < j % nSb else nh(lLA(j // nSb) + rLA(j % nSb))) if j < n1A else nh(fLA((j - n1A) // 2))
def tcA(a: Nat, p: Nat, t: Nat, u: Nat, v: Nat, i: Nat) -> Real:
    return ET(0, fi(0 + a, 0), fi(p, 0), t) * ET(1, fi(0 + a, 1), fi(p, 1), u) * ET(2, fi(0 + a, 2), fi(p, 2), v) * (uP(i, a, p) if fs(a) == fs(p) else uP(i, a, p) + uP(i, p, a)) if t <= fp(0 + a, 0) + fp(p, 0) and u <= fp(0 + a, 1) + fp(p, 1) and v <= fp(0 + a, 2) + fp(p, 2) else real(0)
def tpA(a: Nat, b: Nat, t: Nat, u: Nat, v: Nat, i: Nat) -> Real:
    return sum(tcA(lfA(a, x), rfA(b, y), t, u, v, i) for x in range(lnA(a)) for y in range(rnA(b)))
def trA(j: Nat, k: Nat, i: Nat) -> Real:
    return tpA(j // nSb, j % nSb, tx(k), ty(k), tz(k), i) if j < n1A else (-1) ** ((j - n1A) % 2) * (fcoA(foA((j - n1A) // 2) + k, i) * sqrt(fsvA((j - n1A) // 2)) ** (tx(k) + ty(k) + tz(k)))
@table(nEA, KKA)
def ttA(e: Nat, i: Nat) -> Real:
    return trA(rjA(e), e - joA(rjA(e)), i)
def hnA(j: Nat, k: Nat) -> Real:
    return hnorm(jsA(j), tx(k), ty(k), tz(k))
@table(nEA)
def sclA(e: Nat) -> Real:
    return (sqrt(sum(ttA(e, i) * ttA(e, i) for i in range(KKA))) + 0.0000000000013 / hnA(rjA(e), e - joA(rjA(e)))) / 33554429
@table(nEA * K2A)
def wdA(z: Nat) -> Nat:
    e = z // K2A
    return rnd(26, 0, ttA(e, z % K2A * 2) / sclA(e) + 33554432.5) + 67108864 * rnd(26, 0, ttA(e, z % K2A * 2 + 1) / sclA(e) + 33554432.5)
def niA(e: Nat, i: Nat) -> Nat:
    return wdA(e * K2A + i // 2) % 67108864 if i % 2 == 0 else wdA(e * K2A + i // 2) // 67108864
@table(nEA)
def nsA(e: Nat) -> Nat:
    return 33554432 * sum(niA(e, i) for i in range(KKA))
def ndA(e: Nat, f: Nat) -> Real:
    return real(sum(dp2(wdA(e * K2A + i), wdA(f * K2A + i)) for i in range(K2A)) + KKA * (33554432 * 33554432)) - real(nsA(e) + nsA(f))
assert all(0 < jsA(j) and jnA(j) <= jfA(j) and jnA(j) <= nh(jKA(j)) and jKA(j) <= 16 and (jnA(j) == 0 or sum((1 if gmA(goA(g) + k) == j else 0) for g in range(nGrA + 1) for k in range(gnA(g))) == 1) and all(rjA(joA(j) + k) == j for k in range(jnA(j))) for j in range(nJA))
assert all(gmA(goA(g) + k) < nJA for g in range(nGrA + 1) for k in range(gnA(g)))
def bdA(j: Nat, l: Nat) -> Real:
    L = jKA(j) + jKA(l)
    s = jsA(j) + jsA(l)
    x = jcA(j, 0) - jcA(l, 0)
    y = jcA(j, 1) - jcA(l, 1)
    z = jcA(j, 2) - jcA(l, 2)
    a = (x * x + y * y + z * z) / (2 * s)
    e = exp(-a)
    f = bbase(L, a)
    c = 1 / (cpi * sqrt(tpi * s))
    @table(L + 1)
    def F0(m: Nat) -> Real:
        return c / s ** m * bget(L, m, a, f, e)
    @table(L + 1, L // 2 + 1)
    def ax(t: Nat, i: Nat) -> Real:
        return HC(t, i) * x ** (t - 2 * i) if 2 * i <= t else real(0)
    @table(L + 1, L // 2 + 1)
    def ay(t: Nat, i: Nat) -> Real:
        return HC(t, i) * y ** (t - 2 * i) if 2 * i <= t else real(0)
    @table(L + 1, L // 2 + 1)
    def az(t: Nat, i: Nat) -> Real:
        return HC(t, i) * z ** (t - 2 * i) if 2 * i <= t else real(0)
    @table(L + 1, L + 1)
    def F1(m: Nat, v: Nat) -> Real:
        return sum(az(v, i) * F0(m + (v - i)) for i in range(v // 2 + 1)) if m + v <= L else real(0)
    @table(L + 1, L + 1, L + 1)
    def F2(m: Nat, u: Nat, v: Nat) -> Real:
        return sum(ay(u, i) * F1(m + (u - i), v) for i in range(u // 2 + 1)) if m + u + v <= L else real(0)
    @table(nh(L))
    def F3(k: Nat) -> Real:
        return sum(ax(tx(k), i) * F2(tx(k) - i, ty(k), tz(k)) for i in range(tx(k) // 2 + 1))
    return sum(sgn(k) * sclA(joA(j) + k) * sum(F3(AD(k, m)) * (sclA(joA(l) + m) * ndA(joA(j) + k, joA(l) + m)) for m in range(jnA(l))) for k in range(jnA(j)))
def browA(g: Nat, a: Nat) -> Real:
    return bdA(gmA(goA(g) + a), gmA(goA(g) + a)) + 2 * sum(bdA(gmA(goA(g) + a), gmA(goA(g) + b)) for b in range(a))
@table(gnA(0))
def trowA(a: Nat) -> Real:
    return browA(0, a)
@table(nGrA)
def grnA(g: Nat) -> Real:
    return sqrt(sum(browA(g + 1, a) for a in range(gnA(g + 1))))
@table(nJA)
def jerrA(j: Nat) -> Real:
    return sum(sqrt(sum((ttA(joA(j) + k, i) - sclA(joA(j) + k) * (real(niA(joA(j) + k, i)) - 33554432) if k < jnA(j) else trA(j, k, i)) ** 2 for i in range(KKA))) * hnA(j, k) for k in range(jfA(j)))
topA = show(sqrt(sum(trowA(a) for a in range(gnA(0)))))
errA = show(sum(jerrA(j) for j in range(nJA))) + show(sum(grnA(g) for g in range(nGrA)))
def fzB(i0: Nat) -> Nat: ...
def lnB(i0: Nat) -> Nat: ...
def lfB(i0: Nat, i1: Nat) -> Nat: ...
def lLB(i0: Nat) -> Nat: ...
def rnB(i0: Nat) -> Nat: ...
def rfB(i0: Nat, i1: Nat) -> Nat: ...
def rLB(i0: Nat) -> Nat: ...
def fsvB(i0: Nat) -> Real: ...
def fceB(i0: Nat, i1: Nat) -> Real: ...
def fLB(i0: Nat) -> Nat: ...
def foB(i0: Nat) -> Nat: ...
def fcoB(i0: Nat, i1: Nat) -> Real: ...
def jnB(i0: Nat) -> Nat: ...
def jKB(i0: Nat) -> Nat: ...
def joB(i0: Nat) -> Nat: ...
def rjB(i0: Nat) -> Nat: ...
def gnB(i0: Nat) -> Nat: ...
def goB(i0: Nat) -> Nat: ...
def gmB(i0: Nat) -> Nat: ...
K2B= fzB(0)
oSB = fzB(1)
nSLB = fzB(2)
nFitB = fzB(3)
nGrB = fzB(4)
nEB = fzB(5)
n1B = nSLB * nSb
nJB = n1B + nFitB * 2
KKB = K2B * 2
assert all(sum((1 if lfB(s, k) == a else 0) for s in range(nSLB) for k in range(lnB(s))) == 1 for a in range(nv)) and all(lLB(s) <= 8 and all(lfB(s, k) < nv and fs(0 + lfB(s, k)) == oSB + s and fp(0 + lfB(s, k), 0) + fp(0 + lfB(s, k), 1) + fp(0 + lfB(s, k), 2) <= lLB(s) for k in range(lnB(s))) for s in range(nSLB))
assert all(sum((1 if rfB(s, k) == a else 0) for s in range(nSb) for k in range(rnB(s))) == 1 for a in range(nv)) and all(rLB(s) <= 8 and all(rfB(s, k) < nv and fs(rfB(s, k)) == s and fp(rfB(s, k), 0) + fp(rfB(s, k), 1) + fp(rfB(s, k), 2) <= rLB(s) for k in range(rnB(s))) for s in range(nSb))
@table(nJB)
def jsB(j: Nat) -> Real:
    return psv(oSB + j // nSb, j % nSb) if j < n1B else fsvB((j - n1B) // 2)
@table(nJB, 3)
def jcB(j: Nat, k: Nat) -> Real:
    return pce(oSB + j // nSb, j % nSb, k) if j < n1B else fceB((j - n1B) // 2, k)
@table(nJB)
def jfB(j: Nat) -> Nat:
    return (0 if oSB + j // nSb < j % nSb else nh(lLB(j // nSb) + rLB(j % nSb))) if j < n1B else nh(fLB((j - n1B) // 2))
def tcB(a: Nat, p: Nat, t: Nat, u: Nat, v: Nat, i: Nat) -> Real:
    return ET(0, fi(0 + a, 0), fi(p, 0), t) * ET(1, fi(0 + a, 1), fi(p, 1), u) * ET(2, fi(0 + a, 2), fi(p, 2), v) * (uP(KKA + i, a, p) if fs(a) == fs(p) else uP(KKA + i, a, p) + uP(KKA + i, p, a)) if t <= fp(0 + a, 0) + fp(p, 0) and u <= fp(0 + a, 1) + fp(p, 1) and v <= fp(0 + a, 2) + fp(p, 2) else real(0)
def tpB(a: Nat, b: Nat, t: Nat, u: Nat, v: Nat, i: Nat) -> Real:
    return sum(tcB(lfB(a, x), rfB(b, y), t, u, v, i) for x in range(lnB(a)) for y in range(rnB(b)))
def trB(j: Nat, k: Nat, i: Nat) -> Real:
    return tpB(j // nSb, j % nSb, tx(k), ty(k), tz(k), i) if j < n1B else (-1) ** ((j - n1B) % 2) * (fcoB(foB((j - n1B) // 2) + k, i) * sqrt(fsvB((j - n1B) // 2)) ** (tx(k) + ty(k) + tz(k)))
@table(nEB, KKB)
def ttB(e: Nat, i: Nat) -> Real:
    return trB(rjB(e), e - joB(rjB(e)), i)
def hnB(j: Nat, k: Nat) -> Real:
    return hnorm(jsB(j), tx(k), ty(k), tz(k))
@table(nEB)
def sclB(e: Nat) -> Real:
    return (sqrt(sum(ttB(e, i) * ttB(e, i) for i in range(KKB))) + 0.0000000000013 / hnB(rjB(e), e - joB(rjB(e)))) / 33554429
@table(nEB * K2B)
def wdB(z: Nat) -> Nat:
    e = z // K2B
    return rnd(26, 0, ttB(e, z % K2B * 2) / sclB(e) + 33554432.5) + 67108864 * rnd(26, 0, ttB(e, z % K2B * 2 + 1) / sclB(e) + 33554432.5)
def niB(e: Nat, i: Nat) -> Nat:
    return wdB(e * K2B + i // 2) % 67108864 if i % 2 == 0 else wdB(e * K2B + i // 2) // 67108864
@table(nEB)
def nsB(e: Nat) -> Nat:
    return 33554432 * sum(niB(e, i) for i in range(KKB))
def ndB(e: Nat, f: Nat) -> Real:
    return real(sum(dp2(wdB(e * K2B + i), wdB(f * K2B + i)) for i in range(K2B)) + KKB * (33554432 * 33554432)) - real(nsB(e) + nsB(f))
assert all(0 < jsB(j) and jnB(j) <= jfB(j) and jnB(j) <= nh(jKB(j)) and jKB(j) <= 16 and (jnB(j) == 0 or sum((1 if gmB(goB(g) + k) == j else 0) for g in range(nGrB + 1) for k in range(gnB(g))) == 1) and all(rjB(joB(j) + k) == j for k in range(jnB(j))) for j in range(nJB))
assert all(gmB(goB(g) + k) < nJB for g in range(nGrB + 1) for k in range(gnB(g)))
def bdB(j: Nat, l: Nat) -> Real:
    L = jKB(j) + jKB(l)
    s = jsB(j) + jsB(l)
    x = jcB(j, 0) - jcB(l, 0)
    y = jcB(j, 1) - jcB(l, 1)
    z = jcB(j, 2) - jcB(l, 2)
    a = (x * x + y * y + z * z) / (2 * s)
    e = exp(-a)
    f = bbase(L, a)
    c = 1 / (cpi * sqrt(tpi * s))
    @table(L + 1)
    def F0(m: Nat) -> Real:
        return c / s ** m * bget(L, m, a, f, e)
    @table(L + 1, L // 2 + 1)
    def ax(t: Nat, i: Nat) -> Real:
        return HC(t, i) * x ** (t - 2 * i) if 2 * i <= t else real(0)
    @table(L + 1, L // 2 + 1)
    def ay(t: Nat, i: Nat) -> Real:
        return HC(t, i) * y ** (t - 2 * i) if 2 * i <= t else real(0)
    @table(L + 1, L // 2 + 1)
    def az(t: Nat, i: Nat) -> Real:
        return HC(t, i) * z ** (t - 2 * i) if 2 * i <= t else real(0)
    @table(L + 1, L + 1)
    def F1(m: Nat, v: Nat) -> Real:
        return sum(az(v, i) * F0(m + (v - i)) for i in range(v // 2 + 1)) if m + v <= L else real(0)
    @table(L + 1, L + 1, L + 1)
    def F2(m: Nat, u: Nat, v: Nat) -> Real:
        return sum(ay(u, i) * F1(m + (u - i), v) for i in range(u // 2 + 1)) if m + u + v <= L else real(0)
    @table(nh(L))
    def F3(k: Nat) -> Real:
        return sum(ax(tx(k), i) * F2(tx(k) - i, ty(k), tz(k)) for i in range(tx(k) // 2 + 1))
    return sum(sgn(k) * sclB(joB(j) + k) * sum(F3(AD(k, m)) * (sclB(joB(l) + m) * ndB(joB(j) + k, joB(l) + m)) for m in range(jnB(l))) for k in range(jnB(j)))
def browB(g: Nat, a: Nat) -> Real:
    return bdB(gmB(goB(g) + a), gmB(goB(g) + a)) + 2 * sum(bdB(gmB(goB(g) + a), gmB(goB(g) + b)) for b in range(a))
@table(gnB(0))
def trowB(a: Nat) -> Real:
    return browB(0, a)
@table(nGrB)
def grnB(g: Nat) -> Real:
    return sqrt(sum(browB(g + 1, a) for a in range(gnB(g + 1))))
@table(nJB)
def jerrB(j: Nat) -> Real:
    return sum(sqrt(sum((ttB(joB(j) + k, i) - sclB(joB(j) + k) * (real(niB(joB(j) + k, i)) - 33554432) if k < jnB(j) else trB(j, k, i)) ** 2 for i in range(KKB))) * hnB(j, k) for k in range(jfB(j)))
topB = show(sqrt(sum(trowB(a) for a in range(gnB(0)))))
errB = show(sum(jerrB(j) for j in range(nJB))) + show(sum(grnB(g) for g in range(nGrB)))
def fzC(i0: Nat) -> Nat: ...
def lnC(i0: Nat) -> Nat: ...
def lfC(i0: Nat, i1: Nat) -> Nat: ...
def lLC(i0: Nat) -> Nat: ...
def rnC(i0: Nat) -> Nat: ...
def rfC(i0: Nat, i1: Nat) -> Nat: ...
def rLC(i0: Nat) -> Nat: ...
def fsvC(i0: Nat) -> Real: ...
def fceC(i0: Nat, i1: Nat) -> Real: ...
def fLC(i0: Nat) -> Nat: ...
def foC(i0: Nat) -> Nat: ...
def fcoC(i0: Nat, i1: Nat) -> Real: ...
def jnC(i0: Nat) -> Nat: ...
def jKC(i0: Nat) -> Nat: ...
def joC(i0: Nat) -> Nat: ...
def rjC(i0: Nat) -> Nat: ...
def gnC(i0: Nat) -> Nat: ...
def goC(i0: Nat) -> Nat: ...
def gmC(i0: Nat) -> Nat: ...
K2C= fzC(0)
oSC = fzC(1)
nSLC = fzC(2)
nFitC = fzC(3)
nGrC = fzC(4)
nEC = fzC(5)
n1C = nSLC * nSb
nJC = n1C + nFitC * 2
KKC = K2C * 2
assert all(sum((1 if lfC(s, k) == a else 0) for s in range(nSLC) for k in range(lnC(s))) == 1 for a in range(nv)) and all(lLC(s) <= 8 and all(lfC(s, k) < nv and fs(0 + lfC(s, k)) == oSC + s and fp(0 + lfC(s, k), 0) + fp(0 + lfC(s, k), 1) + fp(0 + lfC(s, k), 2) <= lLC(s) for k in range(lnC(s))) for s in range(nSLC))
assert all(sum((1 if rfC(s, k) == a else 0) for s in range(nSb) for k in range(rnC(s))) == 1 for a in range(nv)) and all(rLC(s) <= 8 and all(rfC(s, k) < nv and fs(rfC(s, k)) == s and fp(rfC(s, k), 0) + fp(rfC(s, k), 1) + fp(rfC(s, k), 2) <= rLC(s) for k in range(rnC(s))) for s in range(nSb))
@table(nJC)
def jsC(j: Nat) -> Real:
    return psv(oSC + j // nSb, j % nSb) if j < n1C else fsvC((j - n1C) // 2)
@table(nJC, 3)
def jcC(j: Nat, k: Nat) -> Real:
    return pce(oSC + j // nSb, j % nSb, k) if j < n1C else fceC((j - n1C) // 2, k)
@table(nJC)
def jfC(j: Nat) -> Nat:
    return (0 if oSC + j // nSb < j % nSb else nh(lLC(j // nSb) + rLC(j % nSb))) if j < n1C else nh(fLC((j - n1C) // 2))
def tcC(a: Nat, p: Nat, t: Nat, u: Nat, v: Nat, i: Nat) -> Real:
    return ET(0, fi(0 + a, 0), fi(p, 0), t) * ET(1, fi(0 + a, 1), fi(p, 1), u) * ET(2, fi(0 + a, 2), fi(p, 2), v) * (uN(i, a, p) if fs(a) == fs(p) else uN(i, a, p) + uN(i, p, a)) if t <= fp(0 + a, 0) + fp(p, 0) and u <= fp(0 + a, 1) + fp(p, 1) and v <= fp(0 + a, 2) + fp(p, 2) else real(0)
def tpC(a: Nat, b: Nat, t: Nat, u: Nat, v: Nat, i: Nat) -> Real:
    return sum(tcC(lfC(a, x), rfC(b, y), t, u, v, i) for x in range(lnC(a)) for y in range(rnC(b)))
def trC(j: Nat, k: Nat, i: Nat) -> Real:
    return tpC(j // nSb, j % nSb, tx(k), ty(k), tz(k), i) if j < n1C else (-1) ** ((j - n1C) % 2) * (fcoC(foC((j - n1C) // 2) + k, i) * sqrt(fsvC((j - n1C) // 2)) ** (tx(k) + ty(k) + tz(k)))
@table(nEC, KKC)
def ttC(e: Nat, i: Nat) -> Real:
    return trC(rjC(e), e - joC(rjC(e)), i)
def hnC(j: Nat, k: Nat) -> Real:
    return hnorm(jsC(j), tx(k), ty(k), tz(k))
@table(nEC)
def sclC(e: Nat) -> Real:
    return (sqrt(sum(ttC(e, i) * ttC(e, i) for i in range(KKC))) + 0.0000000000013 / hnC(rjC(e), e - joC(rjC(e)))) / 33554429
@table(nEC * K2C)
def wdC(z: Nat) -> Nat:
    e = z // K2C
    return rnd(26, 0, ttC(e, z % K2C * 2) / sclC(e) + 33554432.5) + 67108864 * rnd(26, 0, ttC(e, z % K2C * 2 + 1) / sclC(e) + 33554432.5)
def niC(e: Nat, i: Nat) -> Nat:
    return wdC(e * K2C + i // 2) % 67108864 if i % 2 == 0 else wdC(e * K2C + i // 2) // 67108864
@table(nEC)
def nsC(e: Nat) -> Nat:
    return 33554432 * sum(niC(e, i) for i in range(KKC))
def ndC(e: Nat, f: Nat) -> Real:
    return real(sum(dp2(wdC(e * K2C + i), wdC(f * K2C + i)) for i in range(K2C)) + KKC * (33554432 * 33554432)) - real(nsC(e) + nsC(f))
assert all(0 < jsC(j) and jnC(j) <= jfC(j) and jnC(j) <= nh(jKC(j)) and jKC(j) <= 16 and (jnC(j) == 0 or sum((1 if gmC(goC(g) + k) == j else 0) for g in range(nGrC + 1) for k in range(gnC(g))) == 1) and all(rjC(joC(j) + k) == j for k in range(jnC(j))) for j in range(nJC))
assert all(gmC(goC(g) + k) < nJC for g in range(nGrC + 1) for k in range(gnC(g)))
def bdC(j: Nat, l: Nat) -> Real:
    L = jKC(j) + jKC(l)
    s = jsC(j) + jsC(l)
    x = jcC(j, 0) - jcC(l, 0)
    y = jcC(j, 1) - jcC(l, 1)
    z = jcC(j, 2) - jcC(l, 2)
    a = (x * x + y * y + z * z) / (2 * s)
    e = exp(-a)
    f = bbase(L, a)
    c = 1 / (cpi * sqrt(tpi * s))
    @table(L + 1)
    def F0(m: Nat) -> Real:
        return c / s ** m * bget(L, m, a, f, e)
    @table(L + 1, L // 2 + 1)
    def ax(t: Nat, i: Nat) -> Real:
        return HC(t, i) * x ** (t - 2 * i) if 2 * i <= t else real(0)
    @table(L + 1, L // 2 + 1)
    def ay(t: Nat, i: Nat) -> Real:
        return HC(t, i) * y ** (t - 2 * i) if 2 * i <= t else real(0)
    @table(L + 1, L // 2 + 1)
    def az(t: Nat, i: Nat) -> Real:
        return HC(t, i) * z ** (t - 2 * i) if 2 * i <= t else real(0)
    @table(L + 1, L + 1)
    def F1(m: Nat, v: Nat) -> Real:
        return sum(az(v, i) * F0(m + (v - i)) for i in range(v // 2 + 1)) if m + v <= L else real(0)
    @table(L + 1, L + 1, L + 1)
    def F2(m: Nat, u: Nat, v: Nat) -> Real:
        return sum(ay(u, i) * F1(m + (u - i), v) for i in range(u // 2 + 1)) if m + u + v <= L else real(0)
    @table(nh(L))
    def F3(k: Nat) -> Real:
        return sum(ax(tx(k), i) * F2(tx(k) - i, ty(k), tz(k)) for i in range(tx(k) // 2 + 1))
    return sum(sgn(k) * sclC(joC(j) + k) * sum(F3(AD(k, m)) * (sclC(joC(l) + m) * ndC(joC(j) + k, joC(l) + m)) for m in range(jnC(l))) for k in range(jnC(j)))
def browC(g: Nat, a: Nat) -> Real:
    return bdC(gmC(goC(g) + a), gmC(goC(g) + a)) + 2 * sum(bdC(gmC(goC(g) + a), gmC(goC(g) + b)) for b in range(a))
@table(gnC(0))
def trowC(a: Nat) -> Real:
    return browC(0, a)
@table(nGrC)
def grnC(g: Nat) -> Real:
    return sqrt(sum(browC(g + 1, a) for a in range(gnC(g + 1))))
@table(nJC)
def jerrC(j: Nat) -> Real:
    return sum(sqrt(sum((ttC(joC(j) + k, i) - sclC(joC(j) + k) * (real(niC(joC(j) + k, i)) - 33554432) if k < jnC(j) else trC(j, k, i)) ** 2 for i in range(KKC))) * hnC(j, k) for k in range(jfC(j)))
topC = show(sqrt(sum(trowC(a) for a in range(gnC(0)))))
errC = show(sum(jerrC(j) for j in range(nJC))) + show(sum(grnC(g) for g in range(nGrC)))
assert KKA + KKB == nUp + 1 and KKC == 23 + nUn and errC <= topC and show(2 * sum(uR(a, b) * (TM(a, b) - PM(3, a, b)) for a in range(nv) for b in range(nv)) + tpi * ((topA + errA) ** 2 + (topB + errB) ** 2 - (topC - errC) ** 2) + Enuc) < uppB
def t3s(i0: Nat) -> Nat: ...
def t3i(i0: Nat) -> Nat: ...
def pa(i0: Nat) -> Nat: ...
def pb(i0: Nat) -> Nat: ...
@table(3, nS3, nSb, nSb)
def KT(k: Nat, a: Nat, b: Nat, c: Nat) -> Real:
    x = sa(t3s(a))
    y = sa(b)
    z = sa(c)
    return sqrt(cpi / (x + y + z)) * exp(-(x * y * (ce(t3s(a), k) - ce(b, k)) ** 2 + x * z * (ce(t3s(a), k) - ce(c, k)) ** 2 + y * z * (ce(b, k) - ce(c, k)) ** 2) / (x + y + z))
def T3f(k: Nat, f: Nat, g: Nat, h: Nat) -> Real:
    a = ish(f)
    b = ish(g)
    c = ish(h)
    x = (sa(a) * ce(a, k) + sa(b) * ce(b, k) + sa(c) * ce(c, k)) / (sa(a) + sa(b) + sa(c))
    return KT(k, t3i(a), b, c) * ER(1 / (2 * (sa(a) + sa(b) + sa(c))), x - ce(a, k), x - ce(b, k), x - ce(c, k), ipw(f), ipw(f) + ipw(g), ipw(f) + ipw(g) + ipw(h), 0)
@table(3, nIb, nIb, nI3)
def T3(k: Nat, g: Nat, h: Nat, f: Nat) -> Real:
    return T3f(k, nIb + f, g, h) if h <= g else real(0)
def trip(a: Nat, p: Nat, q: Nat) -> Real:
    return T3(0, max(fi(p, 0), fi(q, 0)), min(fi(p, 0), fi(q, 0)), fi(a, 0) - nIb) * T3(1, max(fi(p, 1), fi(q, 1)), min(fi(p, 1), fi(q, 1)), fi(a, 1) - nIb) * T3(2, max(fi(p, 2), fi(q, 2)), min(fi(p, 2), fi(q, 2)), fi(a, 2) - nIb)
assert all(a < n or (w0 + nC <= a and a < g0 + nG1) or (t3s(t3i(fs(a))) == fs(a) and all(nIb <= fi(a, k) for k in range(3))) for a in range(nF))
def rc(i0: Nat, i1: Nat) -> Real: ...
def qc(i0: Nat) -> Real: ...
def rt(i0: Nat) -> Real: ...
def rgn(i0: Nat) -> Nat: ...
def rgl(i0: Nat, i1: Nat) -> Nat: ...
assert rt(0) == 0 and all((rc(0, w) == 0 and rc(1, w) == 0 and rc(2, w) == 0) or sum((1 if rgl(A, k) == w else 0) for A in range(16) for k in range(rgn(A))) == 1 for w in range(nW + nG)) and all(all(rgl(A, k) < nW + nG and sc(fs(w0 + rgl(A, k))) == A for k in range(rgn(A))) and all(vn <= psj(A, j) and (pc(0, A, j) == 0 or vs < psj(A, j)) for j in range(6)) for A in range(16))
assert all((w < nC or rc(0, w) == 0) and (w < nW or rc(1, w) == 0) and (nW <= w or rc(2, w) == 0) for w in range(nW + nG))
@table(2, nRad + 1, 6)
def rU(t: Nat, i: Nat, j: Nat) -> Real:
    return VN(vn, rt(i)) - VN(psdat(t, j), rt(i))
def rad(A: Nat, i: Nat) -> Nat:
    @table(rgn(A), 2)
    def e(k: Nat, d: Nat) -> Real:
        return exp(-sa(fs(w0 + rgl(A, k))) * rt(i + d)) if i + d <= nRad else real(0)
    def f(j: Nat, d: Nat) -> Real:
        return rU(aty(A), i + d, j) if i + d <= nRad else real(0)
    @table(3)
    def um(l: Nat) -> Real:
        return sum(pc(l, A, j) * (f(j, 0) + f(j, 1)) for j in range(6)) / 2
    @table(3)
    def ud(l: Nat) -> Real:
        return sum(abs(pc(l, A, j)) * (f(j, 0) - f(j, 1)) for j in range(6)) / 2
    @table(3)
    def em(l: Nat) -> Real:
        return sum(rc(l, rgl(A, k)) * (e(k, 0) + e(k, 1)) for k in range(rgn(A))) / 2
    @table(3)
    def ed(l: Nat) -> Real:
        return sum(abs(rc(l, rgl(A, k))) * (e(k, 0) - e(k, 1)) for k in range(rgn(A))) / 2
    return 1 if 0 < ec1 + um(1) - ud(1) and 0 < ec2 + um(2) - ud(2) and um(0) + ud(0) + (abs(um(0) - em(1)) + ud(0) + ed(1)) ** 2 / (ec1 + um(1) - ud(1)) + (abs(um(0) - em(0)) + ud(0) + ed(0)) ** 2 / (ec2 + um(2) - ud(2)) <= c2c + em(2) - ed(2) else 0
assert all(rad(A, i) == 1 for A in range(16) for i in range(nRad + 1))
def gc(i0: Nat) -> Real: ...
def bx(i0: Nat, i1: Nat, i2: Nat) -> Real: ...
def bch(i0: Nat) -> Nat: ...
def bax(i0: Nat) -> Nat: ...
def bg(i0: Nat, i1: Nat) -> Nat: ...
def bln(i0: Nat, i1: Nat) -> Nat: ...
def blo(i0: Nat, i1: Nat) -> Nat: ...
def bli(i0: Nat) -> Nat: ...
def ga(w: Nat) -> Real:
    return sa(fs(g0 + w))
def gz(w: Nat, k: Nat) -> Real:
    return ce(fs(g0 + w), k)
@table(3, nG)
def co(l: Nat, w: Nat) -> Real:
    return (-gc(w) if w < nP else real(0)) if l == 0 else (gc(w) * ga(w) if w < nP else real(0)) - rc(2, nW + w) if l == 1 else (real(0) if w < nG1 else qc(w - nG1))
@table(3)
def co0(l: Nat) -> Real:
    return th0 if l == 0 else kap - 16 * c2c if l == 1 else Om
wz = VN(vs + vs, 0)
def gub(a: Real, d: Real, h: Real) -> Real:
    return exp(a * (h ** 2 / 4 - d ** 2)) if a * h ** 2 < 2.0001 else exp(-a * max(abs(d) - h, 0) ** 2)
def glb(a: Real, d: Real, h: Real) -> Real:
    return (1 - (a * h * (2 * abs(d) + h)) ** 2 / 4) * exp(-a * d ** 2) if a * h * (2 * abs(d) + h) < 0.99999 else real(0)
def leaf(m: Nat) -> Nat:
    @table(3)
    def h(k: Nat) -> Real:
        return (bx(m, k, 1) - bx(m, k, 0)) / real(bg(m, k))
    def li(l: Nat, j: Nat) -> Nat:
        return bli(blo(m, l) + j)
    L = max(bln(m, 0), max(bln(m, 1), bln(m, 2)))
    @table(nG)
    def e(w: Nat) -> Real:
        return exp(-ga(w) * sum(max(max(bx(m, k, 0) - gz(w, k), gz(w, k) - bx(m, k, 1)), 0) ** 2 for k in range(3)))
    @table(3)
    def far(l: Nat) -> Real:
        return co0(l) - sum(max(co(l, w) * (real(sum((1 if li(l, j) == w else 0) for j in range(bln(m, l)))) - 1), 0) * e(w) for w in range(nG))
    @table(3, 3, max(bg(m, 0), max(bg(m, 1), bg(m, 2))) + 1, L)
    def B(l: Nat, k: Nat, i: Nat, j: Nat) -> Real:
        return (gub(ga(li(l, j)), bx(m, k, 0) + real(i) * h(k) - gz(li(l, j), k), h(k)) if co(l, li(l, j)) < 0 else glb(ga(li(l, j)), bx(m, k, 0) + real(i) * h(k) - gz(li(l, j), k), h(k))) if j < bln(m, l) else real(0)
    @table(3, bg(m, 0) + 1, bg(m, 1) + 1, L)
    def C(l: Nat, x: Nat, y: Nat, j: Nat) -> Real:
        return co(l, li(l, j)) * B(l, 0, x, j) * B(l, 1, y, j) if j < bln(m, l) else real(0)
    @table(3, bg(m, 0) + 1, bg(m, 1) + 1, bg(m, 2) + 1)
    def f(l: Nat, x: Nat, y: Nat, z: Nat) -> Real:
        return far(l) + sum(C(l, x, y, j) * B(l, 2, z, j) for j in range(bln(m, l)))
    return sum((0 if 0 <= f(0, x, y, z) and 0 < f(2, x, y, z) and wz <= f(1, x, y, z) * f(2, x, y, z) else 1) for x in range(bg(m, 0) + 1) for y in range(bg(m, 1) + 1) for z in range(bg(m, 2) + 1))
assert all(bch(m) == 0 or (m < bch(m) and bch(m) + 1 < nNd and bax(m) < 3 and bx(bch(m) + 1, bax(m), 0) <= bx(bch(m), bax(m), 1) and all(bx(bch(m), k, 0) <= bx(m, k, 0) and bx(m, k, 1) <= bx(bch(m) + 1, k, 1) and (k == bax(m) or (bx(m, k, 1) <= bx(bch(m), k, 1) and bx(bch(m) + 1, k, 0) <= bx(m, k, 0))) for k in range(3))) for m in range(nNd))
assert all(0 < bch(m) or (all(0 < bg(m, k) and bx(m, k, 0) < bx(m, k, 1) and all(bli(blo(m, k) + j) < nG for j in range(bln(m, k))) for k in range(3)) and leaf(m) == 0) for m in range(nNd))
@table(3)
def fout(l: Nat) -> Real:
    return co0(l) - sum(abs(co(l, w)) * exp(-ga(w) * 256) for w in range(nG))
assert all(bx(0, k, 0) + 16 <= gz(w, k) and gz(w, k) + 16 <= bx(0, k, 1) for w in range(nG) for k in range(3)) and 0 < nNd and 0 <= fout(0) and 0 < fout(2) and wz <= fout(1) * fout(2)
def Ym(i0: Nat, i1: Nat) -> Real: ...
def wn(i0: Nat) -> Nat: ...
def wo(i0: Nat) -> Nat: ...
def iw(i0: Nat) -> Nat: ...
def ic(i0: Nat) -> Real: ...
def ib(i0: Nat) -> Nat: ...
def iB(i0: Nat) -> Nat: ...
def ro(i0: Nat) -> Nat: ...
def re(i0: Nat) -> Nat: ...
def supS(j: Nat) -> Nat:
    return fs(j % n) + nSb * (j // n)
@table(nIt)
def isv(e: Nat) -> Real:
    return psv(fs(iw(e)), ib(e))
@table(nIt, 3)
def ice(e: Nat, k: Nat) -> Real:
    return pce(fs(iw(e)), ib(e), k)
def qL(z: Nat) -> Nat:
    return sL(ib(z // nIt)) + sL(ib(z % nIt))
@table(nIt * nIt + 1)
def QO(z: Nat) -> Nat:
    return 0 if z == 0 else QO(z - 1) + (nh(qL(z - 1)) if iB((z - 1) % nIt) <= iB((z - 1) // nIt) else 0)
def bs(d: Nat, h: Nat, m: Nat, z: Nat) -> Nat:
    return m if d == 0 else bs(d - 1, h // 2, m + h if m + h <= nIt * nIt and QO(m + h) <= z else m, z)
@table(QO(nIt * nIt) // 16 + 1)
def DQ0(z: Nat) -> Nat:
    return bs(25, 16777216, 0, z * 16)
@table(QO(nIt * nIt))
def DQ(z: Nat) -> Nat:
    m = DQ0(z // 16)
    return m if z < QO(m + 1) else m + 1 if z < QO(m + 2) else bs(5, 16, m, z) if z < QO(min(m + 32, nIt * nIt)) else bs(13, 4096, m, z)
def qx(z: Nat) -> Real:
    return ((ice(z // nIt, 0) - ice(z % nIt, 0)) * (ice(z // nIt, 0) - ice(z % nIt, 0)) + (ice(z // nIt, 1) - ice(z % nIt, 1)) * (ice(z // nIt, 1) - ice(z % nIt, 1)) + (ice(z // nIt, 2) - ice(z % nIt, 2)) * (ice(z // nIt, 2) - ice(z % nIt, 2))) / (2 * (isv(z // nIt) + isv(z % nIt)))
@table(nIt * nIt)
def QX(z: Nat) -> Real:
    return qx(z) if iB(z % nIt) <= iB(z // nIt) else real(0)
@table(nIt * nIt)
def QB(z: Nat) -> Real:
    return bbase(qL(z), QX(z)) if iB(z % nIt) <= iB(z // nIt) else real(0)
@table(nIt * nIt, 7)
def FQ(z: Nat, m: Nat) -> Real:
    return 1 / (cpi * sqrt(tpi * (isv(z // nIt) + isv(z % nIt)))) / (isv(z // nIt) + isv(z % nIt)) ** m * bget(qL(z), m, QX(z), QB(z), exp(-QX(z))) if m <= qL(z) and iB(z % nIt) <= iB(z // nIt) else real(0)
def RQz(m: Nat, e: Nat, f: Nat, v: Nat, d: Nat) -> Real:
    return FQ(m, d + 0) if v == 0 else (ice(e, 2) - ice(f, 2)) * FQ(m, d + 1) if v == 1 else (ice(e, 2) - ice(f, 2)) ** 2 * FQ(m, d + 2) - FQ(m, d + 1) if v == 2 else sum(HC(v, i) * (ice(e, 2) - ice(f, 2)) ** (v - 2 * i) * FQ(m, d + (v - i)) for i in range(v // 2 + 1))
def RQy(m: Nat, e: Nat, f: Nat, u: Nat, v: Nat, d: Nat) -> Real:
    return RQz(m, e, f, v, d + 0) if u == 0 else (ice(e, 1) - ice(f, 1)) * RQz(m, e, f, v, d + 1) if u == 1 else (ice(e, 1) - ice(f, 1)) ** 2 * RQz(m, e, f, v, d + 2) - RQz(m, e, f, v, d + 1) if u == 2 else sum(HC(u, i) * (ice(e, 1) - ice(f, 1)) ** (u - 2 * i) * RQz(m, e, f, v, d + (u - i)) for i in range(u // 2 + 1))
def RQx(m: Nat, e: Nat, f: Nat, t: Nat, u: Nat, v: Nat) -> Real:
    return RQy(m, e, f, u, v, 0) if t == 0 else (ice(e, 0) - ice(f, 0)) * RQy(m, e, f, u, v, 1) if t == 1 else (ice(e, 0) - ice(f, 0)) ** 2 * RQy(m, e, f, u, v, 2) - RQy(m, e, f, u, v, 1) if t == 2 else sum(HC(t, i) * (ice(e, 0) - ice(f, 0)) ** (t - 2 * i) * RQy(m, e, f, u, v, (t - i)) for i in range(t // 2 + 1))
def RQ(m: Nat, t: Nat, u: Nat, v: Nat) -> Real:
    return RQx(m, m // nIt, m % nIt, t, u, v)
@table(QO(nIt * nIt))
def RT(z: Nat) -> Real:
    k = z - QO(DQ(z))
    return RQ(DQ(z), tx(k), ty(k), tz(k))
assert all(sL(ib(e)) <= 4 and all(re(ro(e) + k) == e for k in range(nh(sL(ib(e))))) and all(iB(e) < iB(f) or all(DQ(QO(e * nIt + f) + k) == e * nIt + f for k in range(nh(sL(ib(e)) + sL(ib(f))))) for f in range(nIt)) for e in range(nIt))
assert all(wo(supS(j)) + l < nIt and iB(wo(supS(j)) + l) == supS(j) and ib(wo(supS(j)) + l) == fs(j % n) and one <= iw(wo(supS(j)) + l) and iw(wo(supS(j)) + l) < w0 + nC for j in range(n + n) for l in range(wn(supS(j))))
def Y1(a: Nat, p: Nat, z: Nat, x: Nat, y: Nat, w: Nat) -> Real:
    return sum(ET(0, fi(a, 0), fi(p, 0), t) * sum(ET(1, fi(a, 1), fi(p, 1), u) * sum(ET(2, fi(a, 2), fi(p, 2), v) * RT(z + pk(x + t, y + u, w + v)) for v in range(fp(a, 2) + fp(p, 2) + 1)) for u in range(fp(a, 1) + fp(p, 1) + 1)) for t in range(fp(a, 0) + fp(p, 0) + 1))
def ECf(a: Nat, p: Nat, t: Nat, u: Nat, v: Nat) -> Real:
    return ET(0, fi(a, 0), fi(p, 0), t) * ET(1, fi(a, 1), fi(p, 1), u) * ET(2, fi(a, 2), fi(p, 2), v)
@table(n + n, 4, 4, 4, nC + 1)
def EC(j: Nat, t: Nat, u: Nat, v: Nat, l: Nat) -> Real:
    return ic(wo(supS(j)) + l) * ECf(iw(wo(supS(j)) + l), j % n, t, u, v) if l < wn(supS(j)) else real(0)
def Y3(j: Nat, t: Nat, u: Nat, v: Nat, z: Nat, k: Nat) -> Real:
    return sum(EC(j, t, u, v, l) * RT(QO(z + l) + k) for l in range(wn(supS(j))))
def Y4(j: Nat, z: Nat, x: Nat, y: Nat, w: Nat) -> Real:
    return sum(Y3(j, t, u, v, z, pk(x + t, y + u, w + v)) for t in range(fp(j % n, 0) + 1) for u in range(fp(j % n, 1) + 1) for v in range(fp(j % n, 2) + 1))
@table(nRow, n + n)
def YW(r: Nat, j: Nat) -> Real:
    e = re(r)
    k = r - ro(e)
    return sgn(k) * Y4(j, e * nIt + wo(supS(j)), tx(k), ty(k), tz(k)) if supS(j) <= iB(e) else real(0)
def Y2(a: Nat, p: Nat, r: Nat, j: Nat) -> Real:
    return sum(ET(0, fi(a, 0), fi(p, 0), t) * sum(ET(1, fi(a, 1), fi(p, 1), u) * sum(ET(2, fi(a, 2), fi(p, 2), v) * YW(r + pk(t, u, v), j) for v in range(fp(a, 2) + fp(p, 2) + 1)) for u in range(fp(a, 1) + fp(p, 1) + 1)) for t in range(fp(a, 0) + fp(p, 0) + 1))
def DW0(i: Nat, j: Nat) -> Real:
    return sum(ic(wo(supS(i)) + l) * Y2(iw(wo(supS(i)) + l), i % n, ro(wo(supS(i)) + l), j) for l in range(wn(supS(i))))
@table(n + n, n + n)
def DWh(i: Nat, j: Nat) -> Real:
    return (DW0(i, j) if supS(j) <= supS(i) else DW0(j, i)) if j <= i else real(0)
def DW(i: Nat, j: Nat) -> Real:
    return DWh(i, j) if j <= i else DWh(j, i)
@table(n + n, n)
def WS(j: Nat, p: Nat) -> Real:
    return sum(ic(wo(supS(j)) + l) * trip(iw(wo(supS(j)) + l), j % n, p) for l in range(wn(supS(j)))) + lam * DW(j, n + p)
@table(n + n, n)
def WY(w: Nat, j: Nat) -> Real:
    return sum(Ym(j, p) * WS(w, p) for p in range(j + 1))
@table(n + n, n + n)
def WGh(i: Nat, j: Nat) -> Real:
    return DW(i, j) - sum(WY(i, k) * WY(j, k) for k in range(n)) if j <= i else real(0)
def WG(i: Nat, j: Nat) -> Real:
    return WGh(i, j) if j <= i else WGh(j, i)
assert all(wn(supS(n + p)) == 1 and iw(wo(supS(n + p))) == one and ic(wo(supS(n + p))) == 1 and all(w0 <= iw(wo(supS(p)) + l) for l in range(wn(supS(p)))) and 0 < SM(p, p) for p in range(n))
def pnorm(a: Nat, p: Nat) -> Real:
    return sum(abs(ET(0, fi(a, 0), fi(p, 0), t)) * sum(abs(ET(1, fi(a, 1), fi(p, 1), u)) * sum(abs(ET(2, fi(a, 2), fi(p, 2), v)) * hnorm(psv(fs(a), fs(p)), t, u, v) for v in range(fp(a, 2) + fp(p, 2) + 1)) for u in range(fp(a, 1) + fp(p, 1) + 1)) for t in range(fp(a, 0) + fp(p, 0) + 1))
@table(n)
def wdl(p: Nat) -> Real:
    return sum(abs(rc(0, w) + sum((ic(wo(supS(p)) + l) if iw(wo(supS(p)) + l) == w0 + w else real(0)) for l in range(wn(supS(p))))) * pnorm(w0 + w, p) for w in range(nC))
wd2 = show(sum(wdl(p) ** 2 / SM(p, p) for p in range(n)))
@table(n, n)
def GG0(p: Nat, q: Nat) -> Real:
    return TM(p, q) + 2 * lam * SM(p, q) + lam ** 2 * DW(n + p, n + q)
@table(n, n)
def YT(j: Nat, q: Nat) -> Real:
    return sum(Ym(j, p) * GG0(q, p) for p in range(j + 1)) if q <= j else real(0)
@table(n, n)
def YYh(i: Nat, j: Nat) -> Real:
    return sum(Ym(j, q) * YT(i, q) for q in range(j + 1)) if j <= i else real(0)
def YY(i: Nat, j: Nat) -> Real:
    return YYh(i, j) if j <= i else YYh(j, i)
assert psd(n, lambda i, j: (real(1) if i == j else real(0)) - YY(i, j))
def gov(w: Nat, k: Nat, f: Nat) -> Real:
    s = 1 / (2 * ga(w)) + 1 / (2 * sa(ish(f)))
    x = gz(w, k) - ce(ish(f), k)
    return exp(-(x * x) / (2 * s)) / sqrt(tpi * s) * sum(EO(sa(ish(f)), ipw(f), u) * HP(u, s, x) for u in range(ipw(f) + 1))
@table(nP, nSb, 4)
def GF(w: Nat, b: Nat, m: Nat) -> Real:
    return FN(m, psv(fs(one), b) + 1 / (2 * ga(w)), (pce(fs(one), b, 0) - gz(w, 0)) * (pce(fs(one), b, 0) - gz(w, 0)) + (pce(fs(one), b, 1) - gz(w, 1)) * (pce(fs(one), b, 1) - gz(w, 1)) + (pce(fs(one), b, 2) - gz(w, 2)) * (pce(fs(one), b, 2) - gz(w, 2)))
def GR(w: Nat, b: Nat, t: Nat, u: Nat, v: Nat) -> Real:
    x = pce(fs(one), b, 0) - gz(w, 0)
    y = pce(fs(one), b, 1) - gz(w, 1)
    z = pce(fs(one), b, 2) - gz(w, 2)
    return (-1) ** (t + u + v) * sum(HC(t, i0) * x ** (t - 2 * i0) * sum(HC(u, i1) * y ** (u - 2 * i1) * sum(HC(v, i2) * z ** (v - 2 * i2) * GF(w, b, t - i0 + (u - i1) + (v - i2)) for i2 in range(v // 2 + 1)) for i1 in range(u // 2 + 1)) for i0 in range(t // 2 + 1))
@table(nP, 3, nIb)
def GO(w: Nat, k: Nat, f: Nat) -> Real:
    return gov(w, k, f)
@table(nP, n)
def GS(w: Nat, p: Nat) -> Real:
    return GO(w, 0, fi(p, 0)) * GO(w, 1, fi(p, 1)) * GO(w, 2, fi(p, 2)) + lam * sum(ET(0, fi(one, 0), fi(p, 0), t) * sum(ET(1, fi(one, 1), fi(p, 1), u) * sum(ET(2, fi(one, 2), fi(p, 2), v) * GR(w, fs(p), t, u, v) for v in range(fp(one, 2) + fp(p, 2) + 1)) for u in range(fp(one, 1) + fp(p, 1) + 1)) for t in range(fp(one, 0) + fp(p, 0) + 1))
@table(nP, n)
def GY(w: Nat, j: Nat) -> Real:
    return sum(Ym(j, p) * GS(w, p) for p in range(j + 1))
@table(nP, nP)
def GMh(i: Nat, j: Nat) -> Real:
    return FN(0, 1 / (2 * ga(i)) + 1 / (2 * ga(j)), (gz(i, 0) - gz(j, 0)) * (gz(i, 0) - gz(j, 0)) + (gz(i, 1) - gz(j, 1)) * (gz(i, 1) - gz(j, 1)) + (gz(i, 2) - gz(j, 2)) * (gz(i, 2) - gz(j, 2))) - sum(GY(i, k) * GY(j, k) for k in range(n)) if j <= i else real(0)
def GM(i: Nat, j: Nat) -> Real:
    return GMh(i, j) if j <= i else GMh(j, i)
@table(nP)
def gom(w: Nat) -> Real:
    return gc(w) * ga(w) * sqrt(cpi / ga(w)) ** 3
assert all(0 < gc(w) for w in range(nP)) and psd(nP, lambda i, j: (thL / gom(i) if i == j else real(0)) - GM(i, j))
def kn(i0: Nat) -> Nat: ...
def kc(i0: Nat, i1: Nat) -> Real: ...
def kt(i0: Nat, i1: Nat) -> Real: ...
def kk(i0: Nat, i1: Nat) -> Nat: ...
def kT(i0: Nat) -> Nat: ...
def ktau(i0: Nat, i1: Nat) -> Real: ...
def kix(i0: Nat, i1: Nat, i2: Nat) -> Nat: ...
def loc(i0: Nat, i1: Nat) -> Nat: ...
def hh(i0: Nat, i1: Nat) -> Nat: ...
def hs(i0: Nat, i1: Nat) -> Nat: ...
def ha(i0: Nat) -> Real: ...
def hw(i0: Nat) -> Nat: ...
def el(i0: Nat) -> Nat: ...
def cq(i0: Nat, i1: Nat, i2: Nat) -> Real: ...
def ca(i0: Nat, i1: Nat, i2: Nat) -> Real: ...
def cm(i0: Nat, i1: Nat, i2: Nat, i3: Nat) -> Real: ...
def cP(i0: Nat, i1: Nat, i2: Nat) -> Real: ...
def cK(i0: Nat, i1: Nat, i2: Nat) -> Real: ...
def cbn(i0: Nat, i1: Nat, i2: Nat) -> Nat: ...
def cbl(i0: Nat, i1: Nat, i2: Nat, i3: Nat) -> Nat: ...
def cb(i0: Nat, i1: Nat, i2: Nat) -> Real: ...
def cx(i0: Nat, i1: Nat) -> Real: ...
def cy(i0: Nat, i1: Nat) -> Real: ...
def cw(i0: Nat, i1: Nat, i2: Nat) -> Real: ...
def kf(t: Nat, r: Real) -> Real:
    return sum(kc(t, j) * (1 - exp(-kt(t, j) * r)) ** kk(t, j) for j in range(kn(t)))
assert all(0 < kf(t, 0) and all(0 <= kc(t, j) and 0 <= kt(t, j) and all(kix(t, j, i) < kT(t) and ktau(t, kix(t, j, i)) == real(i) * kt(t, j) for i in range(kk(t, j) + 1)) for j in range(kn(t))) and all(0 <= ktau(t, l) for l in range(kT(t))) for t in range(2))
def kr(i: Nat) -> Real:
    return (0.004 * (exp(real(i) * 0.00003) - 1)) ** 2
assert all(1 <= kf(0, kr(i)) * (VN(vn, kr(i + 1)) - VN(vs + vs, kr(i + 1)) + eps) for i in range(nKer)) and 1 <= kf(0, kr(nKer)) * eps
assert all(1 / kf(1, (real(i) / 10000) ** 2) + 5 / kf(1, (2.56 - real(i + 1) / 10000) ** 2) <= 1 for i in range(12800)) and 6 / kf(1, 1.28 ** 2) <= 1 and all(A == B or 2.56 ** 2 <= (Rn(A, 0) - Rn(B, 0)) * (Rn(A, 0) - Rn(B, 0)) + (Rn(A, 1) - Rn(B, 1)) * (Rn(A, 1) - Rn(B, 1)) + (Rn(A, 2) - Rn(B, 2)) * (Rn(A, 2) - Rn(B, 2)) for A in range(6) for B in range(6))
@table(2, 24)
def kd(t: Nat, l: Nat) -> Real:
    return sum((kc(t, j) * ((-1) ** i * choose(kk(t, j), i)) if kix(t, j, i) == l else real(0)) for j in range(kn(t)) for i in range(kk(t, j) + 1))
def mom(a: Real, i: Nat) -> Real:
    return sqrt(cpi / a) if i == 0 else real(0) if i == 1 else real(i - 1) / (2 * a) * mom(a, i - 2)
def m2(a: Real, b: Real, c: Real, i: Nat, j: Nat) -> Real:
    return sum(choose(j, l) * (c / b) ** l * (mom(a - c ** 2 / b, i + l) * mom(b, j - l)) for l in range(j + 1))
@table(nHi, nHi, kT(0), kT(1))
def M1(f: Nat, g: Nat, l: Nat, m: Nat) -> Real:
    return m2(ha(f) + ktau(0, l) + ktau(1, m) / 4, ha(g) + ktau(0, l) + ktau(1, m) / 4, ktau(0, l) - ktau(1, m) / 4, hw(f), hw(g)) if (hw(f) + hw(g)) % 2 == 0 else real(0)
@table(nH, nH)
def JT(x: Nat, y: Nat) -> Real:
    return sum(kd(0, l) * sum(kd(1, m) * (M1(hs(x, 0), hs(y, 0), l, m) * M1(hs(x, 1), hs(y, 1), l, m) * M1(hs(x, 2), hs(y, 2), l, m)) for m in range(kT(1))) for l in range(kT(0))) if (hw(hs(x, 0)) + hw(hs(y, 0))) % 2 == 0 and (hw(hs(x, 1)) + hw(hs(y, 1))) % 2 == 0 and (hw(hs(x, 2)) + hw(hs(y, 2))) % 2 == 0 else real(0)
assert all(loc(A, a) < n and sc(fs(loc(A, a))) == A and all(ha(hs(hh(a, b), k)) == sa(fs(loc(A, a))) + sa(fs(loc(A, b))) and hw(hs(hh(a, b), k)) == fp(loc(A, a), k) + fp(loc(A, b), k) for b in range(nA) for k in range(3)) for A in range(6) for a in range(nA))
def Sl(A: Nat, a: Nat, b: Nat) -> Real:
    return SM(loc(A, a), loc(A, b))
@table(6)
def cnr(A: Nat) -> Real:
    return sum(cq(el(A), 0, a) * sum(cq(el(A), 0, b) * Sl(A, b, a) for b in range(nA)) for a in range(nA))
@table(6, nq, nA)
def Qv(A: Nat, j: Nat, a: Nat) -> Real:
    return (1 / sqrt(cnr(A)) if j == 0 else real(1)) * cq(el(A), j, a)
@table(6, nq, nA, nA)
def Xc(A: Nat, j: Nat, a: Nat, b: Nat) -> Real:
    return Qv(A, 0, a) * cm(el(A), nFt, j, b) + cm(el(A), nFt + 1, j, a) * Qv(A, 0, b) + sum(ca(el(A), s, a) * cm(el(A), s, j, b) for s in range(nFt))
assert all(0 < cnr(A) and all(all(cbl(el(A), j, a, l) < nA for l in range(cbn(el(A), j, a))) and all(sum((1 if cbl(el(A), j, a, l) == b else 0) for l in range(cbn(el(A), j, a))) == 1 or Xc(A, j, a, b) == 0 for b in range(nA)) for j in range(nq) for a in range(nA)) and all(0 < cx(A, s) and 0 < cy(A, s) and all(0 < cw(A, s, j) for j in range(nq)) for s in range(nFt)) for A in range(6))
@table(6, nq, nA, nA)
def Zc(A: Nat, j: Nat, c: Nat, d: Nat) -> Real:
    e = el(A)
    return sum(Xc(A, j, a, cbl(e, j, a, l)) * JT(hh(a, c), hh(cbl(e, j, a, l), d)) for a in range(nA) for l in range(cbn(e, j, a)))
@table(6, nq, nq)
def Nc(A: Nat, j: Nat, k: Nat) -> Real:
    return sum(Xc(A, k, a, b) * Zc(A, j, a, b) for a in range(nA) for b in range(nA))
@table(6, nq, nq)
def Kc(A: Nat, j: Nat, k: Nat) -> Real:
    return sum(Xc(A, k, b, a) * Zc(A, j, a, b) for a in range(nA) for b in range(nA))
def omg(j: Nat) -> Real:
    return real(0) if j == 0 else real(1)
@table(6, nA, nA)
def Ac(A: Nat, a: Nat, b: Nat) -> Real:
    return 2 * sum(cm(el(A), nFt, j, a) * Qv(A, j, b) for j in range(nq)) - sum(Qv(A, j, a) * sum((Nc(A, j, k) + (1 - omg(j) * omg(k)) * Kc(A, j, k)) * Qv(A, k, b) for k in range(nq)) for j in range(nq))
@table(6, nA, nA)
def Bc(A: Nat, a: Nat, b: Nat) -> Real:
    return sum(Qv(A, j, a) * sum(omg(j) * omg(k) * Kc(A, j, k) * Qv(A, k, b) for k in range(nq)) for j in range(nq)) - 2 * sum(cm(el(A), nFt + 1, j, a) * Qv(A, j, b) for j in range(nq))
assert all(psd(nA, lambda a, b: cP(el(A), a, b)) and psd(nA, lambda a, b: cP(el(A), a, b) - Ac(A, a, b)) and psd(nA, lambda a, b: cK(el(A), a, b)) and psd(nA, lambda a, b: cK(el(A), a, b) - Bc(A, a, b)) for A in range(6))
@table(6, nq, nA)
def SQ(A: Nat, j: Nat, b: Nat) -> Real:
    return sum(Qv(A, j, a) * Sl(A, a, b) for a in range(nA))
@table(6, nFt, nq, nA)
def Sm(A: Nat, s: Nat, j: Nat, b: Nat) -> Real:
    return sum(cm(el(A), s, j, a) * Sl(A, a, b) for a in range(nA))
@table(6)
def ctr(A: Nat) -> Real:
    return sum((cP(el(A), a, b) + cK(el(A), a, b)) * Sl(A, a, b) for a in range(nA) for b in range(nA))
@table(6, nA)
def cbe(A: Nat, b: Nat) -> Real:
    return sum(SQ(A, 0, a) * (Ac(A, a, b) + 2 * Bc(A, a, b) + (Ac(A, b, a) + 2 * Bc(A, b, a))) for a in range(nA))
@table(6, nFt, nq, nq)
def cmm(A: Nat, s: Nat, j: Nat, k: Nat) -> Real:
    return (1 + omg(j) * omg(k)) * sum(cm(el(A), s, k, b) * Sm(A, s, j, b) for b in range(nA))
@table(6, nq, nq)
def cqq(A: Nat, j: Nat, k: Nat) -> Real:
    return sum(Qv(A, k, b) * SQ(A, j, b) for b in range(nA))
@table(6, nFt)
def cz(A: Nat, s: Nat) -> Real:
    return 1 / cx(A, s) + 1 / cy(A, s)
@table(6, nFt, nq)
def ccm(A: Nat, s: Nat, j: Nat) -> Real:
    return omg(j) * sum(cm(el(A), s, j, b) * SQ(A, 0, b) for b in range(nA))
@table(6, nq, nA)
def cL1(A: Nat, j: Nat, b: Nat) -> Real:
    return sum(cz(A, s) * sum(cmm(A, s, j, k) * Qv(A, k, b) for k in range(nq)) + 2 * ccm(A, s, j) * ca(el(A), s, b) for s in range(nFt))
@table(6, nFt, nq)
def cww(A: Nat, s: Nat, j: Nat) -> Real:
    return sum((1 + omg(k)) * cw(A, s, k) for k in range(nq)) * (1 + omg(j)) * cqq(A, j, j) / cw(A, s, j)
@table(6, nFt, nq, nA)
def cL2(A: Nat, s: Nat, j: Nat, b: Nat) -> Real:
    return cz(A, s) * (cww(A, s, j) * cm(el(A), s, j, b) - sum((1 + omg(j) * omg(k)) * cqq(A, j, k) * cm(el(A), s, k, b) for k in range(nq)))
def emb(A: Nat, a: Nat, p: Nat) -> Real:
    return real(1) if loc(A, a) == p else real(0)
@table(6, n)
def cG(A: Nat, p: Nat) -> Real:
    return sum(Qv(A, 0, a) * emb(A, a, p) for a in range(nA))
@table(6, nFt, n)
def caG(A: Nat, s: Nat, p: Nat) -> Real:
    return sum(ca(el(A), s, a) * emb(A, a, p) for a in range(nA)) - cb(A, s, p)
@table(6, nFt, n)
def cbS(A: Nat, s: Nat, q: Nat) -> Real:
    return sum(cb(A, s, p) * SM(q, p) for p in range(n))
@table(6, nFt)
def cbb(A: Nat, s: Nat) -> Real:
    return sum(cb(A, s, q) * cbS(A, s, q) for q in range(n))
@table(6, nFt)
def cal(A: Nat, s: Nat) -> Real:
    return sum(cG(A, q) * cbS(A, s, q) for q in range(n))
@table(6, nA, nA)
def Ml(A: Nat, a: Nat, b: Nat) -> Real:
    return 2 * Ac(A, a, b) + Bc(A, a, b) + Qv(A, 0, a) * (2 * ctr(A) * Qv(A, 0, b) - cbe(A, b)) - sum(Qv(A, j, a) * cL1(A, j, b) for j in range(nq)) - sum(cm(el(A), s, j, a) * cL2(A, s, j, b) for s in range(nFt) for j in range(nq))
@table(6, nA, n)
def MlG(A: Nat, a: Nat, q: Nat) -> Real:
    return sum(Ml(A, a, b) * emb(A, b, q) for b in range(nA))
@table(6, n)
def chG(A: Nat, q: Nat) -> Real:
    return sum(cy(A, s) * (cbb(A, s) * cG(A, q) - 2 * cal(A, s) * cb(A, s, q)) for s in range(nFt))
@table(n, 6, nFt)
def caT(p: Nat, A: Nat, s: Nat) -> Real:
    return caG(A, s, p)
@table(n, 6, nFt)
def caX(p: Nat, A: Nat, s: Nat) -> Real:
    return cx(A, s) * caG(A, s, p)
@table(n, n)
def cBudh(i: Nat, j: Nat) -> Real:
    return sum(caT(i, A, s) * caX(j, A, s) for A in range(6) for s in range(nFt)) if j <= i else real(0)
def cBud(i: Nat, j: Nat) -> Real:
    return cBudh(i, j) if j <= i else cBudh(j, i)
@table(n, n)
def Mcl(p: Nat, q: Nat) -> Real:
    return sum(sum((MlG(A, a, q) if loc(A, a) == p else real(0)) for a in range(nA)) + cG(A, p) * chG(A, q) for A in range(6)) - cBud(p, q)
Ecl = sum(sum(cbe(A, b) * SQ(A, 0, b) for b in range(nA)) - 4 * ctr(A) + sum(2 * cy(A, s) * (cal(A, s) ** 2 - cbb(A, s)) for s in range(nFt)) for A in range(6))
def vd(i0: Nat, i1: Nat) -> Real: ...
def vt(i0: Nat, i1: Nat) -> Real: ...
def ud0(i0: Nat, i1: Nat) -> Real: ...
def fd(i0: Nat, i1: Nat) -> Real: ...
def ze(i0: Nat) -> Real: ...
def Cd(i0: Nat, i1: Nat) -> Real: ...
def Ctd(i0: Nat, i1: Nat) -> Real: ...
def vln(i0: Nat) -> Nat: ...
def vl(i0: Nat, i1: Nat) -> Nat: ...
def aln(i0: Nat) -> Nat: ...
def al(i0: Nat, i1: Nat) -> Nat: ...
def zd(i0: Nat, i1: Nat) -> Real: ...
def fld(i0: Nat, i1: Nat) -> Real: ...
def Zd(i0: Nat, i1: Nat) -> Real: ...
def Zw(i0: Nat) -> Real: ...
assert all(vs < 1 / (2 * sa(fs(n + a))) for a in range(na))
@table(na, na)
def NA(a: Nat, b: Nat) -> Real:
    return -(ovf(0, fi(n + a, 0), fi(n + b, 0), 2, vs) * ovf(1, fi(n + a, 1), fi(n + b, 1), 0, vs) * ovf(2, fi(n + a, 2), fi(n + b, 2), 0, vs) + ovf(0, fi(n + a, 0), fi(n + b, 0), 0, vs) * ovf(1, fi(n + a, 1), fi(n + b, 1), 2, vs) * ovf(2, fi(n + a, 2), fi(n + b, 2), 0, vs) + ovf(0, fi(n + a, 0), fi(n + b, 0), 0, vs) * ovf(1, fi(n + a, 1), fi(n + b, 1), 0, vs) * ovf(2, fi(n + a, 2), fi(n + b, 2), 2, vs)) / 2
@table(nM, na)
def fN(m: Nat, b: Nat) -> Real:
    return sum(fd(m, a) * NA(b, a) for a in range(na))
@table(nM, nM)
def NNh(i: Nat, j: Nat) -> Real:
    return sum(fd(j, b) * fN(i, b) for b in range(na)) / tpi if j <= i else real(0)
def NN(i: Nat, j: Nat) -> Real:
    return NNh(i, j) if j <= i else NNh(j, i)
def Ct(i: Nat, j: Nat) -> Real:
    return Ctd(i, j % nk) if i // nk == j // nk else real(0)
def rX(i: Nat, j: Nat) -> Real:
    return (1 + ze(i)) / 4 if i == j else real(0)
def rP(i: Nat, j: Nat) -> Real:
    return (1 - ze(i)) / 4 if i == j else real(0)
def rC(i: Nat, j: Nat) -> Real:
    return -2 * Cd(i, j)
def rCt(i: Nat, j: Nat) -> Real:
    return -2 * Ct(i, j)
def rPN(i: Nat, j: Nat) -> Real:
    return rP(i, j) - 2 * NN(i, j)
assert psd(nM + nM, lambda i, j: ((rX(i, j) if j < nM else rC(i, j - nM)) if i < nM else (real(0) if j < nM else rPN(i - nM, j - nM)))) and psd(nM + nM, lambda i, j: ((rX(i, j) if j < nM else rCt(i, j - nM)) if i < nM else (real(0) if j < nM else rP(i - nM, j - nM))))
@table(nM, nu)
def uSm(m: Nat, q: Nat) -> Real:
    return sum(ud0(m, p) * SM(q, p) for p in range(nu))
@table(no, nu)
def vS(i: Nat, q: Nat) -> Real:
    return sum(vd(i, p) * SM(q, p) for p in range(nu))
@table(nM, nM)
def uuh(i: Nat, j: Nat) -> Real:
    return sum(ud0(j, q) * uSm(i, q) for q in range(nu)) if j <= i else real(0)
def uu(i: Nat, j: Nat) -> Real:
    return uuh(i, j) if j <= i else uuh(j, i)
@table(nM, no)
def uv(m: Nat, i: Nat) -> Real:
    return sum(vd(i, q) * uSm(m, q) for q in range(nu))
@table(no, no)
def vv(i: Nat, j: Nat) -> Real:
    return sum(vd(j, q) * vS(i, q) for q in range(nu))
assert psd(no, lambda i, j: (lamV if i == j else real(0)) - vv(i, j))
@table(nu, nu)
def QM(q: Nat, p: Nat) -> Real:
    return Om * SM(q, p) + sum(qc(w) * trip(g0 + (nG1 + w), q, p) for w in range(nQ))
@table(no, nu)
def vQ(i: Nat, q: Nat) -> Real:
    return sum(vd(i, p) * QM(q, p) for p in range(nu))
@table(no, no)
def QV(i: Nat, j: Nat) -> Real:
    return sum(vd(j, q) * vQ(i, q) for q in range(nu))
def Dm(i: Nat, j: Nat) -> Real:
    return Cd(i, j) + Ct(i, j)
@table(nM, nM)
def UU(i: Nat, j: Nat) -> Real:
    return -2 * Dm(i, j) * vv(i // nk, j // nk) - NN(i, j) * QV(i // nk, j // nk) - (vv(i // nk, i // nk) if i == j else real(0))
def UVf(i: Nat, j: Nat) -> Real:
    return 2 * (Dm(i, j) - Dm(j, i)) * uv(j, i // nk) - (2 * ze(i) * uv(i, i // nk) if i == j else real(0))
def VVf(i: Nat, j: Nat) -> Real:
    return 2 * Dm(i, j) * uu(i, j) - (uu(i, i) if i == j else real(0))
@table(nM, no)
def UVb(m: Nat, j: Nat) -> Real:
    return sum(UVf(m, j * nk + b) for b in range(nk))
@table(no, no)
def VVb(i: Nat, j: Nat) -> Real:
    return sum(VVf(i * nk + a, j * nk + b) for a in range(nk) for b in range(nk))
@table(nu, nM)
def uT(p: Nat, m: Nat) -> Real:
    return ud0(m, p)
@table(nM, nM)
def UL(i: Nat, j: Nat) -> Real:
    return UU(i, j) if i == j else UU(i, j) + UU(j, i)
@table(nu, nM)
def Lu(q: Nat, m: Nat) -> Real:
    return sum(UL(m, j) * uT(q, j) for j in range(m + 1)) + sum(UVb(m, j) * vd(j, q) for j in range(no))
@table(nu, no)
def Lv(q: Nat, i: Nat) -> Real:
    return sum(VVb(i, j) * vd(j, q) for j in range(no))
@table(nu, nu)
def Mr(p: Nat, q: Nat) -> Real:
    return sum(uT(p, m) * Lu(q, m) for m in range(nM)) + sum(vd(i, p) * Lv(q, i) for i in range(no))
def px(p: Nat, q: Nat) -> Nat:
    return max(p, q) * (max(p, q) + 1) // 2 + min(p, q)
@table(n * (n + 1) // 2, na)
def TR(z: Nat, a: Nat) -> Real:
    return trip(n + a, pa(z), pb(z))
assert all(pa(px(p, q)) == max(p, q) and pb(px(p, q)) == min(p, q) for p in range(n) for q in range(n))
@table(no, nu, na)
def CF(i: Nat, p: Nat, a: Nat) -> Real:
    return sum(fd(i * nk + b, a) * ud0(i * nk + b, p) for b in range(nk))
assert all(all(vl(i, l) < nu for l in range(vln(i))) and all(sum((1 if vl(i, l) == p else 0) for l in range(vln(i))) == 1 or vd(i, p) == 0 for p in range(nu)) and all(al(i, l) < na for l in range(aln(i))) and all(sum((1 if al(i, l) == a else 0) for l in range(aln(i))) == 1 or all(fd(i * nk + b, a) == 0 for b in range(nk)) for a in range(na)) for i in range(no))
@table(no, nu, na)
def CFl(i: Nat, p: Nat, l: Nat) -> Real:
    return CF(i, p, al(i, l))
def FU1(i: Nat, p: Nat, z: Nat) -> Real:
    return sum(CFl(i, p, l) * TR(z, al(i, l)) for l in range(aln(i)))
@table(n, no)
def FU(q: Nat, i: Nat) -> Real:
    return sum(FU1(i, p, px(p, q)) for p in range(nu))
@table(n, na, no)
def AV(q: Nat, a: Nat, i: Nat) -> Real:
    return sum(vd(i, vl(i, l)) * TR(px(vl(i, l), q), a) for l in range(vln(i)))
@table(n, nM)
def FV(q: Nat, m: Nat) -> Real:
    return sum(fd(m, a) * AV(q, a, m // nk) for a in range(na))
def CR(a: Nat, p: Nat, i: Nat) -> Real:
    return (CF(i, p, a) if a < na else -zd(i, p) if a == na else (rc(0, a - (na + 1)) - rc(1, a - (na + 1))) * vt(i, p)) if i < no else real(0)
def fzD(i0: Nat) -> Nat: ...
def lnD(i0: Nat) -> Nat: ...
def lfD(i0: Nat, i1: Nat) -> Nat: ...
def lLD(i0: Nat) -> Nat: ...
def rnD(i0: Nat) -> Nat: ...
def rfD(i0: Nat, i1: Nat) -> Nat: ...
def rLD(i0: Nat) -> Nat: ...
def fsvD(i0: Nat) -> Real: ...
def fceD(i0: Nat, i1: Nat) -> Real: ...
def fLD(i0: Nat) -> Nat: ...
def foD(i0: Nat) -> Nat: ...
def fcoD(i0: Nat, i1: Nat) -> Real: ...
def jnD(i0: Nat) -> Nat: ...
def jKD(i0: Nat) -> Nat: ...
def joD(i0: Nat) -> Nat: ...
def rjD(i0: Nat) -> Nat: ...
def gnD(i0: Nat) -> Nat: ...
def goD(i0: Nat) -> Nat: ...
def gmD(i0: Nat) -> Nat: ...
K2D= fzD(0)
oSD = fzD(1)
nSLD = fzD(2)
nFitD = fzD(3)
nGrD = fzD(4)
nED = fzD(5)
n1D = nSLD * nSb
nJD = n1D + nFitD * 2
KKD = K2D * 2
assert all(sum((1 if lfD(s, k) == a else 0) for s in range(nSLD) for k in range(lnD(s))) == 1 for a in range(na + 1 + nW)) and all(lLD(s) <= 8 and all(lfD(s, k) < na + 1 + nW and fs(n + lfD(s, k)) == oSD + s and fp(n + lfD(s, k), 0) + fp(n + lfD(s, k), 1) + fp(n + lfD(s, k), 2) <= lLD(s) for k in range(lnD(s))) for s in range(nSLD))
assert all(sum((1 if rfD(s, k) == a else 0) for s in range(nSb) for k in range(rnD(s))) == 1 for a in range(nu)) and all(rLD(s) <= 8 and all(rfD(s, k) < nu and fs(rfD(s, k)) == s and fp(rfD(s, k), 0) + fp(rfD(s, k), 1) + fp(rfD(s, k), 2) <= rLD(s) for k in range(rnD(s))) for s in range(nSb))
@table(nJD)
def jsD(j: Nat) -> Real:
    return psv(oSD + j // nSb, j % nSb) if j < n1D else fsvD((j - n1D) // 2)
@table(nJD, 3)
def jcD(j: Nat, k: Nat) -> Real:
    return pce(oSD + j // nSb, j % nSb, k) if j < n1D else fceD((j - n1D) // 2, k)
@table(nJD)
def jfD(j: Nat) -> Nat:
    return (0 if oSD + j // nSb < j % nSb else nh(lLD(j // nSb) + rLD(j % nSb))) if j < n1D else nh(fLD((j - n1D) // 2))
def tcD(a: Nat, p: Nat, t: Nat, u: Nat, v: Nat, i: Nat) -> Real:
    return ET(0, fi(n + a, 0), fi(p, 0), t) * ET(1, fi(n + a, 1), fi(p, 1), u) * ET(2, fi(n + a, 2), fi(p, 2), v) * CR(a, p, i) if t <= fp(n + a, 0) + fp(p, 0) and u <= fp(n + a, 1) + fp(p, 1) and v <= fp(n + a, 2) + fp(p, 2) else real(0)
def tpD(a: Nat, b: Nat, t: Nat, u: Nat, v: Nat, i: Nat) -> Real:
    return sum(tcD(lfD(a, x), rfD(b, y), t, u, v, i) for x in range(lnD(a)) for y in range(rnD(b)))
def trD(j: Nat, k: Nat, i: Nat) -> Real:
    return tpD(j // nSb, j % nSb, tx(k), ty(k), tz(k), i) if j < n1D else (-1) ** ((j - n1D) % 2) * (fcoD(foD((j - n1D) // 2) + k, i) * sqrt(fsvD((j - n1D) // 2)) ** (tx(k) + ty(k) + tz(k)))
@table(nED, KKD)
def ttD(e: Nat, i: Nat) -> Real:
    return trD(rjD(e), e - joD(rjD(e)), i)
def hnD(j: Nat, k: Nat) -> Real:
    return hnorm(jsD(j), tx(k), ty(k), tz(k))
@table(nED)
def sclD(e: Nat) -> Real:
    return (sqrt(sum(ttD(e, i) * ttD(e, i) for i in range(KKD))) + 0.0000000000013 / hnD(rjD(e), e - joD(rjD(e)))) / 33554429
@table(nED * K2D)
def wdD(z: Nat) -> Nat:
    e = z // K2D
    return rnd(26, 0, ttD(e, z % K2D * 2) / sclD(e) + 33554432.5) + 67108864 * rnd(26, 0, ttD(e, z % K2D * 2 + 1) / sclD(e) + 33554432.5)
def niD(e: Nat, i: Nat) -> Nat:
    return wdD(e * K2D + i // 2) % 67108864 if i % 2 == 0 else wdD(e * K2D + i // 2) // 67108864
@table(nED)
def nsD(e: Nat) -> Nat:
    return 33554432 * sum(niD(e, i) for i in range(KKD))
def ndD(e: Nat, f: Nat) -> Real:
    return real(sum(dp2(wdD(e * K2D + i), wdD(f * K2D + i)) for i in range(K2D)) + KKD * (33554432 * 33554432)) - real(nsD(e) + nsD(f))
assert all(0 < jsD(j) and jnD(j) <= jfD(j) and jnD(j) <= nh(jKD(j)) and jKD(j) <= 16 and (jnD(j) == 0 or sum((1 if gmD(goD(g) + k) == j else 0) for g in range(nGrD + 1) for k in range(gnD(g))) == 1) and all(rjD(joD(j) + k) == j for k in range(jnD(j))) for j in range(nJD))
assert all(gmD(goD(g) + k) < nJD for g in range(nGrD + 1) for k in range(gnD(g)))
def bdD(j: Nat, l: Nat) -> Real:
    L = jKD(j) + jKD(l)
    s = jsD(j) + jsD(l)
    x = jcD(j, 0) - jcD(l, 0)
    y = jcD(j, 1) - jcD(l, 1)
    z = jcD(j, 2) - jcD(l, 2)
    a = (x * x + y * y + z * z) / (2 * s)
    e = exp(-a)
    f = bbase(L, a)
    c = 1 / (cpi * sqrt(tpi * s))
    @table(L + 1)
    def F0(m: Nat) -> Real:
        return c / s ** m * bget(L, m, a, f, e)
    @table(L + 1, L // 2 + 1)
    def ax(t: Nat, i: Nat) -> Real:
        return HC(t, i) * x ** (t - 2 * i) if 2 * i <= t else real(0)
    @table(L + 1, L // 2 + 1)
    def ay(t: Nat, i: Nat) -> Real:
        return HC(t, i) * y ** (t - 2 * i) if 2 * i <= t else real(0)
    @table(L + 1, L // 2 + 1)
    def az(t: Nat, i: Nat) -> Real:
        return HC(t, i) * z ** (t - 2 * i) if 2 * i <= t else real(0)
    @table(L + 1, L + 1)
    def F1(m: Nat, v: Nat) -> Real:
        return sum(az(v, i) * F0(m + (v - i)) for i in range(v // 2 + 1)) if m + v <= L else real(0)
    @table(L + 1, L + 1, L + 1)
    def F2(m: Nat, u: Nat, v: Nat) -> Real:
        return sum(ay(u, i) * F1(m + (u - i), v) for i in range(u // 2 + 1)) if m + u + v <= L else real(0)
    @table(nh(L))
    def F3(k: Nat) -> Real:
        return sum(ax(tx(k), i) * F2(tx(k) - i, ty(k), tz(k)) for i in range(tx(k) // 2 + 1))
    return sum(sgn(k) * sclD(joD(j) + k) * sum(F3(AD(k, m)) * (sclD(joD(l) + m) * ndD(joD(j) + k, joD(l) + m)) for m in range(jnD(l))) for k in range(jnD(j)))
def browD(g: Nat, a: Nat) -> Real:
    return bdD(gmD(goD(g) + a), gmD(goD(g) + a)) + 2 * sum(bdD(gmD(goD(g) + a), gmD(goD(g) + b)) for b in range(a))
@table(gnD(0))
def trowD(a: Nat) -> Real:
    return browD(0, a)
@table(nGrD)
def grnD(g: Nat) -> Real:
    return sqrt(sum(browD(g + 1, a) for a in range(gnD(g + 1))))
@table(nJD)
def jerrD(j: Nat) -> Real:
    return sum(sqrt(sum((ttD(joD(j) + k, i) - sclD(joD(j) + k) * (real(niD(joD(j) + k, i)) - 33554432) if k < jnD(j) else trD(j, k, i)) ** 2 for i in range(KKD))) * hnD(j, k) for k in range(jfD(j)))
topD = show(sqrt(sum(trowD(a) for a in range(gnD(0)))))
errD = show(sum(jerrD(j) for j in range(nJD))) + show(sum(grnD(g) for g in range(nGrD)))
def EM1(p: Nat, q: Nat) -> Real:
    return ec1 * 16 * SM(p, q) + PM(1, p, q)
def EM2(p: Nat, q: Nat) -> Real:
    return ec2 * 16 * SM(p, q) + PM(2, p, q)
@table(no, n)
def tE1(i: Nat, q: Nat) -> Real:
    return sum(vt(i, p) * EM1(q, p) for p in range(nu))
@table(no, n)
def tE2(i: Nat, q: Nat) -> Real:
    return sum(vt(i, p) * EM2(q, p) for p in range(nu))
@table(no, no)
def tEE(i: Nat, j: Nat) -> Real:
    return sum(vt(j, q) * (tE1(i, q) + tE2(i, q)) for q in range(nu))
@table(n, no)
def G1(q: Nat, i: Nat) -> Real:
    return FU(q, i) - sum(zd(i, p) * SM(q, p) for p in range(nu)) + tE2(i, q)
@table(nu, no)
def G2(q: Nat, i: Nat) -> Real:
    return 2 * zd(i, q) - sum(tEE(i, j) * vd(j, q) for j in range(no))
eH = sum(Zn(A) * (16 * sqrt(vn)) for A in range(16))
@table(n + n, n)
def ZT0(i: Nat, k: Nat) -> Real:
    return Zd(k, i)
@table(n + n, n)
def ZT1(i: Nat, k: Nat) -> Real:
    return Zw(k) * Zd(k, i)
@table(n + n, n + n)
def ZZh(i: Nat, j: Nat) -> Real:
    return sum(ZT0(i, k) * ZT1(j, k) for k in range(n)) if j <= i else real(0)
def ZZ(i: Nat, j: Nat) -> Real:
    return ZZh(i, j) if j <= i else ZZh(j, i)
def bCC(p: Nat, q: Nat) -> Real:
    return (1 - eH) * TM(p, q) - PM(0, p, q) + (kap - 2 * (kap - lam * (1 - eH))) * SM(p, q) - EM2(p, q) - (wd2 / th3 * SM(p, p) if p == q else real(0)) + ZZ(p, q)
def bCA(p: Nat, q: Nat) -> Real:
    return 2 * SM(p, q) - 2 * ZT1(p, q)
def bAA(p: Nat, q: Nat) -> Real:
    return Zw(p) if p == q else real(0)
@table(n, n)
def bCS(p: Nat, q: Nat) -> Real:
    return (2 * (kap - lam * (1 - eH)) if p == q else real(0)) + 2 * (sum(G1(p, i) * vd(i, q) for i in range(no)) - sum(FV(p, m) * uT(q, m) for m in range(nM)) if q < nu else real(0)) + 2 * ZZ(p, n + q)
def bAS(p: Nat, q: Nat) -> Real:
    return (-2 if p == q else real(0)) - 2 * ZT1(n + q, p)
def Ms(p: Nat, q: Nat) -> Real:
    return (Mr(p, q) if p < nu and q < nu else real(0)) + Mcl(p, q) + sum(fld(j, p) * fld(j, q) for j in range(nfl))
@table(n, n)
def bSS(p: Nat, q: Nat) -> Real:
    return Ms(p, q) + (sum(vd(i, p) * G2(q, i) for i in range(no)) if p < nu and q < nu else real(0)) + ZZ(n + p, n + q)
def bX(i: Nat, j: Nat) -> Real:
    return ((bCC(i, j) if j < n else bCA(i, j - n)) if i < n else (real(0) if j < n else bAA(i - n, j - n))) - 1 / th1 * WG(i, j)
def bC(i: Nat, j: Nat) -> Real:
    return bCS(i, j) if i < n else bAS(i - n, j)
Elow = show(Enuc - sum(pc(0, A, i) * sum(pc(0, B, j) * VN(abs(psj(A, i) - vs) + abs(psj(B, j) - vs), (Rn(A, 0) - Rn(B, 0)) * (Rn(A, 0) - Rn(B, 0)) + (Rn(A, 1) - Rn(B, 1)) * (Rn(A, 1) - Rn(B, 1)) + (Rn(A, 2) - Rn(B, 2)) * (Rn(A, 2) - Rn(B, 2))) for B in range(16) for j in range(6)) for A in range(16) for i in range(6)) / 2 - 23 * wz - 46 * kap - 1035 * eps + Ecl - 2 * sum(fld(j, p) * fld(j, q) * SM(p, q) for j in range(nfl) for p in range(n) for q in range(n)) - 2 * lamV * (topD + errD) ** 2 / th2)
assert no <= KKD and lowB <= Elow
assert psd(n + n + n, lambda i, j: ((bX(i, j) if j < (n + n) else bC(i, j - (n + n))) if i < (n + n) else (real(0) if j < (n + n) else bSS(i - (n + n), j - (n + n)))))
assert all(fs(p) <= fs(n + a) for a in range(na + 1 + nW) for p in range(nu))
assert all(sum(pc(0, A, j) for j in range(6)) == Zn(A) for A in range(16))
assert lowB <= 0
assert -247.23633 <= lowB and uppB <= -236.98136
```

The certificate's arrays, by value or by size: sz: 32; par: 17; sa: 2155; sc: 2155; sL: 2155; fs: 3014; fp: 3014 × 3; fi: 3014 × 3; ish: 2316; ipw: 2316; cdat: 1544 × 3; tx: 6545; ty: 6545; tz: 6545; pc: 3 × 16 × 6; psdat = [[0.5, 1.0, 2.25, 6.0, 9.5367431640625e-07, 0.0001220703125], [0.75, 1.75, 5.0, 6.0, 0.00048828125, 0.0078125]]; aty = [0, 0, 0, 0, 0, 0, 1, 1, 1, 1, 1, 1, 1, 1, 1, 1]; ur: 115 × 356; ucr: 115; xp: 510; xq: 510; xw: 510; fzA = [115, 0, 116, 131, 52, 18891]; lnA: 116; lfA: 116 × 10; lLA: 116; rnA: 116; rfA: 116 × 10; rLA: 116; fsvA: 132; fceA: 132 × 3; fLA: 132; foA: 132; fcoA: 4324 × 230; jnA: 13718; jKA: 13718; joA: 13718; rjA: 18891; gnA: 53; goA: 53; gmA: 1514; fzB = [12, 0, 116, 185, 37, 19650]; lnB: 116; lfB: 116 × 10; lLB: 116; rnB: 116; rfB: 116 × 10; rLB: 116; fsvB: 186; fceB: 186 × 3; fLB: 186; foB: 186; fcoB: 3216 × 24; jnB: 13826; jKB: 13826; joB: 13826; rjB: 19650; gnB: 38; goB: 38; gmB: 2264; fzC = [140, 0, 116, 178, 42, 22558]; lnC: 116; lfC: 116 × 10; lLC: 116; rnC: 116; rfC: 116 × 10; rLC: 116; fsvC: 179; fceC: 179 × 3; fLC: 179; foC: 179; fcoC: 4577 × 280; jnC: 13812; jKC: 13812; joC: 13812; rjC: 22558; gnC: 43; goC: 43; gmC: 2349; t3s: 134; ….

The calls to `show` printed:

```text
[0.1533190066753513566726249 +/- 3.17e-26]
[0.002217946872370770213809258 +/- 3.63e-28]
[0.001751549024578047181222132 +/- 2.44e-28]
[7.670079053774355921361342 +/- 3.03e-25]
[4.979522548988349102476683e-5 +/- 6.31e-28]
[6.000509179547579669128889e-5 +/- 1.18e-30]
[3.318011143385537656226712 +/- 1.89e-25]
[0.0002535815037052239158181538 +/- 2.64e-28]
[0.0002790385661937988886828797 +/- 2.74e-29]
[-236.9835476053584088206777 +/- 2.59e-23]
[2.300942655682689816741519e-7 +/- 2.28e-32]
[0.04241017984121480602562256 +/- 9.85e-28]
[0.01065750651761915306027205 +/- 6.03e-20]
[0.003014104183577820100807427 +/- 3.26e-28]
[-247.2363249242102284035803 +/- 6.05e-11]
```

## Proof

Comments that start with `-->` or `/->` are Lean's own output: what is new in the first goal and its hypotheses before the next tactic, apart from very long entries. In them, … is a subterm that hasn't changed since that goal or hypothesis was last shown.

```lean
open Real Finset Filter Topology
noncomputable section
namespace Q
set_option autoImplicit false
section
lemma icongr {α} [MeasurableSpace α] {μ : Measure α} {f g : α → ℝ} (h : ∀ x, f x = g x) : ∫ x, f x ∂μ = ∫ x, g x ∂μ := by simp only [h]
lemma scongr {α M} [AddCommMonoid M] {s : Finset α} {f g : α → M} (h : ∀ x, f x = g x) : ∑ x ∈ s, f x = ∑ x ∈ s, g x := by simp only [h]
lemma rcongr {M} [AddCommMonoid M] {n : ℕ} {f g : ℕ → M} (h : ∀ x < n, f x = g x) : ∑ x ∈ range n, f x = ∑ x ∈ range n, g x := sum_congr rfl fun x hx => h x (mem_range.1 hx)
lemma rle {n : ℕ} {f g : ℕ → ℝ} (h : ∀ x < n, f x ≤ g x) : ∑ x ∈ range n, f x ≤ ∑ x ∈ range n, g x := sum_le_sum fun x hx => h x (mem_range.1 hx)
section Dec
variable {X Y W : Type*} [NormedAddCommGroup X] [NormedAddCommGroup Y] [NormedAddCommGroup W]
@[fun_prop] def Tame (f : X → Y) : Prop := Continuous f ∧ ∃ (k : ℕ) (C : ℝ), 0 ≤ C ∧ ∀ x, ‖f x‖ ≤ C * (1 + ‖x‖) ^ k
def Dec (f : X → ℝ) : Prop := Continuous f ∧ ∀ k : ℕ, ∃ C : ℝ, 0 ≤ C ∧ ∀ x, (1 + ‖x‖) ^ k * |f x| ≤ C
@[fun_prop] lemma tame_id : Tame (fun x : X => x) := ⟨continuous_id, 1, 1, by simp, by simp⟩
@[fun_prop] lemma tame_const (c : Y) : Tame (fun _ : X => c) := ⟨continuous_const, 0, ‖c‖, by simp, by simp⟩
@[fun_prop] lemma Tame.comp {g : Y → W} {f : X → Y} (hg : Tame g) (hf : Tame f) : Tame (fun x => g (f x)) := by
  obtain ⟨cg, k, C, hC, h⟩ := hg; obtain ⟨cf, l, D, hD, h'⟩ := hf
  refine ⟨cg.comp cf, l * k, C * (1 + D) ^ k, by positivity, fun x => (h _).trans ?_⟩
  rw [mul_assoc, pow_mul, ← mul_pow]; gcongr
  have : 1 ≤ (1 + ‖x‖) ^ l := one_le_pow₀ (by simp)
  nlinarith [h' x]
@[fun_prop] lemma Tame.add {f g : X → Y} (hf : Tame f) (hg : Tame g) : Tame (fun x => f x + g x) := by
  obtain ⟨cg, k, C, hC, h⟩ := hg; obtain ⟨cf, l, D, hD, h'⟩ := hf
  refine ⟨cf.add cg, l + k, D + C, by positivity, fun x => (norm_add_le_of_le (h' x) (h x)).trans ?_⟩
  rw [add_mul]; gcongr <;> simp
@[fun_prop] lemma Tame.neg {f : X → Y} (hf : Tame f) : Tame (fun x => -f x) := ⟨hf.1.neg, by simpa using hf.2⟩
@[fun_prop] lemma Tame.sub {f g : X → Y} (hf : Tame f) (hg : Tame g) : Tame (fun x => f x - g x) := by
  simpa [sub_eq_add_neg] using hf.add hg.neg
@[fun_prop] lemma Tame.mul {f g : X → ℝ} (hf : Tame f) (hg : Tame g) : Tame (fun x => f x * g x) := by
  obtain ⟨cg, k, C, hC, h⟩ := hg; obtain ⟨cf, l, D, hD, h'⟩ := hf
  exact ⟨cf.mul cg, l + k, D * C, by positivity, fun x => (norm_mul_le_of_le (h' x) (h x)).trans (by ring_nf; rfl)⟩
@[fun_prop] lemma Tame.div {f : X → ℝ} (hf : Tame f) (c : ℝ) : Tame (fun x => f x / c) := by
  simpa [div_eq_mul_inv] using hf.mul (tame_const c⁻¹)
@[fun_prop] lemma Tame.pow {f : X → ℝ} (hf : Tame f) (n : ℕ) : Tame (fun x => f x ^ n) := by
  induction n with
  | zero => simpa using tame_const (1:ℝ)
  | succ n ih => simpa [pow_succ] using ih.mul hf
@[fun_prop] lemma Tame.sum {ι} (s : Finset ι) {f : ι → X → ℝ} (hf : ∀ i ∈ s, Tame (fun x => f i x)) : Tame (fun x => ∑ i ∈ s, f i x) := by
  rw [← Finset.sum_fn]; /-> ⊢ Tame (∑ c ∈ s, f c) -/ exact Finset.sum_induction _ Tame (fun _ _ => Tame.add) (tame_const 0) hf
@[fun_prop] lemma Tame.prod {ι} (s : Finset ι) {f : ι → X → ℝ} (hf : ∀ i ∈ s, Tame (fun x => f i x)) : Tame (fun x => ∏ i ∈ s, f i x) := by
  rw [← Finset.prod_fn]; /-> ⊢ Tame (∏ c ∈ s, f c) -/ exact Finset.prod_induction _ Tame (fun _ _ => Tame.mul) (tame_const 1) hf
lemma tame_of_le {f : X → Y} (hc : Continuous f) (h : ∀ x, ‖f x‖ ≤ ‖x‖) : Tame f :=
  ⟨hc, 1, 1, by simp, fun x => by have := h x; simp; /-> this : ‖f x‖ ≤ ‖x‖  ⊢ ‖f x‖ ≤ 1 + ‖x‖ -/ linarith⟩
lemma tame_bdd {f : X → ℝ} (hc : Continuous f) (C : ℝ) (h : ∀ x, |f x| ≤ C) : Tame f :=
  ⟨hc, 0, C, (abs_nonneg _).trans (h 0), by simpa using h⟩
@[fun_prop] lemma tame_apply {ι} [Fintype ι] (i : ι) : Tame (fun x : ι → X => x i) :=
  tame_of_le (continuous_apply i) fun x => norm_le_pi_norm x i
lemma tame_co (k : Fin 3) : Tame (fun x : Space => x k) := tame_of_le (by fun_prop) fun x => PiLp.norm_apply_le x k
lemma Dec.bdd {f : X → ℝ} (h : Dec f) : ∃ C, 0 ≤ C ∧ ∀ x, |f x| ≤ C := by simpa using h.2 0
lemma Dec.tame {f : X → ℝ} (h : Dec f) : Tame f := by obtain ⟨C, _, hC⟩ := h.bdd; /-> C : ℝ;  left✝ : 0 ≤ C;  hC : ∀ (x : X), |f x| ≤ C -/ exact tame_bdd h.1 C hC
lemma Dec.mul {f g : X → ℝ} (hf : Dec f) (hg : Tame g) : Dec (fun x => f x * g x) := by
  obtain ⟨cg, l, C, hC, h⟩ := hg
  --> cg : Continuous[PseudoMetricSpace.toUniformSpace.toTopologicalSpace, _] g;  l : ℕ;  C : ℝ;  hC : 0 ≤ C
  --> h : ∀ (x : X), ‖g x‖ ≤ C * (1 + ‖x‖) ^ l
  refine ⟨hf.1.mul cg, fun k => ?_⟩
  --> k : ℕ  ⊢ ∃ C, 0 ≤ C ∧ ∀ (x : X), (1 + ‖x‖) ^ k * |(fun x => f x * g x) x| ≤ C
  obtain ⟨D, hD, h'⟩ := hf.2 (k + l)
  --> D : ℝ;  hD : 0 ≤ D;  h' : ∀ (x : X), (1 + ‖x‖) ^ (k + l) * |f x| ≤ D
  refine ⟨D * C, by positivity, fun x => ?_⟩
  --> x : X  ⊢ (1 + ‖x‖) ^ k * |(fun x => f x * g x) x| ≤ D * C
  calc _ ≤ (1 + ‖x‖) ^ k * (|f x| * (C * (1 + ‖x‖) ^ l)) := by rw [abs_mul]; gcongr; /-> ⊢ |g x| ≤ C * (1 + ‖x‖) ^ l -/ exact h x
    _ = (1 + ‖x‖) ^ (k + l) * |f x| * C := by ring
    _ ≤ _ := by gcongr; /-> ⊢ (1 + ‖x‖) ^ (k + l) * |f x| ≤ D -/ exact h' x
lemma Dec.lmul {f g : X → ℝ} (hf : Dec f) (hg : Tame g) : Dec (fun x => g x * f x) := by simpa [mul_comm] using hf.mul hg
lemma Dec.cmul {f : X → ℝ} (hf : Dec f) (c : ℝ) : Dec (fun x => c * f x) := hf.lmul (tame_const c)
lemma Dec.sq {f : X → ℝ} (hf : Dec f) : Dec (fun x => f x ^ 2) := by simpa [pow_two] using hf.mul hf.tame
lemma Dec.add {f g : X → ℝ} (hf : Dec f) (hg : Dec g) : Dec (fun x => f x + g x) := by
  refine ⟨hf.1.add hg.1, fun k => ?_⟩
  --> k : ℕ  ⊢ ∃ C, 0 ≤ C ∧ ∀ (x : X), (1 + ‖x‖) ^ k * |(fun x => f x + g x) x| ≤ C
  obtain ⟨C, hC, h⟩ := hf.2 k; obtain ⟨D, hD, h'⟩ := hg.2 k
  --> C : ℝ;  hC : 0 ≤ C;  h : ∀ (x : X), (1 + ‖x‖) ^ k * |f x| ≤ C;  D : ℝ;  hD : 0 ≤ D
  --> h' : ∀ (x : X), (1 + ‖x‖) ^ k * |g x| ≤ D
  refine ⟨C + D, by positivity, fun x => le_trans ?_ (add_le_add (h x) (h' x))⟩
  --> x : X  ⊢ (1 + ‖x‖) ^ k * |(fun x => f x + g x) x| ≤ (1 + ‖x‖) ^ k * |f x| + (1 + ‖x‖) ^ k * |g x|
  rw [← mul_add]; gcongr; /-> ⊢ |(fun x => f x + g x) x| ≤ |f x| + |g x| -/ exact abs_add_le _ _
lemma dec_zero : Dec (fun _ : X => 0) := ⟨continuous_const, fun _ => ⟨0, by simp⟩⟩
variable (X) in
def DecS : Submodule ℝ (X → ℝ) where
  carrier := {f | Dec f}
  add_mem' := Dec.add
  zero_mem' := dec_zero
  smul_mem' c _ h := Dec.cmul h c
lemma Dec.sub {f g : X → ℝ} (hf : Dec f) (hg : Dec g) : Dec (fun x => f x - g x) := (DecS X).sub_mem hf hg
lemma Dec.neg {f : X → ℝ} (hf : Dec f) : Dec (fun x => - f x) := (DecS X).neg_mem hf
lemma Dec.sum {ι} (s : Finset ι) {f : ι → X → ℝ} (hf : ∀ i ∈ s, Dec (f i)) : Dec (fun x => ∑ i ∈ s, f i x) := by
  rw [← Finset.sum_fn]; exact (DecS X).sum_mem hf
lemma dec_compact {f : X → ℝ} (hc : Continuous f) (h : HasCompactSupport f) : Dec f := by
  refine ⟨hc, fun k => ?_⟩
  --> k : ℕ  ⊢ ∃ C, 0 ≤ C ∧ ∀ (x : X), (1 + ‖x‖) ^ k * |f x| ≤ C
  obtain ⟨C, hC⟩ := (h.mul_left (f := fun x => (1 + ‖x‖) ^ k)).exists_bound_of_continuous (Continuous.mul (by fun_prop) hc)
  --> C : ℝ;  hC : ∀ (x : X), ‖((fun x => (1 + ‖x‖) ^ k) * f) x‖ ≤ C
  refine ⟨C, (norm_nonneg _).trans (hC 0), fun x => ?_⟩
  --> x : X
  simpa [abs_of_nonneg (show 0 ≤ 1 + ‖x‖ by positivity)] using hC x
lemma Dec.comp {f : X → ℝ} (hf : Dec f) {g : Y → X} (hg : Continuous g) (c : ℝ) (hc : 0 ≤ c) (h : ∀ y, 1 + ‖y‖ ≤ c * (1 + ‖g y‖)) : Dec (fun y => f (g y)) := by
  refine ⟨hf.1.comp hg, fun k => ?_⟩
  --> k : ℕ  ⊢ ∃ C, 0 ≤ C ∧ ∀ (x : Y), (1 + ‖x‖) ^ k * |(fun y => f (g y)) x| ≤ C
  obtain ⟨C, hC, h'⟩ := hf.2 k
  --> C : ℝ;  hC : 0 ≤ C;  h' : ∀ (x : X), (1 + ‖x‖) ^ k * |f x| ≤ C
  refine ⟨c ^ k * C, by positivity, fun y => ?_⟩
  --> y : Y  ⊢ (1 + ‖y‖) ^ k * |(fun y => f (g y)) y| ≤ c ^ k * C
  calc _ ≤ (c * (1 + ‖g y‖)) ^ k * |f (g y)| := by gcongr; /-> ⊢ 1 + ‖y‖ ≤ c * (1 + ‖g y‖) -/ exact h y
    _ ≤ _ := by rw [mul_pow, mul_assoc]; gcongr; /-> ⊢ (1 + ‖g y‖) ^ k * |f (g y)| ≤ C -/ exact h' _
lemma dec_prod {ι} [Fintype ι] {f : ι → X → ℝ} (hf : ∀ i, Dec (f i)) : Dec (fun x : ι → X => ∏ i, f i (x i)) := by
  classical
  refine ⟨continuous_finset_prod _ fun i _ => (hf i).1.comp (continuous_apply i), fun k => ?_⟩
  --> k : ℕ  ⊢ ∃ C, 0 ≤ C ∧ ∀ (x : ι → X), (1 + ‖x‖) ^ k * |(fun x => ∏ i, f i (x i)) x| ≤ C
  choose C hC h using fun i => (hf i).2 k
  --> C : ι → ℝ;  hC : ∀ (i : ι), 0 ≤ C i;  h : ∀ (i : ι) (x : X), (1 + ‖x‖) ^ k * |f i x| ≤ C i
  refine ⟨∏ i, C i, prod_nonneg fun i _ => hC i, fun x => ?_⟩
  --> x : ι → X  ⊢ (1 + ‖x‖) ^ k * |(fun x => ∏ i, f i (x i)) x| ≤ ∏ i, C i
  have h1 : ∀ s : Finset ι, 1 ≤ ∏ i ∈ s, (1 + ‖x i‖) := fun s => Finset.one_le_prod fun i _ => by simp
  have : ‖x‖ ≤ ∏ i, (1 + ‖x i‖) - 1 := by
    refine (pi_norm_le_iff_of_nonneg (by linarith [h1 univ])).2 fun i => ?_
    --> i : ι  ⊢ ‖x i‖ ≤ ∏ i, (1 + ‖x i‖) - 1
    rw [← mul_prod_erase _ _ (mem_univ i)]; /-> ⊢ ‖x i‖ ≤ (1 + ‖x i‖) * ∏ x_1 ∈ univ.erase i, (1 + ‖x x_1‖) - 1 -/ nlinarith [h1 (univ.erase i), norm_nonneg (x i)]
  calc _ ≤ (∏ i, (1 + ‖x i‖)) ^ k * |∏ i, f i (x i)| := by gcongr; /-> ⊢ 1 + ‖x‖ ≤ ∏ i, (1 + ‖x i‖) -/ linarith
    _ ≤ _ := by rw [← prod_pow, abs_prod, ← prod_mul_distrib]; /-> ⊢ ∏ x_1, (1 + ‖x x_1‖) ^ k * |f x_1 (x x_1)| ≤ ∏ i, C i -/ exact prod_le_prod (fun _ _ => by positivity) fun i _ => h i _
lemma Dec.tens {f : X → ℝ} {g : Y → ℝ} (hf : Dec f) (hg : Dec g) : Dec (fun p : X × Y => f p.1 * g p.2) := by
  refine ⟨hf.1.fst'.mul hg.1.snd', fun k => ?_⟩
  --> k : ℕ  ⊢ ∃ C, 0 ≤ C ∧ ∀ (x : X × Y), (1 + ‖x‖) ^ k * |(fun p => f p.1 * g p.2) x| ≤ C
  obtain ⟨C, hC, h⟩ := hf.2 k; obtain ⟨D, hD, h'⟩ := hg.2 k
  --> C : ℝ;  hC : 0 ≤ C;  h : ∀ (x : X), (1 + ‖x‖) ^ k * |f x| ≤ C;  D : ℝ;  hD : 0 ≤ D
  --> h' : ∀ (x : Y), (1 + ‖x‖) ^ k * |g x| ≤ D
  refine ⟨C * D, by positivity, fun p => le_trans ?_ (mul_le_mul (h p.1) (h' p.2) (by positivity) hC)⟩
  --> p : X × Y
  --> ⊢ (1 + ‖p‖) ^ k * |(fun p => f p.1 * g p.2) p| ≤ (1 + ‖p.1‖) ^ k * |f p.1| * ((1 + ‖p.2‖) ^ k * |g p.2|)
  rw [mul_mul_mul_comm, ← mul_pow, abs_mul]; gcongr
  --> ⊢ 1 + ‖p‖ ≤ (1 + ‖p.1‖) * (1 + ‖p.2‖)
  have : ‖p‖ ≤ ‖p.1‖ + ‖p.2‖ := by simp [Prod.norm_def]
  nlinarith [norm_nonneg p.1, norm_nonneg p.2]
lemma Dec.int [NormedSpace ℝ X] [FiniteDimensional ℝ X] [MeasureSpace X] [BorelSpace X] [(volume : Measure X).IsAddHaarMeasure] {f : X → ℝ} (h : Dec f) : Integrable f := by
  obtain ⟨C, hC, h'⟩ := h.2 (Module.finrank ℝ X + 1)
  --> C : ℝ;  hC : 0 ≤ C;  h' : ∀ (x : X), (1 + ‖x‖) ^ (Module.finrank ℝ X + 1) * |f x| ≤ C
  refine ((integrable_one_add_norm (r := ((Module.finrank ℝ X + 1 : ℕ) : ℝ)) (by simp)).const_mul C).mono' h.1.aestronglyMeasurable (ae_of_all _ fun x => ?_)
  --> x : X  ⊢ ‖f x‖ ≤ C * (1 + ‖x‖) ^ (-↑(Module.finrank ℝ X + 1))
  rw [rpow_neg (by positivity), rpow_natCast, ← div_eq_mul_inv, le_div_iff₀' (by positivity)]; /-> ⊢ (1 + ‖x‖) ^ (Module.finrank ℝ X + 1) * ‖f x‖ ≤ C -/ exact h' x
end Dec

section Forms
variable {V : Type} [AddCommGroup V] [Module ℝ V]
def prj (S : Submodule ℝ V) : V →ₗ[ℝ] S := (S.subtype.exists_leftInverse_of_injective S.ker_subtype).choose
lemma prj_eq {S : Submodule ℝ V} {x : V} (h : x ∈ S) : (prj S x : V) = x :=
  congrArg Subtype.val (LinearMap.congr_fun (S.subtype.exists_leftInverse_of_injective S.ker_subtype).choose_spec ⟨x, h⟩)
structure PS (B : V →ₗ[ℝ] V →ₗ[ℝ] ℝ) : Prop where
  symm : ∀ x y, B x y = B y x
  pos : ∀ x, 0 ≤ B x x
lemma PS.hilbert {B : V →ₗ[ℝ] V →ₗ[ℝ] ℝ} (h : PS B) : ∃ (E : Type) (_ : NormedAddCommGroup E) (_ : InnerProductSpace ℝ E) (_ : CompleteSpace E) (ι : V →ₗ[ℝ] E), ∀ x y, B x y = inner ℝ (ι x) (ι y) := by
  let c : PreInnerProductSpace.Core ℝ V :=
    { inner := fun x y => B x y, conj_inner_symm := fun x y => h.symm y x, re_inner_nonneg := h.pos, add_left := by simp, smul_left := by simp }
  letI := InnerProductSpace.Core.toSeminormedAddCommGroup (𝕜 := ℝ) (F := V) (c := c)
  letI : InnerProductSpace ℝ V := InnerProductSpace.ofCore c
  exact ⟨UniformSpace.Completion V, inferInstance, inferInstance, inferInstance, (UniformSpace.Completion.toComplₗᵢ (𝕜 := ℝ) (E := V)).toLinearMap, fun x y => (UniformSpace.Completion.inner_coe (𝕜 := ℝ) x y).symm⟩
lemma PS.two {B : V →ₗ[ℝ] V →ₗ[ℝ] ℝ} (h : PS B) (x y : V) {t : ℝ} (ht : 0 < t) : -(t * B x x + B y y / t) ≤ 2 * B x y := by
  have := div_nonneg (h.pos (t • x + y)) ht.le
  --> this : 0 ≤ (B (t • x + y)) (t • x + y) / t
  have e : B (t • x + y) (t • x + y) / t = t * B x x + B y y / t + 2 * B x y := by simp [h.symm y x]; field_simp; /-> ⊢ t * (t * (B x) x + (B x) y) + (t * (B x) y + (B y) y) = t ^ 2 * (B x) x + (B y) y + t * (B x) y * 2 -/ ring
  linarith
open scoped MatrixOrder in
lemma psd_tr {n : ℕ} {A B : ℕ → ℕ → ℝ} (hA : Numerics.psd n A) (hB : Numerics.psd n B) (hs : ∀ i j, B i j = B j i) : 0 ≤ ∑ i ∈ range n, ∑ j ∈ range n, A i j * B i j := …  -- left out, as it's proved elsewhere
lemma bil_sum (B : V →ₗ[ℝ] V →ₗ[ℝ] ℝ) {ι κ} (s : Finset ι) (t : Finset κ) (a : ι → ℝ) (b : κ → ℝ) (x : ι → V) (y : κ → V) :
    B (∑ i ∈ s, a i • x i) (∑ j ∈ t, b j • y j) = ∑ i ∈ s, ∑ j ∈ t, a i * B (x i) (y j) * b j := …  -- left out, as it's much like another proof
lemma psd_gram {B : V →ₗ[ℝ] V →ₗ[ℝ] ℝ} (h : ∀ x, 0 ≤ B x x) (n : ℕ) (z : ℕ → V) : Numerics.psd n fun i j => B (z i) (z j) :=
  fun x => by rw [← bil_sum]; exact h _
lemma PS.tr {B : V →ₗ[ℝ] V →ₗ[ℝ] ℝ} (h : PS B) {n : ℕ} {A : ℕ → ℕ → ℝ} (hA : Numerics.psd n A) (z : ℕ → V) : 0 ≤ ∑ i ∈ range n, ∑ j ∈ range n, A i j * B (z i) (z j) :=
  psd_tr hA (psd_gram h.pos n z) fun _ _ => h.symm _ _
def symForm (b : V → V → ℝ) (hs : ∀ x y, b x y = b y x) (ha : ∀ x x' y, b (x + x') y = b x y + b x' y) (hm : ∀ (c : ℝ) x y, b (c • x) y = c * b x y) : V →ₗ[ℝ] V →ₗ[ℝ] ℝ :=
  LinearMap.mk₂ ℝ b ha hm (fun x y z => by rw [hs, ha, hs, hs z]) (fun c x y => by rw [hs, hm, hs]; rfl)
end Forms

section Ops
variable {X : Type} [NormedAddCommGroup X] [NormedSpace ℝ X] [FiniteDimensional ℝ X] [MeasureSpace X] [BorelSpace X] [(volume : Measure X).IsAddHaarMeasure]
def pr : (X → ℝ) →ₗ[ℝ] X → ℝ := (DecS X).subtype ∘ₗ prj (DecS X)
lemma pr_dec (f : X → ℝ) : Dec (pr f) := (prj (DecS X) f).2
lemma Dec.pr {f : X → ℝ} (h : Dec f) : pr f = f := prj_eq (S := DecS X) h
@[irreducible] def ip : (X → ℝ) →ₗ[ℝ] (X → ℝ) →ₗ[ℝ] ℝ := symForm (fun f g => ∫ x, pr f x * pr g x) (by simp [mul_comm])
  (fun f g h => by simpa [add_mul] using integral_add ((pr_dec f).mul (pr_dec h).tame).int ((pr_dec g).mul (pr_dec h).tame).int)
  (by simp [mul_assoc, integral_const_mul])
lemma ip_def (f g : X → ℝ) : ip f g = ∫ x, pr f x * pr g x := by unfold ip; /-> ⊢ ((symForm (fun f g => ∫ (x : X), pr f x * pr g x) ⋯ ⋯ ⋯) f) g = ∫ (x : X), pr f x * pr g x -/ rfl
lemma ip_eq {f g : X → ℝ} (hf : Dec f) (hg : Dec g) : ip f g = ∫ x, f x * g x := by rw [ip_def, hf.pr, hg.pr]
lemma ip_comm (f g : X → ℝ) : ip f g = ip g f := by simp [ip_def, mul_comm]
lemma ip_ps : PS (ip (X := X)) := ⟨ip_comm, fun f => by rw [ip_def]; /-> ⊢ 0 ≤ ∫ (x : X), pr f x * pr f x -/ exact integral_nonneg fun _ => mul_self_nonneg _⟩
variable {ι : Type} [Fintype ι] [DecidableEq ι]
open Function
lemma mp_swap (i : ι) : MeasurePreserving (fun p : (ι → X) × X => (update p.1 i p.2, p.1 i)) (volume.prod volume) (volume.prod volume) := by
  have hm : Measurable (fun p : (ι → X) × X => (update p.1 i p.2, p.1 i)) := by fun_prop
  refine ⟨hm, (Measure.prod_eq_generateFrom generateFrom_pi MeasurableSpace.generateFrom_measurableSet isPiSystem_pi MeasurableSpace.isPiSystem_measurableSet
    (Measure.FiniteSpanningSetsIn.pi fun _ => (volume : Measure X).toFiniteSpanningSetsIn) (volume : Measure X).toFiniteSpanningSetsIn ?_).symm⟩
  --> ⊢ ∀ s ∈ Set.univ.pi '' Set.univ.pi fun i => {s | MeasurableSet s}, ∀ t ∈ {s | MeasurableSet s}, (Measure.map … (volume.prod volume)) (s ×ˢ t) = (Measure.pi fun x => volume) s * volume t
  rintro _ ⟨s, hs, rfl⟩ t ht
  --> s : ι → Set X;  hs : s ∈ Set.univ.pi fun i => {s | MeasurableSet s};  t : Set X
  --> ht : t ∈ {s | MeasurableSet s}
  --> ⊢ … (Set.univ.pi s ×ˢ t) = (Measure.pi fun x => volume) (Set.univ.pi s) * volume t
  rw [Measure.map_apply hm ((MeasurableSet.univ_pi fun i => hs i trivial).prod ht)]
  --> ⊢ (volume.prod volume) (… ⁻¹' Set.univ.pi s ×ˢ t) = …
  have : (fun p : (ι → X) × X => (update p.1 i p.2, p.1 i)) ⁻¹' Set.univ.pi s ×ˢ t = Set.univ.pi (update s i t) ×ˢ s i := by
    ext p; simp only [Set.mem_preimage, Set.mem_prod, Set.mem_univ_pi]
    --> p : (ι → X) × X
    --> ⊢ (∀ (i_1 : ι), update p.1 i p.2 i_1 ∈ s i_1) ∧ p.1 i ∈ t ↔ (∀ (i_1 : ι), p.1 i_1 ∈ update s i t i_1) ∧ p.2 ∈ s i
    rw [forall_update_iff p.1 (fun j y => y ∈ s j), forall_update_iff s (fun j y => p.1 j ∈ y)]; /-> ⊢ (p.2 ∈ s i ∧ ∀ (x : ι), x ≠ i → p.1 x ∈ s x) ∧ p.1 i ∈ t ↔ (p.1 i ∈ t ∧ ∀ (x : ι), x ≠ i → p.1 x ∈ s x) ∧ p.2 ∈ s i -/ tauto
  rw [this, Measure.prod_prod, volume_pi_pi, Measure.pi_pi, ← mul_prod_erase _ _ (mem_univ i), ← mul_prod_erase _ _ (mem_univ i), update_self,
    prod_congr rfl fun j hj => by rw [update_of_ne (ne_of_mem_erase hj)]]
  --> ⊢ (volume t * ∏ j ∈ univ.erase i, volume (s j)) * volume (s i) = (volume (s i) * ∏ x ∈ univ.erase i, volume (s x)) * volume t
  ring
lemma integral_swap (i : ι) {F : (ι → X) × X → ℝ} (h : Integrable F (volume.prod volume)) :
    ∫ x, ∫ y, F (update x i y, x i) = ∫ x, ∫ y, F (x, y) := by
  rw [← integral_prod _ h]
  --> ⊢ ∫ (x : ι → X) (y : X), F (update x i y, x i) = ∫ (z : (ι → X) × X), F z ∂volume.prod volume
  refine (integral_prod _ ((mp_swap i).integrable_comp_of_integrable h)).symm.trans ?_
  --> ⊢ ∫ (z : (ι → X) × X), (F ∘ fun p => (update p.1 i p.2, p.1 i)) z ∂volume.prod volume = …
  conv_rhs => rw [← (mp_swap (X := X) i).map_eq]
  --> ⊢ … = ∫ (z : (ι → X) × X), F z ∂Measure.map (fun p => (update p.1 i p.2, p.1 i)) (volume.prod volume)
  rw [integral_map (mp_swap i).aemeasurable (by rw [(mp_swap i).map_eq]; exact h.1)]; /-> ⊢ … = ∫ (x : (ι → X) × X), F (update x.1 i x.2, x.1 i) ∂volume.prod volume -/ rfl
lemma exists_bump : ∃ e : X → ℝ, Dec e ∧ (∀ x, 0 ≤ e x) ∧ ∫ x, e x = 1 := by
  let b : ContDiffBump (0 : X) := ⟨1, 2, by norm_num, by norm_num⟩
  exact ⟨b.normed volume, dec_compact b.continuous_normed b.hasCompactSupport_normed, b.nonneg_normed, b.integral_normed⟩
lemma slice_nonneg (i : ι) {F : (ι → X) → ℝ} (hF : Integrable F) (h : ∀ x, 0 ≤ ∫ y, F (update x i y)) : 0 ≤ ∫ x, F x := by
  obtain ⟨e, he, h0, h1⟩ := exists_bump (X := X)
  --> e : X → ℝ;  he : Dec e;  h0 : ∀ (x : X), 0 ≤ e x;  h1 : ∫ (x : X), e x = 1
  have := integral_swap i (hF.mul_prod he.int)
  --> this : ∫ (x : ι → X) (y : X), F (update x i y, x i).1 * e (update x i y, x i).2 = ∫ (x : ι → X) (y : X), F (x, y).1 * e (x, y).2
  simp only [integral_const_mul, integral_mul_const, h1, mul_one] at this
  --> this : ∫ (x : ι → X), (∫ (a : X), F (update x i a)) * e (x i) = ∫ (x : ι → X), F x
  rw [← this]; /-> ⊢ 0 ≤ ∫ (x : ι → X), (∫ (a : X), F (update x i a)) * e (x i) -/ exact integral_nonneg fun x => mul_nonneg (h x) (h0 _)
lemma Dec.slice {φ : (ι → X) → ℝ} (h : Dec φ) (x : ι → X) (i : ι) : Dec fun y => φ (update x i y) :=
  h.comp (by fun_prop) 1 zero_le_one fun y => by simpa using norm_le_pi_norm (update x i y) i
def K0 (i : ι) (v u : X → ℝ) (φ : (ι → X) → ℝ) (x : ι → X) : ℝ := v (x i) * ∫ y, u y * φ (update x i y)
lemma K0_dec (i : ι) {v u : X → ℝ} {φ : (ι → X) → ℝ} (hv : Dec v) (hu : Dec u) (h : Dec φ) : Dec (K0 i v u φ) := by
  constructor
  --> ⊢ Continuous[PseudoMetricSpace.toUniformSpace.toTopologicalSpace, _] (K0 i v u φ)
  · obtain ⟨C, _, hC⟩ := h.bdd
    --> C : ℝ;  left✝ : 0 ≤ C;  hC : ∀ (x : ι → X), |φ x| ≤ C
    refine (hv.1.comp (continuous_apply i)).mul (continuous_of_dominated (bound := fun y => |u y| * C) (fun x => (hu.1.mul (h.slice x i).1).aestronglyMeasurable)
      (fun x => ae_of_all _ fun y => ?_) (hu.int.abs.mul_const C) (ae_of_all _ fun y => continuous_const.mul (h.1.comp (by fun_prop))))
    --> x : ι → X;  y : X  ⊢ ‖u y * φ (update x i y)‖ ≤ |u y| * C
    rw [norm_mul]; /-> ⊢ ‖u y‖ * ‖φ (update x i y)‖ ≤ |u y| * C -/ exact mul_le_mul_of_nonneg_left (hC _) (abs_nonneg _)
  --> ⊢ ∀ (k : ℕ), ∃ C, 0 ≤ C ∧ ∀ (x : ι → X), (1 + ‖x‖) ^ k * |K0 i v u φ x| ≤ C
  intro k
  --> k : ℕ
  obtain ⟨C, hC, h1⟩ := hv.2 k; obtain ⟨D, hD, h2⟩ := h.2 k
  --> C : ℝ;  hC : 0 ≤ C;  h1 : ∀ (x : X), (1 + ‖x‖) ^ k * |v x| ≤ C;  D : ℝ;  hD : 0 ≤ D
  --> h2 : ∀ (x : ι → X), (1 + ‖x‖) ^ k * |φ x| ≤ D
  refine ⟨∫ y, |u y| * (C * D), by positivity, fun x => ?_⟩
  --> x : ι → X  ⊢ (1 + ‖x‖) ^ k * |K0 i v u φ x| ≤ ∫ (y : X), |u y| * (C * D)
  have : (1 + ‖x‖) ^ k * |K0 i v u φ x| = ‖∫ y, ((1 + ‖x‖) ^ k * v (x i)) * (u y * φ (update x i y))‖ := by
    rw [integral_const_mul]; /-> ⊢ (1 + ‖x‖) ^ k * |K0 i v u φ x| = ‖(1 + ‖x‖) ^ k * v (x i) * ∫ (a : X), u a * φ (update x i a)‖ -/ simp [K0, mul_assoc, abs_of_nonneg (show 0 ≤ 1 + ‖x‖ by positivity)]
  rw [this]; refine norm_integral_le_of_norm_le (hu.int.abs.mul_const _) (ae_of_all _ fun y => ?_)
  --> y : X  ⊢ ‖(1 + ‖x‖) ^ k * v (x i) * (u y * φ (update x i y))‖ ≤ |u y| * (C * D)
  have h3 : ‖x‖ ≤ ‖x i‖ + ‖update x i y‖ := (pi_norm_le_iff_of_nonneg (by positivity)).2 fun j => by
    --> j : ι  ⊢ ‖x j‖ ≤ ‖x i‖ + ‖update x i y‖
    by_cases hj : j = i
    --> hj : j = i
    · simp [hj]
    --> hj : ¬j = i
    · have := norm_le_pi_norm (update x i y) j; rw [update_of_ne hj] at this; /-> this : ‖x j‖ ≤ ‖update x i y‖ -/ linarith [norm_nonneg (x i)]
  calc _ ≤ ((1 + ‖x i‖) * (1 + ‖update x i y‖)) ^ k * |v (x i)| * (|u y| * |φ (update x i y)|) := by
        simp only [norm_mul, norm_pow, Real.norm_eq_abs]; gcongr; rw [abs_of_nonneg (by positivity)]; /-> ⊢ 1 + ‖x‖ ≤ (1 + ‖x i‖) * (1 + ‖update x i y‖) -/ nlinarith [norm_nonneg (x i), norm_nonneg (update x i y)]
    _ = |u y| * (((1 + ‖x i‖) ^ k * |v (x i)|) * ((1 + ‖update x i y‖) ^ k * |φ (update x i y)|)) := by rw [mul_pow]; /-> ⊢ (1 + ‖x i‖) ^ k * (1 + ‖update x i y‖) ^ k * |v (x i)| * (|u y| * |φ (update x i y)|) = … -/ ring
    _ ≤ _ := by gcongr; /-> ⊢ (1 + ‖x i‖) ^ k * |v (x i)| ≤ C -/ exacts [h1 _, h2 _]
def K1 (i : ι) (v u : X → ℝ) (φ : DecS (ι → X)) (x : ι → X) : ℝ := pr v (x i) * ip u fun y => φ.1 (update x i y)
lemma K1_eq (i : ι) (v u : X → ℝ) (φ : DecS (ι → X)) : K1 i v u φ = K0 i (pr v) (pr u) φ.1 := by
  ext x; /-> x : ι → X  ⊢ K1 i v u φ x = K0 i (pr v) (pr u) (↑φ) x -/ simp [K1, K0, ip_def, (Dec.slice φ.2 x i).pr]
@[irreducible] def KK (i : ι) : (X → ℝ) →ₗ[ℝ] (X → ℝ) →ₗ[ℝ] DecS (ι → X) →ₗ[ℝ] DecS (ι → X) :=
  LinearMap.mk₂ ℝ (fun v u =>
    { toFun := fun φ => ⟨K1 i v u φ, by rw [K1_eq]; /-> ⊢ K0 i (pr v) (pr u) ↑φ ∈ DecS (ι → X) -/ exact K0_dec i (pr_dec v) (pr_dec u) φ.2⟩
      map_add' := fun a b => by
        --> ⊢ ⟨K1 i v u (a + b), ⋯⟩ = ⟨K1 i v u a, ⋯⟩ + ⟨K1 i v u b, ⋯⟩
        ext x; simp only [K1, Submodule.coe_add, Pi.add_apply]; rw [← mul_add, ← map_add]; /-> x : ι → X  ⊢ (pr v (x i) * (ip u) fun y => ↑a (update x i y) + ↑b (update x i y)) = pr v (x i) * (ip u) ((fun y => ↑a (update x i y)) + fun y => ↑b (update x i y)) -/ rfl
      map_smul' := fun c a => by
        --> ⊢ ⟨K1 i v u (c • a), ⋯⟩ = (RingHom.id ℝ) c • ⟨K1 i v u a, ⋯⟩
        ext x; change pr v (x i) * ip u (c • fun y => a.1 (update x i y)) = c * (_ * _); rw [map_smul, smul_eq_mul]; ring })
    (by intros; ext; simp [K1, add_mul]) (by intros; ext; simp [K1, mul_assoc]) (by intros; ext; simp [K1, mul_add]) (by intros; ext; simp [K1]; /-> c✝ : ℝ;  m✝ n✝ : X → ℝ;  x✝¹ : ↥(DecS (ι → X));  x✝ : ι → X  ⊢ pr m✝ (x✝ i) * (c✝ * (ip n✝) fun y => ↑x✝¹ (update x✝ i y)) = c✝ * (pr m✝ (x✝ i) * (ip n✝) fun y => ↑x✝¹ (update x✝ i y)) -/ ring)
lemma KK_ap (i : ι) (v u : X → ℝ) (φ : DecS (ι → X)) (x) : (KK i v u φ).1 x = pr v (x i) * ip u fun y => φ.1 (update x i y) := by unfold KK; /-> ⊢ ↑((((LinearMap.mk₂ ℝ (fun v u => { toFun := fun φ => ⟨K1 i v u φ, ⋯⟩, map_add' := ⋯, map_smul' := ⋯ }) ⋯ ⋯ ⋯ ⋯) v) u) φ) x = … -/ rfl
lemma KK_int (i : ι) (v u : X → ℝ) (φ : DecS (ι → X)) (x) : (KK i v u φ).1 x = pr v (x i) * ∫ y, pr u y * φ.1 (update x i y) := by
  rw [KK_ap]; /-> ⊢ (pr v (x i) * (ip u) fun y => ↑φ (update x i y)) = pr v (x i) * ∫ (y : X), pr u y * ↑φ (update x i y) -/ exact congrFun (K1_eq i v u φ) x
def ipN : DecS (ι → X) →ₗ[ℝ] DecS (ι → X) →ₗ[ℝ] ℝ := (ip (X := ι → X)).compl₁₂ (DecS _).subtype (DecS _).subtype
lemma ipN_eq (a b : DecS (ι → X)) : ipN a b = ∫ x, a.1 x * b.1 x := ip_eq a.2 b.2
lemma ipN_ps : PS (ipN (ι := ι) (X := X)) := ⟨fun a b => ip_comm a.1 b.1, fun a => ip_ps.pos a.1⟩
attribute [irreducible] ipN
lemma dd (a : DecS (ι → X)) : Dec a.1 := a.2
lemma KK_adj (i : ι) (v u : X → ℝ) (a b : DecS (ι → X)) : ipN (KK i v u a) b = ipN a (KK i u v b) := by
  obtain ⟨C, _, hC⟩ := (dd b).bdd
  --> C : ℝ;  left✝ : 0 ≤ C;  hC : ∀ (x : ι → X), |↑b x| ≤ C
  have := integral_swap i ((((dd a).mul ((pr_dec u).tame.comp (tame_apply i))).int.mul_prod (pr_dec v).int).mul_bdd (g := fun p => b.1 (update p.1 i p.2)) (c := C)
    ((dd b).1.comp (by fun_prop)).aestronglyMeasurable (ae_of_all _ fun p => hC _))
  --> this : ∫ (x : ι → X) (y : X), ↑a (update x i y, x i).1 * pr u ((update x i y, x i).1 i) * pr v (update x i y, x i).2 * ↑b (update (update x i y, x i).1 i (update x i y, x i).2) = ∫ (x : ι → X) (y : X), ↑a (x, y).1 * pr u ((x, y).1 i) * pr v (x, y).2 * ↑b (update (x, y).1 i (x, y).2)
  simp only [update_self, update_idem, update_eq_self] at this
  --> this : ∫ (x : ι → X) (y : X), ↑a (update x i y) * pr u y * pr v (x i) * ↑b x = ∫ (x : ι → X) (y : X), ↑a x * pr u (x i) * pr v y * ↑b (update x i y)
  simp only [ipN_eq, KK_int, ← integral_const_mul, ← integral_mul_const]
  --> ⊢ ∫ (x : ι → X) (a_1 : X), pr v (x i) * (pr u a_1 * ↑a (update x i a_1)) * ↑b x = ∫ (x : ι → X) (a_1 : X), ↑a x * (pr u (x i) * (pr v a_1 * ↑b (update x i a_1)))
  refine Eq.trans ?_ (this.trans ?_) <;> exact icongr fun x => icongr fun y => by ring
lemma KK_comp (i : ι) (v u v' u' : X → ℝ) (a : DecS (ι → X)) : KK i v u (KK i v' u' a) = ip u v' • KK i v u' a := by
  ext x; simp only [KK_int, update_self, update_idem, Submodule.coe_smul, Pi.smul_apply, smul_eq_mul, ← mul_assoc, integral_mul_const, ip_def]; /-> x : ι → X  ⊢ (pr v (x i) * ∫ (a : X), pr u a * pr v' a) * ∫ (y : X), pr u' y * ↑a (update x i y) = (∫ (x : X), pr u x * pr v' x) * pr v (x i) * ∫ (y : X), pr u' y * ↑a (update x i y) -/ ring
lemma KK_two {i j : ι} (h : i ≠ j) (v u v' u' : X → ℝ) (a : DecS (ι → X)) (x) :
    (KK i v u (KK j v' u' a)).1 x = pr v (x i) * pr v' (x j) * ∫ y, ∫ z, pr u y * pr u' z * a.1 (update (update x i y) j z) := by
  simp only [KK_int, update_of_ne h.symm, ← integral_const_mul]; congr 1; ext y; congr 1; ext z; /-> y z : X  ⊢ pr v (x i) * (pr u y * (pr v' (x j) * (pr u' z * ↑a (update (update x i y) j z)))) = pr v (x i) * pr v' (x j) * (pr u y * pr u' z * ↑a (update (update x i y) j z)) -/ ring
lemma fub2 (i j : ι) (u u' : X → ℝ) (a : DecS (ι → X)) (x) :
    ∫ y, ∫ z, pr u y * pr u' z * a.1 (update (update x i y) j z) = ∫ z, ∫ y, pr u' z * pr u y * a.1 (update (update x i y) j z) := by
  obtain ⟨C, _, hC⟩ := (dd a).bdd
  --> C : ℝ;  left✝ : 0 ≤ C;  hC : ∀ (x : ι → X), |↑a x| ≤ C
  rw [integral_integral_swap]
  --> ⊢ ∫ (y : X) (x_1 : X), pr u x_1 * pr u' y * ↑a (update (update x i x_1) j y) = …
  · simp only [mul_comm (pr u _)]
  --> ⊢ Integrable (uncurry fun y z => pr u y * pr u' z * ↑a (update (update x i y) j z)) (volume.prod volume)
  exact ((pr_dec u).int.mul_prod (pr_dec u').int).mul_bdd (c := C) ((dd a).1.comp (by fun_prop)).aestronglyMeasurable (ae_of_all _ fun p => hC _)
lemma KK_comm {i j : ι} (h : i ≠ j) (v u v' u' : X → ℝ) (a : DecS (ι → X)) : KK i v u (KK j v' u' a) = KK j v' u' (KK i v u a) := by
  ext x; rw [KK_two h, KK_two h.symm, fub2]; simp only [update_comm h]; /-> x : ι → X  ⊢ pr v (x i) * pr v' (x j) * ∫ (z : X) (y : X), pr u' z * pr u y * ↑a (update (update x j z) i y) = pr v' (x j) * pr v (x i) * ∫ (z : X) (y : X), pr u' z * pr u y * ↑a (update (update x j z) i y) -/ ring
lemma KK_exch {i j : ι} (h : i ≠ j) (v u v' u' : X → ℝ) (a : DecS (ι → X)) (ha : ∀ x, a.1 (x ∘ Equiv.swap i j) = -a.1 x) :
    KK i v u (KK j v' u' a) = -KK i v u' (KK j v' u a) := by
  ext x; rw [Submodule.coe_neg, Pi.neg_apply, KK_two h, KK_two h, fub2, ← mul_neg, ← integral_neg]; refine congrArg _ (icongr fun z => ?_)
  --> x : ι → X;  z : X
  --> ⊢ ∫ (y : X), pr u' z * pr u y * ↑a (update (update x i y) j z) = -∫ (z_1 : X), pr u' z * pr u z_1 * ↑a (update (update x i z) j z_1)
  rw [← integral_neg]; refine icongr fun y => ?_; rw [← mul_neg, ← ha]; refine congrArg _ (congrArg _ (funext fun k => ?_))
  --> y : X;  k : ι  ⊢ update (update x i y) j z k = (update (update x i z) j y ∘ ⇑(Equiv.swap i j)) k
  simp only [comp_apply, update_apply, Equiv.swap_apply_def]; /-> ⊢ (if k = j then z else if k = i then y else x k) = if (if k = i then j else if k = j then i else k) = j then y else if (if k = i then j else if k = j then i else k) = i then z else x (if k = i then j else if k = j then i else k) -/ grind
end Ops
end
section
def G0 (s x : ℝ) : ℝ := exp (-(x * x) / (2 * s)) / √(2 * π * s)
def hp : ℕ → ℝ → ℝ → ℝ
  | 0, _, _ => 1
  | 1, s, x => x / s
  | t + 2, s, x => (x * hp (t + 1) s x - (t + 1) * hp t s x) / s
lemma hp_succ (t : ℕ) (s x : ℝ) : hp (t + 1) s x = (x * hp t s x - t * hp (t - 1) s x) / s := by cases t <;> simp [hp]
def G (t : ℕ) (s x : ℝ) : ℝ := hp t s x * G0 s x
lemma G_zero (s x : ℝ) : G 0 s x = G0 s x := by simp [G, hp]
lemma G_succ (t : ℕ) (s x : ℝ) : G (t + 1) s x = (x * G t s x - t * G (t - 1) s x) / s := by simp only [G, hp_succ]; /-> ⊢ (x * hp t s x - ↑t * hp (t - 1) s x) / s * G0 s x = (x * (hp t s x * G0 s x) - ↑t * (hp (t - 1) s x * G0 s x)) / s -/ ring
lemma G_mul {s : ℝ} (hs : 0 < s) (t : ℕ) (x : ℝ) : x * G t s x = s * G (t + 1) s x + t * G (t - 1) s x := by rw [G_succ]; field_simp; /-> ⊢ x * G t s x = x * G t s x - ↑t * G (t - 1) s x + ↑t * G (t - 1) s x -/ ring
lemma G0_nonneg (s x : ℝ) : 0 ≤ G0 s x := by unfold G0; /-> ⊢ 0 ≤ rexp (-(x * x) / (2 * s)) / √(2 * π * s) -/ positivity
lemma ind2 {P : ℕ → Prop} (h0 : P 0) (h : ∀ t, P t → P (t - 1) → P (t + 1)) (t : ℕ) : P t := by
  induction t using Nat.strong_induction_on with
  | _ t ih => cases t with
    | zero => exact h0
    | succ t => exact h t (ih _ (by omega)) (ih _ (by omega))
lemma G_deriv {s : ℝ} (hs : 0 < s) (t : ℕ) (x : ℝ) : HasDerivAt (fun x => G t s x) (-G (t + 1) s x) x := by
  induction t using ind2 with
  | h0 =>
    --> ⊢ HasDerivAt (fun x => G 0 s x) (-G (0 + 1) s x) x
    simp only [G_succ, G_zero, G0]
    --> ⊢ HasDerivAt (fun x => rexp (-(x * x) / (2 * s)) / √(2 * π * s)) (-((x * (rexp (-(x * x) / (2 * s)) / √(2 * π * s)) - ↑0 * G (0 - 1) s x) / s)) x
    refine ((((hasDerivAt_id' x).fun_mul (hasDerivAt_id' x)).fun_neg.div_const (2 * s)).exp.div_const _).congr_deriv ?_
    --> ⊢ rexp (-(x * x) / (2 * s)) * (-(1 * x + x * 1) / (2 * s)) / √(2 * π * s) = -…
    simp; field_simp; /-> ⊢ x * (-1 + -1) = -(x * 2) -/ ring
  | h t h1 h2 =>
    --> h1 : HasDerivAt (fun x => G t s x) (-G (t + 1) s x) x
    --> h2 : HasDerivAt (fun x => G (t - 1) s x) (-G (t - 1 + 1) s x) x
    --> ⊢ HasDerivAt (fun x => G (t + 1) s x) (-G (t + 1 + 1) s x) x
    conv => arg 1; ext x; rw [G_succ]
    --> ⊢ HasDerivAt (fun x => (x * G t s x - ↑t * G (t - 1) s x) / s) (-G (t + 1 + 1) s x) x
    refine ((((hasDerivAt_id' x).fun_mul h1).fun_sub (h2.const_mul (t : ℝ))).div_const s).congr_deriv ?_
    --> ⊢ (1 * G t s x + x * -G (t + 1) s x - ↑t * -G (t - 1 + 1) s x) / s = -G (t + 1 + 1) s x
    rw [G_succ (t + 1)]; /-> ⊢ … = -((x * G (t + 1) s x - ↑(t + 1) * G (t + 1 - 1) s x) / s) -/ cases t <;> simp <;> ring
lemma G_heat {s : ℝ} (hs : 0 < s) (t : ℕ) (x : ℝ) : HasDerivAt (fun s => G t s x) (G (t + 2) s x / 2) s := by
  induction t using ind2 with
  | h0 =>
    --> ⊢ HasDerivAt (fun s => G 0 s x) (G (0 + 2) s x / 2) s
    simp only [G_succ, G_zero, G0, Nat.sub_self]
    --> ⊢ HasDerivAt (fun s => rexp (-(x * x) / (2 * s)) / √(2 * π * s)) ((x * ((x * (rexp (-(x * x) / (2 * s)) / √(2 * π * s)) - ↑0 * G (0 - 1) s x) / s) - ↑1 * (rexp (-(x * x) / (2 * s)) / √(2 * π * s))) / s / 2) s
    have h : 0 < 2 * π * s := by positivity
    refine ((((hasDerivAt_const s (-(x * x))).fun_div ((hasDerivAt_id' s).const_mul 2) (by positivity)).exp).fun_div (((hasDerivAt_id' s).const_mul (2 * π)).sqrt h.ne') (by positivity)).congr_deriv ?_
    --> ⊢ (rexp (-(x * x) / (2 * s)) * ((0 * (2 * s) - -(x * x) * (2 * 1)) / (2 * s) ^ 2) * √(2 * π * s) - rexp (-(x * x) / (2 * s)) * (2 * π * 1 / (2 * √(2 * π * s)))) / √(2 * π * s) ^ 2 = … / 2
    have h2 := sq_sqrt h.le; have h3 := sqrt_pos.2 h
    --> h2 : √(2 * π * s) ^ 2 = 2 * π * s;  h3 : 0 < √(2 * π * s)
    generalize √(2 * π * s) = r at *
    --> r : ℝ;  h2 : r ^ 2 = 2 * π * s;  h3 : 0 < r
    --> ⊢ (… * r - rexp (-(x * x) / (2 * s)) * (2 * π * 1 / (2 * r))) / r ^ 2 = (x * ((x * (rexp (-(x * x) / (2 * s)) / r) - ↑0 * G (0 - 1) s x) / s) - ↑1 * (rexp (-(x * x) / (2 * s)) / r)) / s / 2
    rw [show π = r ^ 2 / (2 * s) by rw [h2]; /-> ⊢ π = 2 * π * s / (2 * s) -/ field_simp]
    --> ⊢ (… - rexp (-(x * x) / (2 * s)) * (2 * (r ^ 2 / (2 * s)) * 1 / (2 * r))) / r ^ 2 = …
    simp; /-> ⊢ (rexp (-(x * x) / (2 * s)) * (x * x * 2 / (2 * s) ^ 2) * r - rexp (-(x * x) / (2 * s)) * (2 * (r ^ 2 / (2 * s)) / (2 * r))) / r ^ 2 = (x * (x * (rexp (-(x * x) / (2 * s)) / r) / s) - rexp (-(x * x) / (2 * s)) / r) / s / 2 -/ field_simp
  | h t h1 h2 =>
    --> h1 : HasDerivAt (fun s => G t s x) (G (t + 2) s x / 2) s
    --> h2 : HasDerivAt (fun s => G (t - 1) s x) (G (t - 1 + 2) s x / 2) s
    --> ⊢ HasDerivAt (fun s => G (t + 1) s x) (G (t + 1 + 2) s x / 2) s
    conv => arg 1; ext x; rw [G_succ]
    --> ⊢ HasDerivAt (fun x_1 => (x * G t x_1 x - ↑t * G (t - 1) x_1 x) / x_1) (G (t + 1 + 2) s x / 2) s
    refine (((h1.const_mul x).fun_sub (h2.const_mul (t : ℝ))).fun_div (hasDerivAt_id' s) hs.ne').congr_deriv ?_
    --> ⊢ ((x * (G (t + 2) s x / 2) - ↑t * (G (t - 1 + 2) s x / 2)) * s - (x * G t s x - ↑t * G (t - 1) s x) * 1) / s ^ 2 = G (t + 1 + 2) s x / 2
    rw [G_mul hs t, G_succ (t + 2)]; /-> ⊢ (… - (s * G (t + 1) s x + ↑t * G (t - 1) s x - ↑t * G (t - 1) s x) * 1) / s ^ 2 = (x * G (t + 2) s x - ↑(t + 2) * G (t + 2 - 1) s x) / s / 2 -/ cases t <;> simp <;> field_simp <;> ring
lemma dec_G0 {s : ℝ} (hs : 0 < s) : Dec (G0 s) := by
  refine ⟨by unfold G0; fun_prop, fun k => ⟨exp (k ^ 2 * s / 2) / √(2 * π * s), by positivity, fun x => ?_⟩⟩
  --> k : ℕ;  x : ℝ  ⊢ (1 + ‖x‖) ^ k * |G0 s x| ≤ rexp (↑k ^ 2 * s / 2) / √(2 * π * s)
  rw [abs_of_nonneg (G0_nonneg _ _), G0, ← mul_div_assoc]; gcongr ?_ / _
  --> ⊢ (1 + ‖x‖) ^ k * rexp (-(x * x) / (2 * s)) ≤ rexp (↑k ^ 2 * s / 2)
  calc _ ≤ exp ‖x‖ ^ k * exp (-(x * x) / (2 * s)) := by gcongr; /-> ⊢ 1 + ‖x‖ ≤ rexp ‖x‖ -/ linarith [add_one_le_exp ‖x‖]
    _ ≤ _ := by
      rw [← exp_nat_mul, ← exp_add, ← abs_mul_abs_self x]; gcongr; rw [Real.norm_eq_abs]; field_simp; /-> ⊢ |x| * (↑k * 2 * s + -|x|) ≤ ↑k ^ 2 * s ^ 2 -/ nlinarith [sq_nonneg (|x| - k * s)]
lemma dec_G {s : ℝ} (hs : 0 < s) (t : ℕ) (A : ℝ) : Dec fun x => G t s (x - A) := by
  have : Tame fun x => hp t s x := by
    induction t using ind2 with
    --> ⊢ Tame fun x => hp 0 s x
    | h0 => exact tame_const _
    --> h1 : Tame fun x => hp t s x;  h2 : Tame fun x => hp (t - 1) s x  ⊢ Tame fun x => hp (t + 1) s x
    | h t h1 h2 => simp only [hp_succ]; /-> ⊢ Tame fun x => (x * hp t s x - ↑t * hp (t - 1) s x) / s -/ fun_prop
  refine ((dec_G0 hs).lmul this).comp (g := fun x => x - A) (by fun_prop) (1 + ‖A‖) (by positivity) fun x => ?_
  --> x : ℝ  ⊢ 1 + ‖x‖ ≤ (1 + ‖A‖) * (1 + ‖x - A‖)
  nlinarith [norm_sub_norm_le x A, norm_nonneg A, norm_nonneg (x - A)]
lemma G_deriv' {s : ℝ} (hs : 0 < s) (t : ℕ) (A x : ℝ) : HasDerivAt (fun x => G t s (x - A)) (-G (t + 1) s (x - A)) x := (G_deriv hs t _).comp_sub_const x A
lemma int_G {s : ℝ} (hs : 0 < s) (t : ℕ) (A : ℝ) : ∫ x, G t s (x - A) = if t = 0 then 1 else 0 := by
  cases t with
  | zero =>
    --> ⊢ ∫ (x : ℝ), G 0 s (x - A) = if 0 = 0 then 1 else 0
    rw [integral_sub_right_eq_self (G 0 s)]; simp only [G_zero, G0, integral_div]
    --> ⊢ (∫ (a : ℝ), rexp (-(a * a) / (2 * s)) ∂volume) / √(2 * π * s) = if True then 1 else 0
    rw [icongr (g := fun x => exp (-(1 / (2 * s)) * x ^ 2)) fun x => by ring_nf, integral_gaussian, show π / (1 / (2 * s)) = 2 * π * s by field_simp]
    --> ⊢ √(2 * π * s) / √(2 * π * s) = if True then 1 else 0
    exact div_self (by positivity)
  --> ⊢ ∫ (x : ℝ), G (t + 1) s (x - A) = if t + 1 = 0 then 1 else 0
  | succ t => simpa [integral_neg] using integral_eq_zero_of_hasDerivAt_of_integrable (G_deriv' hs t A) (dec_G hs _ A).neg.int (dec_G hs _ A).int
lemma G_conv {s r : ℝ} (hs : 0 < s) (hr : 0 < r) (t u : ℕ) (A B : ℝ) : ∫ x, G t s (x - A) * G u r (x - B) = (-1) ^ t * G (t + u) (s + r) (A - B) := by
  have I := fun t u => ((dec_G hs t A).mul (dec_G hr u B).tame).int
  --> I : ∀ (t u : ℕ), Integrable (fun x => G t s (x - A) * G u r (x - B)) volume
  have ibp : ∀ t u, ∫ x, G (t + 1) s (x - A) * G u r (x - B) = -∫ x, G t s (x - A) * G (u + 1) r (x - B) := fun t u => by
    --> ⊢ ∫ (x : ℝ), G (t + 1) s (x - A) * G u r (x - B) = -∫ (x : ℝ), G t s (x - A) * G (u + 1) r (x - B)
    have := integral_eq_zero_of_hasDerivAt_of_integrable (fun x => ((G_deriv' hs t A x).fun_mul (G_deriv' hr u B x)).fun_neg.congr_deriv (g' := G (t + 1) s (x - A) * G u r (x - B) + G t s (x - A) * G (u + 1) r (x - B)) (by ring)) ((I _ _).add (I _ _)) (I _ _).neg
    --> this : ∫ (x : ℝ), G (t + 1) s (x - A) * G u r (x - B) + G t s (x - A) * G (u + 1) r (x - B) = 0
    rw [integral_add (I _ _) (I _ _)] at this; /-> this : (∫ (a : ℝ), G (t + 1) s (a - A) * G u r (a - B)) + ∫ (a : ℝ), G t s (a - A) * G (u + 1) r (a - B) = 0 -/ linarith
  induction t generalizing u with
  --> ih : ∀ (u : ℕ), ∫ (x : ℝ), G t s (x - A) * G u r (x - B) = (-1) ^ t * G (t + u) (s + r) (A - B)
  --> ⊢ ∫ (x : ℝ), G (t + 1) s (x - A) * G u r (x - B) = (-1) ^ (t + 1) * G (t + 1 + u) (s + r) (A - B)
  | succ t ih => rw [ibp, ih]; /-> ⊢ -((-1) ^ t * G (t + (u + 1)) (s + r) (A - B)) = (-1) ^ (t + 1) * G (t + 1 + u) (s + r) (A - B) -/ ring_nf
  | zero =>
    --> ⊢ ∫ (x : ℝ), G 0 s (x - A) * G u r (x - B) = (-1) ^ 0 * G (0 + u) (s + r) (A - B)
    simp only [pow_zero, one_mul, zero_add]
    --> ⊢ ∫ (x : ℝ), G 0 s (x - A) * G u r (x - B) = G u (s + r) (A - B)
    induction u using ind2 with
    | h0 =>
      --> ⊢ ∫ (x : ℝ), G 0 s (x - A) * G 0 r (x - B) = G 0 (s + r) (A - B)
      have : ∀ x, G 0 s (x - A) * G 0 r (x - B) = G 0 (s + r) (A - B) * G 0 (s * r / (s + r)) (x - (r * A + s * B) / (s + r)) := fun x => by
        --> x : ℝ
        --> ⊢ G 0 s (x - A) * G 0 r (x - B) = G 0 (s + r) (A - B) * G 0 (s * r / (s + r)) (x - (r * A + s * B) / (s + r))
        simp only [G_zero, G0, div_mul_div_comm, ← exp_add]
        --> ⊢ rexp (-((x - A) * (x - A)) / (2 * s) + -((x - B) * (x - B)) / (2 * r)) / (√(2 * π * s) * √(2 * π * r)) = rexp (-((A - B) * (A - B)) / (2 * (s + r)) + -((x - (r * A + s * B) / (s + r)) * (x - (r * A + s * B) / (s + r))) / (2 * (s * r / (s + r)))) / (√(2 * π * (s + r)) * √(2 * π * (s * r / (s + r))))
        rw [← sqrt_mul (by positivity), ← sqrt_mul (by positivity)]; congr 2 <;> field_simp; /-> ⊢ (-((x - A) ^ 2 * r) + -(s * (x - B) ^ 2)) * (s + r) = -(s * r * (A - B) ^ 2) + -(x * (s + r) - (A * r + s * B)) ^ 2 -/ ring
      simp only [this, integral_const_mul]; rw [int_G (by positivity)]; /-> ⊢ (G 0 (s + r) (A - B) * if 0 = 0 then 1 else 0) = G 0 (s + r) (A - B) -/ simp
    | h u h1 h2 =>
      --> h1 : ∫ (x : ℝ), G 0 s (x - A) * G u r (x - B) = G u (s + r) (A - B)
      --> h2 : ∫ (x : ℝ), G 0 s (x - A) * G (u - 1) r (x - B) = G (u - 1) (s + r) (A - B)
      --> ⊢ ∫ (x : ℝ), G 0 s (x - A) * G (u + 1) r (x - B) = G (u + 1) (s + r) (A - B)
      have e : ∫ x, (r * (G 0 s (x - A) * G (u + 1) r (x - B)) + u * (G 0 s (x - A) * G (u - 1) r (x - B))) = ∫ x, ((A - B) * (G 0 s (x - A) * G u r (x - B)) + s * (G (0 + 1) s (x - A) * G u r (x - B))) :=
        icongr fun x => by rw [G_succ, G_succ]; field_simp; simp; /-> x : ℝ  ⊢ G 0 s (x - A) * ((x - B) * G u r (x - B)) = G 0 s (x - A) * G u r (x - B) * (x - B) -/ ring
      rw [integral_add ((I _ _).const_mul _) ((I _ _).const_mul _), integral_add ((I _ _).const_mul _) ((I _ _).const_mul _)] at e
      --> e : (∫ (a : ℝ), r * (G 0 s (a - A) * G (u + 1) r (a - B))) + ∫ (a : ℝ), ↑u * (G 0 s (a - A) * G (u - 1) r (a - B)) = (∫ (a : ℝ), (A - B) * (G 0 s (a - A) * G u r (a - B))) + ∫ (a : ℝ), s * (G (0 + 1) s (a - A) * G u r (a - B))
      simp only [integral_const_mul, ibp, h1, h2] at e
      --> e : (r * ∫ (a : ℝ), G 0 s (a - A) * G (u + 1) r (a - B)) + ↑u * G (u - 1) (s + r) (A - B) = (A - B) * G u (s + r) (A - B) + s * -∫ (a : ℝ), G 0 s (a - A) * G (u + 1) r (a - B)
      rw [G_succ u (s + r), eq_div_iff (by positivity)]; /-> ⊢ (∫ (x : ℝ), G 0 s (x - A) * G (u + 1) r (x - B)) * (s + r) = (A - B) * G u (s + r) (A - B) - ↑u * G (u - 1) (s + r) (A - B) -/ linarith
lemma G_scale {s : ℝ} (hs : 0 < s) (t : ℕ) (x : ℝ) : G t s x = G t 1 (x / √s) / √s ^ (t + 1) := by
  obtain ⟨r, hr, rfl⟩ : ∃ r, 0 < r ∧ s = r ^ 2 := ⟨√s, by positivity, (sq_sqrt hs.le).symm⟩
  --> ⊢ G t (r ^ 2) x = G t 1 (x / √(r ^ 2)) / √(r ^ 2) ^ (t + 1)
  rw [sqrt_sq hr.le]
  --> ⊢ G t (r ^ 2) x = G t 1 (x / r) / r ^ (t + 1)
  induction t using ind2 with
  --> ⊢ G 0 (r ^ 2) x = G 0 1 (x / r) / r ^ (0 + 1)
  | h0 => simp only [G_zero, G0]; rw [sqrt_mul (by positivity), sqrt_sq hr.le, div_div]; congr 1; congr 1; field_simp; /-> ⊢ √(2 * π) * r = √(2 * π * 1) * r ^ (0 + 1) -/ simp
  --> h1 : G t (r ^ 2) x = G t 1 (x / r) / r ^ (t + 1)
  --> h2 : G (t - 1) (r ^ 2) x = G (t - 1) 1 (x / r) / r ^ (t - 1 + 1)
  --> ⊢ G (t + 1) (r ^ 2) x = G (t + 1) 1 (x / r) / r ^ (t + 1 + 1)
  | h t h1 h2 => rw [G_succ, G_succ, h1, h2]; cases t <;> simp <;> field_simp; /-> h1 : G (n✝ + 1) (r ^ 2) x = G (n✝ + 1) 1 (x / r) / r ^ (n✝ + 1 + 1);  h2 : G (n✝ + 1 - 1) (r ^ 2) x = G (n✝ + 1 - 1) 1 (x / r) / r ^ (n✝ + 1 - 1 + 1)  ⊢ (x * G (n✝ + 1) 1 (x / r) * r ^ (n✝ + 1) - r ^ (n✝ + 1 + 1) * (↑n✝ + 1) * G n✝ 1 (x / r)) * r ^ (n✝ + 1 + 1 + 1) = r * r ^ (n✝ + 1 + 1) * r ^ (n✝ + 1) * (x * G (n✝ + 1) 1 (x / r) - r * (↑n✝ + 1) * G n✝ 1 (x / r)) -/ ring
lemma G_bound {σ : ℝ} (h : 0 < σ) (t : ℕ) : ∃ C, ∀ s, σ ≤ s → ∀ x, |G t s x| ≤ C / √s := by
  obtain ⟨C, h0, hC⟩ := (dec_G one_pos t 0).bdd
  --> C : ℝ;  h0 : 0 ≤ C;  hC : ∀ (x : ℝ), |G t 1 (x - 0)| ≤ C
  refine ⟨C / √σ ^ t, fun s hs x => ?_⟩
  --> s : ℝ;  hs : σ ≤ s;  x : ℝ  ⊢ |G t s x| ≤ C / √σ ^ t / √s
  have : 0 < s := by linarith
  rw [G_scale this, abs_div, abs_of_pos (a := √s ^ _) (by positivity), pow_succ, div_div]; gcongr; /-> ⊢ |G t 1 (x / √s)| ≤ C -/ simpa using hC _

def pd (k : Fin 3) (f : Space → ℝ) (x : Space) : ℝ := fderiv ℝ f x (EuclideanSpace.single k 1)
structure C1 (f : Space → ℝ) : Prop where
  dec : Dec f
  dif : Differentiable ℝ f
  pd : ∀ k, Dec (pd k f)
lemma pd_add {f g : Space → ℝ} (hf : Differentiable ℝ f) (hg : Differentiable ℝ g) (k) : pd k (f + g) = pd k f + pd k g := by
  ext x; simp [pd, fderiv_add (hf x) (hg x)]
lemma pd_smul {f : Space → ℝ} (hf : Differentiable ℝ f) (c : ℝ) (k) : pd k (c • f) = c • pd k f := by
  ext x; simp [pd, fderiv_const_smul (hf x)]
lemma pd_mul {f g : Space → ℝ} (hf : Differentiable ℝ f) (hg : Differentiable ℝ g) (k x) : pd k (fun x => f x * g x) x = f x * pd k g x + g x * pd k f x := by
  simp [pd, fderiv_fun_mul (hf x) (hg x)]
def C1S : Submodule ℝ (Space → ℝ) where
  carrier := {f | C1 f}
  add_mem' hf hg := ⟨hf.dec.add hg.dec, hf.dif.add hg.dif, fun k => by rw [pd_add hf.dif hg.dif]; /-> ⊢ Dec (pd k a✝ + pd k b✝) -/ exact (hf.pd k).add (hg.pd k)⟩
  zero_mem' := ⟨dec_zero, differentiable_const 0, fun k => by unfold pd; /-> ⊢ Dec fun x => (fderiv ℝ 0 x) (EuclideanSpace.single k 1) -/ simpa using dec_zero⟩
  smul_mem' c _ h := ⟨h.dec.cmul c, h.dif.const_smul c, fun k => by rw [pd_smul h.dif]; /-> ⊢ Dec (c • pd k x✝) -/ exact (h.pd k).cmul c⟩
def pdL (k : Fin 3) : (Space → ℝ) →ₗ[ℝ] Space → ℝ :=
  ({ toFun := fun f => pd k f.1, map_add' := fun f g => pd_add (C1.dif f.2) (C1.dif g.2) k, map_smul' := fun c f => pd_smul (C1.dif f.2) c k } : C1S →ₗ[ℝ] Space → ℝ) ∘ₗ prj C1S
@[irreducible] def kin : (Space → ℝ) →ₗ[ℝ] (Space → ℝ) →ₗ[ℝ] ℝ := (1 / 2 : ℝ) • ∑ k, (ip (X := Space)).compl₁₂ (pdL k) (pdL k)
lemma kin_def (f g) : kin f g = 1 / 2 * ∑ k, ip (pdL k f) (pdL k g) := by unfold kin; /-> ⊢ (((1 / 2) • ∑ k, ip.compl₁₂ (pdL k) (pdL k)) f) g = 1 / 2 * ∑ k, (ip ((pdL k) f)) ((pdL k) g) -/ simp
lemma kin_eq {f g} (hf : C1 f) (hg : C1 g) : kin f g = 1 / 2 * ∑ k, ip (pd k f) (pd k g) := by
  simp [kin_def, pdL, prj_eq (S := C1S) hf, prj_eq (S := C1S) hg]
lemma kin_ps : PS kin := ⟨fun f g => by simp only [kin_def, ip_comm (pdL _ f)], fun f => by rw [kin_def]; /-> ⊢ 0 ≤ 1 / 2 * ∑ k, (ip ((pdL k) f)) ((pdL k) f) -/ exact mul_nonneg (by norm_num) (sum_nonneg fun _ _ => ip_ps.pos _)⟩
lemma slice_deriv {f : Space → ℝ} (hf : Differentiable ℝ f) (x : Fin 3 → ℝ) (k y) :
    HasDerivAt (fun y => f (WithLp.toLp 2 (Function.update x k y))) (pd k f (WithLp.toLp 2 (Function.update x k y))) y :=
  (hf _).hasFDerivAt.comp_hasDerivAt y ((PiLp.continuousLinearEquiv 2 ℝ fun _ : Fin 3 => ℝ).symm.hasFDerivAt.comp_hasDerivAt y (hasDerivAt_update x k y))
lemma pd_of_slice {f : Space → ℝ} (hf : Differentiable ℝ f) {x : Space} {k d} (h : HasDerivAt (fun y => f (WithLp.toLp 2 (Function.update x.ofLp k y))) d (x k)) : pd k f x = d := by
  simpa using (slice_deriv hf x.ofLp k (x k)).unique h
lemma Dec.equiv {X Y} [NormedAddCommGroup X] [NormedAddCommGroup Y] [NormedSpace ℝ X] [NormedSpace ℝ Y] {f : X → ℝ} (h : Dec f) (e : Y ≃L[ℝ] X) : Dec fun y => f (e y) := by
  refine h.comp e.continuous (1 + ‖(e.symm : X →L[ℝ] Y)‖) (by positivity) fun y => ?_
  --> y : Y  ⊢ 1 + ‖y‖ ≤ (1 + ‖↑e.symm‖) * (1 + ‖e y‖)
  have := (e.symm : X →L[ℝ] Y).le_opNorm (e y); simp at this
  --> this : ‖y‖ ≤ ‖↑e.symm‖ * ‖e y‖
  nlinarith [norm_nonneg (e y), norm_nonneg (e.symm : X →L[ℝ] Y)]
lemma dec_sep {f : Fin 3 → ℝ → ℝ} (h : ∀ k, Dec (f k)) : Dec fun x : Space => ∏ k, f k (x k) := (dec_prod h).equiv (PiLp.continuousLinearEquiv 2 ℝ fun _ : Fin 3 => ℝ)
lemma int_toLp (f : Space → ℝ) : ∫ x, f x = ∫ x : Fin 3 → ℝ, f (WithLp.toLp 2 x) := …  -- left out, as it's much like another proof
lemma int_sep (f : Fin 3 → ℝ → ℝ) : ∫ x : Space, ∏ k, f k (x k) = ∏ k, ∫ x, f k x := by rw [int_toLp]; exact integral_fintype_prod_volume_eq_prod f
def H (s : ℝ) (A : Fin 3 → ℝ) (t : Fin 3 → ℕ) (x : Space) : ℝ := ∏ k, G (t k) s (x k - A k)
lemma dec_H {s : ℝ} (hs : 0 < s) (A t) : Dec (H s A t) := dec_sep fun k => dec_G hs (t k) (A k)
@[fun_prop] lemma G_smooth (t s) : ContDiff ℝ (⊤ : ℕ∞) fun x => G t s x := by
  induction t using ind2 with
  --> ⊢ ContDiff ℝ ↑⊤ fun x => G 0 s x
  | h0 => simp only [G_zero, G0]; /-> ⊢ ContDiff ℝ ↑⊤ fun x => rexp (-(x * x) / (2 * s)) / √(2 * π * s) -/ fun_prop
  --> h1 : ContDiff ℝ ↑⊤ fun x => G t s x;  h2 : ContDiff ℝ ↑⊤ fun x => G (t - 1) s x
  --> ⊢ ContDiff ℝ ↑⊤ fun x => G (t + 1) s x
  | h t h1 h2 => simp only [G_succ]; /-> ⊢ ContDiff ℝ ↑⊤ fun x => (x * G t s x - ↑t * G (t - 1) s x) / s -/ fun_prop
lemma H_smooth (s A t) : ContDiff ℝ (⊤ : ℕ∞) (H s A t) := by unfold H; /-> ⊢ ContDiff ℝ ↑⊤ fun x => ∏ k, G (t k) s (x.ofLp k - A k) -/ fun_prop
lemma H_dif (s A t) : Differentiable ℝ (H s A t) := (H_smooth s A t).differentiable (by simp)
lemma pd_H {s : ℝ} (hs : 0 < s) (A t k) : pd k (H s A t) = -H s A (t + Pi.single k 1) := by
  ext x; apply pd_of_slice (H_dif _ _ _)
  --> x : Space
  --> ⊢ HasDerivAt (fun y => H s A t (WithLp.toLp 2 (Function.update x.ofLp k y))) ((-H s A (t + Pi.single k 1)) x) (x.ofLp k)
  have := (G_deriv' hs (t k) (A k) (x k)).mul_const (∏ j ∈ univ.erase k, G (t j) s (x j - A j))
  --> this : HasDerivAt (fun y => G (t k) s (y - A k) * ∏ j ∈ univ.erase k, G (t j) s (x.ofLp j - A j)) (-G (t k + 1) s (x.ofLp k - A k) * ∏ j ∈ univ.erase k, G (t j) s (x.ofLp j - A j)) (x.ofLp k)
  simp only [H, Pi.neg_apply, ← mul_prod_erase _ _ (mem_univ k), ← neg_mul]
  --> ⊢ HasDerivAt (fun y => G (t k) s (Function.update x.ofLp k y k - A k) * ∏ x_1 ∈ univ.erase k, G (t x_1) s (Function.update x.ofLp k y x_1 - A x_1)) (-G ((t + Pi.single k 1) k) s (x.ofLp k - A k) * ∏ x_1 ∈ univ.erase k, G ((t + Pi.single k 1) x_1) s (x.ofLp x_1 - A x_1)) (x.ofLp k)
  refine (this.congr_deriv ?_).congr_of_eventuallyEq (.of_forall fun y => ?_) <;>
    exact congrArg₂ (· * ·) (by simp) (prod_congr rfl fun j hj => by simp [ne_of_mem_erase hj])
lemma c1_H {s : ℝ} (hs : 0 < s) (A t) : C1 (H s A t) := ⟨dec_H hs A t, H_dif _ _ _, fun k => by rw [pd_H hs]; /-> ⊢ Dec (-H s A (t + Pi.single k 1)) -/ exact (dec_H hs _ _).neg⟩
def GG (t : Fin 3 → ℕ) (s : ℝ) (X : Fin 3 → ℝ) : ℝ := ∏ k, G (t k) s (X k)
lemma ip_H {s r : ℝ} (hs : 0 < s) (hr : 0 < r) (A B t u) : ip (H s A t) (H r B u) = (-1) ^ (t 0 + t 1 + t 2) * GG (t + u) (s + r) (A - B) := by
  rw [ip_eq (dec_H hs _ _) (dec_H hr _ _)]; simp only [H, ← prod_mul_distrib]
  --> ⊢ ∫ (x : Space), ∏ x_1, G (t x_1) s (x.ofLp x_1 - A x_1) * G (u x_1) r (x.ofLp x_1 - B x_1) = …
  rw [int_sep fun k x => G (t k) s (x - A k) * G (u k) r (x - B k)]
  --> ⊢ ∏ k, ∫ (x : ℝ), G (t k) s (x - A k) * G (u k) r (x - B k) = …
  simp only [G_conv hs hr, GG, Fin.prod_univ_three, Pi.add_apply, Pi.sub_apply]; /-> ⊢ (-1) ^ t 0 * G (t 0 + u 0) (s + r) (A 0 - B 0) * ((-1) ^ t 1 * G (t 1 + u 1) (s + r) (A 1 - B 1)) * ((-1) ^ t 2 * G (t 2 + u 2) (s + r) (A 2 - B 2)) = (-1) ^ (t 0 + t 1 + t 2) * (G (t 0 + u 0) (s + r) (A 0 - B 0) * G (t 1 + u 1) (s + r) (A 1 - B 1) * G (t 2 + u 2) (s + r) (A 2 - B 2)) -/ ring
def GL2 (t : Fin 3 → ℕ) (s : ℝ) (X : Fin 3 → ℝ) : ℝ := 1 / 2 * ∑ k, GG (t + Pi.single k 1 + Pi.single k 1) s X
lemma kin_H {s r : ℝ} (hs : 0 < s) (hr : 0 < r) (A B t u) : kin (H s A t) (H r B u) = -((-1) ^ (t 0 + t 1 + t 2) * GL2 (t + u) (s + r) (A - B)) := by
  rw [kin_eq (c1_H hs _ _) (c1_H hr _ _)]
  --> ⊢ 1 / 2 * ∑ k, (ip (pd k (H s A t))) (pd k (H r B u)) = …
  simp [pd_H hs, pd_H hr, ip_H hs hr, GL2, GG, Fin.sum_univ_three, Fin.prod_univ_three]; ring_nf
lemma GG_heat {s : ℝ} (hs : 0 < s) (t X) : HasDerivAt (fun s => GG t s X) (GL2 t s X) s := by
  simp only [GG, GL2, Fin.prod_univ_three]
  --> ⊢ HasDerivAt (fun s => G (t 0) s (X 0) * G (t 1) s (X 1) * G (t 2) s (X 2)) (1 / 2 * ∑ k, G ((t + Pi.single k 1 + Pi.single k 1) 0) s (X 0) * G ((t + Pi.single k 1 + Pi.single k 1) 1) s (X 1) * G ((t + Pi.single k 1 + Pi.single k 1) 2) s (X 2)) s
  refine (((G_heat hs _ _).fun_mul (G_heat hs _ _)).fun_mul (G_heat hs _ _)).congr_deriv ?_
  --> ⊢ (G (t 0 + 2) s (X 0) / 2 * G (t 1) s (X 1) + G (t 0) s (X 0) * (G (t 1 + 2) s (X 1) / 2)) * G (t 2) s (X 2) + G (t 0) s (X 0) * G (t 1) s (X 1) * (G (t 2 + 2) s (X 2) / 2) = 1 / 2 * …
  simp [Fin.sum_univ_three]; /-> ⊢ … = 2⁻¹ * (G (t 0 + 1 + 1) s (X 0) * G (t 1) s (X 1) * G (t 2) s (X 2) + G (t 0) s (X 0) * G (t 1 + 1 + 1) s (X 1) * G (t 2) s (X 2) + G (t 0) s (X 0) * G (t 1) s (X 1) * G (t 2 + 1 + 1) s (X 2)) -/ ring_nf
lemma GG_bound {σ : ℝ} (h : 0 < σ) (t) : ∃ C, ∀ s, σ ≤ s → ∀ X, |GG t s X| ≤ C / √s ^ 3 := by
  choose C hC using fun k => G_bound h (t k)
  --> C : Fin 3 → ℝ;  hC : ∀ (k : Fin 3) (s : ℝ), σ ≤ s → ∀ (x : ℝ), |G (t k) s x| ≤ C k / √s
  refine ⟨∏ k, C k, fun s hs X => ?_⟩
  --> s : ℝ;  hs : σ ≤ s;  X : Fin 3 → ℝ  ⊢ |GG t s X| ≤ (∏ k, C k) / √s ^ 3
  rw [GG, abs_prod]; /-> ⊢ ∏ x, |G (t x) s (X x)| ≤ (∏ k, C k) / √s ^ 3 -/ exact (prod_le_prod (fun _ _ => abs_nonneg _) fun k _ => hC k s hs _).trans (by simp)
lemma ibp3 {f g : Space → ℝ} (hf : Differentiable ℝ f) (k) (h1 : Tame f) (h2 : Tame (pd k f)) (hg : C1 g) : ∫ x, f x * pd k g x = -∫ x, pd k f x * g x :=
  integral_mul_fderiv_eq_neg_fderiv_mul_of_integrable (hg.dec.lmul h2).int ((hg.pd k).lmul h1).int (hg.dec.lmul h1).int (fun x _ => hf x) (fun x _ => hg.dif x)
lemma H_lim (A t) {u : Space → ℝ} (hu : Dec u) : Tendsto (fun s => ip (H s A t) u) atTop (𝓝 0) := by
  obtain ⟨C, hC⟩ := GG_bound one_pos t
  --> C : ℝ;  hC : ∀ (s : ℝ), 1 ≤ s → ∀ (X : Fin 3 → ℝ), |GG t s X| ≤ C / √s ^ 3
  refine squeeze_zero_norm' (a := fun s => C / √s ^ 3 * ∫ x, |u x|) ((eventually_ge_atTop 1).mono fun s hs => ?_) ?_
  --> s : ℝ;  hs : 1 ≤ s  ⊢ ‖(ip (H s A t)) u‖ ≤ C / √s ^ 3 * ∫ (x : Space), |u x|
  · rw [ip_eq (dec_H (by linarith) _ _) hu, ← integral_const_mul]
    --> ⊢ ‖∫ (x : Space), H s A t x * u x‖ ≤ ∫ (a : Space), C / √s ^ 3 * |u a|
    exact norm_integral_le_of_norm_le (hu.int.abs.const_mul _) (ae_of_all _ fun x => norm_mul_le_of_le (hC s hs _) le_rfl)
  --> ⊢ Tendsto (fun s => C / √s ^ 3 * ∫ (x : Space), |u x|) atTop (𝓝 0)
  · simpa using (tendsto_const_nhds.div_atTop ((tendsto_pow_atTop three_ne_zero).comp tendsto_sqrt_atTop)).mul_const (∫ x, |u x|)
def HS : Submodule ℝ (Space → ℝ) := .span ℝ {f | ∃ s A t, 0 < s ∧ f = H s A t}
lemma H_mem {s : ℝ} (hs : 0 < s) (A t) : H s A t ∈ HS := Submodule.subset_span ⟨s, A, t, hs, rfl⟩
lemma HS_c1 {f} (h : f ∈ HS) : C1 f := (Submodule.span_le (p := C1S)).2 (by rintro _ ⟨s, A, t, hs, rfl⟩; exact c1_H hs A t) h
def d2 (x A : Fin 3 → ℝ) : ℝ := (x 0 - A 0) * (x 0 - A 0) + (x 1 - A 1) * (x 1 - A 1) + (x 2 - A 2) * (x 2 - A 2)
lemma d2_nonneg (x A) : 0 ≤ d2 x A := by simp only [d2, ← pow_two]; /-> ⊢ 0 ≤ (x 0 - A 0) ^ 2 + (x 1 - A 1) ^ 2 + (x 2 - A 2) ^ 2 -/ positivity
lemma d2_comm (x A) : d2 x A = d2 A x := by simp only [d2]; /-> ⊢ (x 0 - A 0) * (x 0 - A 0) + (x 1 - A 1) * (x 1 - A 1) + (x 2 - A 2) * (x 2 - A 2) = (A 0 - x 0) * (A 0 - x 0) + (A 1 - x 1) * (A 1 - x 1) + (A 2 - x 2) * (A 2 - x 2) -/ ring
lemma norm_d2 (x y : Space) : ‖x - y‖ = √(d2 x y) := by simp [EuclideanSpace.norm_eq, d2, Fin.sum_univ_three, pow_two]
def g3 (s r : ℝ) : ℝ := exp (-r / (2 * s)) / √(2 * π * s) ^ 3
lemma g3_nonneg (s r) : 0 ≤ g3 s r := by unfold g3; /-> ⊢ 0 ≤ rexp (-r / (2 * s)) / √(2 * π * s) ^ 3 -/ positivity
lemma g3_eq (s x y z : ℝ) : G0 s x * G0 s y * G0 s z = g3 s (x * x + y * y + z * z) := by
  simp only [G0, g3, neg_add, add_div, exp_add]; /-> ⊢ rexp (-(x * x) / (2 * s)) / √(2 * π * s) * (rexp (-(y * y) / (2 * s)) / √(2 * π * s)) * (rexp (-(z * z) / (2 * s)) / √(2 * π * s)) = rexp (-(x * x) / (2 * s)) * rexp (-(y * y) / (2 * s)) * rexp (-(z * z) / (2 * s)) / √(2 * π * s) ^ 3 -/ ring
lemma H_zero (s A) (x : Space) : H s A 0 x = g3 s (d2 x A) := by simp [H, Fin.prod_univ_three, G_zero, g3_eq, d2]
end
section
open Numerics (boys erf)
lemma der_int {F F' : ℝ → Space → ℝ} {u : Space → ℝ} (hu : Dec u) {a s C : ℝ} (hs : a < s) (h1 : ∀ r, a < r → Dec (F r)) (h2 : Dec (F' s))
    (hb : ∀ x r, a < r → ‖F' r x‖ ≤ C) (hd : ∀ x r, a < r → HasDerivAt (fun s => F s x) (F' r x) r) : HasDerivAt (fun s => ip (F s) u) (ip (F' s) u) s := by
  rw [ip_eq h2 hu]; refine HasDerivAt.congr_of_eventuallyEq (f := fun s => ∫ x, F s x * u x) ?_ ((lt_mem_nhds hs).mono fun r hr => ip_eq (h1 r hr) hu)
  --> ⊢ HasDerivAt (fun s => ∫ (x : Space), F s x * u x) (∫ (x : Space), F' s x * u x) s
  refine (hasDerivAt_integral_of_dominated_loc_of_deriv_le (F' := fun s x => F' s x * u x) (bound := fun x => C * ‖u x‖) (Ioi_mem_nhds hs) ?_ ?_ ?_ ?_ ?_ ?_).2
  --> ⊢ ∀ᶠ (x : ℝ) in 𝓝 s, AEStronglyMeasurable (fun x_1 => F x x_1 * u x_1) volume
  · exact (lt_mem_nhds hs).mono fun r hr => ((h1 r hr).mul hu.tame).1.aestronglyMeasurable
  --> ⊢ Integrable (fun x => F s x * u x) volume
  · exact ((h1 s hs).mul hu.tame).int
  --> ⊢ AEStronglyMeasurable (fun x => F' s x * u x) volume
  · exact (h2.mul hu.tame).1.aestronglyMeasurable
  --> ⊢ ∀ᵐ (a_1 : Space), ∀ x ∈ Set.Ioi a, ‖F' x a_1 * u a_1‖ ≤ C * ‖u a_1‖
  · exact ae_of_all _ fun x r hr => norm_mul_le_of_le (hb x r hr) le_rfl
  --> ⊢ Integrable (fun x => C * ‖u x‖) volume
  · exact hu.int.norm.const_mul C
  --> ⊢ ∀ᵐ (a_1 : Space), ∀ x ∈ Set.Ioi a, HasDerivAt (fun x => F x a_1 * u a_1) (F' x a_1 * u a_1) x
  · exact ae_of_all _ fun x r hr => (hd x r hr).mul_const (u x)
lemma H_GG (s A t x) : H s A t x = GG t s fun k => x k - A k := by unfold H GG; /-> ⊢ ∏ k, G (t k) s (x.ofLp k - A k) = ∏ k, G (t k) s ((fun k => x.ofLp k - A k) k) -/ rfl
lemma H_lap {s : ℝ} (hs : 0 < s) (A t) {u} (hu : C1 u) : ip ((1 / 2 : ℝ) • ∑ k, H s A (t + Pi.single k 1 + Pi.single k 1)) u = -kin (H s A t) u := by
  rw [map_smul, map_sum, LinearMap.smul_apply, LinearMap.sum_apply, smul_eq_mul, kin_eq (c1_H hs _ _) hu, ← mul_neg, ← sum_neg_distrib]
  --> ⊢ 1 / 2 * ∑ d, (ip (H s A (t + Pi.single d 1 + Pi.single d 1))) u = 1 / 2 * ∑ x, -(ip (pd x (H s A t))) (pd x u)
  refine congrArg _ (scongr fun k => ?_)
  --> k : Fin 3  ⊢ (ip (H s A (t + Pi.single k 1 + Pi.single k 1))) u = -(ip (pd k (H s A t))) (pd k u)
  have c := c1_H hs A (t + Pi.single k 1)
  --> c : C1 (H s A (t + Pi.single k 1))
  rw [pd_H hs, map_neg, LinearMap.neg_apply, ip_eq c.dec (hu.pd k), ibp3 c.dif k c.dec.tame (c.pd k).tame hu, pd_H hs, ip_eq (dec_H hs _ _) hu.dec]; /-> ⊢ ∫ (x : Space), H s A (t + Pi.single k 1 + Pi.single k 1) x * u x = - - -∫ (x : Space), (-H s A (t + Pi.single k 1 + Pi.single k 1)) x * u x -/ simp [integral_neg]
lemma GL2_bound {σ : ℝ} (h : 0 < σ) (t) : ∃ C, ∀ s, σ ≤ s → ∀ X, ‖GL2 t s X‖ ≤ C := by
  have : ∀ t, ∃ C, ∀ s, σ ≤ s → ∀ X, ‖GG t s X‖ ≤ C := fun t => by
    --> ⊢ ∃ C, ∀ (s : ℝ), σ ≤ s → ∀ (X : Fin 3 → ℝ), ‖GG t s X‖ ≤ C
    obtain ⟨C, hC⟩ := GG_bound h t
    --> C : ℝ;  hC : ∀ (s : ℝ), σ ≤ s → ∀ (X : Fin 3 → ℝ), |GG t s X| ≤ C / √s ^ 3
    exact ⟨_, fun s hs X => (hC s hs X).trans (div_le_div₀ (abs_nonneg C) (le_abs_self C) (pow_pos (sqrt_pos.2 h) 3) (pow_le_pow_left₀ (sqrt_nonneg σ) (sqrt_le_sqrt hs) 3))⟩
  choose C hC using this
  --> C : (Fin 3 → ℕ) → ℝ;  hC : ∀ (t : Fin 3 → ℕ) (s : ℝ), σ ≤ s → ∀ (X : Fin 3 → ℝ), ‖GG t s X‖ ≤ C t
  exact ⟨_, fun s hs X => norm_mul_le_of_le le_rfl (norm_sum_le_of_le _ fun k _ => hC _ s hs X)⟩
lemma H_heat {s : ℝ} (hs : 0 < s) (A t) {u} (hu : C1 u) : HasDerivAt (fun s => ip (H s A t) u) (-kin (H s A t) u) s := by
  obtain ⟨a, a0, a1⟩ := exists_between hs; obtain ⟨C, hC⟩ := GL2_bound a0 t
  --> a : ℝ;  a0 : 0 < a;  a1 : a < s;  C : ℝ;  hC : ∀ (s : ℝ), a ≤ s → ∀ (X : Fin 3 → ℝ), ‖GL2 t s X‖ ≤ C
  have e : (1 / 2 : ℝ) • ∑ k, H s A (t + Pi.single k 1 + Pi.single k 1) = fun x : Space => GL2 t s fun k => x k - A k := by
    ext x; /-> x : Space  ⊢ ((1 / 2) • ∑ k, H s A (t + Pi.single k 1 + Pi.single k 1)) x = GL2 t s fun k => x.ofLp k - A k -/ simp only [Pi.smul_apply, Finset.sum_apply, smul_eq_mul, H_GG, GL2]
  rw [← H_lap hs A t hu, e]
  --> ⊢ HasDerivAt (fun s => (ip (H s A t)) u) ((ip fun x => GL2 t s fun k => x.ofLp k - A k) u) s
  refine der_int (F := fun s => H s A t) (F' := fun s (x : Space) => GL2 t s fun k => x k - A k) hu.dec a1 (fun r hr => dec_H (a0.trans hr) A t) ?_ (fun x r hr => hC r hr.le _) fun x r hr => ?_
  --> ⊢ Dec fun x => GL2 t s fun k => x.ofLp k - A k
  · simp only [GL2, ← H_GG]; /-> ⊢ Dec fun x => 1 / 2 * ∑ x_1, H s A (t + Pi.single x_1 1 + Pi.single x_1 1) x -/ exact (Dec.sum _ fun k _ => dec_H hs _ _).cmul _
  --> x : Space;  r : ℝ;  hr : a < r  ⊢ HasDerivAt (fun s => H s A t x) (GL2 t r fun k => x.ofLp k - A k) r
  · simp only [H_GG]; /-> ⊢ HasDerivAt (fun s => GG t s fun k => x.ofLp k - A k) (GL2 t r fun k => x.ofLp k - A k) r -/ exact GG_heat (a0.trans hr) t _
def Fn (n : ℕ) (s r : ℝ) : ℝ := 1 / (π * √(2 * π * s)) / s ^ n * boys n (r / (2 * s))
lemma Fn_int {s : ℝ} (hs : 0 < s) (n : ℕ) (r : ℝ) : IntegrableOn (fun σ => g3 σ r / σ ^ n) (Set.Ioi s) ∧ ∫ σ in Set.Ioi s, g3 σ r / σ ^ n = Fn n s r := by
  have im : (fun t : ℝ => s / t ^ 2) '' Set.Ioo 0 1 = Set.Ioi s := by
    ext σ; constructor
    --> σ : ℝ  ⊢ σ ∈ (fun t => s / t ^ 2) '' Set.Ioo 0 1 → σ ∈ Set.Ioi s
    · rintro ⟨t, ⟨h0, h1⟩, rfl⟩; /-> t : ℝ;  h0 : 0 < t;  h1 : t < 1  ⊢ (fun t => s / t ^ 2) t ∈ Set.Ioi s -/ exact (lt_div_iff₀ (by positivity)).2 (mul_lt_of_lt_one_right hs (by nlinarith))
    --> σ : ℝ  ⊢ σ ∈ Set.Ioi s → σ ∈ (fun t => s / t ^ 2) '' Set.Ioo 0 1
    · intro (h : s < σ); have := hs.trans h
      --> h : s < σ;  this : 0 < σ
      exact ⟨√(s / σ), ⟨by positivity, by rw [sqrt_lt' one_pos, one_pow]; exact (div_lt_one this).2 h⟩, by dsimp only; rw [sq_sqrt (by positivity)]; /-> ⊢ s / (s / σ) = σ -/ field_simp⟩
  have hd : ∀ t ∈ Set.Ioo (0:ℝ) 1, HasDerivWithinAt (fun t : ℝ => s / t ^ 2) (-(2 * s / t ^ 3)) (Set.Ioo 0 1) t := fun t ⟨h, _⟩ =>
    (((hasDerivAt_const t s).fun_div (hasDerivAt_pow 2 t) (by positivity)).congr_deriv (by simp; field_simp)).hasDerivWithinAt
  have inj : Set.InjOn (fun t : ℝ => s / t ^ 2) (Set.Ioo 0 1) := StrictAntiOn.injOn fun a ⟨ha, _⟩ b _ h => by gcongr
  have e : Set.EqOn (fun t : ℝ => |-(2 * s / t ^ 3)| • (g3 (s / t ^ 2) r / (s / t ^ 2) ^ n)) (fun t => 1 / (π * √(2 * π * s)) / s ^ n * (t ^ (2 * n) * exp (-(r / (2 * s)) * t ^ 2))) (Set.Ioo 0 1) := fun t ⟨h, _⟩ => by
    --> t : ℝ;  x✝ : t ∈ Set.Ioo 0 1;  h : 0 < t;  right✝ : t < 1
    --> ⊢ (fun t => |(-(2 * s / t ^ 3))| • (g3 (s / t ^ 2) r / (s / t ^ 2) ^ n)) t = (fun t => 1 / (π * √(2 * π * s)) / s ^ n * (t ^ (2 * n) * rexp (-(r / (2 * s)) * t ^ 2))) t
    simp only [abs_neg, smul_eq_mul, g3]
    --> ⊢ |2 * s / t ^ 3| * (rexp (-r / (2 * (s / t ^ 2))) / √(2 * π * (s / t ^ 2)) ^ 3 / (s / t ^ 2) ^ n) = …
    rw [abs_of_pos (by positivity), ← mul_div_assoc (2 * π), sqrt_div (by positivity), sqrt_sq h.le, show -r / (2 * (s / t ^ 2)) = -(r / (2 * s)) * t ^ 2 by field_simp,
      div_pow, div_pow, pow_succ (√_) 2, sq_sqrt (by positivity), pow_mul]
    --> ⊢ 2 * s / t ^ 3 * (rexp (-(r / (2 * s)) * t ^ 2) / (2 * π * s * √(2 * π * s) / t ^ 3) / (s ^ n / (t ^ 2) ^ n)) = 1 / (π * √(2 * π * s)) / s ^ n * ((t ^ 2) ^ n * rexp (-(r / (2 * s)) * t ^ 2))
    field_simp
  rw [← im, integrableOn_image_iff_integrableOn_abs_deriv_smul measurableSet_Ioo hd inj, integral_image_eq_integral_abs_deriv_smul measurableSet_Ioo hd inj,
    integrableOn_congr_fun e measurableSet_Ioo, setIntegral_congr_fun measurableSet_Ioo e, integral_const_mul, Fn, boys, intervalIntegral.integral_of_le zero_le_one, integral_Ioc_eq_integral_Ioo]
  --> ⊢ IntegrableOn (fun t => 1 / (π * √(2 * π * s)) / s ^ n * (t ^ (2 * n) * rexp (-(r / (2 * s)) * t ^ 2))) (Set.Ioo 0 1) volume ∧ 1 / (π * √(2 * π * s)) / s ^ n * ∫ (a : ℝ) in Set.Ioo 0 1, a ^ (2 * n) * rexp (-(r / (2 * s)) * a ^ 2) ∂volume = 1 / (π * √(2 * π * s)) / s ^ n * ∫ (t : ℝ) in Set.Ioo 0 1, t ^ (2 * n) * rexp (-(r / (2 * s)) * t ^ 2) ∂volume
  exact ⟨(Continuous.integrableOn_Icc (by fun_prop)).mono_set Set.Ioo_subset_Icc_self, rfl⟩
lemma g3_int {r : ℝ} (hr : 0 < r) : IntegrableOn (fun σ => g3 σ r) (Set.Ioi 0) ∧ 2 * π * ∫ σ in Set.Ioi 0, g3 σ r = 1 / √r := by
  have : 2 * π * ∫ σ in Set.Ioi 0, g3 σ r = 1 / √r := by
    rw [← integral_comp_rpow_Ioi _ (p := -2) (by norm_num), setIntegral_congr_fun measurableSet_Ioi (g := fun t => 2 / √(2 * π) ^ 3 * exp (-(r / 2) * t ^ 2)),
      integral_const_mul, integral_gaussian_Ioi, show π / (r / 2) = 2 * π / r by field_simp, sqrt_div (by positivity), pow_succ, sq_sqrt (by positivity)]
    --> ⊢ 2 * π * (2 / (2 * π * √(2 * π)) * (√(2 * π) / √r / 2)) = 1 / √r
    · field_simp
    --> ⊢ Set.EqOn (fun x => (|(-2)| * x ^ (-2 - 1)) • g3 (x ^ (-2)) r) (fun t => 2 / √(2 * π) ^ 3 * rexp (-(r / 2) * t ^ 2)) (Set.Ioi 0)
    intro t (h : 0 < t); simp only [g3, smul_eq_mul]
    --> t : ℝ;  h : 0 < t
    --> ⊢ |(-2)| * t ^ (-2 - 1) * (rexp (-r / (2 * t ^ (-2))) / √(2 * π * t ^ (-2)) ^ 3) = …
    rw [show t ^ (-2 - 1 : ℝ) = (t ^ 3)⁻¹ by norm_num <;> rfl, show t ^ (-2 : ℝ) = (t ^ 2)⁻¹ by norm_num <;> rfl, sqrt_mul (by positivity), sqrt_inv, sqrt_sq h.le, show -r / (2 * (t ^ 2)⁻¹) = -(r / 2) * t ^ 2 by field_simp, abs_neg, abs_two]
    --> ⊢ 2 * (t ^ 3)⁻¹ * (rexp (-(r / 2) * t ^ 2) / (√(2 * π) * t⁻¹) ^ 3) = 2 / √(2 * π) ^ 3 * rexp (-(r / 2) * t ^ 2)
    field_simp
  refine ⟨Integrable.of_integral_ne_zero fun h => ?_, this⟩
  --> h : ∫ (a : ℝ) in Set.Ioi 0, g3 a r = 0  ⊢ False
  rw [h, mul_zero] at this; /-> this : 0 = 1 / √r -/ exact (by positivity : 0 < 1 / √r).ne this
def VV (s r : ℝ) : ℝ := 2 * π * Fn 0 s r
lemma VV_int {s : ℝ} (hs : 0 < s) (r : ℝ) : IntegrableOn (fun σ => g3 σ r) (Set.Ioi s) ∧ VV s r = 2 * π * ∫ σ in Set.Ioi s, g3 σ r := by
  have := Fn_int hs 0 r; simp only [pow_zero, div_one] at this; /-> this : IntegrableOn (fun σ => g3 σ r) (Set.Ioi s) volume ∧ ∫ (σ : ℝ) in Set.Ioi s, g3 σ r = Fn 0 s r -/ exact ⟨this.1, by rw [this.2, VV]⟩
lemma VV_nonneg {s : ℝ} (hs : 0 < s) (r) : 0 ≤ VV s r := by rw [(VV_int hs r).2]; /-> ⊢ 0 ≤ 2 * π * ∫ (σ : ℝ) in Set.Ioi s, g3 σ r -/ exact mul_nonneg (by positivity) (integral_nonneg fun _ => g3_nonneg _ _)
lemma g3_anti {s r r' : ℝ} (hs : 0 < s) (h : r ≤ r') : g3 s r' ≤ g3 s r := by unfold g3; /-> ⊢ rexp (-r' / (2 * s)) / √(2 * π * s) ^ 3 ≤ rexp (-r / (2 * s)) / √(2 * π * s) ^ 3 -/ gcongr
lemma VV_anti {s r r' : ℝ} (hs : 0 < s) (h : r ≤ r') : VV s r' ≤ VV s r := by
  rw [(VV_int hs r).2, (VV_int hs r').2]; /-> ⊢ 2 * π * ∫ (σ : ℝ) in Set.Ioi s, g3 σ r' ≤ 2 * π * ∫ (σ : ℝ) in Set.Ioi s, g3 σ r -/ exact mul_le_mul_of_nonneg_left (setIntegral_mono_on (VV_int hs _).1 (VV_int hs _).1 measurableSet_Ioi fun σ hσ => g3_anti (hs.trans hσ) h) (by positivity)
lemma VV_sub {a b : ℝ} (ha : 0 < a) (h : a ≤ b) (r) : VV a r - VV b r = 2 * π * ∫ σ in Set.Ioc a b, g3 σ r := by
  rw [(VV_int ha r).2, (VV_int (ha.trans_le h) r).2, ← mul_sub, intervalIntegral.integral_Ioi_sub_Ioi (VV_int ha r).1 h, intervalIntegral.integral_of_le h]
lemma UU_nonneg {a b : ℝ} (ha : 0 < a) (h : a ≤ b) (r) : 0 ≤ VV a r - VV b r := by
  rw [VV_sub ha h]; /-> ⊢ 0 ≤ 2 * π * ∫ (σ : ℝ) in Set.Ioc a b, g3 σ r -/ exact mul_nonneg (by positivity) (integral_nonneg fun _ => g3_nonneg _ _)
lemma UU_anti {a b : ℝ} (ha : 0 < a) (h : a ≤ b) : Antitone fun r => VV a r - VV b r := fun r r' hr => by
  --> ⊢ (fun r => VV a r - VV b r) r' ≤ (fun r => VV a r - VV b r) r
  simp only [VV_sub ha h]
  --> ⊢ 2 * π * ∫ (σ : ℝ) in Set.Ioc a b, g3 σ r' ≤ 2 * π * ∫ (σ : ℝ) in Set.Ioc a b, g3 σ r
  exact mul_le_mul_of_nonneg_left (setIntegral_mono_on ((VV_int ha _).1.mono_set Set.Ioc_subset_Ioi_self) ((VV_int ha _).1.mono_set Set.Ioc_subset_Ioi_self) measurableSet_Ioc fun σ hσ => g3_anti (ha.trans hσ.1) hr) (by positivity)
lemma inv_VV {s r : ℝ} (hs : 0 < s) (hr : 0 < r) : VV s r ≤ 1 / √r ∧ 1 / √r ≤ VV s r + 2 * √s / r := by
  have e : 1 / √r - VV s r = 2 * π * ∫ σ in 0..s, g3 σ r := by rw [← (g3_int hr).2, (VV_int hs r).2, ← mul_sub, intervalIntegral.integral_Ioi_sub_Ioi (g3_int hr).1 hs.le]
  have h0 : 0 ≤ 2 * π * ∫ σ in 0..s, g3 σ r := mul_nonneg (by positivity) (intervalIntegral.integral_nonneg hs.le fun _ _ => g3_nonneg _ _)
  have h1 := intervalIntegral.integral_le_sub_of_hasDeriv_right_of_le (g := fun σ => √σ / (π * r)) (g' := fun σ => 1 / (2 * √σ) / (π * r)) (φ := fun σ => g3 σ r) hs.le (by fun_prop)
    (fun σ h => ((hasDerivAt_sqrt h.1.ne').div_const _).hasDerivWithinAt) ((integrableOn_Icc_iff_integrableOn_Ioc).2 ((g3_int hr).1.mono_set Set.Ioc_subset_Ioi_self)) fun σ ⟨h, _⟩ => by
      --> σ : ℝ;  x✝ : σ ∈ Set.Ioo 0 s;  h : 0 < σ;  right✝ : σ < s  ⊢ g3 σ r ≤ 1 / (2 * √σ) / (π * r)
      have h2 : 2 ≤ √(2 * π) := le_sqrt_of_sq_le (by linarith [pi_gt_three])
      rw [g3, neg_div, exp_neg, pow_succ, sq_sqrt (by positivity), sqrt_mul (by positivity)]
      --> ⊢ (rexp (r / (2 * σ)))⁻¹ / (2 * π * σ * (√(2 * π) * √σ)) ≤ 1 / (2 * √σ) / (π * r)
      calc _ ≤ (r / (2 * σ))⁻¹ / (2 * π * σ * (2 * √σ)) := by gcongr; /-> ⊢ r / (2 * σ) ≤ rexp (r / (2 * σ)) -/ linarith [add_one_le_exp (r / (2 * σ))]
        _ = _ := by field_simp
  --> h1 : ∫ (y : ℝ) in 0..s, g3 y r ≤ √s / (π * r) - √0 / (π * r)
  have h2 := mul_le_mul_of_nonneg_left h1 (by positivity : 0 ≤ 2 * π)
  --> h2 : 2 * π * ∫ (y : ℝ) in 0..s, g3 y r ≤ 2 * π * (√s / (π * r) - √0 / (π * r))
  rw [show 2 * π * (√s / (π * r) - √0 / (π * r)) = 2 * √s / r by simp; field_simp] at h2
  --> h2 : 2 * π * ∫ (y : ℝ) in 0..s, g3 y r ≤ 2 * √s / r
  constructor <;> linarith
@[fun_prop] lemma VV_cont (s) : Continuous fun r => VV s r := by
  unfold VV Fn boys; exact continuous_const.mul (continuous_const.mul (intervalIntegral.continuous_parametric_intervalIntegral_of_continuous' (by fun_prop) _ _))
lemma VV_tame {X} [NormedAddCommGroup X] {s : ℝ} (hs : 0 < s) {f g : X → Fin 3 → ℝ} (hf : Continuous f) (hg : Continuous g) : Tame fun x => VV s (d2 (f x) (g x)) :=
  tame_bdd (by unfold d2; fun_prop) (VV s 0) fun x => by rw [abs_of_nonneg (VV_nonneg hs _)]; /-> ⊢ VV s (d2 (f x) (g x)) ≤ VV s 0 -/ exact VV_anti hs (d2_nonneg _ _)
lemma boys_rec (n : ℕ) (x : ℝ) : (2 * n + 1) * boys n x = 2 * x * boys (n + 1) x + exp (-x) := …  -- left out, as it's much like another proof
lemma boys_erf {x : ℝ} (h : 0 < x) : boys 0 x = √π / 2 * erf √x / √x := by
  have := intervalIntegral.integral_comp_mul_left (fun t => exp (-t ^ 2)) (a := 0) (b := 1) (sqrt_pos.2 h).ne'
  simp only [mul_pow, sq_sqrt h.le] at this; simp [boys, erf, this]; field_simp
def hc : ℕ → ℕ → ℝ
  | _, 0 => 1
  | 0, _ + 1 => 0
  | 1, _ + 1 => 0
  | t + 2, j + 1 => hc (t + 1) (j + 1) - (t + 1) * hc t j
lemma hc_zero (t : ℕ) : ∀ j, t < 2 * j → hc t j = 0 := by
  induction t using Nat.twoStepInduction with
  --> ⊢ ∀ (j : ℕ), 0 < 2 * j → hc 0 j = 0
  | zero => rintro (_ | j) h <;> simp [hc] at *
  --> ⊢ ∀ (j : ℕ), 1 < 2 * j → hc 1 j = 0
  | one => rintro (_ | j) h <;> simp [hc] at *
  --> h1 : ∀ (j : ℕ), t < 2 * j → hc t j = 0;  h2 : ∀ (j : ℕ), t + 1 < 2 * j → hc (t + 1) j = 0
  --> ⊢ ∀ (j : ℕ), t + 2 < 2 * j → hc (t + 2) j = 0
  | more t h1 h2 => rintro (_ | j) h; omega; rw [hc, h1 j (by omega), h2 _ (by omega)]; /-> j : ℕ;  h : t + 2 < 2 * (j + 1)  ⊢ 0 - (↑t + 1) * 0 = 0 -/ simp
lemma hp_exp (t : ℕ) (s x : ℝ) : hp t s x = ∑ j ∈ range (t / 2 + 1), hc t j * x ^ (t - 2 * j) / s ^ (t - j) := by
  suffices ∀ N, t / 2 ≤ N → hp t s x = ∑ j ∈ range (N + 1), hc t j * x ^ (t - 2 * j) / s ^ (t - j) from this _ le_rfl
  --> ⊢ ∀ (N : ℕ), t / 2 ≤ N → hp t s x = ∑ j ∈ range (N + 1), hc t j * x ^ (t - 2 * j) / s ^ (t - j)
  induction t using Nat.twoStepInduction with
  --> ⊢ ∀ (N : ℕ), 0 / 2 ≤ N → hp 0 s x = ∑ j ∈ range (N + 1), hc 0 j * x ^ (0 - 2 * j) / s ^ (0 - j)
  | zero => intro N _; /-> N : ℕ;  a✝ : 0 / 2 ≤ N -/ simp [sum_range_succ', hc, hp]
  --> ⊢ ∀ (N : ℕ), 1 / 2 ≤ N → hp 1 s x = ∑ j ∈ range (N + 1), hc 1 j * x ^ (1 - 2 * j) / s ^ (1 - j)
  | one => intro N _; /-> N : ℕ;  a✝ : 1 / 2 ≤ N -/ simp [sum_range_succ', hc, hp]
  | more t h1 h2 =>
    --> h1 : ∀ (N : ℕ), t / 2 ≤ N → hp t s x = ∑ j ∈ range (N + 1), hc t j * x ^ (t - 2 * j) / s ^ (t - j)
    --> h2 : ∀ (N : ℕ), (t + 1) / 2 ≤ N → hp (t + 1) s x = ∑ j ∈ range (N + 1), hc (t + 1) j * x ^ (t + 1 - 2 * j) / s ^ (t + 1 - j)
    --> ⊢ ∀ (N : ℕ), (t + 2) / 2 ≤ N → hp (t + 2) s x = ∑ j ∈ range (N + 1), hc (t + 2) j * x ^ (t + 2 - 2 * j) / s ^ (t + 2 - j)
    rintro (_ | N) h; /-> h : (t + 2) / 2 ≤ 0  ⊢ hp (t + 2) s x = ∑ j ∈ range (0 + 1), hc (t + 2) j * x ^ (t + 2 - 2 * j) / s ^ (t + 2 - j) -/ omega
    --> N : ℕ;  h : (t + 2) / 2 ≤ N + 1
    --> ⊢ hp (t + 2) s x = ∑ j ∈ range (N + 1 + 1), hc (t + 2) j * x ^ (t + 2 - 2 * j) / s ^ (t + 2 - j)
    rw [hp, h1 N (by omega), h2 (N + 1) (by omega), sum_range_succ' _ (N + 1), sum_range_succ' _ (N + 1), mul_add, add_sub_right_comm, add_div, mul_sum, mul_sum, ← sum_sub_distrib, sum_div]
    --> ⊢ ∑ i ∈ range (N + 1), (x * (hc (t + 1) (i + 1) * x ^ (t + 1 - 2 * (i + 1)) / s ^ (t + 1 - (i + 1))) - (↑t + 1) * (hc t i * x ^ (t - 2 * i) / s ^ (t - i))) / s + x * (hc (t + 1) 0 * x ^ (t + 1 - 2 * 0) / s ^ (t + 1 - 0)) / s = ∑ k ∈ range (N + 1), hc (t + 2) (k + 1) * x ^ (t + 2 - 2 * (k + 1)) / s ^ (t + 2 - (k + 1)) + hc (t + 2) 0 * x ^ (t + 2 - 2 * 0) / s ^ (t + 2 - 0)
    refine congrArg₂ _ (scongr fun j => ?_) (by simp [hc]; /-> ⊢ x * (x ^ (t + 1) / s ^ (t + 1)) / s = x ^ (t + 2) / s ^ (t + 2) -/ ring)
    --> j : ℕ
    --> ⊢ (x * (hc (t + 1) (j + 1) * x ^ (t + 1 - 2 * (j + 1)) / s ^ (t + 1 - (j + 1))) - (↑t + 1) * (hc t j * x ^ (t - 2 * j) / s ^ (t - j))) / s = hc (t + 2) (j + 1) * x ^ (t + 2 - 2 * (j + 1)) / s ^ (t + 2 - (j + 1))
    rw [hc]; rcases lt_trichotomy t (2 * j) with h | rfl | h
    --> h : t < 2 * j
    --> ⊢ … = (hc (t + 1) (j + 1) - (↑t + 1) * hc t j) * x ^ (t + 2 - 2 * (j + 1)) / s ^ (t + 2 - (j + 1))
    · simp [hc_zero t j h, hc_zero (t + 1) (j + 1) (by omega)]
    --> h1 : ∀ (N : ℕ), 2 * j / 2 ≤ N → hp (2 * j) s x = ∑ j_1 ∈ range (N + 1), hc (2 * j) j_1 * x ^ (2 * j - 2 * j_1) / s ^ (2 * j - j_1)
    --> h2 : ∀ (N : ℕ), (2 * j + 1) / 2 ≤ N → hp (2 * j + 1) s x = ∑ j_1 ∈ range (N + 1), hc (2 * j + 1) j_1 * x ^ (2 * j + 1 - 2 * j_1) / s ^ (2 * j + 1 - j_1)
    --> h : (2 * j + 2) / 2 ≤ N + 1
    --> ⊢ (x * (hc (2 * j + 1) (j + 1) * x ^ (2 * j + 1 - 2 * (j + 1)) / s ^ (2 * j + 1 - (j + 1))) - (↑(2 * j) + 1) * (hc (2 * j) j * x ^ (2 * j - 2 * j) / s ^ (2 * j - j))) / s = (hc (2 * j + 1) (j + 1) - (↑(2 * j) + 1) * hc (2 * j) j) * x ^ (2 * j + 2 - 2 * (j + 1)) / s ^ (2 * j + 2 - (j + 1))
    · rw [hc_zero (2 * j + 1) (j + 1) (by omega), show 2 * j + 2 - (j + 1) = j + 1 by omega, show 2 * j - j = j by omega]; simp [mul_add]; /-> ⊢ -((2 * ↑j + 1) * (hc (2 * j) j / s ^ j)) / s = -((2 * ↑j + 1) * hc (2 * j) j) / s ^ (j + 1) -/ ring
    --> h : 2 * j < t
    --> ⊢ … = (hc (t + 1) (j + 1) - (↑t + 1) * hc t j) * x ^ (t + 2 - 2 * (j + 1)) / s ^ (t + 2 - (j + 1))
    · rw [show t + 2 - (j + 1) = t - j + 1 by omega, show t + 1 - (j + 1) = t - j by omega, show t + 2 - 2 * (j + 1) = t - 2 * j by omega, show t - 2 * j = t + 1 - 2 * (j + 1) + 1 by omega, pow_succ, pow_succ]; /-> ⊢ (x * (… / s ^ (t - j)) - (↑t + 1) * (hc t j * (x ^ (t + 1 - 2 * (j + 1)) * x) / s ^ (t - j))) / s = … * (x ^ (t + 1 - 2 * (j + 1)) * x) / (s ^ (t - j) * s) -/ ring
def Rs (F : ℕ → ℝ) (x y z : ℝ) (t u v : ℕ) : ℝ :=
  ∑ i ∈ range (t / 2 + 1), hc t i * x ^ (t - 2 * i) * ∑ j ∈ range (u / 2 + 1), hc u j * y ^ (u - 2 * j) * ∑ k ∈ range (v / 2 + 1), hc v k * z ^ (v - 2 * k) * F (t - i + (u - j) + (v - k))
lemma Rs_congr {F F' : ℕ → ℝ} {t u v} (h : ∀ n ≤ t + u + v, F n = F' n) (x y z) : Rs F x y z t u v = Rs F' x y z t u v :=
  scongr fun i => congrArg _ (scongr fun j => congrArg _ (scongr fun k => congrArg _ (h _ (by omega))))
def RR (s : ℝ) (A B : Fin 3 → ℝ) (t u v : ℕ) : ℝ := Rs (fun n => Fn n s (d2 A B)) (A 0 - B 0) (A 1 - B 1) (A 2 - B 2) t u v
lemma RR_int {s : ℝ} (hs : 0 < s) (A B t) : IntegrableOn (fun σ => GG t σ (A - B)) (Set.Ioi s) ∧ ∫ σ in Set.Ioi s, GG t σ (A - B) = RR s A B (t 0) (t 1) (t 2) := by
  have e : ∀ σ, GG t σ (A - B) = Rs (fun n => g3 σ (d2 A B) / σ ^ n) (A 0 - B 0) (A 1 - B 1) (A 2 - B 2) (t 0) (t 1) (t 2) := fun σ => by
    --> σ : ℝ
    --> ⊢ GG t σ (A - B) = Rs (fun n => g3 σ (d2 A B) / σ ^ n) (A 0 - B 0) (A 1 - B 1) (A 2 - B 2) (t 0) (t 1) (t 2)
    trans hp (t 0) σ (A 0 - B 0) * (hp (t 1) σ (A 1 - B 1) * (hp (t 2) σ (A 2 - B 2) * g3 σ (d2 A B)))
    --> ⊢ GG t σ (A - B) = hp (t 0) σ (A 0 - B 0) * (hp (t 1) σ (A 1 - B 1) * (hp (t 2) σ (A 2 - B 2) * g3 σ (d2 A B)))
    · simp only [GG, Fin.prod_univ_three, G, d2, ← g3_eq, Pi.sub_apply]; /-> ⊢ hp (t 0) σ (A 0 - B 0) * G0 σ (A 0 - B 0) * (hp (t 1) σ (A 1 - B 1) * G0 σ (A 1 - B 1)) * (hp (t 2) σ (A 2 - B 2) * G0 σ (A 2 - B 2)) = hp (t 0) σ (A 0 - B 0) * (hp (t 1) σ (A 1 - B 1) * (hp (t 2) σ (A 2 - B 2) * (G0 σ (A 0 - B 0) * G0 σ (A 1 - B 1) * G0 σ (A 2 - B 2)))) -/ ring
    --> ⊢ hp (t 0) σ (A 0 - B 0) * (hp (t 1) σ (A 1 - B 1) * (hp (t 2) σ (A 2 - B 2) * g3 σ (d2 A B))) = …
    simp only [hp_exp, sum_mul]; simp only [Rs, mul_sum]
    exact scongr fun i => scongr fun j => scongr fun k => by ring
  have key : ∀ (n : ℕ) (c : ℕ → ℝ) (f : ℕ → ℝ → ℝ) (v : ℕ → ℝ), (∀ i, IntegrableOn (f i) (Set.Ioi s) ∧ ∫ σ in Set.Ioi s, f i σ = v i) →
      IntegrableOn (fun σ => ∑ i ∈ range n, c i * f i σ) (Set.Ioi s) ∧ ∫ σ in Set.Ioi s, ∑ i ∈ range n, c i * f i σ = ∑ i ∈ range n, c i * v i := fun n c f v h =>
    ⟨integrable_finset_sum _ fun i _ => (h i).1.const_mul _, by rw [integral_finset_sum _ fun i _ => (h i).1.const_mul _]; /-> n : ℕ;  c : ℕ → ℝ;  f : ℕ → ℝ → ℝ;  v : ℕ → ℝ;  h : ∀ (i : ℕ), IntegrableOn (f i) (Set.Ioi s) volume ∧ ∫ (σ : ℝ) in Set.Ioi s, f i σ = v i  ⊢ ∑ i ∈ range n, ∫ (a : ℝ) in Set.Ioi s, c i * f i a ∂volume = ∑ i ∈ range n, c i * v i -/ exact scongr fun i => by rw [integral_const_mul, (h i).2]⟩
  simp only [e]; /-> ⊢ IntegrableOn (fun σ => Rs (fun n => g3 σ (d2 A B) / σ ^ n) (A 0 - B 0) (A 1 - B 1) (A 2 - B 2) (t 0) (t 1) (t 2)) (Set.Ioi s) volume ∧ ∫ (σ : ℝ) in Set.Ioi s, Rs (fun n => g3 σ (d2 A B) / σ ^ n) (A 0 - B 0) (A 1 - B 1) (A 2 - B 2) (t 0) (t 1) (t 2) = RR s A B (t 0) (t 1) (t 2) -/ exact key _ _ _ _ fun i => key _ _ _ _ fun j => key _ _ _ _ fun k => Fn_int hs _ _

lemma exists_ker : ∃ k : Space → ℝ, Integrable k ∧ (∀ z, 0 ≤ k z) ∧ ∀ z, ‖z‖⁻¹ ≤ 1 + k z := …  -- left out, as it's proved elsewhere
lemma int_coul {α} [MeasurableSpace α] {μ : Measure α} [SFinite μ] {f : α → ℝ} (hf : Integrable f μ) {g : Space → ℝ} (hg : Dec g) {z : α → Space} (hz : Measurable z) :
    Integrable (fun p : α × Space => f p.1 * g p.2 / ‖p.2 - z p.1‖) (μ.prod volume) := by
  obtain ⟨k, hk, k0, k1⟩ := exists_ker; obtain ⟨C, C0, hC⟩ := hg.bdd
  --> k : Space → ℝ;  hk : Integrable k volume;  k0 : ∀ (z : Space), 0 ≤ k z
  --> k1 : ∀ (z : Space), ‖z‖⁻¹ ≤ 1 + k z;  C : ℝ;  C0 : 0 ≤ C;  hC : ∀ (x : Space), |g x| ≤ C
  have mp := (MeasurePreserving.id μ).skew_product (g := fun a y => y - z a) (μc := volume) (μd := volume) (by fun_prop) (ae_of_all _ fun a => map_sub_right_eq_self _ _)
  --> mp : MeasurePreserving (fun p => (id p.1, p.2 - z p.1)) (μ.prod volume) (μ.prod volume)
  refine ((hf.mul_prod hg.int).norm.add (mp.integrable_comp_of_integrable ((hf.abs.mul_const C).mul_prod hk))).mono'
    ((hf.mul_prod hg.int).aemeasurable.div (by fun_prop : Measurable fun p : α × Space => ‖p.2 - z p.1‖).aemeasurable).aestronglyMeasurable (ae_of_all _ fun p => ?_)
  --> p : α × Space
  --> ⊢ ‖f p.1 * g p.2 / ‖p.2 - z p.1‖‖ ≤ ((fun a => ‖f a.1 * g a.2‖) + (fun z => |f z.1| * C * k z.2) ∘ fun p => (id p.1, p.2 - z p.1)) p
  simp only [div_eq_mul_inv, norm_mul, norm_inv, norm_norm, Real.norm_eq_abs, Pi.add_apply, Function.comp, id, abs_norm]
  --> ⊢ |f p.1| * |g p.2| * ‖p.2 - z p.1‖⁻¹ ≤ |f p.1| * |g p.2| + |f p.1| * C * k (p.2 - z p.1)
  grw [k1]; rw [mul_add, mul_one]; gcongr; /-> ⊢ 0 ≤ k (p.2 - z p.1) -/ exacts [k0 _, hC _]
lemma int_coul1 {g : Space → ℝ} (hg : Dec g) (z : Space) : Integrable fun x => g x / ‖x - z‖ := by
  have := (int_coul (μ := Measure.dirac ()) (integrable_const 1) hg (measurable_const (a := z))).prod_right_ae
  --> this : ∀ᵐ (x : Unit) ∂Measure.dirac (), Integrable (fun y => 1 * g (x, y).2 / ‖(x, y).2 - z‖) volume
  simpa using this
@[irreducible] def DD : (Space → ℝ) →ₗ[ℝ] (Space → ℝ) →ₗ[ℝ] ℝ := symForm (fun f g => (∫ p : Space × Space, pr f p.1 * pr g p.2 / ‖p.2 - p.1‖ ∂volume.prod volume) / (2 * π))
  (fun f g => by rw [← integral_prod_swap]; /-> ⊢ (∫ (z : Space × Space), pr f z.swap.1 * pr g z.swap.2 / ‖z.swap.2 - z.swap.1‖ ∂volume.prod volume) / (2 * π) = (∫ (p : Space × Space), pr g p.1 * pr f p.2 / ‖p.2 - p.1‖ ∂volume.prod volume) / (2 * π) -/ simp only [Prod.fst_swap, Prod.snd_swap, mul_comm (pr f _), norm_sub_rev (Prod.fst _)])
  (fun f g h => by
    --> ⊢ (∫ (p : Space × Space), pr (f + g) p.1 * pr h p.2 / ‖p.2 - p.1‖ ∂volume.prod volume) / (2 * π) = (∫ (p : Space × Space), pr f p.1 * pr h p.2 / ‖p.2 - p.1‖ ∂volume.prod volume) / (2 * π) + (∫ (p : Space × Space), pr g p.1 * pr h p.2 / ‖p.2 - p.1‖ ∂volume.prod volume) / (2 * π)
    simp only [map_add, Pi.add_apply, add_mul, add_div]
    --> ⊢ (∫ (p : Space × Space), pr f p.1 * pr h p.2 / ‖p.2 - p.1‖ + pr g p.1 * pr h p.2 / ‖p.2 - p.1‖ ∂volume.prod volume) / (2 * π) = …
    rw [integral_add (int_coul (pr_dec f).int (pr_dec h) measurable_id') (int_coul (pr_dec g).int (pr_dec h) measurable_id'), add_div])
  (by simp [mul_assoc, mul_div_assoc, integral_const_mul])
lemma DD_def (f g) : DD f g = (∫ p : Space × Space, pr f p.1 * pr g p.2 / ‖p.2 - p.1‖ ∂volume.prod volume) / (2 * π) := by unfold DD; /-> ⊢ ((symForm (fun f g => …) DD._proof_1 DD._proof_2 DD._proof_3) f) g = (∫ (p : Space × Space), pr f p.1 * pr g p.2 / ‖p.2 - p.1‖ ∂volume.prod volume) / (2 * π) -/ rfl
lemma DD_comm (f g) : DD f g = DD g f := by
  rw [DD_def, DD_def, ← integral_prod_swap]; simp only [Prod.fst_swap, Prod.snd_swap, mul_comm (pr f _), norm_sub_rev (Prod.fst _)]
lemma swap_heat {α} [MeasurableSpace α] {μ : Measure α} [SFinite μ] {f r w : α → ℝ} (hf : Measurable f) (hr : Measurable r) (s : ℝ)
    (h : ∀ᵐ a ∂μ, IntegrableOn (fun σ => g3 σ (r a)) (Set.Ioi s) ∧ 2 * π * ∫ σ in Set.Ioi s, g3 σ (r a) = w a) (hi : Integrable (fun a => f a * w a) μ) :
    ∫ a, f a * w a ∂μ = 2 * π * ∫ σ in Set.Ioi s, ∫ a, f a * g3 σ (r a) ∂μ := by
  rw [← integral_integral_swap, ← integral_const_mul]
  --> ⊢ ∫ (a : α), f a * w a ∂μ = ∫ (a : α), 2 * π * ∫ (y : ℝ) in Set.Ioi s, f a * g3 y (r a) ∂μ
  · exact integral_congr_ae (h.mono fun a ha => by simp only [integral_const_mul, ← ha.2]; /-> a : α;  ha : IntegrableOn (fun σ => g3 σ (r a)) (Set.Ioi s) volume ∧ 2 * π * ∫ (σ : ℝ) in Set.Ioi s, g3 σ (r a) = w a  ⊢ f a * (2 * π * ∫ (σ : ℝ) in Set.Ioi s, g3 σ (r a)) = 2 * π * (f a * ∫ (σ : ℝ) in Set.Ioi s, g3 σ (r a)) -/ ring)
  --> ⊢ Integrable (Function.uncurry fun a σ => f a * g3 σ (r a)) (μ.prod (volume.restrict (Set.Ioi s)))
  refine (integrable_prod_iff (Measurable.aestronglyMeasurable (by unfold g3; fun_prop))).2 ⟨h.mono fun a ha => ha.1.const_mul (f a), (hi.norm.div_const (2 * π)).congr (h.mono fun a ha => ?_)⟩
  --> a : α
  --> ha : IntegrableOn (fun σ => g3 σ (r a)) (Set.Ioi s) volume ∧ 2 * π * ∫ (σ : ℝ) in Set.Ioi s, g3 σ (r a) = w a
  --> ⊢ (fun x => ‖f x * w x‖ / (2 * π)) a = (fun x => ∫ (y : ℝ) in Set.Ioi s, ‖Function.uncurry (fun a σ => f a * g3 σ (r a)) (x, y)‖) a
  simp only [Function.uncurry, norm_mul, integral_const_mul, ← ha.2, norm_of_nonneg (g3_nonneg _ _), norm_of_nonneg (integral_nonneg fun σ => g3_nonneg σ (r a)), norm_of_nonneg pi_pos.le, Real.norm_two]; /-> ⊢ ‖f a‖ * (2 * π * ∫ (σ : ℝ) in Set.Ioi s, g3 σ (r a)) / (2 * π) = ‖f a‖ * ∫ (σ : ℝ) in Set.Ioi s, g3 σ (r a) -/ field_simp
lemma heat_H {s r : ℝ} (hs : 0 < s) (hr : 0 < r) (A t) (x : Space) : ip (H r x 0) (H s A t) = H (r + s) A t x := by rw [ip_H hr hs]; /-> ⊢ (-1) ^ (0 0 + 0 1 + 0 2) * GG (0 + t) (r + s) (x.ofLp - A) = H (r + s) A t x -/ simp [H, GG]
lemma RR_shift {s : ℝ} (hs : 0 < s) (a : ℝ) (A B t) : IntegrableOn (fun σ => GG t (σ + (s - a)) (A - B)) (Set.Ioi a) ∧ ∫ σ in Set.Ioi a, GG t (σ + (s - a)) (A - B) = RR s A B (t 0) (t 1) (t 2) := by
  have mp := measurePreserving_add_right volume (s - a); have me := measurableEmbedding_addRight (s - a)
  --> mp : MeasurePreserving (fun x => x + (s - a)) volume volume
  --> me : MeasurableEmbedding fun x => x + (s - a)
  have h1 := (mp.integrableOn_comp_preimage me).2 (RR_int hs A B t).1
  --> h1 : IntegrableOn ((fun σ => GG t σ (A - B)) ∘ fun x => x + (s - a)) ((fun x => x + (s - a)) ⁻¹' Set.Ioi s) volume
  have h2 := (mp.setIntegral_preimage_emb me _ _).trans (RR_int hs A B t).2
  --> h2 : ∫ (x : ℝ) in (fun x => x + (s - a)) ⁻¹' Set.Ioi s, GG t (x + (s - a)) (A - B) = RR s A B (t 0) (t 1) (t 2)
  simp only [Set.preimage_add_const_Ioi, sub_sub_cancel] at h1 h2; /-> h1 : IntegrableOn ((fun σ => GG t σ (A - B)) ∘ fun x => x + (s - a)) (Set.Ioi a) volume;  h2 : ∫ (x : ℝ) in Set.Ioi a, GG t (x + (s - a)) (A - B) = RR s A B (t 0) (t 1) (t 2) -/ exact ⟨h1, h2⟩
lemma DD_H {s r : ℝ} (hs : 0 < s) (hr : 0 < r) (A B t u) : DD (H s A t) (H r B u) = (-1) ^ (t 0 + t 1 + t 2) * RR (s + r) A B (t 0 + u 0) (t 1 + u 1) (t 2 + u 2) := by
  have d1 := dec_H hs A t; have d3 := dec_H hr B u
  --> d1 : Dec (H s A t);  d3 : Dec (H r B u)
  rw [DD_def, d1.pr, d3.pr]; simp only [div_eq_mul_inv _ ‖_‖]
  --> ⊢ (∫ (p : Space × Space), H s A t p.1 * H r B u p.2 * ‖p.2 - p.1‖⁻¹ ∂volume.prod volume) / (2 * π) = …
  rw [swap_heat (f := fun p : Space × Space => H s A t p.1 * H r B u p.2) (r := fun p => d2 p.2 p.1) (d1.tens d3).1.measurable (by unfold d2; fun_prop) 0 ?_ (int_coul d1.int d3 measurable_id'), mul_div_cancel_left₀ _ (by positivity)]
  --> ⊢ ∫ (σ : ℝ) in Set.Ioi 0, ∫ (a : Space × Space), H s A t a.1 * H r B u a.2 * g3 σ (d2 a.2.ofLp a.1.ofLp) ∂volume.prod volume = …
  · have := (RR_shift (add_pos hs hr) 0 A B (t + u)).2; simp only [Pi.add_apply] at this
    --> this : ∫ (σ : ℝ) in Set.Ioi 0, GG (t + u) (σ + (s + r - 0)) (A - B) = RR (s + r) A B (t 0 + u 0) (t 1 + u 1) (t 2 + u 2)
    rw [← this, ← integral_const_mul]; refine setIntegral_congr_fun measurableSet_Ioi fun σ (h : 0 < σ) => ?_
    --> σ : ℝ;  h : 0 < σ  ⊢ … = (-1) ^ (t 0 + t 1 + t 2) * GG (t + u) (σ + (s + r - 0)) (A - B)
    rw [integral_prod _ ((d1.int.mul_prod d3.int).mul_bdd (c := g3 σ 0) (Measurable.aestronglyMeasurable (by unfold g3 d2; fun_prop)) (ae_of_all _ fun p => by rw [norm_of_nonneg (g3_nonneg _ _)]; /-> p : Space × Space  ⊢ g3 σ (d2 p.2.ofLp p.1.ofLp) ≤ g3 σ 0 -/ exact g3_anti h (d2_nonneg _ _))),
      show σ + (s + r - 0) = s + (σ + r) by ring, ← ip_H hs (add_pos h hr), ip_eq d1 (dec_H (add_pos h hr) _ _)]
    --> ⊢ ∫ (x : Space) (y : Space), H s A t (x, y).1 * H r B u (x, y).2 * g3 σ (d2 (x, y).2.ofLp (x, y).1.ofLp) = ∫ (x : Space), H s A t x * H (σ + r) B u x
    refine icongr fun x => ?_
    --> x : Space  ⊢ ∫ (y : Space), … = H s A t x * H (σ + r) B u x
    rw [← heat_H hr h, ip_eq (dec_H h _ _) d3, ← integral_const_mul]; /-> ⊢ … = ∫ (a : Space), H s A t x * (H σ x.ofLp 0 a * H r B u a) -/ exact icongr fun y => by rw [H_zero]; /-> y : Space  ⊢ … = H s A t x * (g3 σ (d2 y.ofLp x.ofLp) * H r B u y) -/ ring
  --> ⊢ ∀ᵐ (a : Space × Space) ∂volume.prod volume, IntegrableOn (fun σ => g3 σ (d2 a.2.ofLp a.1.ofLp)) (Set.Ioi 0) volume ∧ 2 * π * ∫ (σ : ℝ) in Set.Ioi 0, g3 σ (d2 a.2.ofLp a.1.ofLp) = ‖a.2 - a.1‖⁻¹
  · have : ∀ᵐ p : Space × Space ∂volume.prod volume, p.2 ≠ p.1 := (Measure.ae_prod_iff_ae_ae (measurableSet_eq_fun measurable_snd measurable_fst).compl).2 (ae_of_all _ fun x => Measure.ae_ne _ x)
    filter_upwards [this] with p hp
    --> p : Space × Space;  hp : p.2 ≠ p.1
    --> ⊢ IntegrableOn (fun σ => g3 σ (d2 p.2.ofLp p.1.ofLp)) (Set.Ioi 0) volume ∧ 2 * π * ∫ (σ : ℝ) in Set.Ioi 0, g3 σ (d2 p.2.ofLp p.1.ofLp) = ‖p.2 - p.1‖⁻¹
    have := norm_sub_pos_iff.2 hp; rw [norm_d2] at this ⊢; rw [← one_div]; /-> this : 0 < √(d2 p.2.ofLp p.1.ofLp)  ⊢ … ∧ … = 1 / √(d2 p.2.ofLp p.1.ofLp) -/ exact g3_int (sqrt_pos.1 this)
lemma pot_DD {s : ℝ} (hs : 0 < s) (B) {f} (hf : f ∈ HS) : ∫ x : Space, f x * VV s (d2 x B) = 2 * π * DD f (H s B 0) := by
  have I : ∀ f ∈ HS, Integrable fun x : Space => f x * VV s (d2 x B) := fun f hf => ((HS_c1 hf).dec.mul (VV_tame hs (by fun_prop) continuous_const)).int
  induction hf using Submodule.span_induction with
  --> ⊢ ∫ (x : Space), 0 x * VV s (d2 x.ofLp B) = 2 * π * (DD 0) (H s B 0)
  | zero => simp
  --> g : Space → ℝ;  hf : f ∈ Submodule.span ℝ {f | ∃ s A t, 0 < s ∧ f = H s A t}
  --> hg : g ∈ Submodule.span ℝ {f | ∃ s A t, 0 < s ∧ f = H s A t}
  --> h1 : ∫ (x : Space), f x * VV s (d2 x.ofLp B) = 2 * π * (DD f) (H s B 0)
  --> h2 : ∫ (x : Space), g x * VV s (d2 x.ofLp B) = 2 * π * (DD g) (H s B 0)
  --> ⊢ ∫ (x : Space), (f + g) x * VV s (d2 x.ofLp B) = 2 * π * (DD (f + g)) (H s B 0)
  | add f g hf hg h1 h2 => simp [add_mul, integral_add (I f hf) (I g hg), h1, h2, mul_add]
  --> c : ℝ;  hf : f ∈ Submodule.span ℝ {f | ∃ s A t, 0 < s ∧ f = H s A t}
  --> h : ∫ (x : Space), f x * VV s (d2 x.ofLp B) = 2 * π * (DD f) (H s B 0)
  --> ⊢ ∫ (x : Space), (c • f) x * VV s (d2 x.ofLp B) = 2 * π * (DD (c • f)) (H s B 0)
  | smul c f hf h => simp [mul_assoc c, integral_const_mul, h]; /-> ⊢ c * (2 * π * (DD f) (H s B 0)) = 2 * π * (c * (DD f) (H s B 0)) -/ ring
  | mem f hf =>
    --> hf : f ∈ {f | ∃ s A t, 0 < s ∧ f = H s A t}
    obtain ⟨r, A, t, hr, rfl⟩ := hf
    --> r : ℝ;  A : Fin 3 → ℝ;  t : Fin 3 → ℕ;  hr : 0 < r
    --> ⊢ ∫ (x : Space), H r A t x * VV s (d2 x.ofLp B) = 2 * π * (DD (H r A t)) (H s B 0)
    rw [swap_heat (r := fun x : Space => d2 x B) (dec_H hr A t).1.measurable (by unfold d2; fun_prop) s (ae_of_all _ fun x => ⟨(VV_int hs _).1, (VV_int hs _).2.symm⟩) (I _ (H_mem hr A t)), DD_H hr hs]
    --> ⊢ 2 * π * ∫ (σ : ℝ) in Set.Ioi s, ∫ (a : Space), H r A t a * g3 σ (d2 a.ofLp B) ∂volume = 2 * π * ((-1) ^ (t 0 + t 1 + t 2) * RR (r + s) A B (t 0 + 0 0) (t 1 + 0 1) (t 2 + 0 2))
    simp only [Pi.zero_apply, add_zero]; rw [← (RR_shift (add_pos hr hs) s A B t).2, ← integral_const_mul ((-1) ^ _)]
    --> ⊢ … = 2 * π * ∫ (a : ℝ) in Set.Ioi s, (-1) ^ (t 0 + t 1 + t 2) * GG t (a + (r + s - s)) (A - B)
    refine congrArg _ (setIntegral_congr_fun measurableSet_Ioi fun σ (h : s < σ) => ?_)
    --> σ : ℝ;  h : s < σ  ⊢ … = (-1) ^ (t 0 + t 1 + t 2) * GG t (σ + (r + s - s)) (A - B)
    simp only [← H_zero]; rw [← ip_eq (dec_H hr _ _) (dec_H (hs.trans h) _ _), ip_H hr (hs.trans h)]; /-> ⊢ (-1) ^ (t 0 + t 1 + t 2) * GG (t + 0) (r + σ) (A - B) = … -/ simp [add_comm σ]
theorem duality {f u} (hf : f ∈ HS) (hu : C1 u) : 2 * ip f u ≤ kin u u + DD f f := by
  obtain ⟨n, c, g, rfl⟩ := Submodule.mem_span_set'.1 hf
  --> n : ℕ;  c : Fin n → ℝ;  g : Fin n → ↑{f | ∃ s A t, 0 < s ∧ f = H s A t};  hf : ∑ i, c i • ↑(g i) ∈ HS
  --> ⊢ 2 * (ip (∑ i, c i • ↑(g i))) u ≤ (kin u) u + (DD (∑ i, c i • ↑(g i))) (∑ i, c i • ↑(g i))
  choose σ A t hσ hg using fun i => (g i).2
  --> σ : Fin n → ℝ;  A : Fin n → Fin 3 → ℝ;  t : Fin n → Fin 3 → ℕ;  hσ : ∀ (i : Fin n), 0 < σ i
  --> hg : ∀ (i : Fin n), ↑(g i) = H (σ i) (A i) (t i)
  simp only [hg]; clear hf hg g
  --> ⊢ 2 * (ip (∑ x, c x • H (σ x) (A x) (t x))) u ≤ (kin u) u + (DD (∑ x, c x • H (σ x) (A x) (t x))) (∑ x, c x • H (σ x) (A x) (t x))
  have hp : ∀ i (s : ℝ), 0 < σ i + |s| := fun i s => by have := hσ i; /-> i : Fin n;  s : ℝ;  this : 0 < σ i  ⊢ 0 < σ i + |s| -/ positivity
  set z : ℝ → Space → ℝ := fun s => ∑ i, c i • H (σ i + |s|) (A i) (t i) with hz
  set y : ℝ → Space → ℝ := fun s => ∑ i, c i • H (σ i + s) (A i) (t i) with hy
  have zy : ∀ s, 0 ≤ s → z s = y s := fun s h => by simp only [hz, hy, abs_of_nonneg h]
  have z1 : ∀ s, C1 (z s) := fun s => HS_c1 (HS.sum_mem fun i _ => HS.smul_mem _ (H_mem (hp i s) _ _))
  obtain ⟨E, _, _, _, ι, hι⟩ := kin_ps.hilbert
  --> E : Type;  w✝² : NormedAddCommGroup E;  w✝¹ : InnerProductSpace ℝ E;  w✝ : CompleteSpace E
  --> ι : (Space → ℝ) →ₗ[ℝ] E;  hι : ∀ (x y : Space → ℝ), (kin x) y = inner ℝ (ι x) (ι y)
  have kc : Continuous fun p : ℝ × ℝ => kin (z p.1) (z p.2) := by
    have : ∀ i j t X, Continuous fun p : ℝ × ℝ => GG t (σ i + |p.1| + (σ j + |p.2|)) X := fun i j t X =>
      continuous_iff_continuousAt.2 fun p => ContinuousAt.comp (g := fun s => GG t s X) (GG_heat (add_pos (hp i p.1) (hp j p.2)) t X).continuousAt (by fun_prop)
    simp only [hz, bil_sum, kin_H (hp _ _) (hp _ _), GL2]
    --> ⊢ Continuous fun p => ∑ x, ∑ x_1, c x * -((-1) ^ (t x 0 + t x 1 + t x 2) * (1 / 2 * ∑ k, GG (t x + t x_1 + Pi.single k 1 + Pi.single k 1) (σ x + |p.1| + (σ x_1 + |p.2|)) (A x - A x_1))) * c x_1
    exact continuous_finset_sum _ fun i _ => continuous_finset_sum _ fun j _ => (continuous_const.mul (continuous_const.mul (continuous_const.mul (continuous_finset_sum _ fun k _ => this _ _ _ _))).neg).mul continuous_const
  have zc : Continuous fun s => ι (z s) := continuous_iff_continuousAt.2 fun s => by
    --> s : ℝ  ⊢ ContinuousAt (fun s => ι (z s)) s
    have : Continuous fun r => √(‖ι (z r) - ι (z s)‖ ^ 2) := by
      simp only [← real_inner_self_eq_norm_sq, real_inner_sub_sub_self, ← hι]
      --> ⊢ Continuous fun r => √((kin (z r)) (z r) - 2 * (kin (z r)) (z s) + (kin (z s)) (z s))
      exact (((kc.comp (continuous_id.prodMk continuous_id)).sub (continuous_const.mul (kc.comp (continuous_id.prodMk (continuous_const (y := s)))))).add continuous_const).sqrt
    exact tendsto_iff_norm_sub_tendsto_zero.2 (by simpa using this.tendsto s)
  have ftc : ∀ S, 0 ≤ S → ∀ u, C1 u → inner ℝ (ι u) (∫ s in 0..S, ι (z s)) = ip (y 0) u - ip (y S) u := fun S hS u hu => by
    --> hu✝ : C1 u✝;  S : ℝ;  hS : 0 ≤ S
    --> ⊢ inner ℝ (ι u) (∫ (s : ℝ) in 0..S, ι (z s)) = (ip (y 0)) u - (ip (y S)) u
    have := (innerSL ℝ (ι u)).intervalIntegral_comp_comm (zc.intervalIntegrable (μ := volume) 0 S); simp only [innerSL_apply_apply] at this
    --> this : ∫ (x : ℝ) in 0..S, inner ℝ (ι u) (ι (z x)) = inner ℝ (ι u) (∫ (x : ℝ) in 0..S, ι (z x))
    rw [← this, intervalIntegral.integral_eq_sub_of_hasDerivAt (f := fun s => -ip (y s) u) _ ((continuous_const.inner zc).intervalIntegrable _ _)]; /-> ⊢ -(ip (y S)) u - -(ip (y 0)) u = (ip (y 0)) u - (ip (y S)) u -/ ring
    --> ⊢ ∀ x ∈ Set.uIcc 0 S, HasDerivAt (fun s => -(ip (y s)) u) (inner ℝ (ι u) (ι (z x))) x
    intro s hs; rw [Set.uIcc_of_le hS] at hs
    --> s : ℝ;  hs : s ∈ Set.Icc 0 S  ⊢ HasDerivAt (fun s => -(ip (y s)) u) (inner ℝ (ι u) (ι (z s))) s
    rw [← hι, kin_ps.symm, zy s hs.1]; simp only [hy, map_sum, map_smul, LinearMap.sum_apply, LinearMap.smul_apply, smul_eq_mul]
    --> ⊢ HasDerivAt (fun s => -∑ x, c x * (ip (H (σ x + s) (A x) (t x))) u) (∑ x, c x * (kin (H (σ x + s) (A x) (t x))) u) s
    exact (HasDerivAt.fun_sum fun i _ => (H_heat (add_pos_of_pos_of_nonneg (hσ i) hs.1) (A i) (t i) hu).comp_const_add.const_mul (c i)).fun_neg.congr_deriv (by simp)
  set w : ℝ → ℝ := fun s => ∑ i, ∑ j, c i * ((-1) ^ (t i 0 + t i 1 + t i 2) * GG (t i + t j) (s + (σ i + σ j - 0)) (A i - A j)) * c j with hw
  have yw : ∀ a b, 0 ≤ a → 0 ≤ b → ip (y a) (y b) = w (a + b) := fun a b ha hb => by
    --> a b : ℝ;  ha : 0 ≤ a;  hb : 0 ≤ b  ⊢ (ip (y a)) (y b) = w (a + b)
    simp only [hy, hw, bil_sum]; /-> ⊢ ∑ i, ∑ j, c i * (ip (H (σ i + a) (A i) (t i))) (H (σ j + b) (A j) (t j)) * c j = ∑ i, ∑ j, c i * ((-1) ^ (t i 0 + t i 1 + t i 2) * GG (t i + t j) (a + b + (σ i + σ j - 0)) (A i - A j)) * c j -/ exact scongr fun i => scongr fun j => by rw [ip_H (by linarith [hσ i]) (by linarith [hσ j])]; /-> i j : Fin n  ⊢ c i * ((-1) ^ (t i 0 + t i 1 + t i 2) * GG (t i + t j) (σ i + a + (σ j + b)) (A i - A j)) * c j = … -/ ring_nf
  have w0 : ∀ s, 0 ≤ s → 0 ≤ w s := fun s h => by rw [← add_halves s, ← yw _ _ (by positivity) (by positivity)]; /-> s : ℝ;  h : 0 ≤ s  ⊢ 0 ≤ (ip (y (s / 2))) (y (s / 2)) -/ exact ip_ps.pos _
  have R := fun i j => RR_shift (add_pos (hσ i) (hσ j)) 0 (A i) (A j) (t i + t j)
  --> R : ∀ (i j : Fin n), IntegrableOn (fun σ_1 => GG (t i + t j) (σ_1 + (σ i + σ j - 0)) (A i - A j)) (Set.Ioi 0) volume ∧ ∫ (σ_1 : ℝ) in Set.Ioi 0, GG (t i + t j) (σ_1 + (σ i + σ j - 0)) (A i - A j) = RR (σ i + σ j) (A i) (A j) ((t i + t j) 0) ((t i + t j) 1) ((t i + t j) 2)
  have I := fun i j => (((R i j).1.const_mul ((-1) ^ (t i 0 + t i 1 + t i 2))).const_mul (c i)).mul_const (c j)
  --> I : ∀ (i j : Fin n), Integrable (fun x => c i * ((-1) ^ (t i 0 + t i 1 + t i 2) * GG (t i + t j) (x + (σ i + σ j - 0)) (A i - A j)) * c j) (volume.restrict (Set.Ioi 0))
  have wi : IntegrableOn w (Set.Ioi 0) := integrable_finset_sum _ fun i _ => integrable_finset_sum _ fun j _ => I i j
  have wD : ∫ s in Set.Ioi 0, w s = DD (y 0) (y 0) := by
    simp only [hy, hw, bil_sum, add_zero]; rw [integral_finset_sum _ fun i _ => integrable_finset_sum _ fun j _ => I i j]
    --> ⊢ ∑ i, ∫ (a : ℝ) in Set.Ioi 0, ∑ i_1, c i * ((-1) ^ (t i 0 + t i 1 + t i 2) * GG (t i + t i_1) (a + (σ i + σ i_1 - 0)) (A i - A i_1)) * c i_1 = ∑ i, ∑ j, c i * (DD (H (σ i) (A i) (t i))) (H (σ j) (A j) (t j)) * c j
    refine scongr fun i => ?_; rw [integral_finset_sum _ fun j _ => I i j]
    --> i : Fin n  ⊢ ∑ i_1, ∫ (a : ℝ) in Set.Ioi 0, … = …
    exact scongr fun j => by rw [integral_mul_const, integral_const_mul, integral_const_mul, (R i j).2, DD_H (hσ i) (hσ j)]; /-> j : Fin n  ⊢ c i * ((-1) ^ (t i 0 + t i 1 + t i 2) * RR (σ i + σ j) (A i) (A j) ((t i + t j) 0) ((t i + t j) 1) ((t i + t j) 2)) * c j = c i * ((-1) ^ (t i 0 + t i 1 + t i 2) * RR (σ i + σ j) (A i) (A j) (t i 0 + t j 0) (t i 1 + t j 1) (t i 2 + t j 2)) * c j -/ rfl
  have key : ∀ S, 0 ≤ S → 2 * (ip (y 0) u - ip (y S) u) ≤ kin u u + DD (y 0) (y 0) := fun S hS => by
    --> S : ℝ;  hS : 0 ≤ S  ⊢ 2 * ((ip (y 0)) u - (ip (y S)) u) ≤ (kin u) u + (DD (y 0)) (y 0)
    have h1 := real_inner_self_nonneg (x := ι u - ∫ s in 0..S, ι (z s))
    --> h1 : 0 ≤ inner ℝ (ι u - ∫ (s : ℝ) in 0..S, ι (z s)) (ι u - ∫ (s : ℝ) in 0..S, ι (z s))
    have := (innerSL ℝ (∫ s in 0..S, ι (z s))).intervalIntegral_comp_comm (zc.intervalIntegrable (μ := volume) 0 S); simp only [innerSL_apply_apply] at this
    --> this : ∫ (x : ℝ) in 0..S, inner ℝ (∫ (s : ℝ) in 0..S, ι (z s)) (ι (z x)) = inner ℝ (∫ (s : ℝ) in 0..S, ι (z s)) (∫ (s : ℝ) in 0..S, ι (z s))
    rw [real_inner_sub_sub_self, ftc S hS u hu, ← hι, ← this, intervalIntegral.integral_of_le hS] at h1
    --> h1 : 0 ≤ (kin u) u - 2 * ((ip (y 0)) u - (ip (y S)) u) + ∫ (x : ℝ) in Set.Ioc 0 S, inner ℝ (∫ (s : ℝ) in 0..S, ι (z s)) (ι (z x)) ∂volume
    have h2 : ∫ s in Set.Ioc 0 S, inner ℝ (∫ s in 0..S, ι (z s)) (ι (z s)) ≤ ∫ s in Set.Ioc 0 S, w s :=
      setIntegral_mono_on (continuous_const.inner zc).integrableOn_Ioc (wi.mono_set Set.Ioc_subset_Ioi_self) measurableSet_Ioc fun s hs => by
        --> s : ℝ;  hs : s ∈ Set.Ioc 0 S  ⊢ inner ℝ (∫ (s : ℝ) in 0..S, ι (z s)) (ι (z s)) ≤ w s
        rw [real_inner_comm, ftc S hS _ (z1 s), zy s hs.1.le, yw _ _ le_rfl hs.1.le, yw _ _ hS hs.1.le, zero_add]; /-> ⊢ w s - w (S + s) ≤ w s -/ linarith [w0 (S + s) (by linarith [hs.1])]
    have h3 := setIntegral_mono_set (s := Set.Ioc 0 S) wi ((ae_restrict_iff' measurableSet_Ioi).2 (ae_of_all _ fun s h => w0 s (le_of_lt h))) Set.Ioc_subset_Ioi_self.eventuallyLE
    --> h3 : ∫ (x : ℝ) in Set.Ioc 0 S, w x ≤ ∫ (x : ℝ) in Set.Ioi 0, w x
    linarith
  have lim : Tendsto (fun S => ip (y S) u) atTop (𝓝 0) := by
    simpa [hy] using tendsto_finset_sum univ fun i _ => ((H_lim (A i) (t i) hu.dec).comp (tendsto_atTop_add_const_left _ (σ i) tendsto_id)).const_mul (c i)
  have := le_of_tendsto ((lim.const_sub (ip (y 0) u)).const_mul 2) ((eventually_ge_atTop 0).mono key)
  --> this : 2 * ((ip (y 0)) u - 0) ≤ (kin u) u + (DD (y 0)) (y 0)
  simpa only [hy, add_zero, sub_zero] using this
lemma DD_pos {f} (hf : f ∈ HS) : 0 ≤ DD f f := by simpa using duality hf C1S.zero_mem
lemma duality' {f u} (hf : f ∈ HS) (hu : C1 u) {t : ℝ} (ht : 0 < t) {ξ} (hξ : C1 ξ) (h : kin ξ u = 0) : -(t * kin u u + (DD f f - 2 * ip f ξ + kin ξ ξ) / t) ≤ 2 * ip f u := by
  have := duality hf (C1S.sub_mem hξ (C1S.smul_mem t hu))
  --> this : 2 * (ip f) (ξ - t • u) ≤ (kin (ξ - t • u)) (ξ - t • u) + (DD f) f
  simp [kin_ps.symm u ξ, h] at this; field_simp; /-> this : 2 * ((ip f) ξ - t * (ip f) u) ≤ (kin ξ) ξ + t * (t * (kin u) u) + (DD f) f  ⊢ -(t ^ 2 * (kin u) u + ((DD f) f - 2 * (ip f) ξ + (kin ξ) ξ)) ≤ t * 2 * (ip f) u -/ linarith
end
section
lemma kin_int {u} (hu : C1 u) : kin u u = 1 / 2 * ∫ x, ∑ k, pd k u x ^ 2 := by
  rw [kin_eq hu hu, integral_finset_sum _ fun k _ => (hu.pd k).sq.int]; /-> ⊢ 1 / 2 * ∑ k, (ip (pd k u)) (pd k u) = 1 / 2 * ∑ i, ∫ (a : Space), pd i u a ^ 2 -/ simp only [ip_eq (hu.pd _) (hu.pd _), pow_two]
lemma hardy {u} (hu : C1 u) (A : Fin 3 → ℝ) {e : ℝ} (he : 0 < e) : Dec (fun x : Space => u x ^ 2 * (d2 x A + e)⁻¹) ∧ ∫ x : Space, u x ^ 2 * (d2 x A + e)⁻¹ ≤ 8 * kin u u := by
  have pos : ∀ x, 0 < d2 x A + e := fun x => by linarith [d2_nonneg x A]
  set w : Space → ℝ := fun x => (d2 x A + e)⁻¹ with hw
  have wd : Differentiable ℝ w := Differentiable.fun_inv (by unfold d2; fun_prop) fun x => (pos _).ne'
  have wt : Tame w := tame_bdd wd.continuous e⁻¹ fun x => by rw [abs_of_pos (inv_pos.2 (pos _))]; gcongr; /-> x : Space  ⊢ e ≤ d2 x.ofLp A + e -/ linarith [d2_nonneg x A]
  have tc := fun k => (tame_co k).sub (tame_const (A k))
  --> tc : ∀ (k : Fin 3), Tame fun x => x.ofLp k - A k
  have ad : ∀ k, Differentiable ℝ fun x : Space => (x k - A k) * w x := fun k => by fun_prop
  have pa : ∀ k, pd k (fun x : Space => (x k - A k) * w x) = fun x => w x - 2 * ((x k - A k) * w x) ^ 2 := fun k => funext fun x => pd_of_slice (ad k) <| by
    --> k : Fin 3;  x : Space
    --> ⊢ HasDerivAt (fun y => ((WithLp.toLp 2 (Function.update x.ofLp k y)).ofLp k - A k) * w (WithLp.toLp 2 (Function.update x.ofLp k y))) (w x - 2 * ((x.ofLp k - A k) * w x) ^ 2) (x.ofLp k)
    have h1 : ∀ y, d2 (Function.update x.ofLp k y) A = (y - A k) ^ 2 + (d2 x A - (x k - A k) ^ 2) := fun y => by fin_cases k <;> simp [d2] <;> ring
    have h2 := (hasDerivAt_id' (x k)).sub_const (A k)
    --> h2 : HasDerivAt (fun x => x - A k) 1 (x.ofLp k)
    simp only [hw, h1, Function.update_self]
    --> ⊢ HasDerivAt (fun y => (y - A k) * ((y - A k) ^ 2 + (d2 x.ofLp A - (x.ofLp k - A k) ^ 2) + e)⁻¹) ((d2 x.ofLp A + e)⁻¹ - 2 * ((x.ofLp k - A k) * (d2 x.ofLp A + e)⁻¹) ^ 2) (x.ofLp k)
    refine (h2.fun_mul ((((h2.fun_pow 2).add_const _).add_const e).fun_inv (by simpa using (pos x).ne'))).congr_deriv ?_
    --> ⊢ 1 * ((x.ofLp k - A k) ^ 2 + … + e)⁻¹ + (x.ofLp k - A k) * (-(↑2 * (x.ofLp k - A k) ^ (2 - 1) * 1) / ((x.ofLp k - A k) ^ 2 + (d2 x.ofLp A - (x.ofLp k - A k) ^ 2) + e) ^ 2) = (d2 x.ofLp A + e)⁻¹ - …
    have := pos x; simp; field_simp; /-> this : 0 < d2 x.ofLp A + e  ⊢ d2 x.ofLp A + e + -((x.ofLp k - A k) ^ 2 * 2) = d2 x.ofLp A + e - (x.ofLp k - A k) ^ 2 * 2 -/ ring
  have uu : C1 fun x => u x * u x := ⟨hu.dec.mul hu.dec.tame, hu.dif.mul hu.dif, fun k => by rw [funext (pd_mul hu.dif hu.dif k)]; /-> k : Fin 3  ⊢ Dec fun x => u x * pd k u x + u x * pd k u x -/ exact (hu.dec.mul (hu.pd k).tame).add (hu.dec.mul (hu.pd k).tame)⟩
  have tp : ∀ k, Tame fun x => w x - 2 * ((x k - A k) * w x) ^ 2 := fun k => wt.sub ((tame_const 2).mul (((tc k).mul wt).pow 2))
  have D := fun k => ((uu.pd k).lmul ((tc k).mul wt)).add (uu.dec.lmul (tp k))
  --> D : ∀ (k : Fin 3), Dec fun x => (x.ofLp k - A k) * w x * pd k (fun x => u x * u x) x + (w x - 2 * ((x.ofLp k - A k) * w x) ^ 2) * (u x * u x)
  have D0 := hu.dec.sq.mul wt; have D1 := (Dec.sum univ fun k _ => (hu.pd k).sq).cmul 4; have D2 := (Dec.sum univ fun k _ => D k).cmul 2
  --> D0 : Dec fun x => u x ^ 2 * w x;  D1 : Dec fun x => 4 * ∑ i, pd i u x ^ 2
  --> D2 : Dec fun x => 2 * ∑ i, ((x.ofLp i - A i) * w x * pd i (fun x => u x * u x) x + (w x - 2 * ((x.ofLp i - A i) * w x) ^ 2) * (u x * u x))
  refine ⟨D0, (integral_mono D0.int (D1.add D2).int fun x => ?_).trans_eq ?_⟩
  --> x : Space
  --> ⊢ u x ^ 2 * w x ≤ 4 * ∑ i, pd i u x ^ 2 + 2 * ∑ i, ((x.ofLp i - A i) * w x * pd i (fun x => u x * u x) x + (w x - 2 * ((x.ofLp i - A i) * w x) ^ 2) * (u x * u x))
  · have h1 : w x ^ 2 * (d2 x A + e) = w x := by have := pos x; simp only [hw]; /-> this : 0 < d2 x.ofLp A + e  ⊢ (d2 x.ofLp A + e)⁻¹ ^ 2 * (d2 x.ofLp A + e) = (d2 x.ofLp A + e)⁻¹ -/ field_simp
    have h2 := fun k => sq_nonneg (2 * pd k u x + (x k - A k) * w x * u x)
    --> h2 : ∀ (k : Fin 3), 0 ≤ (2 * pd k u x + (x.ofLp k - A k) * w x * u x) ^ 2
    have h3 : 0 ≤ e * w x ^ 2 * u x ^ 2 := by positivity
    simp only [Fin.sum_univ_three, pd_mul hu.dif hu.dif, d2] at h1 ⊢
    --> h1 : w x ^ 2 * ((x.ofLp 0 - A 0) * (x.ofLp 0 - A 0) + (x.ofLp 1 - A 1) * (x.ofLp 1 - A 1) + (x.ofLp 2 - A 2) * (x.ofLp 2 - A 2) + e) = w x
    --> ⊢ (long)
    have h4 : w x ^ 2 * ((x 0 - A 0) * (x 0 - A 0) + (x 1 - A 1) * (x 1 - A 1) + (x 2 - A 2) * (x 2 - A 2) + e) * u x ^ 2 = w x * u x ^ 2 := by rw [h1]
    linarith [h2 0, h2 1, h2 2]
  --> ⊢ ∫ (x : Space), 4 * ∑ i, pd i u x ^ 2 + 2 * ∑ i, ((x.ofLp i - A i) * w x * pd i (fun x => u x * u x) x + (w x - 2 * ((x.ofLp i - A i) * w x) ^ 2) * (u x * u x)) = 8 * (kin u) u
  rw [integral_add D1.int D2.int, integral_const_mul, integral_const_mul, integral_finset_sum _ fun k _ => (D k).int, sum_eq_zero fun k _ => ?_, kin_int hu]; /-> ⊢ (4 * ∫ (a : Space), ∑ i, pd i u a ^ 2) + 2 * 0 = 8 * (1 / 2 * ∫ (x : Space), ∑ k, pd k u x ^ 2) -/ ring
  --> k : Fin 3;  x✝ : k ∈ univ
  --> ⊢ ∫ (a : Space), (a.ofLp k - A k) * w a * pd k (fun x => u x * u x) a + (w a - 2 * ((a.ofLp k - A k) * w a) ^ 2) * (u a * u a) = 0
  rw [integral_add ((uu.pd k).lmul ((tc k).mul wt)).int (uu.dec.lmul (tp k)).int, ibp3 (ad k) k ((tc k).mul wt) (by rw [pa]; exact tp k) uu, pa]; /-> ⊢ (-∫ (x : Space), (fun x => w x - 2 * ((x.ofLp k - A k) * w x) ^ 2) x * (u x * u x)) + ∫ (a : Space), … = 0 -/ simp
lemma coul_le {u} (hu : C1 u) (A : Space) {s : ℝ} (hs : 0 < s) : ∫ x, u x ^ 2 / ‖x - A‖ ≤ (∫ x : Space, u x ^ 2 * VV s (d2 x A)) + 16 * √s * kin u u := by
  have ae : ∀ᵐ x : Space, 0 < d2 x A := (Measure.ae_ne volume A).mono fun x h => by rw [← sqrt_pos, ← norm_d2]; /-> x : Space;  h : x ≠ A  ⊢ 0 < ‖x - A‖ -/ exact norm_sub_pos_iff.2 h
  have ms : ∀ e, AEStronglyMeasurable (fun x : Space => u x ^ 2 / √(d2 x A + e)) := fun e => by have := hu.dec.1; /-> e : ℝ;  this : Continuous u  ⊢ AEStronglyMeasurable (fun x => u x ^ 2 / √(d2 x.ofLp A.ofLp + e)) volume -/ exact Measurable.aestronglyMeasurable (by unfold d2; /-> ⊢ Measurable fun x => u x ^ 2 / √((x.ofLp 0 - A.ofLp 0) * (x.ofLp 0 - A.ofLp 0) + (x.ofLp 1 - A.ofLp 1) * (x.ofLp 1 - A.ofLp 1) + (x.ofLp 2 - A.ofLp 2) * (x.ofLp 2 - A.ofLp 2) + e) -/ fun_prop)
  refine le_of_tendsto (tendsto_integral_filter_of_dominated_convergence (l := 𝓝[>] (0:ℝ)) _ (.of_forall ms) (eventually_nhdsWithin_of_forall fun e (he : 0 < e) => ae.mono fun x hx => ?_) (int_coul1 hu.dec.sq A) (ae.mono fun x hx => ?_)) (eventually_nhdsWithin_of_forall fun e (he : 0 < e) => ?_)
  --> e : ℝ;  he : 0 < e;  x : Space;  hx : 0 < d2 x.ofLp A.ofLp
  --> ⊢ ‖u x ^ 2 / √(d2 x.ofLp A.ofLp + e)‖ ≤ u x ^ 2 / ‖x - A‖
  · rw [norm_of_nonneg (by positivity), norm_d2]; gcongr; /-> ⊢ d2 x.ofLp A.ofLp ≤ d2 x.ofLp A.ofLp + e -/ linarith
  --> x : Space;  hx : 0 < d2 x.ofLp A.ofLp
  --> ⊢ Tendsto (fun n => u x ^ 2 / √(d2 x.ofLp A.ofLp + n)) (𝓝[>] 0) (𝓝 (u x ^ 2 / ‖x - A‖))
  · rw [norm_d2]; /-> ⊢ Tendsto (fun n => u x ^ 2 / √(d2 x.ofLp A.ofLp + n)) (𝓝[>] 0) (𝓝 (u x ^ 2 / √(d2 x.ofLp A.ofLp))) -/ exact tendsto_const_nhds.div (tendsto_nhdsWithin_of_tendsto_nhds (Continuous.tendsto' (by fun_prop) _ _ (by simp))) (by positivity)
  --> e : ℝ;  he : 0 < e  ⊢ ∫ (a : Space), u a ^ 2 / √(d2 a.ofLp A.ofLp + e) ≤ …
  obtain ⟨D, h⟩ := hardy hu A he
  --> D : Dec fun x => u x ^ 2 * (d2 x.ofLp A.ofLp + e)⁻¹
  --> h : ∫ (x : Space), u x ^ 2 * (d2 x.ofLp A.ofLp + e)⁻¹ ≤ 8 * (kin u) u
  have D1 := hu.dec.sq.mul (VV_tame hs (f := fun x : Space => x) (g := fun _ => A) (by fun_prop) continuous_const)
  --> D1 : Dec fun x => u x ^ 2 * VV s (d2 x.ofLp A.ofLp)
  refine (integral_mono_of_nonneg (ae_of_all _ fun x => by positivity) (D1.add (D.cmul (2 * √s))).int (ae.mono fun x hx => ?_)).trans ?_
  --> x : Space;  hx : 0 < d2 x.ofLp A.ofLp
  --> ⊢ u x ^ 2 / √(d2 x.ofLp A.ofLp + e) ≤ (fun x => u x ^ 2 * VV s (d2 x.ofLp A.ofLp) + 2 * √s * (u x ^ 2 * (d2 x.ofLp A.ofLp + e)⁻¹)) x
  · have h1 := (inv_VV hs (add_pos hx he)).2; grw [VV_anti hs (le_add_of_nonneg_right he.le)] at h1
    --> h1 : 1 / √(d2 x.ofLp A.ofLp + e) ≤ VV s (d2 x.ofLp A.ofLp) + 2 * √s / (d2 x.ofLp A.ofLp + e)
    have := mul_le_mul_of_nonneg_left h1 (sq_nonneg (u x)); simp only [div_eq_mul_inv] at this ⊢; /-> this : u x ^ 2 * (1 * (√(d2 x.ofLp A.ofLp + e))⁻¹) ≤ u x ^ 2 * (VV s (d2 x.ofLp A.ofLp) + 2 * √s * (d2 x.ofLp A.ofLp + e)⁻¹)  ⊢ u x ^ 2 * (√(d2 x.ofLp A.ofLp + e))⁻¹ ≤ … -/ linarith
  --> ⊢ ∫ (a : Space), u a ^ 2 * VV s (d2 a.ofLp A.ofLp) + 2 * √s * (u a ^ 2 * (d2 a.ofLp A.ofLp + e)⁻¹) ≤ …
  rw [integral_add D1.int (D.cmul _).int, integral_const_mul]; grw [h]; /-> ⊢ (∫ (a : Space), u a ^ 2 * VV s (d2 a.ofLp A.ofLp)) + 2 * √s * (8 * (kin u) u) ≤ … -/ linarith
lemma poin1 {s : ℝ} (hs : 0 < s) (A : ℝ) {u u' : ℝ → ℝ} (h : ∀ x, HasDerivAt u (u' x) x) (hu : Tame u) (hu' : Tame u') :
    (∫ x, G 0 s (x - A) * u x ^ 2) - (∫ x, G 0 s (x - A) * u x) ^ 2 ≤ s * ∫ x, G 0 s (x - A) * u' x ^ 2 := by
  have g := dec_G hs 0 A; have g0 : ∀ x, 0 ≤ G 0 s x := fun x => by rw [G_zero]; /-> g : Dec fun x => G 0 s (x - A);  x : ℝ  ⊢ 0 ≤ G0 s x -/ exact G0_nonneg _ _
  --> g : Dec fun x => G 0 s (x - A)
  have D : Dec fun x => G 0 s (x - A) * (s * u' x ^ 2 - (u x - u A) ^ 2) := g.mul (by fun_prop)
  have c : Continuous fun x => s * G 0 s (x - A) * (u x - u A) ^ 2 / (x - A) := by
    have h1 : Continuous (dslope u A) := continuousOn_univ.1 ((continuousOn_dslope univ_mem).2 ⟨hu.1.continuousOn, (h A).differentiableAt⟩)
    have := hu.1; have := g.1
    --> this✝ : Continuous u;  this : Continuous fun x => G 0 s (x - A)
    refine (by fun_prop : Continuous fun x => s * G 0 s (x - A) * (u x - u A) * dslope u A x).congr fun x => ?_
    --> x : ℝ
    --> ⊢ s * G 0 s (x - A) * (u x - u A) * dslope u A x = s * G 0 s (x - A) * (u x - u A) ^ 2 / (x - A)
    by_cases hx : x = A; simp [hx]; rw [dslope_of_ne _ hx, slope_def_field]; /-> hx : ¬x = A  ⊢ s * G 0 s (x - A) * (u x - u A) * ((u x - u A) / (x - A)) = s * G 0 s (x - A) * (u x - u A) ^ 2 / (x - A) -/ ring
  have key := fun a b (hab : a ≤ b) (hA : A ∉ Set.Ioo a b) => intervalIntegral.sub_le_integral_of_hasDeriv_right_of_le hab c.continuousOn
    (fun x hx => ((((G_deriv' hs 0 A x).const_mul s).fun_mul (((h x).sub_const (u A)).fun_pow 2)).fun_div ((hasDerivAt_id' x).sub_const A) (sub_ne_zero.2 (ne_of_mem_of_not_mem hx hA))).hasDerivWithinAt) D.int.integrableOn fun x hx => by
      --> a b : ℝ;  hab : a ≤ b;  hA : A ∉ Set.Ioo a b;  x : ℝ;  hx : x ∈ Set.Ioo a b
      --> ⊢ ((s * -G (0 + 1) s (x - A) * (u x - u A) ^ 2 + s * G 0 s (x - A) * (↑2 * (u x - u A) ^ (2 - 1) * u' x)) * (x - A) - s * G 0 s (x - A) * (u x - u A) ^ 2 * 1) / (x - A) ^ 2 ≤ G 0 s (x - A) * (s * u' x ^ 2 - (u x - u A) ^ 2)
      have := sub_ne_zero.2 (ne_of_mem_of_not_mem hx hA)
      --> this : x - A ≠ 0
      refine le_of_sub_nonneg ((mul_nonneg (mul_nonneg hs.le (g0 (x - A))) (sq_nonneg (u' x - (u x - u A) / (x - A)))).trans_eq ?_)
      --> ⊢ s * G 0 s (x - A) * (u' x - (u x - u A) / (x - A)) ^ 2 = … - ((s * -G (0 + 1) s (x - A) * (u x - u A) ^ 2 + s * G 0 s (x - A) * (↑2 * (u x - u A) ^ (2 - 1) * u' x)) * (x - A) - s * G 0 s (x - A) * (u x - u A) ^ 2 * 1) / (x - A) ^ 2
      rw [G_succ]; simp; field_simp; /-> ⊢ s * G 0 s (x - A) * ((x - A) * u' x - (u x - u A)) ^ 2 = G 0 s (x - A) * ((x - A) ^ 2 * (s * u' x ^ 2 - (u x - u A) ^ 2) - (u x - u A) * ((x - A) * (-((x - A) * (u x - u A)) + s * u' x * 2) - s * (u x - u A))) -/ ring
  --> key : ∀ (a b : ℝ), a ≤ b → A ∉ Set.Ioo a b → s * G 0 s (b - A) * (u b - u A) ^ 2 / (b - A) - s * G 0 s (a - A) * (u a - u A) ^ 2 / (a - A) ≤ ∫ (y : ℝ) in a..b, G 0 s (y - A) * (s * u' y ^ 2 - (u y - u A) ^ 2)
  have : 0 ≤ ∫ x, G 0 s (x - A) * (s * u' x ^ 2 - (u x - u A) ^ 2) := by
    refine ge_of_tendsto (intervalIntegral_tendsto_integral D.int tendsto_neg_atTop_atBot tendsto_id) ((eventually_ge_atTop |A|).mono fun R hR => ?_)
    --> R : ℝ;  hR : |A| ≤ R  ⊢ 0 ≤ ∫ (x : ℝ) in -R..id R, G 0 s (x - A) * (s * u' x ^ 2 - (u x - u A) ^ 2)
    obtain ⟨h1, h2⟩ := abs_le.1 hR
    --> h1 : -R ≤ A;  h2 : A ≤ R
    rw [← intervalIntegral.integral_add_adjacent_intervals (b := A) (D.1.intervalIntegrable _ _) (D.1.intervalIntegrable _ _)]
    --> ⊢ 0 ≤ (∫ (x : ℝ) in -R..A, …) + ∫ (x : ℝ) in A..id R, G 0 s (x - A) * (s * u' x ^ 2 - (u x - u A) ^ 2)
    refine add_nonneg (le_trans ?_ (key _ _ h1 (by simp))) (le_trans ?_ (key _ _ h2 (by simp)))
    --> ⊢ 0 ≤ s * G 0 s (A - A) * (u A - u A) ^ 2 / (A - A) - s * G 0 s (-R - A) * (u (-R) - u A) ^ 2 / (-R - A)
    · simp only [sub_self, div_zero, zero_sub, neg_nonneg]; /-> ⊢ s * G 0 s (-R - A) * (u (-R) - u A) ^ 2 / (-R - A) ≤ 0 -/ exact div_nonpos_of_nonneg_of_nonpos (by have := g0 (-R - A); positivity) (by linarith)
    --> ⊢ 0 ≤ s * G 0 s (id R - A) * (u (id R) - u A) ^ 2 / (id R - A) - s * G 0 s (A - A) * (u A - u A) ^ 2 / (A - A)
    · simp only [sub_self, div_zero, sub_zero, id]; /-> ⊢ 0 ≤ s * G 0 s (R - A) * (u R - u A) ^ 2 / (R - A) -/ exact div_nonneg (by have := g0 (R - A); positivity) (by linarith)
  have D1 := (g.mul (hu'.pow 2)).cmul s; have D2 := g.mul (hu.pow 2); have D3 := (g.mul hu).cmul (2 * u A); have D4 := g.cmul (u A ^ 2)
  --> D1 : Dec fun x => s * (G 0 s (x - A) * u' x ^ 2);  D2 : Dec fun x => G 0 s (x - A) * u x ^ 2
  --> D3 : Dec fun x => 2 * u A * (G 0 s (x - A) * u x);  D4 : Dec fun x => u A ^ 2 * G 0 s (x - A)
  rw [icongr (g := fun x => (s * (G 0 s (x - A) * u' x ^ 2) - G 0 s (x - A) * u x ^ 2) + (2 * u A * (G 0 s (x - A) * u x) - u A ^ 2 * G 0 s (x - A))) fun x => by ring,
    integral_add (D1.sub D2).int (D3.sub D4).int, integral_sub D1.int D2.int, integral_sub D3.int D4.int] at this
  --> this : 0 ≤ ((∫ (a : ℝ), s * (G 0 s (a - A) * u' a ^ 2)) - ∫ (a : ℝ), G 0 s (a - A) * u a ^ 2) + ((∫ (a : ℝ), 2 * u A * (G 0 s (a - A) * u a)) - ∫ (a : ℝ), u A ^ 2 * G 0 s (a - A))
  simp only [integral_const_mul, int_G hs, if_true] at this
  --> this : 0 ≤ ((s * ∫ (a : ℝ), G 0 s (a - A) * u' a ^ 2) - ∫ (a : ℝ), G 0 s (a - A) * u a ^ 2) + ((2 * u A * ∫ (a : ℝ), G 0 s (a - A) * u a) - u A ^ 2 * 1)
  nlinarith [sq_nonneg (u A - ∫ x, G 0 s (x - A) * u x)]
lemma es3 {V : Type} [AddCommGroup V] [Module ℝ V] {B : V →ₗ[ℝ] V →ₗ[ℝ] ℝ} (hB : PS B) (P : Fin 3 → V →ₗ[ℝ] V) (adj : ∀ k a b, B (P k a) b = B a (P k b)) (id : ∀ k a, P k (P k a) = P k a)
    (cm : ∀ k l a, P k (P l a) = P l (P k a)) (a : V) : B a a - B a (P 0 (P 1 (P 2 a))) ≤ ∑ k, (B a a - B (P k a) (P k a)) := by
  have h1 := hB.pos (a - P 1 a - P 2 a + P 1 (P 2 a)); have h2 := hB.pos (a - P 0 a - P 1 (P 2 a) + P 0 (P 1 (P 2 a)))
  --> h1 : 0 ≤ (B (a - (P 1) a - (P 2) a + (P 1) ((P 2) a))) (a - (P 1) a - (P 2) a + (P 1) ((P 2) a))
  --> h2 : 0 ≤ (B (a - (P 0) a - (P 1) ((P 2) a) + (P 0) ((P 1) ((P 2) a)))) (a - (P 0) a - (P 1) ((P 2) a) + (P 0) ((P 1) ((P 2) a)))
  simp only [Fin.sum_univ_three, map_add, map_sub, LinearMap.add_apply, LinearMap.sub_apply, adj, id, cm 1 0, cm 2 0, cm 2 1] at *
  --> adj : ∀ (k : Fin 3) (a b : V), True;  id : ∀ (k : Fin 3) (a : V), True
  --> h1 : 0 ≤ (B a) a - (B a) ((P 1) a) - (B a) ((P 2) a) + (B a) ((P 1) ((P 2) a)) - ((B a) ((P 1) a) - (B a) ((P 1) a) - (B a) ((P 1) ((P 2) a)) + (B a) ((P 1) ((P 2) a))) - ((B a) ((P 2) a) - (B a) ((P 1) ((P 2) a)) - (B a) ((P 2) a) + (B a) ((P 1) ((P 2) a))) + ((B a) ((P 1) ((P 2) a)) - (B a) ((P 1) ((P 2) a)) - (B a) ((P 1) ((P 2) a)) + (B a) ((P 1) ((P 2) a)))
  --> ⊢ … ≤ (B a) a - (B a) ((P 0) a) + ((B a) a - (B a) ((P 1) a)) + ((B a) a - (B a) ((P 2) a))
  linarith
open Function in
theorem poincare {s : ℝ} (hs : 0 < s) (A) {u} (hu : C1 u) : ∫ x, H s A 0 x * u x ^ 2 ≤ ip (H s A 0) u ^ 2 + s * ∫ x, H s A 0 x * ∑ k, pd k u x ^ 2 := by
  obtain ⟨e, ed, e2⟩ : ∃ e : Fin 3 → ℝ → ℝ, (∀ k, Dec (e k)) ∧ ∀ k x, e k x ^ 2 = G 0 s (x - A k) := by
    refine ⟨_, fun k => (dec_G (by positivity : 0 < 2 * s) 0 (A k)).cmul (√(2 * π * (2 * s)) / √√(2 * π * s)), fun k x => ?_⟩
    --> k : Fin 3;  x : ℝ
    --> ⊢ (√(2 * π * (2 * s)) / √√(2 * π * s) * G 0 (2 * s) (x - A k)) ^ 2 = G 0 s (x - A k)
    simp only [G_zero, G0]; rw [div_mul_div_cancel₀' (by positivity), div_pow, sq_sqrt (by positivity), ← exp_nat_mul]; congr 2; push_cast; /-> ⊢ 2 * (-((x - A k) * (x - A k)) / (2 * (2 * s))) = -((x - A k) * (x - A k)) / (2 * s) -/ field_simp
  set E : (Fin 3 → ℝ) → ℝ := fun x => ∏ k, e k (x k) with hE
  have dE : Dec E := dec_prod ed
  have tr : ∀ {f : Space → ℝ}, Dec f → Dec fun x : Fin 3 → ℝ => f (WithLp.toLp 2 x) := fun h => h.equiv (PiLp.continuousLinearEquiv 2 ℝ fun _ : Fin 3 => ℝ).symm
  have HE : ∀ x, H s A 0 (WithLp.toLp 2 x) = E x ^ 2 := fun x => by simp only [hE, ← prod_pow, e2, H, Pi.zero_apply]
  have Eu : ∀ x k, ∃ c, ∀ y, E (update x k y) = c * e k y := fun x k => ⟨∏ j ∈ univ.erase k, e j (x j), fun y => by
    --> x : Fin 3 → ℝ;  k : Fin 3;  y : ℝ  ⊢ E (update x k y) = (∏ j ∈ univ.erase k, e j (x j)) * e k y
    simp only [hE, ← prod_erase_mul _ _ (mem_univ k), update_self]; /-> ⊢ (∏ k_1 ∈ univ.erase k, e k_1 (update x k y k_1)) * e k y = (∏ j ∈ univ.erase k, e j (x j)) * e k y -/ exact congrArg (· * _) (prod_congr rfl fun j hj => by simp [ne_of_mem_erase hj])⟩
  obtain ⟨a, ha⟩ : ∃ a : DecS (Fin 3 → ℝ), ∀ x, a.1 x = E x * u (WithLp.toLp 2 x) := ⟨⟨_, dE.mul (tr hu.dec).tame⟩, fun _ => rfl⟩
  obtain ⟨b, hb⟩ : ∃ b : DecS (Fin 3 → ℝ), ∀ x, b.1 x = E x := ⟨⟨_, dE⟩, fun _ => rfl⟩
  have e1 : ∀ k, ∫ y, e k y * e k y = 1 := fun k => by simp only [← pow_two, e2, int_G hs, if_true]
  have := es3 ipN_ps (fun k => KK k (e k) (e k)) (fun k => KK_adj k _ _) (fun k a => by rw [KK_comp, ip_eq (ed k) (ed k), e1, one_smul])
    (fun k l a => by by_cases h : k = l; rw [h]; exact KK_comm h _ _ _ _ _) a
  --> this : (ipN a) a - (ipN a) ((((KK 0) (e 0)) (e 0)) ((((KK 1) (e 1)) (e 1)) ((((KK 2) (e 2)) (e 2)) a))) ≤ ∑ k, ((ipN a) a - (ipN ((((KK k) (e k)) (e k)) a)) ((((KK k) (e k)) (e k)) a))
  have Pb : ∀ k, KK k (e k) (e k) b = b := fun k => by
    --> k : Fin 3  ⊢ (((KK k) (e k)) (e k)) b = b
    ext x; obtain ⟨c, hc⟩ := Eu x k; have := hc (x k); rw [update_eq_self] at this
    --> x : Fin 3 → ℝ;  c : ℝ;  hc : ∀ (y : ℝ), E (update x k y) = c * e k y;  this : E x = c * e k (x k)
    --> ⊢ ↑((((KK k) (e k)) (e k)) b) x = ↑b x
    simp only [KK_int, (ed k).pr, hb, hc, this, mul_left_comm _ c, integral_const_mul, e1]; /-> ⊢ c * (e k (x k) * 1) = c * e k (x k) -/ ring
  obtain ⟨c, hc⟩ : ∃ c : ℝ, KK 0 (e 0) (e 0) (KK 1 (e 1) (e 1) (KK 2 (e 2) (e 2) a)) = c • b := by
    refine ⟨∫ p, e 0 p * ∫ q, e 1 q * ∫ r, e 2 r * a.1 ![p, q, r], ?_⟩
    --> ⊢ … = (∫ (p : ℝ), e 0 p * ∫ (q : ℝ), e 1 q * ∫ (r : ℝ), e 2 r * ↑a ![p, q, r]) • b
    ext x; have : ∀ p q r, update (update (update x 0 p) 1 q) 2 r = ![p, q, r] := fun p q r => by ext k; /-> x : Fin 3 → ℝ;  p q r : ℝ;  k : Fin 3  ⊢ update (update (update x 0 p) 1 q) 2 r k = ![p, q, r] k -/ fin_cases k <;> simp
    --> x : Fin 3 → ℝ  ⊢ ↑((((KK 0) (e 0)) (e 0)) …) x = ↑(… • b) x
    simp only [KK_int, (ed _).pr, this]; simp [hb, hE, Fin.prod_univ_three]
    --> ⊢ e 0 (x 0) * ∫ (y : ℝ), e 0 y * (e 1 (x 1) * ∫ (y_1 : ℝ), e 1 y_1 * (e 2 (x 2) * ∫ (y_2 : ℝ), e 2 y_2 * ↑a ![y, y_1, y_2])) = … * (e 0 (x 0) * e 1 (x 1) * e 2 (x 2))
    simp only [← integral_const_mul, ← integral_mul_const]; /-> ⊢ ∫ (a_1 : ℝ) (a_2 : ℝ) (a_3 : ℝ), e 0 (x 0) * (e 0 a_1 * (e 1 (x 1) * (e 1 a_2 * (e 2 (x 2) * (e 2 a_3 * ↑a ![a_1, a_2, a_3]))))) = ∫ (a_1 : ℝ) (a_2 : ℝ) (a_3 : ℝ), e 0 a_1 * (e 1 a_2 * (e 2 a_3 * ↑a ![a_1, a_2, a_3])) * (e 0 (x 0) * e 1 (x 1) * e 2 (x 2)) -/ exact icongr fun p => icongr fun q => icongr fun r => by ring
  have bb : ipN b b = 1 := by simp only [ipN_eq, hb, hE, ← prod_mul_distrib]; rw [integral_fintype_prod_volume_eq_prod fun k y => e k y * e k y]; /-> ⊢ ∏ i, ∫ (x : ℝ), e i x * e i x = 1 -/ simp [e1]
  have ab : ipN a b = ip (H s A 0) u := by rw [ipN_eq, ip_eq (dec_H hs _ _) hu.dec, int_toLp]; /-> ⊢ ∫ (x : Fin 3 → ℝ), ↑a x * ↑b x = ∫ (x : Fin 3 → ℝ), H s A 0 (WithLp.toLp 2 x) * u (WithLp.toLp 2 x) -/ exact icongr fun x => by rw [ha, hb, HE]; /-> x : Fin 3 → ℝ  ⊢ E x * u (WithLp.toLp 2 x) * E x = E x ^ 2 * u (WithLp.toLp 2 x) -/ ring
  have cc : ipN a b = c := by simpa [KK_adj, Pb, bb] using congrArg (fun z => ipN z b) hc
  have aa : ipN a a = ∫ x, H s A 0 x * u x ^ 2 := by rw [ipN_eq, int_toLp]; /-> ⊢ ∫ (x : Fin 3 → ℝ), ↑a x * ↑a x = ∫ (x : Fin 3 → ℝ), H s A 0 (WithLp.toLp 2 x) * u (WithLp.toLp 2 x) ^ 2 -/ exact icongr fun x => by rw [ha, HE]; /-> x : Fin 3 → ℝ  ⊢ E x * u (WithLp.toLp 2 x) * (E x * u (WithLp.toLp 2 x)) = E x ^ 2 * u (WithLp.toLp 2 x) ^ 2 -/ ring
  rw [hc, map_smul, ← cc, ab, smul_eq_mul, ← pow_two] at this
  --> this : (ipN a) a - (ip (H s A 0)) u ^ 2 ≤ …
  rw [← aa, ← sub_le_iff_le_add']; refine this.trans ?_
  --> ⊢ ∑ k, ((ipN a) a - (ipN ((((KK k) (e k)) (e k)) a)) ((((KK k) (e k)) (e k)) a)) ≤ …
  simp only [mul_sum]; rw [integral_finset_sum _ fun k _ => ((dec_H hs _ _).mul (hu.pd k).sq.tame).int, mul_sum]
  --> ⊢ … ≤ ∑ i, s * ∫ (a : Space), H s A 0 a * pd i u a ^ 2
  refine sum_le_sum fun k _ => sub_nonneg.1 ?_
  --> k : Fin 3;  x✝ : k ∈ univ  ⊢ 0 ≤ (s * ∫ (a : Space), H s A 0 a * pd k u a ^ 2) - …
  have D1 := (dE.sq.mul (tr (hu.pd k)).sq.tame).cmul s; have D2 := (dd a).sq; have D3 := (dd (KK k (e k) (e k) a)).sq
  --> D1 : Dec fun x => s * (E x ^ 2 * pd k u (WithLp.toLp 2 x) ^ 2);  D2 : Dec fun x => ↑a x ^ 2
  --> D3 : Dec fun x => ↑((((KK k) (e k)) (e k)) a) x ^ 2
  rw [int_toLp]; simp only [ipN_eq, HE, ← pow_two]
  --> ⊢ 0 ≤ (s * ∫ (x : Fin 3 → ℝ), E x ^ 2 * pd k u (WithLp.toLp 2 x) ^ 2) - ((∫ (x : Fin 3 → ℝ), ↑a x ^ 2) - ∫ (x : Fin 3 → ℝ), ↑((((KK k) (e k)) (e k)) a) x ^ 2)
  rw [← integral_const_mul, ← integral_sub D2.int D3.int, ← integral_sub D1.int (D2.sub D3).int]
  --> ⊢ 0 ≤ ∫ (a_1 : Fin 3 → ℝ), s * (E a_1 ^ 2 * pd k u (WithLp.toLp 2 a_1) ^ 2) - (↑a a_1 ^ 2 - ↑((((KK k) (e k)) (e k)) a) a_1 ^ 2)
  refine slice_nonneg k (D1.sub (D2.sub D3)).int fun x => ?_
  --> x : Fin 3 → ℝ
  --> ⊢ 0 ≤ ∫ (y : ℝ), s * (E (update x k y) ^ 2 * pd k u (WithLp.toLp 2 (update x k y)) ^ 2) - (↑a (update x k y) ^ 2 - ↑((((KK k) (e k)) (e k)) a) (update x k y) ^ 2)
  rw [integral_sub (D1.slice x k).int ((D2.sub D3).slice x k).int, integral_sub (D2.slice x k).int (D3.slice x k).int]
  --> ⊢ 0 ≤ (∫ (a : ℝ), s * (E (update x k a) ^ 2 * pd k u (WithLp.toLp 2 (update x k a)) ^ 2)) - ((∫ (a_1 : ℝ), ↑a (update x k a_1) ^ 2) - ∫ (a_1 : ℝ), ↑((((KK k) (e k)) (e k)) a) (update x k a_1) ^ 2)
  obtain ⟨c, hc⟩ := Eu x k
  --> hc✝ : (((KK 0) (e 0)) (e 0)) ((((KK 1) (e 1)) (e 1)) ((((KK 2) (e 2)) (e 2)) a)) = c✝ • b
  --> cc : (ipN a) b = c✝;  hc : ∀ (y : ℝ), E (update x k y) = c * e k y
  have h1 : ∀ y v, e k y * (c * e k y * v) = c * (G 0 s (y - A k) * v) := fun y v => by rw [← e2]; /-> y v : ℝ  ⊢ e k y * (c * e k y * v) = c * (e k y ^ 2 * v) -/ ring
  simp only [KK_int, (ed k).pr, update_self, update_idem, ha, hc, h1]
  --> ⊢ 0 ≤ (∫ (a : ℝ), s * ((c * e k a) ^ 2 * …)) - ((∫ (a : ℝ), (c * e k a * u (WithLp.toLp 2 (update x k a))) ^ 2) - ∫ (a : ℝ), (e k a * ∫ (y : ℝ), c * (G 0 s (y - A k) * u (WithLp.toLp 2 (update x k y)))) ^ 2)
  simp only [mul_pow, e2, mul_assoc, integral_const_mul, integral_mul_const, int_G hs, if_true]
  --> ⊢ 0 ≤ s * (c ^ 2 * ∫ (a : ℝ), G 0 s (a - A k) * …) - ((c ^ 2 * ∫ (a : ℝ), G 0 s (a - A k) * u (WithLp.toLp 2 (update x k a)) ^ 2) - 1 * (c ^ 2 * (∫ (a : ℝ), G 0 s (a - A k) * u (WithLp.toLp 2 (update x k a))) ^ 2))
  have := mul_le_mul_of_nonneg_left (poin1 hs (A k) (slice_deriv hu.dif x k) ((tr hu.dec).slice x k).tame ((tr (hu.pd k)).slice x k).tame) (sq_nonneg c)
  --> this : c ^ 2 * ((∫ (x_1 : ℝ), G 0 s (x_1 - A k) * u (WithLp.toLp 2 (update x k x_1)) ^ 2) - (∫ (x_1 : ℝ), G 0 s (x_1 - A k) * u (WithLp.toLp 2 (update x k x_1))) ^ 2) ≤ c ^ 2 * (s * ∫ (x_1 : ℝ), G 0 s (x_1 - A k) * pd k u (WithLp.toLp 2 (update x k x_1)) ^ 2)
  linarith

def cg (a A : ℝ) (i : ℕ) (x : ℝ) : ℝ := (x - A) ^ i * exp (-a * (x - A) ^ 2)
def Er (s a b c : ℝ) (i j : ℕ) : ℕ → ℕ → ℝ
  | 0, t => if t = 0 then 1 else 0
  | n + 1, t => if n + 1 < t then 0 else (if t = 0 then 0 else s * Er s a b c i j n (t - 1)) + (if n < i then a else if n < j then b else c) * Er s a b c i j n t + (t + 1) * Er s a b c i j n (t + 1)
lemma Er_zero {s a b c : ℝ} {i j n t : ℕ} (h : n < t) : Er s a b c i j n t = 0 := by cases n <;> simp [Er, h]; /-> h : 0 < t  ⊢ ¬t = 0 -/ omega
lemma Er_exp {s : ℝ} (hs : 0 < s) (a b c x : ℝ) (i j n : ℕ) :
    (∏ m ∈ range n, (x + if m < i then a else if m < j then b else c)) * G 0 s x = ∑ t ∈ range (n + 1), Er s a b c i j n t * G t s x := by
  induction n with
  --> ⊢ (∏ m ∈ range 0, …) * G 0 s x = ∑ t ∈ range (0 + 1), Er s a b c i j 0 t * G t s x
  | zero => simp [Er]
  | succ n ih =>
    --> ih : (∏ m ∈ range n, (x + if m < i then a else if m < j then b else c)) * G 0 s x = ∑ t ∈ range (n + 1), Er s a b c i j n t * G t s x
    --> ⊢ (∏ m ∈ range (n + 1), …) * G 0 s x = ∑ t ∈ range (n + 1 + 1), Er s a b c i j (n + 1) t * G t s x
    rw [prod_range_succ, mul_right_comm, ih, sum_mul]; symm
    --> ⊢ … = ∑ i_1 ∈ range (n + 1), Er s a b c i j n i_1 * G i_1 s x * (x + if n < i then a else if n < j then b else c)
    rw [rcongr fun t ht => by rw [Er, if_neg (by omega), add_mul, add_mul], sum_add_distrib, sum_add_distrib]
    --> ⊢ ∑ x_1 ∈ range (n + 1 + 1), (if x_1 = 0 then 0 else s * Er s a b c i j n (x_1 - 1)) * G x_1 s x + ∑ x_1 ∈ range (n + 1 + 1), (if n < i then a else if n < j then b else c) * Er s a b c i j n x_1 * G x_1 s x + ∑ x_1 ∈ range (n + 1 + 1), (↑x_1 + 1) * Er s a b c i j n (x_1 + 1) * G x_1 s x = …
    generalize (if n < i then a else if n < j then b else c) = d
    --> d : ℝ
    --> ⊢ … + ∑ x_1 ∈ range (n + 1 + 1), d * Er s a b c i j n x_1 * G x_1 s x + … = ∑ i_1 ∈ range (n + 1), Er s a b c i j n i_1 * G i_1 s x * (x + d)
    have h1 := sum_range_succ' (fun t => t * Er s a b c i j n t * G (t - 1) s x) (n + 1 + 1)
    --> h1 : ∑ k ∈ range (n + 1 + 1 + 1), ↑k * Er s a b c i j n k * G (k - 1) s x = ∑ k ∈ range (n + 1 + 1), ↑(k + 1) * Er s a b c i j n (k + 1) * G (k + 1 - 1) s x + ↑0 * Er s a b c i j n 0 * G (0 - 1) s x
    rw [sum_range_succ, sum_range_succ, Er_zero (t := n + 1) (by omega), Er_zero (t := n + 1 + 1) (by omega)] at h1; simp at h1
    --> h1 : ∑ x_1 ∈ range (n + 1), ↑x_1 * Er s a b c i j n x_1 * G (x_1 - 1) s x = ∑ x_1 ∈ range (n + 1 + 1), (↑x_1 + 1) * Er s a b c i j n (x_1 + 1) * G x_1 s x
    rw [← h1, sum_range_succ', sum_range_succ _ (n + 1), Er_zero (t := n + 1) (by omega)]; simp [← sum_add_distrib]
    --> ⊢ ∑ x_1 ∈ range (n + 1), (s * Er s a b c i j n x_1 * G (x_1 + 1) s x + … + ↑x_1 * Er s a b c i j n x_1 * G (x_1 - 1) s x) = …
    exact scongr fun t => by linear_combination -Er s a b c i j n t * G_mul hs t x
lemma Er_exp' {s : ℝ} (hs : 0 < s) (P A B C x : ℝ) (i j l : ℕ) :
    (x - A) ^ i * (x - B) ^ j * (x - C) ^ l * G 0 s (x - P) = ∑ t ∈ range (i + j + l + 1), Er s (P - A) (P - B) (P - C) i (i + j) (i + j + l) t * G t s (x - P) := by
  rw [← Er_exp hs, prod_range_add, prod_range_add]; congr 2; congr 1
  --> ⊢ (x - A) ^ i = ∏ x_1 ∈ range i, (x - P + if x_1 < i then P - A else if x_1 < i + j then P - B else P - C)
  all_goals rw [pow_eq_prod_const]; refine prod_congr rfl fun m hm => ?_; rw [mem_range] at hm; split_ifs <;> first | omega | ring
def E1 (a : ℝ) (i t : ℕ) : ℝ := √(π / a) * Er (1 / (2 * a)) 0 0 0 i i i t
def E2 (a b A B : ℝ) (i j t : ℕ) : ℝ := √(π / (a + b)) * exp (-(a * b * (A - B) ^ 2) / (a + b)) * Er (1 / (2 * (a + b))) ((a * A + b * B) / (a + b) - A) ((a * A + b * B) / (a + b) - B) 0 i (i + j) (i + j) t
def K3 (a b c A B C : ℝ) : ℝ := √(π / (a + b + c)) * exp (-(a * b * (A - B) ^ 2 + a * c * (A - C) ^ 2 + b * c * (B - C) ^ 2) / (a + b + c))
def E3 (a b c A B C : ℝ) (i j l t : ℕ) : ℝ := K3 a b c A B C * Er (1 / (2 * (a + b + c))) ((a * A + b * B + c * C) / (a + b + c) - A) ((a * A + b * B + c * C) / (a + b + c) - B) ((a * A + b * B + c * C) / (a + b + c) - C) i (i + j) (i + j + l) t
lemma cg3 {a b c : ℝ} (h : 0 < a + b + c) (A B C x : ℝ) (i j l : ℕ) : cg a A i x * cg b B j x * cg c C l x = ∑ t ∈ range (i + j + l + 1), E3 a b c A B C i j l t * G t (1 / (2 * (a + b + c))) (x - (a * A + b * B + c * C) / (a + b + c)) := by
  simp only [E3, mul_assoc (K3 _ _ _ _ _ _), ← mul_sum]; rw [← Er_exp' (by positivity), G_zero, G0, K3, show 2 * π * (1 / (2 * (a + b + c))) = π / (a + b + c) by field_simp]
  --> ⊢ … = √(π / (a + b + c)) * rexp (-(a * b * (A - B) ^ 2 + a * c * (A - C) ^ 2 + b * c * (B - C) ^ 2) / (a + b + c)) * ((x - A) ^ i * (x - B) ^ j * (x - C) ^ l * (rexp (-(… * (x - (a * A + b * B + c * C) / (a + b + c))) / (2 * (1 / (2 * (a + b + c))))) / √(π / (a + b + c))))
  have : ∀ q p r z e1 e2 e3 e4 e5 : ℝ, 0 < z → e1 + e2 + e3 = e4 + e5 → q * exp e1 * (p * exp e2) * (r * exp e3) = z * exp e4 * (q * p * r * (exp e5 / z)) := fun q p r z e1 e2 e3 e4 e5 hz h => by
    --> q p r z e1 e2 e3 e4 e5 : ℝ;  hz : 0 < z;  h : e1 + e2 + e3 = e4 + e5
    --> ⊢ q * rexp e1 * (p * rexp e2) * (r * rexp e3) = z * rexp e4 * (q * p * r * (rexp e5 / z))
    have := congrArg exp h; simp only [exp_add] at this; field_simp; /-> this : rexp e1 * rexp e2 * rexp e3 = rexp e4 * rexp e5  ⊢ q * rexp e1 * p * rexp e2 * r * rexp e3 = q * p * r * rexp e4 * rexp e5 -/ linear_combination q * p * r * this
  exact this _ _ _ _ _ _ _ _ _ (by positivity) (by field_simp; /-> ⊢ (-(a * (x - A) ^ 2) + -(b * (x - B) ^ 2) + -(c * (x - C) ^ 2)) * (a + b + c) = -(a * (b * (A - B) ^ 2 + c * (A - C) ^ 2) + b * c * (B - C) ^ 2) + -(x * (a + b + c) - (a * A + b * B + c * C)) ^ 2 -/ ring)
lemma cg2 {a b : ℝ} (h : 0 < a + b) (A B x : ℝ) (i j : ℕ) : cg a A i x * cg b B j x = ∑ t ∈ range (i + j + 1), E2 a b A B i j t * G t (1 / (2 * (a + b))) (x - (a * A + b * B) / (a + b)) := by
  simpa [E3, K3, E2, cg] using cg3 (a := a) (b := b) (c := 0) (by simpa) A B ((a * A + b * B) / (a + b)) x i j 0
lemma cg1 {a : ℝ} (h : 0 < a) (A x : ℝ) (i : ℕ) : cg a A i x = ∑ t ∈ range (i + 1), E1 a i t * G t (1 / (2 * a)) (x - A) := by
  simpa [E2, E1, cg, h.ne'] using cg2 (a := a) (b := 0) (by simpa) A A x i 0
lemma int_cg3 {a b c : ℝ} (h : 0 < a + b + c) (A B C : ℝ) (i j l : ℕ) : ∫ x, cg a A i x * cg b B j x * cg c C l x = E3 a b c A B C i j l 0 := by
  have hs : 0 < 1 / (2 * (a + b + c)) := by positivity
  simp only [cg3 h]; rw [integral_finset_sum _ fun t _ => ((dec_G hs _ _).cmul _).int]; simp only [integral_const_mul, int_G hs]; /-> ⊢ (∑ x ∈ range (i + j + l + 1), E3 a b c A B C i j l x * if x = 0 then 1 else 0) = E3 a b c A B C i j l 0 -/ simp
def HB (s : ℝ) (A : Fin 3 → ℝ) (n : Fin 3 → ℕ) (e : Fin 3 → ℕ → ℝ) (x : Space) : ℝ := ∏ k, ∑ t ∈ range (n k + 1), e k t * G t s (x k - A k)
def box {V} [AddCommGroup V] [Module ℝ V] (n : Fin 3 → ℕ) (e : Fin 3 → ℕ → ℝ) (F : ℕ → ℕ → ℕ → V) : V :=
  ∑ t ∈ range (n 0 + 1), e 0 t • ∑ u ∈ range (n 1 + 1), e 1 u • ∑ v ∈ range (n 2 + 1), e 2 v • F t u v
lemma HB_box (s A n e) : HB s A n e = box n e fun t u v => H s A ![t, u, v] := by
  ext x; rw [HB, Fin.prod_univ_three, mul_assoc]; simp only [sum_mul]; simp [box, mul_sum, H, Fin.prod_univ_three]
  --> x : Space
  --> ⊢ ∑ x_1 ∈ range (n 0 + 1), ∑ x_2 ∈ range (n 1 + 1), ∑ i ∈ range (n 2 + 1), e 0 x_1 * G x_1 s (x.ofLp 0 - A 0) * (e 1 x_2 * G x_2 s (x.ofLp 1 - A 1) * (e 2 i * G i s (x.ofLp 2 - A 2))) = ∑ x_1 ∈ range (n 0 + 1), ∑ x_2 ∈ range (n 1 + 1), ∑ i ∈ range (n 2 + 1), e 0 x_1 * (e 1 x_2 * (e 2 i * (G x_1 s (x.ofLp 0 - A 0) * G x_2 s (x.ofLp 1 - A 1) * G i s (x.ofLp 2 - A 2))))
  exact scongr fun t => scongr fun u => scongr fun v => by ring
lemma map_box {V W} [AddCommGroup V] [Module ℝ V] [AddCommGroup W] [Module ℝ W] (L : V →ₗ[ℝ] W) (n e F) : L (box n e F) = box n e fun t u v => L (F t u v) := by simp only [box, map_sum, map_smul]
lemma box_congr {V} [AddCommGroup V] [Module ℝ V] {n e} {F F' : ℕ → ℕ → ℕ → V} (h : ∀ t u v, t + u + v ≤ n 0 + n 1 + n 2 → F t u v = F' t u v) : box n e F = box n e F' :=
  rcongr fun t _ => congrArg _ (rcongr fun u _ => congrArg _ (rcongr fun v _ => congrArg _ (h _ _ _ (by omega))))
lemma HB_mem {s : ℝ} (hs : 0 < s) (A n e) : HB s A n e ∈ HS := by
  rw [HB_box]; /-> ⊢ (box n e fun t u v => H s A ![t, u, v]) ∈ HS -/ exact HS.sum_mem fun _ _ => HS.smul_mem _ (HS.sum_mem fun _ _ => HS.smul_mem _ (HS.sum_mem fun _ _ => HS.smul_mem _ (H_mem hs _ _)))
def ov1 (s X : ℝ) (n m : ℕ) (e f : ℕ → ℝ) (d : ℕ) : ℝ := G0 s X * ∑ t ∈ range (n + 1), ∑ u ∈ range (m + 1), e t * f u * (-1) ^ t * hp (t + u + d) s X
lemma box_ov (s : ℝ) (X : Fin 3 → ℝ) (n m e f) (d : Fin 3 → ℕ) : (box n e fun t u v => box m f fun t' u' v' => (-1) ^ (t + u + v) * GG (![t, u, v] + ![t', u', v'] + d) s X) = ∏ k, ov1 s (X k) (n k) (m k) (e k) (f k) (d k) := by
  have : ∀ k, ov1 s (X k) (n k) (m k) (e k) (f k) (d k) = ∑ t ∈ range (n k + 1), e k t * ∑ u ∈ range (m k + 1), f k u * ((-1) ^ t * G (t + u + d k) s (X k)) := fun k => by
    --> k : Fin 3
    --> ⊢ … = ∑ t ∈ range (n k + 1), e k t * ∑ u ∈ range (m k + 1), f k u * ((-1) ^ t * G (t + u + d k) s (X k))
    simp only [ov1, mul_sum, G]; /-> ⊢ ∑ x ∈ range (n k + 1), ∑ i ∈ range (m k + 1), G0 s (X k) * (e k x * f k i * (-1) ^ x * hp (x + i + d k) s (X k)) = ∑ t ∈ range (n k + 1), ∑ i ∈ range (m k + 1), e k t * (f k i * ((-1) ^ t * (hp (t + i + d k) s (X k) * G0 s (X k)))) -/ exact scongr fun t => scongr fun u => by ring
  have key : ∀ (n : Fin 3 → ℕ) (e F : Fin 3 → ℕ → ℝ), ∏ k, ∑ t ∈ range (n k + 1), e k t * F k t = box n e fun t u v => ∏ k, F k (![t, u, v] k) := fun n e F => by
    --> this : ∀ (k : Fin 3), ov1 s (X k) (n✝ k) (m k) (e✝ k) (f k) (d k) = ∑ t ∈ range (n✝ k + 1), e✝ k t * …
    --> F : Fin 3 → ℕ → ℝ
    --> ⊢ ∏ k, ∑ t ∈ range (n k + 1), e k t * F k t = box n e fun t u v => ∏ k, F k (![t, u, v] k)
    rw [Fin.prod_univ_three, mul_assoc]; simp only [sum_mul]; simp [box, mul_sum, Fin.prod_univ_three]
    --> ⊢ ∑ x ∈ range (n 0 + 1), ∑ x_1 ∈ range (n 1 + 1), ∑ i ∈ range (n 2 + 1), e 0 x * F 0 x * (e 1 x_1 * F 1 x_1 * (e 2 i * F 2 i)) = ∑ x ∈ range (n 0 + 1), ∑ x_1 ∈ range (n 1 + 1), ∑ i ∈ range (n 2 + 1), e 0 x * (e 1 x_1 * (e 2 i * (F 0 x * F 1 x_1 * F 2 i)))
    exact scongr fun t => scongr fun u => scongr fun v => by ring
  simp only [this, key]; refine box_congr fun t u v _ => box_congr fun t' u' v' _ => ?_
  --> t u v : ℕ;  x✝¹ : t + u + v ≤ n 0 + n 1 + n 2;  t' u' v' : ℕ;  x✝ : t' + u' + v' ≤ m 0 + m 1 + m 2
  --> ⊢ … = ∏ k, (-1) ^ ![t, u, v] k * G (![t, u, v] k + ![t', u', v'] k + d k) s (X k)
  simp [GG, Fin.prod_univ_three]; /-> ⊢ (-1) ^ (t + u + v) * (G (t + t' + d 0) s (X 0) * G (u + u' + d 1) s (X 1) * G (v + v' + d 2) s (X 2)) = (-1) ^ t * G (t + t' + d 0) s (X 0) * ((-1) ^ u * G (u + u' + d 1) s (X 1)) * ((-1) ^ v * G (v + v' + d 2) s (X 2)) -/ ring
lemma bil_HB (B : (Space → ℝ) →ₗ[ℝ] (Space → ℝ) →ₗ[ℝ] ℝ) (s r A A' n m e f) : B (HB s A n e) (HB r A' m f) = box n e fun t u v => box m f fun t' u' v' => B (H s A ![t, u, v]) (H r A' ![t', u', v']) := by
  rw [HB_box, HB_box, ← B.flip_apply, map_box (B.flip _)]; /-> ⊢ (box n e fun t u v => (B.flip (box m f fun t u v => H r A' ![t, u, v])) (H s A ![t, u, v])) = … -/ simp only [LinearMap.flip_apply, map_box (B _)]
lemma ip_HB {s r : ℝ} (hs : 0 < s) (hr : 0 < r) (A B n m e f) : ip (HB s A n e) (HB r B m f) = ∏ k, ov1 (s + r) (A k - B k) (n k) (m k) (e k) (f k) 0 := by
  rw [bil_HB]; refine Eq.trans ?_ (box_ov (s + r) (A - B) n m e f 0); simp only [ip_H hs hr, add_zero]; /-> ⊢ (box n e fun t u v => box m f fun t' u' v' => (-1) ^ (![t, u, v] 0 + ![t, u, v] 1 + ![t, u, v] 2) * GG (![t, u, v] + ![t', u', v']) (s + r) (A - B)) = box n e fun t u v => box m f fun t' u' v' => (-1) ^ (t + u + v) * GG (![t, u, v] + ![t', u', v']) (s + r) (A - B) -/ rfl
def kin3 (o : Fin 3 → ℕ → ℝ) : ℝ := -(o 0 2 * o 1 0 * o 2 0 + o 0 0 * o 1 2 * o 2 0 + o 0 0 * o 1 0 * o 2 2) / 2
lemma kin_HB {s r : ℝ} (hs : 0 < s) (hr : 0 < r) (A B n m e f) : kin (HB s A n e) (HB r B m f) = kin3 fun k => ov1 (s + r) (A k - B k) (n k) (m k) (e k) (f k) := by
  trans -(1 / 2) * ∑ j : Fin 3, ∏ k, ov1 (s + r) ((A - B) k) (n k) (m k) (e k) (f k) ((Pi.single j 1 + Pi.single j 1 : Fin 3 → ℕ) k)
  --> ⊢ (kin (HB s A n e)) (HB r B m f) = -(1 / 2) * ∑ j, ∏ k, ov1 (s + r) ((A - B) k) (n k) (m k) (e k) (f k) ((Pi.single j 1 + Pi.single j 1) k)
  · simp only [← box_ov, bil_HB, kin_H hs hr, GL2, Fin.sum_univ_three, box, smul_eq_mul, ← sum_add_distrib, mul_sum, ← add_assoc]
    refine scongr fun _ => scongr fun _ => scongr fun _ => scongr fun _ => scongr fun _ => scongr fun _ => ?_
    --> x✝⁵ x✝⁴ x✝³ x✝² x✝¹ x✝ : ℕ  ⊢ (long)
    simp only [Matrix.cons_val]; ring
  --> ⊢ -(1 / 2) * ∑ j, ∏ k, ov1 (s + r) ((A - B) k) (n k) (m k) (e k) (f k) ((Pi.single j 1 + Pi.single j 1) k) = …
  · simp [Fin.sum_univ_three, Fin.prod_univ_three, kin3]; ring
lemma H_HB (s A) : H s A 0 = HB s A 0 fun _ _ => 1 := by ext x; /-> x : Space  ⊢ H s A 0 x = HB s A 0 (fun x x_1 => 1) x -/ simp [H, HB]
lemma heat_HB {s r : ℝ} (hs : 0 < s) (hr : 0 < r) (A n e) (x : Space) : ip (H r x 0) (HB s A n e) = HB (r + s) A n e x := by
  rw [HB_box, HB_box, map_box]; /-> ⊢ (box n e fun t u v => (ip (H r x.ofLp 0)) (H s A ![t, u, v])) = box n e (fun t u v => H (r + s) A ![t, u, v]) x -/ simp [box, heat_H hs hr]
end
section
open Numerics (psd)
abbrev F3 := Space → ℝ
def lin (n : ℕ) (e : ℕ → F3) (x : ℕ → ℝ) : F3 := ∑ p ∈ range n, x p • e p
def dot (n : ℕ) (x y : ℕ → ℝ) : ℝ := ∑ p ∈ range n, x p * y p
def tr2 (n : ℕ) (g M : ℕ → ℕ → ℝ) : ℝ := ∑ p ∈ range n, ∑ q ∈ range n, M p q * g p q
section
variable {n : ℕ} {e : ℕ → F3} {g : ℕ → ℕ → ℝ}
lemma lin_add (x y : ℕ → ℝ) : lin n e (fun p => x p + y p) = lin n e x + lin n e y := by simp [lin, add_smul, sum_add_distrib]
lemma lin_sub (x y : ℕ → ℝ) : lin n e (fun p => x p - y p) = lin n e x - lin n e y := by simp [lin, sub_smul]
lemma lin_mul (c : ℝ) (x : ℕ → ℝ) : lin n e (fun p => c * x p) = c • lin n e x := by simp [lin, mul_smul, smul_sum]
lemma lin_sum (s : Finset ℕ) (x : ℕ → ℕ → ℝ) : lin n e (fun p => ∑ k ∈ s, x k p) = ∑ k ∈ s, lin n e (x k) := by simp only [lin, sum_smul]; /-> ⊢ ∑ x_1 ∈ range n, ∑ i ∈ s, x i x_1 • e x_1 = ∑ k ∈ s, ∑ p ∈ range n, x k p • e p -/ exact sum_comm
lemma tr2_add (x y : ℕ → ℕ → ℝ) : tr2 n g (fun p q => x p q + y p q) = tr2 n g x + tr2 n g y := by simp [tr2, add_mul, sum_add_distrib]
lemma tr2_sub (x y : ℕ → ℕ → ℝ) : tr2 n g (fun p q => x p q - y p q) = tr2 n g x - tr2 n g y := by simp [tr2, sub_mul]
lemma tr2_mul (c : ℝ) (x : ℕ → ℕ → ℝ) : tr2 n g (fun p q => c * x p q) = c * tr2 n g x := by simp [tr2, mul_sum, mul_assoc]
lemma tr2_sum (s : Finset ℕ) (x : ℕ → ℕ → ℕ → ℝ) : tr2 n g (fun p q => ∑ k ∈ s, x k p q) = ∑ k ∈ s, tr2 n g (x k) := by
  simp only [tr2, sum_mul]; /-> ⊢ ∑ x_1 ∈ range n, ∑ x_2 ∈ range n, ∑ i ∈ s, x i x_1 x_2 * g x_1 x_2 = ∑ k ∈ s, ∑ p ∈ range n, ∑ q ∈ range n, x k p q * g p q -/ exact (scongr fun _ => sum_comm).trans sum_comm
lemma tr2_out (B : F3 →ₗ[ℝ] F3 →ₗ[ℝ] ℝ) (x y : ℕ → ℝ) : tr2 n (fun p q => B (e p) (e q)) (fun p q => x p * y q) = B (lin n e x) (lin n e y) := by
  rw [lin, lin, bil_sum]; /-> ⊢ … = ∑ i ∈ range n, ∑ j ∈ range n, x i * (B (e i)) (e j) * y j -/ exact scongr fun _ => scongr fun _ => by ring
lemma map_lin (L : F3 →ₗ[ℝ] ℝ) (x : ℕ → ℝ) : L (lin n e x) = ∑ p ∈ range n, x p * L (e p) := by simp [lin]
lemma bil_lin (B : F3 →ₗ[ℝ] F3 →ₗ[ℝ] ℝ) (x : ℕ → ℝ) (f) : B (lin n e x) f = ∑ p ∈ range n, x p * B (e p) f := map_lin (B.flip f) x
end
lemma sum_blocks {M} [AddCommMonoid M] (o k : ℕ) (F : ℕ → ℕ → M) : ∑ m ∈ range (o * k), F (m / k) m = ∑ i ∈ range o, ∑ a ∈ range k, F i (i * k + a) := by
  induction o with
  --> ⊢ ∑ m ∈ range (0 * k), F (m / k) m = ∑ i ∈ range 0, ∑ a ∈ range k, F i (i * k + a)
  | zero => simp
  | succ o ih =>
    --> ih : ∑ m ∈ range (o * k), F (m / k) m = ∑ i ∈ range o, ∑ a ∈ range k, F i (i * k + a)
    --> ⊢ ∑ m ∈ range ((o + 1) * k), F (m / k) m = ∑ i ∈ range (o + 1), ∑ a ∈ range k, F i (i * k + a)
    rw [Nat.succ_mul, sum_range_add, ih, sum_range_succ]
    --> ⊢ ∑ i ∈ range o, ∑ a ∈ range k, F i (i * k + a) + ∑ x ∈ range k, F ((o * k + x) / k) (o * k + x) = ∑ x ∈ range o, ∑ a ∈ range k, F x (x * k + a) + ∑ a ∈ range k, F o (o * k + a)
    exact congrArg _ (rcongr fun a h => by rw [Nat.div_eq_of_lt_le (k := o) (by omega) (by rw [Nat.succ_mul]; /-> a : ℕ;  h : a < k  ⊢ o * k + a < o * k + k -/ omega)])
def blk2 (n : ℕ) (X C P : ℕ → ℕ → ℝ) (i j : ℕ) : ℝ := if i < n then (if j < n then X i j else C i (j - n)) else (if j < n then 0 else P (i - n) (j - n))
lemma PS.blk {V : Type} [AddCommGroup V] [Module ℝ V] {B : V →ₗ[ℝ] V →ₗ[ℝ] ℝ} (h : PS B) {n X C P} (hA : psd (n + n) (blk2 n X C P)) (x p : ℕ → V) :
    0 ≤ tr2 n (fun i j => B (x i) (x j)) X + tr2 n (fun i j => B (x i) (p j)) C + tr2 n (fun i j => B (p i) (p j)) P := by
  refine (h.tr hA fun i => if i < n then x i else p (i - n)).trans_eq ?_
  --> ⊢ ∑ i ∈ range (n + n), ∑ j ∈ range (n + n), blk2 n X C P i j * (B (if i < n then x i else p (i - n))) (if j < n then x j else p (j - n)) = …
  rw [sum_range_add, tr2, tr2, ← sum_add_distrib (f := fun i => ∑ j ∈ range n, X i j * _)]
  --> ⊢ ∑ x_1 ∈ range n, ∑ j ∈ range (n + n), blk2 n X C P x_1 j * (B (if x_1 < n then x x_1 else p (x_1 - n))) (if j < n then x j else p (j - n)) + ∑ x_1 ∈ range n, ∑ j ∈ range (n + n), blk2 n X C P (n + x_1) j * (B (if n + x_1 < n then x (n + x_1) else p (n + x_1 - n))) (if j < n then x j else p (j - n)) = ∑ x_1 ∈ range n, (∑ j ∈ range n, X x_1 j * (B (x x_1)) (x j) + ∑ q ∈ range n, C x_1 q * (B (x x_1)) (p q)) + …
  refine congrArg₂ _ (rcongr fun i hi => ?_) (rcongr fun i hi => ?_) <;> rw [sum_range_add]
  --> i : ℕ;  hi : i < n
  --> ⊢ ∑ x_1 ∈ range n, blk2 n X C P i x_1 * (B (if i < n then x i else p (i - n))) … + ∑ x_1 ∈ range n, blk2 n X C P i (n + x_1) * (B (if i < n then x i else p (i - n))) … = ∑ j ∈ range n, X i j * (B (x i)) (x j) + ∑ q ∈ range n, C i q * (B (x i)) (p q)
  · exact congrArg₂ _ (rcongr fun j hj => by simp [blk2, hi, hj]) (by simp [blk2, hi])
  --> i : ℕ;  hi : i < n
  --> ⊢ ∑ x_1 ∈ range n, blk2 n X C P (n + i) x_1 * (B (if n + i < n then x (n + i) else p (n + i - n))) … + ∑ x_1 ∈ range n, blk2 n X C P (n + i) (n + x_1) * (B (if n + i < n then x (n + i) else p (n + i - n))) … = ∑ q ∈ range n, P i q * (fun i j => (B (p i)) (p j)) i q
  · rw [sum_eq_zero fun j hj => by simp [blk2, mem_range.1 hj]]; /-> ⊢ 0 + ∑ x_1 ∈ range n, blk2 n X C P (n + i) (n + x_1) * (B (if n + i < n then x (n + i) else p (n + i - n))) (if n + x_1 < n then x (n + x_1) else p (n + x_1 - n)) = ∑ q ∈ range n, P i q * (fun i j => (B (p i)) (p j)) i q -/ simp [blk2]
lemma sandwich (Δ : F3 → F3 → ℝ) (hs : ∀ x y, Δ x y = Δ y x) (ha : ∀ x x' y, Δ (x + x') y = Δ x y + Δ x' y) (hm : ∀ (c : ℝ) x y, Δ (c • x) y = c * Δ x y)
    {κ : ℝ} (hκ : 0 ≤ κ) (h : ∀ z, 0 ≤ Δ z z ∧ Δ z z ≤ κ * ip z z) {n P A} (hP : psd n P) (hA : psd n fun i j => P i j - A i j) (e : ℕ → F3) :
    tr2 n (fun i j => Δ (e i) (e j)) A ≤ κ * tr2 n (fun i j => ip (e i) (e j)) P := by
  have E : ∀ x y, symForm Δ hs ha hm x y = Δ x y := fun _ _ => rfl
  have h1 := PS.tr (B := symForm Δ hs ha hm) ⟨hs, fun z => (h z).1⟩ hA e
  --> h1 : 0 ≤ ∑ i ∈ range n, ∑ j ∈ range n, (P i j - A i j) * ((symForm Δ hs ha hm) (e i)) (e j)
  have h2 := PS.tr (B := κ • ip - symForm Δ hs ha hm) ⟨fun x y => by simp [E, hs x y, ip_comm x y], fun z => by simpa [E] using (h z).2⟩ hP e
  --> h2 : 0 ≤ ∑ i ∈ range n, ∑ j ∈ range n, P i j * ((κ • ip - symForm Δ hs ha hm) (e i)) (e j)
  simp [E, sub_mul, mul_sub] at h1 h2; simp only [tr2, mul_sum, mul_left_comm κ]; /-> h1 : ∑ x ∈ range n, ∑ x_1 ∈ range n, A x x_1 * Δ (e x) (e x_1) ≤ ∑ x ∈ range n, ∑ x_1 ∈ range n, P x x_1 * Δ (e x) (e x_1);  h2 : ∑ x ∈ range n, ∑ x_1 ∈ range n, P x x_1 * Δ (e x) (e x_1) ≤ ∑ x ∈ range n, ∑ x_1 ∈ range n, P x x_1 * (κ * (ip (e x)) (e x_1))  ⊢ ∑ x ∈ range n, ∑ x_1 ∈ range n, A x x_1 * Δ (e x) (e x_1) ≤ ∑ x ∈ range n, ∑ x_1 ∈ range n, P x x_1 * (κ * (ip (e x)) (e x_1)) -/ linarith

structure Fer (W : Type) [AddCommGroup W] [Module ℝ W] where
  B : W →ₗ[ℝ] W →ₗ[ℝ] ℝ
  E : Bool → F3 →ₗ[ℝ] F3 →ₗ[ℝ] W →ₗ[ℝ] W
  P : Submodule ℝ W
  ψ : W
  ps : PS B
  hψ : ψ ∈ P
  one : B ψ ψ = 1
  adj : ∀ σ a b x y, B (E σ a b x) y = B x (E σ b a y)
  comm : ∀ σ τ a b c d x, E σ a b (E τ c d x) - (if σ = τ then ip b c else 0) • E σ a d x = E τ c d (E σ a b x) - (if τ = σ then ip d a else 0) • E τ c b x
  exch : ∀ σ a b c d, ∀ x ∈ P, E σ a b (E σ c d x) - ip b c • E σ a d x = -(E σ a d (E σ c b x) - ip d c • E σ a b x)
  mem : ∀ σ a b, ∀ x ∈ P, E σ a b x ∈ P
  pos2 : ∀ σ a b x, 0 ≤ B x (E σ a a (E σ b b x) - ip a b • E σ a b x)
namespace Fer
variable {W : Type} [AddCommGroup W] [Module ℝ W] (S : Fer W)
def e (σ : Bool) : F3 →ₗ[ℝ] F3 →ₗ[ℝ] W := (S.E σ).compr₂ (LinearMap.applyₗ S.ψ)
lemma e_eq (σ a b) : S.E σ a b S.ψ = S.e σ a b := rfl
def gs (σ : Bool) : F3 →ₗ[ℝ] F3 →ₗ[ℝ] ℝ := (S.e σ).compr₂ (S.B S.ψ)
lemma gs_eq (σ a b) : S.B S.ψ (S.e σ a b) = S.gs σ a b := rfl
lemma gs_eq' (σ a b) : S.B (S.e σ a b) S.ψ = S.gs σ a b := S.ps.symm _ _
lemma gs_comm (σ a b) : S.gs σ a b = S.gs σ b a := (S.ps.symm _ _).trans (S.adj σ a b S.ψ S.ψ)
attribute [irreducible] e gs
def T : F3 →ₗ[ℝ] F3 →ₗ[ℝ] W := S.e true + S.e false
def g : F3 →ₗ[ℝ] F3 →ₗ[ℝ] ℝ := S.gs true + S.gs false
lemma T_eq (a b) : S.T a b = S.e true a b + S.e false a b := rfl
lemma g_eq (a b) : S.g a b = S.gs true a b + S.gs false a b := rfl
attribute [irreducible] T g
lemma g_comm (a b) : S.g a b = S.g b a := by simp only [g_eq, S.gs_comm _ a b]
lemma Tg (a b) : S.B S.ψ (S.T a b) = S.g a b := by simp [T_eq, g_eq, gs_eq]
def G2 (a c b d : F3) : ℝ := S.B (S.T c a) (S.T b d) - ip c b * S.g a d
lemma ee (σ τ a b c d) : S.B (S.e σ b a) (S.e τ c d) = S.B (S.e σ a b) (S.e τ d c) + if σ = τ then ip b c * S.gs σ a d - ip a d * S.gs σ b c else 0 := by
  have := congrArg (S.B S.ψ) (S.comm σ τ a b c d S.ψ)
  --> this : (S.B S.ψ) ((((S.E σ) a) b) ((((S.E τ) c) d) S.ψ) - (if σ = τ then (ip b) c else 0) • (((S.E σ) a) d) S.ψ) = (S.B S.ψ) ((((S.E τ) c) d) ((((S.E σ) a) b) S.ψ) - (if τ = σ then (ip d) a else 0) • (((S.E τ) c) b) S.ψ)
  simp only [map_sub, map_smul, e_eq] at this; simp only [← S.adj, e_eq, gs_eq, S.ps.symm (S.e τ d c), ip_comm d a, S.gs_comm τ c b] at this
  --> this : (S.B (((S.e σ) b) a)) (((S.e τ) c) d) - (if σ = τ then (ip b) c else 0) • ((S.gs σ) a) d = (S.B (((S.e σ) a) b)) (((S.e τ) d) c) - (if τ = σ then (ip a) d else 0) • ((S.gs τ) b) c
  cases σ <;> cases τ <;> simp at this ⊢ <;> linarith
lemma TT (a b c d) : S.B (S.T b a) (S.T c d) = S.B (S.T a b) (S.T d c) + (ip b c * S.g a d - ip a d * S.g b c) := by
  simp [T_eq, g_eq, S.ee _ _ a b c d]; ring
lemma sq_le (σ v u) {x} (hx : x ∈ S.P) : S.B (S.E σ v u x) (S.E σ v u x) ≤ ip v v * S.B x (S.E σ u u x) := by
  have := congrArg (S.B x) (S.exch σ u v v u x hx); rw [map_neg, map_sub, map_smul, smul_eq_mul] at this
  --> this : (S.B x) ((((S.E σ) u) v) ((((S.E σ) v) u) x)) - (ip v) v * (S.B x) ((((S.E σ) u) u) x) = -(S.B x) ((((S.E σ) u) u) ((((S.E σ) v) v) x) - (ip u) v • (((S.E σ) u) v) x)
  rw [S.adj]; /-> ⊢ (S.B x) ((((S.E σ) u) v) ((((S.E σ) v) u) x)) ≤ (ip v) v * (S.B x) ((((S.E σ) u) u) x) -/ linarith [S.pos2 σ u v x]
lemma pauli (σ z) {x} (hx : x ∈ S.P) : S.B x (S.E σ z z x) ≤ ip z z * S.B x x := by
  have h := S.sq_le σ z z hx; have h0 := S.ps.pos x; have h1 := ip_ps.pos z
  --> h : (S.B ((((S.E σ) z) z) x)) ((((S.E σ) z) z) x) ≤ (ip z) z * (S.B x) ((((S.E σ) z) z) x)
  --> h0 : 0 ≤ (S.B x) x;  h1 : 0 ≤ (ip z) z
  have : S.B x (S.E σ z z x) * S.B x (S.E σ z z x) ≤ S.B x x * S.B (S.E σ z z x) (S.E σ z z x) := by
    obtain ⟨E, _, _, _, ι, hι⟩ := S.ps.hilbert; simp only [hι]; /-> E : Type;  w✝² : NormedAddCommGroup E;  w✝¹ : InnerProductSpace ℝ E;  w✝ : CompleteSpace E;  ι : W →ₗ[ℝ] E;  hι : ∀ (x y : W), (S.B x) y = inner ℝ (ι x) (ι y)  ⊢ inner ℝ (ι x) (ι ((((S.E σ) z) z) x)) * inner ℝ (ι x) (ι ((((S.E σ) z) z) x)) ≤ inner ℝ (ι x) (ι x) * inner ℝ (ι ((((S.E σ) z) z) x)) (ι ((((S.E σ) z) z) x)) -/ exact real_inner_mul_inner_self_le _ _
  grw [h] at this; /-> this : … ≤ (S.B x) x * ((ip z) z * (S.B x) ((((S.E σ) z) z) x)) -/ nlinarith [mul_nonneg h1 h0]
lemma g_le (z) : S.g z z ≤ 2 * ip z z := by
  have := fun σ => S.pauli σ z S.hψ; simp only [e_eq, gs_eq, S.one] at this; rw [g_eq]; /-> this : ∀ (σ : Bool), ((S.gs σ) z) z ≤ (ip z) z * 1  ⊢ ((S.gs true) z) z + ((S.gs false) z) z ≤ 2 * (ip z) z -/ linarith [this true, this false]
lemma bud (σ v u) : S.B (S.e σ v u) (S.e σ v u) ≤ ip v v * S.gs σ u u := by simpa only [e_eq, gs_eq] using S.sq_le σ v u S.hψ
lemma same1 (σ a b c) : S.E σ a c (S.e σ b c) = ip c b • S.e σ a c := by
  have := S.exch σ a c b c _ S.hψ; simp only [e_eq] at this; /-> this : (((S.E σ) a) c) (((S.e σ) b) c) - (ip c) b • ((S.e σ) a) c = -((((S.E σ) a) c) (((S.e σ) b) c) - (ip c) b • ((S.e σ) a) c) -/ linear_combination (norm := module) (1 / 2 : ℝ) • this
lemma same2 (σ a b c) : S.E σ c a (S.e σ c b) = ip a c • S.e σ c b := by
  have := S.exch σ c a c b _ S.hψ; have h := S.comm σ σ c a c b S.ψ; simp only [e_eq, if_true] at this h; /-> this : (((S.E σ) c) a) (((S.e σ) c) b) - (ip a) c • ((S.e σ) c) b = -((((S.E σ) c) b) (((S.e σ) c) a) - (ip b) c • ((S.e σ) c) a);  h : (((S.E σ) c) a) (((S.e σ) c) b) - (ip a) c • ((S.e σ) c) b = (((S.E σ) c) b) (((S.e σ) c) a) - (ip b) c • ((S.e σ) c) a -/ linear_combination (norm := module) (1 / 2 : ℝ) • (this + h)
lemma same3 (σ a b c) : S.B (S.e σ c a) (S.e σ b c) = ip c b * S.gs σ a c := by rw [← e_eq, S.adj, same1, map_smul, gs_eq]; /-> ⊢ (ip c) b • ((S.gs σ) a) c = (ip c) b * ((S.gs σ) a) c -/ rfl
lemma hole (σ) {c} (hc : ip c c = 1) (z) : S.B (S.e σ c z) (S.e σ c z) - 2 * ip c z * S.gs σ c z + ip c z ^ 2 ≤ ip z z * (1 - S.gs σ c c) ∧
    0 ≤ S.gs (!σ) z z - S.B (S.e σ c c) (S.e (!σ) z z) ∧ S.gs (!σ) z z - S.B (S.e σ c c) (S.e (!σ) z z) ≤ ip z z * (1 - S.gs σ c c) := by
  obtain ⟨φ, hφ⟩ : ∃ φ, φ = S.ψ - S.e σ c c := ⟨_, rfl⟩
  have m : φ ∈ S.P := by rw [hφ, ← e_eq]; /-> ⊢ S.ψ - (((S.E σ) c) c) S.ψ ∈ S.P -/ exact S.P.sub_mem S.hψ (S.mem _ _ _ _ S.hψ)
  have z0 : ∀ y, S.E σ y c φ = 0 := fun y => by simp [hφ, same1, hc, e_eq]
  have z1 : ∀ y x, S.B φ (S.E σ c y x) = 0 := fun y x => by simp [← S.adj, z0]
  have z2 : ∀ x, S.B φ (x - S.E σ c c x) = S.B S.ψ x - S.B (S.e σ c c) x := fun x => by rw [map_sub, z1, hφ]; /-> x : W  ⊢ (S.B (S.ψ - ((S.e σ) c) c)) x - 0 = (S.B S.ψ) x - (S.B (((S.e σ) c) c)) x -/ simp
  have n : S.B φ φ = 1 - S.gs σ c c := by have := z2 S.ψ; /-> this : (S.B φ) (S.ψ - (((S.E σ) c) c) S.ψ) = (S.B S.ψ) S.ψ - (S.B (((S.e σ) c) c)) S.ψ -/ rwa [e_eq, ← hφ, S.one, gs_eq'] at this
  have o : S.B φ (S.E (!σ) z z φ) = S.gs (!σ) z z - S.B (S.e σ c c) (S.e (!σ) z z) := by
    have := S.comm σ (!σ) c c z z S.ψ; simp [e_eq] at this
    --> this : (((S.E σ) c) c) (((S.e !σ) z) z) = (((S.E !σ) z) z) (((S.e σ) c) c)
    rw [← gs_eq, ← z2, this, ← S.e_eq (!σ), ← map_sub, hφ]
  refine ⟨?_, ?_, by rw [← o, ← n]; /-> ⊢ (S.B φ) ((((S.E !σ) z) z) φ) ≤ (ip z) z * (S.B φ) φ -/ exact S.pauli _ _ m⟩
  --> ⊢ (S.B (((S.e σ) c) z)) (((S.e σ) c) z) - 2 * (ip c) z * ((S.gs σ) c) z + (ip c) z ^ 2 ≤ (ip z) z * (1 - ((S.gs σ) c) c)
  · have h1 := S.sq_le σ c z m; have h2 := S.pauli σ (z - ip c z • c) m
    --> h1 : (S.B ((((S.E σ) c) z) φ)) ((((S.E σ) c) z) φ) ≤ (ip c) c * (S.B φ) ((((S.E σ) z) z) φ)
    --> h2 : (S.B φ) ((((S.E σ) (z - (ip c) z • c)) (z - (ip c) z • c)) φ) ≤ (ip (z - (ip c) z • c)) (z - (ip c) z • c) * (S.B φ) φ
    have h3 : S.E σ c z φ - ip c z • φ = S.e σ c z - ip c z • S.ψ := by rw [hφ, map_sub, same2, e_eq, ip_comm z c]; /-> ⊢ ((S.e σ) c) z - (ip c) z • ((S.e σ) c) c - (ip c) z • (S.ψ - ((S.e σ) c) c) = ((S.e σ) c) z - (ip c) z • S.ψ -/ module
    have h4 := congrArg (fun x => S.B x x) h3
    --> h4 : (S.B ((((S.E σ) c) z) φ - (ip c) z • φ)) ((((S.E σ) c) z) φ - (ip c) z • φ) = (S.B (((S.e σ) c) z - (ip c) z • S.ψ)) (((S.e σ) c) z - (ip c) z • S.ψ)
    simp [z0, z1, hc, n, ip_comm z c, S.ps.symm _ φ, gs_eq, gs_eq', S.one] at h1 h2 h4; /-> h1 : (S.B ((((S.E σ) c) z) φ)) ((((S.E σ) c) z) φ) ≤ (S.B φ) ((((S.E σ) z) z) φ);  h2 : (S.B φ) ((((S.E σ) z) z) φ) ≤ ((ip z) z - (ip c) z * (ip c) z) * (1 - ((S.gs σ) c) c);  h4 : (S.B ((((S.E σ) c) z) φ)) ((((S.E σ) c) z) φ) + (ip c) z * ((ip c) z * (1 - ((S.gs σ) c) c)) = (S.B (((S.e σ) c) z)) (((S.e σ) c) z) - (ip c) z * ((S.gs σ) c) z - (ip c) z * (((S.gs σ) c) z - (ip c) z) -/ linarith
  --> ⊢ 0 ≤ ((S.gs !σ) z) z - (S.B (((S.e σ) c) c)) (((S.e !σ) z) z)
  · have := (S.ps.pos _).trans (S.sq_le (!σ) c z m); /-> this : 0 ≤ (ip c) c * (S.B φ) ((((S.E !σ) z) z) φ) -/ rwa [hc, one_mul, o] at this
lemma mono {c} (hc : ip c c = 1) {n P A} (hP : psd n P) (hA : psd n fun i j => P i j - A i j) (e : ℕ → F3) :
    tr2 n (fun i j => 2 * S.g (e i) (e j) - ip c (e i) * S.g c (e j) - ip c (e j) * S.g c (e i) + 2 * ip c (e i) * ip c (e j) - S.G2 c c (e i) (e j)) A ≤ 2 * (2 - S.g c c) * tr2 n (fun i j => ip (e i) (e j)) P := by
  refine sandwich (fun x y => 2 * S.g x y - ip c x * S.g c y - ip c y * S.g c x + 2 * ip c x * ip c y - S.G2 c c x y) (fun x y => ?_) (by intros; simp [G2]; ring) (by intros; simp [G2]; ring) (by linarith [S.g_le c]) (fun z => ?_) hP hA e
  --> x y : F3
  --> ⊢ 2 * (S.g x) y - (ip c) x * (S.g c) y - (ip c) y * (S.g c) x + 2 * (ip c) x * (ip c) y - S.G2 c c x y = 2 * (S.g y) x - (ip c) y * (S.g c) x - (ip c) x * (S.g c) y + 2 * (ip c) y * (ip c) x - S.G2 c c y x
  · simp only [G2]; rw [S.TT c c x y, S.g_comm x y]; /-> ⊢ 2 * (S.g y) x - (ip c) x * (S.g c) y - (ip c) y * (S.g c) x + 2 * (ip c) x * (ip c) y - ((S.B ((S.T c) c)) ((S.T y) x) + ((ip c) x * (S.g c) y - (ip c) y * (S.g c) x) - (ip c) x * (S.g c) y) = … - ((S.B ((S.T c) c)) ((S.T y) x) - (ip c) y * (S.g c) x) -/ ring
  --> z : F3
  --> ⊢ 0 ≤ 2 * (S.g z) z - (ip c) z * (S.g c) z - (ip c) z * (S.g c) z + 2 * (ip c) z * (ip c) z - S.G2 c c z z ∧ 2 * (S.g z) z - (ip c) z * (S.g c) z - (ip c) z * (S.g c) z + 2 * (ip c) z * (ip c) z - S.G2 c c z z ≤ 2 * (2 - (S.g c) c) * (ip z) z
  have ex : ∀ σ, S.B (S.e σ c c) (S.e σ z z) = S.gs σ z z + ip c z * S.gs σ c z - S.B (S.e σ c z) (S.e σ c z) := fun σ => by
    --> σ : Bool
    --> ⊢ (S.B (((S.e σ) c) c)) (((S.e σ) z) z) = ((S.gs σ) z) z + (ip c) z * ((S.gs σ) c) z - (S.B (((S.e σ) c) z)) (((S.e σ) c) z)
    have := congrArg (S.B S.ψ) (S.exch σ z z c c _ S.hψ)
    --> this : (S.B S.ψ) ((((S.E σ) z) z) ((((S.E σ) c) c) S.ψ) - (ip z) c • (((S.E σ) z) c) S.ψ) = (S.B S.ψ) (-((((S.E σ) z) c) ((((S.E σ) c) z) S.ψ) - (ip c) c • (((S.E σ) z) z) S.ψ))
    simp only [map_sub, map_neg, map_smul, e_eq] at this; simp only [← S.adj, e_eq, gs_eq, hc, smul_eq_mul, ip_comm z c, S.gs_comm σ z c] at this
    --> this : (S.B (((S.e σ) z) z)) (((S.e σ) c) c) - (ip c) z * ((S.gs σ) c) z = -((S.B (((S.e σ) c) z)) (((S.e σ) c) z) - 1 * ((S.gs σ) z) z)
    rw [S.ps.symm]; /-> ⊢ (S.B (((S.e σ) z) z)) (((S.e σ) c) c) = … -/ linarith
  have p := fun σ => S.ps.pos (S.e σ c z - ip c z • S.ψ)
  --> p : ∀ (σ : Bool), 0 ≤ (S.B (((S.e σ) c) z - (ip c) z • S.ψ)) (((S.e σ) c) z - (ip c) z • S.ψ)
  simp only [map_sub, map_smul, LinearMap.sub_apply, LinearMap.smul_apply, smul_eq_mul, gs_eq, gs_eq', S.one] at p
  --> p : ∀ (σ : Bool), 0 ≤ (S.B (((S.e σ) c) z)) (((S.e σ) c) z) - (ip c) z * ((S.gs σ) c) z - (ip c) z * (((S.gs σ) c) z - (ip c) z * 1)
  obtain ⟨a1, a2, a3⟩ := S.hole true hc z; obtain ⟨b1, b2, b3⟩ := S.hole false hc z
  --> a1 : (S.B (((S.e true) c) z)) (((S.e true) c) z) - 2 * (ip c) z * ((S.gs true) c) z + (ip c) z ^ 2 ≤ (ip z) z * (1 - ((S.gs true) c) c)
  --> a2 : 0 ≤ ((S.gs !true) z) z - (S.B (((S.e true) c) c)) (((S.e !true) z) z)
  --> a3 : ((S.gs !true) z) z - (S.B (((S.e true) c) c)) (((S.e !true) z) z) ≤ (ip z) z * (1 - ((S.gs true) c) c)
  --> b1 : (S.B (((S.e false) c) z)) (((S.e false) c) z) - 2 * (ip c) z * ((S.gs false) c) z + (ip c) z ^ 2 ≤ (ip z) z * (1 - ((S.gs false) c) c)
  --> b2 : 0 ≤ ((S.gs !false) z) z - (S.B (((S.e false) c) c)) (((S.e !false) z) z)
  --> b3 : ((S.gs !false) z) z - (S.B (((S.e false) c) c)) (((S.e !false) z) z) ≤ (ip z) z * (1 - ((S.gs false) c) c)
  simp only [Bool.not_true, Bool.not_false] at a2 a3 b2 b3
  --> a2 : 0 ≤ ((S.gs false) z) z - (S.B (((S.e true) c) c)) (((S.e false) z) z)
  --> a3 : ((S.gs false) z) z - (S.B (((S.e true) c) c)) (((S.e false) z) z) ≤ (ip z) z * (1 - ((S.gs true) c) c)
  --> b2 : 0 ≤ ((S.gs true) z) z - (S.B (((S.e false) c) c)) (((S.e true) z) z)
  --> b3 : ((S.gs true) z) z - (S.B (((S.e false) c) c)) (((S.e true) z) z) ≤ (ip z) z * (1 - ((S.gs false) c) c)
  simp only [G2, T_eq, g_eq, map_add, LinearMap.add_apply, ex]
  constructor <;> linarith [p true, p false]
lemma exchb {c} (hc : ip c c = 1) {n P A} (hP : psd n P) (hA : psd n fun i j => P i j - A i j) (e : ℕ → F3) :
    tr2 n (fun i j => S.G2 (e i) c c (e j) + S.g (e i) (e j) - 2 * ip c (e i) * S.g c (e j) - 2 * ip c (e j) * S.g c (e i) + 4 * ip c (e i) * ip c (e j)) A ≤ 2 * (2 - S.g c c) * tr2 n (fun i j => ip (e i) (e j)) P := by
  refine sandwich (fun x y => S.G2 x c c y + S.g x y - 2 * ip c x * S.g c y - 2 * ip c y * S.g c x + 4 * ip c x * ip c y) (fun x y => ?_) (by intros; simp [G2]; ring) (by intros; simp [G2]; ring) (by linarith [S.g_le c]) (fun z => ?_) hP hA e
  --> x y : F3
  --> ⊢ S.G2 x c c y + (S.g x) y - 2 * (ip c) x * (S.g c) y - 2 * (ip c) y * (S.g c) x + 4 * (ip c) x * (ip c) y = S.G2 y c c x + (S.g y) x - 2 * (ip c) y * (S.g c) x - 2 * (ip c) x * (S.g c) y + 4 * (ip c) y * (ip c) x
  · simp only [G2]; rw [S.ps.symm, S.g_comm x y]; /-> ⊢ (S.B ((S.T c) y)) ((S.T c) x) - (ip c) c * (S.g y) x + (S.g y) x - 2 * (ip c) x * (S.g c) y - 2 * (ip c) y * (S.g c) x + 4 * (ip c) x * (ip c) y = (S.B ((S.T c) y)) ((S.T c) x) - (ip c) c * (S.g y) x + (S.g y) x - 2 * (ip c) y * (S.g c) x - 2 * (ip c) x * (S.g c) y + 4 * (ip c) y * (ip c) x -/ ring
  --> z : F3
  --> ⊢ 0 ≤ S.G2 z c c z + (S.g z) z - 2 * (ip c) z * (S.g c) z - 2 * (ip c) z * (S.g c) z + 4 * (ip c) z * (ip c) z ∧ S.G2 z c c z + (S.g z) z - 2 * (ip c) z * (S.g c) z - 2 * (ip c) z * (S.g c) z + 4 * (ip c) z * (ip c) z ≤ 2 * (2 - (S.g c) c) * (ip z) z
  have p := S.ps.pos (S.e true c z + S.e false c z - (2 * ip c z) • S.ψ); have q := S.ps.pos (S.e true c z - S.e false c z)
  --> p : 0 ≤ (S.B (((S.e true) c) z + ((S.e false) c) z - (2 * (ip c) z) • S.ψ)) (((S.e true) c) z + ((S.e false) c) z - (2 * (ip c) z) • S.ψ)
  --> q : 0 ≤ (S.B (((S.e true) c) z - ((S.e false) c) z)) (((S.e true) c) z - ((S.e false) c) z)
  simp only [G2, T_eq, g_eq, hc, map_add, LinearMap.add_apply, map_sub, map_smul, LinearMap.sub_apply, LinearMap.smul_apply, smul_eq_mul, gs_eq, gs_eq', S.one] at p q ⊢
  --> p : 0 ≤ (S.B (((S.e true) c) z)) (((S.e true) c) z) + (S.B (((S.e false) c) z)) (((S.e true) c) z) - 2 * (ip c) z * ((S.gs true) c) z + ((S.B (((S.e true) c) z)) (((S.e false) c) z) + (S.B (((S.e false) c) z)) (((S.e false) c) z) - 2 * (ip c) z * ((S.gs false) c) z) - 2 * (ip c) z * (((S.gs true) c) z + ((S.gs false) c) z - 2 * (ip c) z * 1)
  --> q : 0 ≤ (S.B (((S.e true) c) z)) (((S.e true) c) z) - (S.B (((S.e false) c) z)) (((S.e true) c) z) - ((S.B (((S.e true) c) z)) (((S.e false) c) z) - (S.B (((S.e false) c) z)) (((S.e false) c) z))
  --> ⊢ (long)
  constructor <;> linarith [(S.hole true hc z).1, (S.hole false hc z).1]
def om (j : ℕ) : ℝ := if j = 0 then 0 else 1
lemma cs_sum {ι} (s : Finset ι) (o w : ι → ℝ) (ho : ∀ i, 0 ≤ o i) (hw : ∀ i ∈ s, 0 < w i) (x : ι → W) :
    S.B (∑ i ∈ s, o i • x i) (∑ i ∈ s, o i • x i) ≤ (∑ i ∈ s, o i * w i) * ∑ i ∈ s, o i * S.B (x i) (x i) / w i := by
  obtain ⟨E, _, _, _, f, hf⟩ := S.ps.hilbert; simp only [hf, real_inner_self_eq_norm_sq]; rw [map_sum]; grw [norm_sum_le]
  --> E : Type;  w✝² : NormedAddCommGroup E;  w✝¹ : InnerProductSpace ℝ E;  w✝ : CompleteSpace E
  --> f : W →ₗ[ℝ] E;  hf : ∀ (x y : W), (S.B x) y = inner ℝ (f x) (f y)
  --> ⊢ (∑ i ∈ s, ‖f (o i • x i)‖) ^ 2 ≤ (∑ i ∈ s, o i * w i) * ∑ x_1 ∈ s, o x_1 * ‖f (x x_1)‖ ^ 2 / w x_1
  refine sum_sq_le_sum_mul_sum_of_sq_eq_mul s (fun i hi => mul_nonneg (ho i) (hw i hi).le) (fun i hi => by have := ho i; have := hw i hi; positivity) fun i hi => ?_
  --> i : ι;  hi : i ∈ s  ⊢ ‖f (o i • x i)‖ ^ 2 = o i * w i * (o i * ‖f (x i)‖ ^ 2 / w i)
  have := hw i hi; rw [map_smul, norm_smul, norm_of_nonneg (ho i)]; /-> this : 0 < w i  ⊢ (o i * ‖f (x i)‖) ^ 2 = o i * w i * (o i * ‖f (x i)‖ ^ 2 / w i) -/ field_simp
def Yb (n : ℕ) (m q : ℕ → F3) (w : ℕ → ℝ) : ℝ :=
  ∑ j ∈ range n, (∑ k ∈ range n, (1 + om j * om k) * ip (m j) (m k) * S.g (q j) (q k) +
    ((∑ k ∈ range n, (1 + om k) * w k) * (1 + om j) * ip (q j) (q j) / w j * S.g (m j) (m j) - ∑ k ∈ range n, (1 + om j * om k) * ip (q j) (q k) * S.g (m j) (m k)))
lemma sterm (n : ℕ) (m q : ℕ → F3) (hc : ip (q 0) (q 0) = 1) (w : ℕ → ℝ) (hw : ∀ j < n, 0 < w j) (a b : F3) {x y : ℝ} (hx : 0 < x) (hy : 0 < y) :
    -(x * S.g (a - b) (a - b)) - y * (ip b b * (2 - S.g (q 0) (q 0)) + 2 * ip (q 0) b * S.g (q 0) b - 2 * ip (q 0) b ^ 2) - (1 / x + 1 / y) * S.Yb n m q w
      - 2 * ∑ j ∈ range n, om j * ip (q 0) (m j) * S.g a (q j) ≤ 2 * ∑ j ∈ range n, S.G2 a (q 0) (m j) (q j) := by
  obtain ⟨Y, hY⟩ : ∃ Y : Bool → W, ∀ σ, Y σ = ∑ j ∈ range n, (S.e (!σ) (m j) (q j) + om j • S.e σ (m j) (q j)) := ⟨_, fun _ => rfl⟩
  obtain ⟨Z, hZ⟩ : ∃ Z : Bool → W, ∀ σ, Z σ = ∑ j ∈ range n, (S.e (!σ) (q j) (m j) + om j • S.e σ (q j) (m j)) := ⟨_, fun _ => rfl⟩
  have o0 : ∀ j, 0 ≤ om j := fun j => by unfold om; /-> j : ℕ  ⊢ 0 ≤ if j = 0 then 0 else 1 -/ positivity
  have e1 : ∑ j ∈ range n, S.G2 a (q 0) (m j) (q j) + ∑ j ∈ range n, om j * ip (q 0) (m j) * S.g a (q j) = S.B (S.e true (q 0) a) (Y true) + S.B (S.e false (q 0) a) (Y false) := by
    simp only [hY, map_sum, ← sum_add_distrib]; refine scongr fun j => ?_
    --> j : ℕ
    --> ⊢ S.G2 a (q 0) (m j) (q j) + … = (S.B (((S.e true) (q 0)) a)) (((S.e !true) (m j)) (q j) + om j • ((S.e true) (m j)) (q j)) + (S.B (((S.e false) (q 0)) a)) (((S.e !false) (m j)) (q j) + om j • ((S.e false) (m j)) (q j))
    by_cases h : j = 0 <;> simp [om, h, G2, T_eq, g_eq, same3] <;> ring
  have e2 : S.B (Y true) (Y true) + S.B (Y false) (Y false) + ∑ j ∈ range n, ∑ k ∈ range n, (1 + om j * om k) * ip (q j) (q k) * S.g (m j) (m k) =
      S.B (Z true) (Z true) + S.B (Z false) (Z false) + ∑ j ∈ range n, ∑ k ∈ range n, (1 + om j * om k) * ip (m j) (m k) * S.g (q j) (q k) := by
    simp only [hY, hZ, map_sum S.B, LinearMap.sum_apply]; simp only [map_sum, ← sum_add_distrib]; refine scongr fun j => scongr fun k => ?_
    --> j k : ℕ  ⊢ (long)
    simp [S.ee _ _ (q j) (m j) (m k) (q k), g_eq]; ring
  have e3 : ∀ σ, S.B (Z σ) (Z σ) ≤ ∑ j ∈ range n, (∑ k ∈ range n, (1 + om k) * w k) * ((ip (q j) (q j) * S.gs (!σ) (m j) (m j) + om j * (ip (q j) (q j) * S.gs σ (m j) (m j))) / w j) := fun σ => by
    --> σ : Bool
    --> ⊢ (S.B (Z σ)) (Z σ) ≤ ∑ j ∈ range n, (∑ k ∈ range n, (1 + om k) * w k) * (((ip (q j)) (q j) * ((S.gs !σ) (m j)) (m j) + om j * ((ip (q j)) (q j) * ((S.gs σ) (m j)) (m j))) / w j)
    have := S.cs_sum (range n ×ˢ univ) (fun p => cond p.2 1 (om p.1)) (fun p => w p.1) (by rintro ⟨j, _ | _⟩ <;> simp [o0]) (fun p hp => hw _ (by simpa using hp)) fun p => S.e (cond p.2 (!σ) σ) (q p.1) (m p.1)
    simp only [sum_product, Fintype.sum_bool, cond_true, cond_false, one_smul, ← hZ, ← add_mul, ← add_div] at this
    --> this : (S.B (Z σ)) (Z σ) ≤ (∑ x ∈ range n, (1 + om x) * w x) * ∑ x ∈ range n, (1 * (S.B (((S.e !σ) (q x)) (m x))) (((S.e !σ) (q x)) (m x)) + om x * (S.B (((S.e σ) (q x)) (m x))) (((S.e σ) (q x)) (m x))) / w x
    rw [mul_sum] at this; refine this.trans (rle fun j hj => ?_)
    --> this : (S.B (Z σ)) (Z σ) ≤ ∑ i ∈ range n, (∑ x ∈ range n, (1 + om x) * w x) * ((1 * (S.B (((S.e !σ) (q i)) (m i))) (((S.e !σ) (q i)) (m i)) + om i * (S.B (((S.e σ) (q i)) (m i))) (((S.e σ) (q i)) (m i))) / w i)
    --> j : ℕ;  hj : j < n
    --> ⊢ (∑ x ∈ range n, (1 + om x) * w x) * ((1 * (S.B (((S.e !σ) (q j)) (m j))) (((S.e !σ) (q j)) (m j)) + om j * (S.B (((S.e σ) (q j)) (m j))) (((S.e σ) (q j)) (m j))) / w j) ≤ …
    have := hw j hj; have := o0 j
    --> this✝ : 0 < w j;  this : 0 ≤ om j
    refine mul_le_mul_of_nonneg_left ?_ (sum_nonneg fun k hk => mul_nonneg (by linarith [o0 k]) (hw k (mem_range.1 hk)).le)
    --> ⊢ … / w j ≤ … / w j
    rw [one_mul]; /-> ⊢ ((S.B (((S.e !σ) (q j)) (m j))) (((S.e !σ) (q j)) (m j)) + om j * (S.B (((S.e σ) (q j)) (m j))) (((S.e σ) (q j)) (m j))) / w j ≤ ((ip (q j)) (q j) * ((S.gs !σ) (m j)) (m j) + om j * ((ip (q j)) (q j) * ((S.gs σ) (m j)) (m j))) / w j -/ gcongr <;> exact S.bud _ _ _
  have e4 : S.B (Y true) (Y true) + S.B (Y false) (Y false) ≤ S.Yb n m q w := by
    have := add_le_add (e3 true) (e3 false)
    --> this : (S.B (Z true)) (Z true) + (S.B (Z false)) (Z false) ≤ ∑ j ∈ range n, (∑ k ∈ range n, (1 + om k) * w k) * (((ip (q j)) (q j) * ((S.gs !true) (m j)) (m j) + om j * ((ip (q j)) (q j) * ((S.gs true) (m j)) (m j))) / w j) + ∑ j ∈ range n, (∑ k ∈ range n, (1 + om k) * w k) * (((ip (q j)) (q j) * ((S.gs !false) (m j)) (m j) + om j * ((ip (q j)) (q j) * ((S.gs false) (m j)) (m j))) / w j)
    rw [← sum_add_distrib] at this
    --> this : … ≤ ∑ x ∈ range n, ((∑ k ∈ range n, (1 + om k) * w k) * (((ip (q x)) (q x) * ((S.gs !true) (m x)) (m x) + om x * ((ip (q x)) (q x) * ((S.gs true) (m x)) (m x))) / w x) + (∑ k ∈ range n, (1 + om k) * w k) * (((ip (q x)) (q x) * ((S.gs !false) (m x)) (m x) + om x * ((ip (q x)) (q x) * ((S.gs false) (m x)) (m x))) / w x))
    have := this.trans_eq (scongr (g := fun j => (∑ k ∈ range n, (1 + om k) * w k) * (1 + om j) * ip (q j) (q j) / w j * S.g (m j) (m j)) fun j => by simp [g_eq]; /-> j : ℕ  ⊢ (long) -/ ring)
    --> this : … ≤ ∑ x ∈ range n, (∑ k ∈ range n, (1 + om k) * w k) * (1 + om x) * (ip (q x)) (q x) / w x * (S.g (m x)) (m x)
    rw [Yb, sum_add_distrib, sum_sub_distrib]; /-> ⊢ … ≤ ∑ x ∈ range n, ∑ k ∈ range n, (1 + om x * om k) * (ip (m x)) (m k) * (S.g (q x)) (q k) + (∑ x ∈ range n, (∑ k ∈ range n, (1 + om k) * w k) * (1 + om x) * (ip (q x)) (q x) / w x * (S.g (m x)) (m x) - ∑ x ∈ range n, ∑ k ∈ range n, (1 + om x * om k) * (ip (q x)) (q k) * (S.g (m x)) (m k)) -/ linarith
  have e5 : ∀ σ, -(x * S.gs σ (a - b) (a - b)) - y * (ip b b * (1 - S.gs σ (q 0) (q 0)) + 2 * ip (q 0) b * S.gs σ (q 0) b - ip (q 0) b ^ 2) - (1 / x + 1 / y) * S.B (Y σ) (Y σ) ≤ 2 * S.B (S.e σ (q 0) a) (Y σ) := fun σ => by
    --> σ : Bool
    --> ⊢ -(x * ((S.gs σ) (a - b)) (a - b)) - y * ((ip b) b * (1 - ((S.gs σ) (q 0)) (q 0)) + 2 * (ip (q 0)) b * ((S.gs σ) (q 0)) b - (ip (q 0)) b ^ 2) - (1 / x + 1 / y) * (S.B (Y σ)) (Y σ) ≤ 2 * (S.B (((S.e σ) (q 0)) a)) (Y σ)
    have h1 := S.ps.two (S.e σ (q 0) (a - b)) (Y σ) hx; have h2 := S.ps.two (S.e σ (q 0) b) (Y σ) hy
    --> h1 : -(x * (S.B (((S.e σ) (q 0)) (a - b))) (((S.e σ) (q 0)) (a - b)) + (S.B (Y σ)) (Y σ) / x) ≤ 2 * (S.B (((S.e σ) (q 0)) (a - b))) (Y σ)
    --> h2 : -(y * (S.B (((S.e σ) (q 0)) b)) (((S.e σ) (q 0)) b) + (S.B (Y σ)) (Y σ) / y) ≤ 2 * (S.B (((S.e σ) (q 0)) b)) (Y σ)
    have h3 := mul_le_mul_of_nonneg_left (S.bud σ (q 0) (a - b)) hx.le; have h4 := mul_le_mul_of_nonneg_left (S.hole σ hc b).1 hy.le
    --> h3 : x * (S.B (((S.e σ) (q 0)) (a - b))) (((S.e σ) (q 0)) (a - b)) ≤ x * ((ip (q 0)) (q 0) * ((S.gs σ) (a - b)) (a - b))
    --> h4 : y * ((S.B (((S.e σ) (q 0)) b)) (((S.e σ) (q 0)) b) - 2 * (ip (q 0)) b * ((S.gs σ) (q 0)) b + (ip (q 0)) b ^ 2) ≤ y * ((ip b) b * (1 - ((S.gs σ) (q 0)) (q 0)))
    have h5 : S.B (S.e σ (q 0) (a - b)) (Y σ) = S.B (S.e σ (q 0) a) (Y σ) - S.B (S.e σ (q 0) b) (Y σ) := by simp
    rw [hc] at h3; simp only [div_eq_mul_inv] at h1 h2 ⊢; /-> h3 : x * (S.B (((S.e σ) (q 0)) (a - b))) (((S.e σ) (q 0)) (a - b)) ≤ x * (1 * ((S.gs σ) (a - b)) (a - b));  h1 : -(… + (S.B (Y σ)) (Y σ) * x⁻¹) ≤ …;  h2 : -(… + (S.B (Y σ)) (Y σ) * y⁻¹) ≤ 2 * (S.B (((S.e σ) (q 0)) b)) (Y σ)  ⊢ … - (1 * x⁻¹ + 1 * y⁻¹) * (S.B (Y σ)) (Y σ) ≤ 2 * (S.B (((S.e σ) (q 0)) a)) (Y σ) -/ linarith
  have := mul_le_mul_of_nonneg_left e4 (by positivity : 0 ≤ 1 / x + 1 / y)
  --> this : (1 / x + 1 / y) * ((S.B (Y true)) (Y true) + (S.B (Y false)) (Y false)) ≤ (1 / x + 1 / y) * S.Yb n m q w
  rw [g_eq, g_eq, g_eq]; /-> ⊢ -(x * (((S.gs true) (a - b)) (a - b) + ((S.gs false) (a - b)) (a - b))) - y * ((ip b) b * (2 - (((S.gs true) (q 0)) (q 0) + ((S.gs false) (q 0)) (q 0))) + 2 * (ip (q 0)) b * (((S.gs true) (q 0)) b + ((S.gs false) (q 0)) b) - 2 * (ip (q 0)) b ^ 2) - (1 / x + 1 / y) * S.Yb n m q w - … ≤ … -/ linarith [e5 true, e5 false]
def dg (x : ℕ → ℝ) (i j : ℕ) : ℝ := if i = j then x i else 0
lemma tr2_dg (n g x) : tr2 n g (dg x) = ∑ i ∈ range n, x i * g i i := rcongr fun i hi => by simp [dg, hi]
lemma rpa (M : ℕ) (u v : ℕ → F3) (ζ : ℕ → ℝ) (C Ct N : ℕ → ℕ → ℝ)
    (h1 : psd (M + M) (blk2 M (dg fun m => (1 + ζ m) / 4) (fun n m => -2 * C n m) fun n m => dg (fun m => (1 - ζ m) / 4) n m - 2 * N n m))
    (h2 : psd (M + M) (blk2 M (dg fun m => (1 + ζ m) / 4) (fun n m => -2 * Ct n m) (dg fun m => (1 - ζ m) / 4))) :
    tr2 M (fun n m => 2 * (ip (u m) (v n) * S.g (u n) (v m) + ip (u n) (u m) * S.g (v n) (v m) - ip (u n) (v m) * S.g (u m) (v n) - ip (v n) (v m) * S.g (u n) (u m))) (fun n m => C n m + Ct n m)
      - ∑ m ∈ range M, (ip (v m) (v m) * S.g (u m) (u m) + ip (u m) (u m) * S.g (v m) (v m) + 2 * ζ m * ip (u m) (v m) * S.g (u m) (v m))
      ≤ -(2 * tr2 M (fun n m => S.B (S.T (u n) (v n) - S.T (v n) (u n)) (S.T (u m) (v m) - S.T (v m) (u m))) N) := by
  obtain ⟨x, hx⟩ : ∃ x : ℝ → ℕ → W, ∀ s m, x s m = S.e true (u m) (v m) + S.e true (v m) (u m) + s • (S.e false (u m) (v m) + S.e false (v m) (u m)) := ⟨_, fun _ _ => rfl⟩
  obtain ⟨p, hp⟩ : ∃ p : ℝ → ℕ → W, ∀ s m, p s m = S.e true (u m) (v m) - S.e true (v m) (u m) + s • (S.e false (u m) (v m) - S.e false (v m) (u m)) := ⟨_, fun _ _ => rfl⟩
  have e0 : ∀ m, S.T (u m) (v m) - S.T (v m) (u m) = p 1 m := fun m => by simp only [hp, T_eq]; /-> m : ℕ  ⊢ ((S.e true) (u m)) (v m) + ((S.e false) (u m)) (v m) - (((S.e true) (v m)) (u m) + ((S.e false) (v m)) (u m)) = ((S.e true) (u m)) (v m) - ((S.e true) (v m)) (u m) + 1 • (((S.e false) (u m)) (v m) - ((S.e false) (v m)) (u m)) -/ module
  have e1 : ∀ s : ℝ, s = 1 ∨ s = -1 → ∀ n m, S.B (x s n) (p s m) = ip (u m) (v n) * S.g (u n) (v m) + ip (u n) (u m) * S.g (v n) (v m) - ip (u n) (v m) * S.g (u m) (v n) - ip (v n) (v m) * S.g (u n) (u m) := fun s hs n m => by
    --> s : ℝ;  hs : s = 1 ∨ s = -1;  n m : ℕ  ⊢ (S.B (x s n)) (p s m) = … - …
    simp [hx, hp, S.ee _ _ (v n) (u n) (u m) (v m), S.ee _ _ (u n) (v n) (u m) (v m), g_eq, ip_comm (u m) (v n), S.gs_comm _ (u m) (v n)]
    rcases hs with rfl | rfl <;> ring
  have a1 := S.ps.blk h1 (x 1) (p 1); have a2 := S.ps.blk h2 (x (-1)) (p (-1))
  --> a1 : 0 ≤ (tr2 M (fun i j => (S.B (x 1 i)) (x 1 j)) (dg fun m => (1 + ζ m) / 4) + tr2 M (fun i j => (S.B (x 1 i)) (p 1 j)) fun n m => -2 * C n m) + tr2 M (fun i j => (S.B (p 1 i)) (p 1 j)) fun n m => dg (fun m => (1 - ζ m) / 4) n m - 2 * N n m
  --> a2 : 0 ≤ (tr2 M (fun i j => (S.B (x (-1) i)) (x (-1) j)) (dg fun m => (1 + ζ m) / 4) + tr2 M (fun i j => (S.B (x (-1) i)) (p (-1) j)) fun n m => -2 * Ct n m) + tr2 M (fun i j => (S.B (p (-1) i)) (p (-1) j)) (dg fun m => (1 - ζ m) / 4)
  simp only [e1 1 (.inl rfl), e1 (-1) (.inr rfl), tr2_sub, tr2_mul, tr2_dg] at a1 a2
  --> a1 : 0 ≤ ∑ i ∈ range M, (1 + ζ i) / 4 * (S.B (x 1 i)) (x 1 i) + -2 * tr2 M (fun i j => (ip (u j)) (v i) * (S.g (u i)) (v j) + (ip (u i)) (u j) * (S.g (v i)) (v j) - (ip (u i)) (v j) * (S.g (u j)) (v i) - (ip (v i)) (v j) * (S.g (u i)) (u j)) C + (∑ i ∈ range M, (1 - ζ i) / 4 * (S.B (p 1 i)) (p 1 i) - 2 * tr2 M (fun i j => (S.B (p 1 i)) (p 1 j)) N)
  --> a2 : 0 ≤ ∑ i ∈ range M, (1 + ζ i) / 4 * (S.B (x (-1) i)) (x (-1) i) + -2 * tr2 M (fun i j => (ip (u j)) (v i) * (S.g (u i)) (v j) + (ip (u i)) (u j) * (S.g (v i)) (v j) - (ip (u i)) (v j) * (S.g (u j)) (v i) - (ip (v i)) (v j) * (S.g (u i)) (u j)) Ct + ∑ i ∈ range M, (1 - ζ i) / 4 * (S.B (p (-1) i)) (p (-1) i)
  have a3 : ∑ m ∈ range M, ((1 + ζ m) / 4 * S.B (x 1 m) (x 1 m) + (1 - ζ m) / 4 * S.B (p 1 m) (p 1 m) + (1 + ζ m) / 4 * S.B (x (-1) m) (x (-1) m) + (1 - ζ m) / 4 * S.B (p (-1) m) (p (-1) m)) ≤
      ∑ m ∈ range M, (ip (v m) (v m) * S.g (u m) (u m) + ip (u m) (u m) * S.g (v m) (v m) + 2 * ζ m * ip (u m) (v m) * S.g (u m) (v m)) := rle fun m _ => by
    --> m : ℕ;  x✝ : m < M
    --> ⊢ (1 + ζ m) / 4 * (S.B (x 1 m)) (x 1 m) + (1 - ζ m) / 4 * (S.B (p 1 m)) (p 1 m) + (1 + ζ m) / 4 * (S.B (x (-1) m)) (x (-1) m) + (1 - ζ m) / 4 * (S.B (p (-1) m)) (p (-1) m) ≤ … + …
    simp only [hx, hp, map_add, map_sub, map_smul, LinearMap.add_apply, LinearMap.sub_apply, LinearMap.smul_apply, smul_eq_mul, S.ee _ _ (v m) (u m) (u m) (v m),
      S.ps.symm (S.e _ (u m) (v m)) (S.e _ (v m) (u m)), same3, if_true, g_eq, ip_comm (v m) (u m)]
    linarith [S.bud true (v m) (u m), S.bud false (v m) (u m)]
  rw [sum_add_distrib, sum_add_distrib, sum_add_distrib] at a3
  --> a3 : ∑ x_1 ∈ range M, (1 + ζ x_1) / 4 * (S.B (x 1 x_1)) (x 1 x_1) + ∑ x ∈ range M, (1 - ζ x) / 4 * (S.B (p 1 x)) (p 1 x) + ∑ x_1 ∈ range M, (1 + ζ x_1) / 4 * (S.B (x (-1) x_1)) (x (-1) x_1) + ∑ x ∈ range M, (1 - ζ x) / 4 * (S.B (p (-1) x)) (p (-1) x) ≤ …
  have : ∀ g X : ℕ → ℕ → ℝ, tr2 M (fun n m => 2 * g n m) X = 2 * tr2 M g X := fun g X => by simp only [tr2, mul_sum, mul_left_comm (2:ℝ)]
  simp only [e0, this, tr2_add]; /-> ⊢ 2 * (tr2 M (fun n m => … - …) C + tr2 M (fun n m => (ip (u m)) (v n) * (S.g (u n)) (v m) + (ip (u n)) (u m) * (S.g (v n)) (v m) - (ip (u n)) (v m) * (S.g (u m)) (v n) - (ip (v n)) (v m) * (S.g (u n)) (u m)) Ct) - … ≤ -(2 * tr2 M (fun n m => (S.B (p 1 n)) (p 1 m)) N) -/ linarith
end Fer
end
section
section NBody
open Function
abbrev Cf := Fin 46 → Space
abbrev DN := DecS Cf
def sp (i : Fin 46) : Bool := decide (i.val < 23)
def EE (σ : Bool) : F3 →ₗ[ℝ] F3 →ₗ[ℝ] DN →ₗ[ℝ] DN := ∑ i with sp i = σ, KK i
lemma EE_ap (σ a b x) : EE σ a b x = ∑ i with sp i = σ, KK i a b x := by simp only [EE, LinearMap.sum_apply]
attribute [irreducible] EE
lemma EE_two (σ τ a b c d x) : EE σ a b (EE τ c d x) - (if σ = τ then ip b c else 0) • EE σ a d x = ∑ i with sp i = σ, ∑ j with sp j = τ, if i = j then 0 else KK i a b (KK j c d x) := by
  rw [EE_ap σ, EE_ap σ, EE_ap τ, smul_sum, ← sum_sub_distrib]; refine sum_congr rfl fun i hi => ?_
  --> i : Fin 46;  hi : i ∈ {i | sp i = σ}
  --> ⊢ (((KK i) a) b) (∑ i with sp i = τ, (((KK i) c) d) x) - (if σ = τ then (ip b) c else 0) • (((KK i) a) d) x = …
  rw [map_sum, scongr (g := fun j => (if i = j then 0 else KK i a b (KK j c d x)) + if i = j then KK i a b (KK j c d x) else 0) fun j => by split_ifs <;> simp only [add_zero, zero_add], sum_add_distrib, sum_ite_eq, KK_comp]
  --> ⊢ ((∑ x_1 with sp x_1 = τ, if i = x_1 then 0 else (((KK i) a) b) ((((KK x_1) c) d) x)) + if i ∈ {i | sp i = τ} then (ip b) c • (((KK i) a) d) x else 0) - … = …
  simp only [mem_filter, mem_univ, true_and] at hi ⊢; /-> hi : sp i = σ  ⊢ (… + if sp i = τ then (ip b) c • (((KK i) a) d) x else 0) - … = ∑ x_1 with sp x_1 = τ, if i = x_1 then 0 else (((KK i) a) b) ((((KK x_1) c) d) x) -/ rw [hi, ite_smul, zero_smul, add_sub_cancel_right]
def PW : Submodule ℝ DN where
  carrier := {φ | ∀ i j, i ≠ j → sp i = sp j → ∀ x, φ.1 (x ∘ Equiv.swap i j) = -φ.1 x}
  add_mem' ha hb i j h1 h2 x := by simp [ha i j h1 h2, hb i j h1 h2, add_comm]
  zero_mem' := by simp
  smul_mem' c a ha i j h1 h2 x := by simp [ha i j h1 h2]
lemma sp_swap {i j : Fin 46} (h : sp i = sp j) (k) : sp (Equiv.swap i j k) = sp k := Equiv.apply_swap_eq_self h k
lemma exists_unit : ∃ e : F3, ip e e = 1 := by
  have : 0 < ip (H 1 0 0) (H 1 0 0) := by rw [ip_H one_pos one_pos]; simp [GG, G_zero, G0]; /-> ⊢ 0 < ((√(1 + 1))⁻¹ * ((√π)⁻¹ * (√2)⁻¹)) ^ 3 -/ positivity
  exact ⟨(√(ip (H 1 0 0) (H 1 0 0)))⁻¹ • H 1 0 0, by simp; field_simp; /-> ⊢ (ip (H 1 0 0)) (H 1 0 0) = √((ip (H 1 0 0)) (H 1 0 0)) ^ 2 -/ rw [sq_sqrt this.le]⟩
structure St where
  ψ : DN
  sm : ContDiff ℝ (⊤ : ℕ∞) ψ.1
  cs : HasCompactSupport ψ.1
  pa : ψ ∈ PW
  one : ∫ x, ψ.1 x ^ 2 = 1
def St.F (S : St) : Fer DN where
  B := ipN
  E := EE
  P := PW
  ψ := S.ψ
  ps := ipN_ps
  hψ := S.pa
  one := by simpa only [ipN_eq, pow_two] using S.one
  adj σ a b x y := by simp only [EE_ap, map_sum, LinearMap.sum_apply, KK_adj]
  comm σ τ a b c d x := by
    --> ⊢ (((EE σ) a) b) ((((EE τ) c) d) x) - (if σ = τ then (ip b) c else 0) • (((EE σ) a) d) x = (((EE τ) c) d) ((((EE σ) a) b) x) - (if τ = σ then (ip d) a else 0) • (((EE τ) c) b) x
    rw [EE_two, EE_two, sum_comm]; refine scongr fun j => scongr fun i => ?_
    --> j i : Fin 46
    --> ⊢ (if i = j then 0 else (((KK i) a) b) ((((KK j) c) d) x)) = if j = i then 0 else (((KK j) c) d) ((((KK i) a) b) x)
    by_cases h : i = j; rw [if_pos h, if_pos h.symm]; /-> h : ¬i = j -/ rw [if_neg h, if_neg (Ne.symm h), KK_comm h]
  exch σ a b c d x hx := by
    --> ⊢ (((EE σ) a) b) ((((EE σ) c) d) x) - (ip b) c • (((EE σ) a) d) x = -((((EE σ) a) d) ((((EE σ) c) b) x) - (ip d) c • (((EE σ) a) b) x)
    have := EE_two σ σ; simp only [if_true] at this; rw [this, this]; simp only [← sum_neg_distrib]
    --> this : ∀ (a b c d : F3) (x : ↥DN), (((EE σ) a) b) ((((EE σ) c) d) x) - (ip b) c • (((EE σ) a) d) x = ∑ i with sp i = σ, ∑ j with sp j = σ, if i = j then 0 else (((KK i) a) b) ((((KK j) c) d) x)
    --> ⊢ (∑ i with sp i = σ, ∑ j with sp j = σ, if i = j then 0 else (((KK i) a) b) ((((KK j) c) d) x)) = ∑ x_1 with sp x_1 = σ, ∑ x_2 with sp x_2 = σ, -if x_1 = x_2 then 0 else (((KK x_1) a) d) ((((KK x_2) c) b) x)
    refine sum_congr rfl fun i hi => sum_congr rfl fun j hj => ?_
    --> i : Fin 46;  hi : i ∈ {i | sp i = σ};  j : Fin 46;  hj : j ∈ {i | sp i = σ}
    --> ⊢ (if i = j then 0 else (((KK i) a) b) ((((KK j) c) d) x)) = -if i = j then 0 else (((KK i) a) d) ((((KK j) c) b) x)
    split_ifs with h; exact neg_zero.symm; /-> h : ¬i = j  ⊢ (((KK i) a) b) ((((KK j) c) d) x) = -(((KK i) a) d) ((((KK j) c) b) x) -/ exact KK_exch h _ _ _ _ _ (hx i j h ((mem_filter.1 hi).2.trans (mem_filter.1 hj).2.symm))
  mem σ a b φ hφ i j h1 h2 x := by
    --> ⊢ ↑((((EE σ) a) b) φ) (x ∘ ⇑(Equiv.swap i j)) = -↑((((EE σ) a) b) φ) x
    simp only [EE_ap, Submodule.coe_sum, Finset.sum_apply, ← sum_neg_distrib]
    --> ⊢ ∑ c with sp c = σ, ↑((((KK c) a) b) φ) (x ∘ ⇑(Equiv.swap i j)) = ∑ x_1 with sp x_1 = σ, -↑((((KK x_1) a) b) φ) x
    refine sum_equiv (Equiv.swap i j) (by simp [sp_swap h2]) fun k _ => ?_
    --> k : Fin 46;  x✝ : k ∈ {i | sp i = σ}
    --> ⊢ ↑((((KK k) a) b) φ) (x ∘ ⇑(Equiv.swap i j)) = -↑((((KK ((Equiv.swap i j) k)) a) b) φ) x
    simp only [KK_int, ← mul_neg, ← integral_neg, ← hφ i j h1 h2, update_comp_equiv, Equiv.symm_apply_apply, comp_apply]
  pos2 σ a b x := by
    --> ⊢ 0 ≤ (ipN x) ((((EE σ) a) a) ((((EE σ) b) b) x) - (ip a) b • (((EE σ) a) b) x)
    have := EE_two σ σ; simp only [if_true] at this; rw [this]; simp only [map_sum]
    --> this : ∀ (a b c d : F3) (x : ↥DN), (((EE σ) a) b) ((((EE σ) c) d) x) - (ip b) c • (((EE σ) a) d) x = ∑ i with sp i = σ, ∑ j with sp j = σ, if i = j then 0 else (((KK i) a) b) ((((KK j) c) d) x)
    --> ⊢ 0 ≤ ∑ x_1 with sp x_1 = σ, ∑ x_2 with sp x_2 = σ, (ipN x) (if x_1 = x_2 then 0 else (((KK x_1) a) a) ((((KK x_2) b) b) x))
    refine sum_nonneg fun i _ => sum_nonneg fun j _ => ?_
    --> i : Fin 46;  x✝¹ : i ∈ {i | sp i = σ};  j : Fin 46;  x✝ : j ∈ {i | sp i = σ}
    --> ⊢ 0 ≤ (ipN x) (if i = j then 0 else (((KK i) a) a) ((((KK j) b) b) x))
    split_ifs with h; /-> h : i = j  ⊢ 0 ≤ (ipN x) 0 -/ rw [map_zero]
    --> h : ¬i = j  ⊢ 0 ≤ (ipN x) ((((KK i) a) a) ((((KK j) b) b) x))
    obtain ⟨e, he⟩ := exists_unit
    --> e : F3;  he : (ip e) e = 1
    have := ipN_ps.pos (KK i e a (KK j e b x))
    --> this : 0 ≤ (ipN ((((KK i) e) a) ((((KK j) e) b) x))) ((((KK i) e) a) ((((KK j) e) b) x))
    rwa [KK_adj, KK_comp, KK_adj, he, one_smul, ← KK_comm h, KK_comp, he, one_smul] at this
namespace St
variable (S : St)
lemma T_eq (a b) : S.F.T a b = ∑ i, KK i a b S.ψ := by
  rw [Fer.T_eq, ← Fer.e_eq, ← Fer.e_eq, ← sum_fiberwise univ sp, Fintype.sum_bool]; /-> ⊢ (((S.F.E true) a) b) S.F.ψ + (((S.F.E false) a) b) S.F.ψ = ∑ i with sp i = true, (((KK i) a) b) S.ψ + ∑ i with sp i = false, (((KK i) a) b) S.ψ -/ simp only [F, EE_ap]
lemma B_eq : S.F.B = ipN := rfl
lemma g_eq (a b) : S.F.g a b = ∑ i, ipN S.ψ (KK i a b S.ψ) := by rw [← Fer.Tg, T_eq, map_sum]; /-> ⊢ ∑ x, (S.F.B S.F.ψ) ((((KK x) a) b) S.ψ) = ∑ i, (ipN S.ψ) ((((KK i) a) b) S.ψ) -/ rfl
attribute [irreducible] F
def off (f : Fin 46 → Fin 46 → ℝ) : ℝ := ∑ i, ∑ j ∈ univ.erase i, f i j
lemma off_eq (f) : off f = ∑ i, ∑ j, f i j - ∑ i, f i i := by simp only [off, sum_erase_eq_sub (mem_univ _), sum_sub_distrib]
lemma off_swap (f : Fin 46 → Fin 46 → ℝ) : off (fun i j => f j i) = off f := by rw [off_eq, off_eq, sum_comm]
lemma off_le {f g} (h : ∀ i j, i ≠ j → f i j ≤ g i j) : off f ≤ off g := sum_le_sum fun i _ => sum_le_sum fun j hj => h i j (ne_of_mem_erase hj).symm
lemma off_add (f g : Fin 46 → Fin 46 → ℝ) : off (fun i j => f i j + g i j) = off f + off g := by simp only [off, sum_add_distrib]
lemma off_sub (f g : Fin 46 → Fin 46 → ℝ) : off (fun i j => f i j - g i j) = off f - off g := by simp only [off, sum_sub_distrib]
lemma off_mul (c : ℝ) (f : Fin 46 → Fin 46 → ℝ) : off (fun i j => c * f i j) = c * off f := by simp only [off, mul_sum]
lemma off_sum (s : Finset ℕ) (f : ℕ → Fin 46 → Fin 46 → ℝ) : off (fun i j => ∑ k ∈ s, f k i j) = ∑ k ∈ s, off (f k) := (scongr fun _ => sum_comm).trans sum_comm
lemma off_const (c : ℝ) : off (fun _ _ => c) = 2070 * c := by rw [off_eq]; simp; /-> ⊢ 46 * (46 * c) - 46 * c = 2070 * c -/ ring
lemma off_Iio {f : Fin 46 → Fin 46 → ℝ} (h : ∀ i j, f i j = f j i) : ∑ i, ∑ j ∈ Iio i, f i j = off f / 2 := by
  have : ∑ i, ∑ j ∈ Iio i, f i j = ∑ i, ∑ j ∈ Ioi i, f i j := (sum_comm' (by simp)).trans (scongr fun i => scongr fun j => h j i)
  rw [eq_div_iff two_ne_zero, mul_two]; nth_rw 1 [this]; rw [← sum_add_distrib]
  --> ⊢ ∑ x, (∑ j > x, f x j + ∑ j < x, f x j) = off f
  exact scongr fun i => by rw [← sum_disjUnion (disjoint_Ioi_Iio i), Ioi_disjUnion_Iio, compl_singleton]
lemma G2_eq (a c b d) : S.F.G2 a c b d = off fun i j => ipN S.ψ (KK i a c (KK j b d S.ψ)) := by
  rw [off_eq, Fer.G2, g_eq, T_eq, T_eq, B_eq, map_sum ipN, LinearMap.sum_apply]; /-> ⊢ ∑ d_1, (ipN ((((KK d_1) c) a) S.ψ)) (∑ i, (((KK i) b) d) S.ψ) - (ip c) b * ∑ i, (ipN S.ψ) ((((KK i) a) d) S.ψ) = ∑ i, ∑ j, … - ∑ i, (ipN S.ψ) ((((KK i) a) c) ((((KK i) b) d) S.ψ)) -/ simp only [map_sum, KK_adj, KK_comp, map_smul, smul_eq_mul, mul_sum]
def Lift (q : F3 → ℝ) (r : ℝ) : Prop := ∃ F : Fin 46 → Cf → ℝ, (∀ i, Integrable (F i)) ∧ ∑ i, ∫ x, F i x = r ∧
  ∀ i x, Integrable (fun y => F i (update x i y)) ∧ ∫ y, F i (update x i y) = q fun y => S.ψ.1 (update x i y)
variable {S} in
lemma Lift.add {q q' r r'} (h : S.Lift q r) (h' : S.Lift q' r') : S.Lift (fun u => q u + q' u) (r + r') := by
  obtain ⟨F, a, rfl, b⟩ := h; obtain ⟨G, c, rfl, d⟩ := h'
  --> F : Fin 46 → Cf → ℝ;  a : ∀ (i : Fin 46), Integrable (F i) volume
  --> b : ∀ (i : Fin 46) (x : Fin 46 → Space), Integrable (fun y => F i (update x i y)) volume ∧ ∫ (y : Space), F i (update x i y) = q fun y => ↑S.ψ (update x i y)
  --> G : Fin 46 → Cf → ℝ;  c : ∀ (i : Fin 46), Integrable (G i) volume
  --> d : ∀ (i : Fin 46) (x : Fin 46 → Space), Integrable (fun y => G i (update x i y)) volume ∧ ∫ (y : Space), G i (update x i y) = q' fun y => ↑S.ψ (update x i y)
  --> ⊢ S.Lift (fun u => q u + q' u) ((∑ i, ∫ (x : Cf), F i x) + ∑ i, ∫ (x : Cf), G i x)
  exact ⟨fun i x => F i x + G i x, fun i => (a i).add (c i), by simp only [integral_add (a _) (c _), sum_add_distrib], fun i x => ⟨(b i x).1.add (d i x).1, by rw [integral_add (b i x).1 (d i x).1, (b i x).2, (d i x).2]⟩⟩
variable {S} in
lemma Lift.mul {q r} (c : ℝ) (h : S.Lift q r) : S.Lift (fun u => c * q u) (c * r) := by
  obtain ⟨F, a, rfl, b⟩ := h
  --> F : Fin 46 → Cf → ℝ;  a : ∀ (i : Fin 46), Integrable (F i) volume
  --> b : ∀ (i : Fin 46) (x : Fin 46 → Space), Integrable (fun y => F i (update x i y)) volume ∧ ∫ (y : Space), F i (update x i y) = q fun y => ↑S.ψ (update x i y)
  --> ⊢ S.Lift (fun u => c * q u) (c * ∑ i, ∫ (x : Cf), F i x)
  exact ⟨fun i x => c * F i x, fun i => (a i).const_mul c, by simp only [integral_const_mul, mul_sum], fun i x => ⟨(b i x).1.const_mul c, by rw [integral_const_mul, (b i x).2]⟩⟩
variable {S} in
lemma Lift.sub {q q' r r'} (h : S.Lift q r) (h' : S.Lift q' r') : S.Lift (fun u => q u - q' u) (r - r') := by simpa [sub_eq_add_neg] using h.add (h'.mul (-1))
variable {S} in
lemma Lift.sum {q : ℕ → F3 → ℝ} {r : ℕ → ℝ} (n : ℕ) (h : ∀ k, S.Lift (q k) (r k)) : S.Lift (fun u => ∑ k ∈ range n, q k u) (∑ k ∈ range n, r k) := by
  induction n with
  --> ⊢ S.Lift (fun u => ∑ k ∈ range 0, q k u) (∑ k ∈ range 0, r k)
  | zero => simpa using (h 0).mul 0
  --> ih : S.Lift (fun u => ∑ k ∈ range n, q k u) (∑ k ∈ range n, r k)
  --> ⊢ S.Lift (fun u => ∑ k ∈ range (n + 1), q k u) (∑ k ∈ range (n + 1), r k)
  | succ n ih => simpa only [sum_range_succ] using ih.add (h n)
lemma dec_fd (v : Cf) : Dec fun x => fderiv ℝ S.ψ.1 x v := dec_compact ((S.sm.continuous_fderiv (by simp)).clm_apply continuous_const) (S.cs.fderiv_apply ℝ v)
lemma _root_.Q.pd_slice {ψ : Cf → ℝ} (h : Differentiable ℝ ψ) (x i k) : pd k (fun y => ψ (update x i y)) = fun y => fderiv ℝ ψ (update x i y) (Pi.single i (EuclideanSpace.single k 1)) := by
  ext y; have := ((h _).hasFDerivAt.comp y (hasFDerivAt_update (𝕜 := ℝ) x (i := i) y)).fderiv
  --> y : Space
  --> this : fderiv ℝ (ψ ∘ update x i) y = fderiv ℝ ψ (update x i y) ∘SL ContinuousLinearMap.pi (Pi.single i (ContinuousLinearMap.id ℝ Space))
  --> ⊢ pd k (fun y => ψ (update x i y)) y = (fderiv ℝ ψ (update x i y)) (Pi.single i (EuclideanSpace.single k 1))
  rw [pd, ← comp_def ψ, this, ContinuousLinearMap.comp_apply]; refine congrArg _ (funext fun j => ?_)
  --> j : Fin 46
  --> ⊢ (ContinuousLinearMap.pi (Pi.single i (ContinuousLinearMap.id ℝ Space))) (EuclideanSpace.single k 1) j = Pi.single i (EuclideanSpace.single k 1) j
  by_cases h : j = i <;> simp [h]
lemma c1 (x i) : C1 fun y => S.ψ.1 (update x i y) :=
  have d := S.sm.differentiable (by simp)
  ⟨(dd S.ψ).slice x i, d.comp fun y => (hasFDerivAt_update x y).differentiableAt, fun k => by rw [pd_slice d]; /-> ⊢ Dec fun y => (fderiv ℝ (↑S.ψ) (update x i y)) (Pi.single i (EuclideanSpace.single k 1)) -/ exact (S.dec_fd _).slice x i⟩
variable {S} in
lemma Lift.nonneg {q r} (h : S.Lift q r) (hq : ∀ u, C1 u → 0 ≤ q u) : 0 ≤ r := by
  obtain ⟨F, a, rfl, b⟩ := h; /-> F : Fin 46 → Cf → ℝ;  a : ∀ (i : Fin 46), Integrable (F i) volume;  b : ∀ (i : Fin 46) (x : Fin 46 → Space), Integrable (fun y => F i (update x i y)) volume ∧ ∫ (y : Space), F i (update x i y) = q fun y => ↑S.ψ (update x i y)  ⊢ 0 ≤ ∑ i, ∫ (x : Cf), F i x -/ exact sum_nonneg fun i _ => slice_nonneg i (a i) fun x => by rw [(b i x).2]; /-> i : Fin 46;  x✝ : i ∈ univ;  x : Fin 46 → Space  ⊢ 0 ≤ q fun y => ↑S.ψ (update x i y) -/ exact hq _ (S.c1 x i)
lemma kinetic_eq (ψ : Cf → ℝ) (x) : kinetic (fun _ => 1) ψ x = ∑ i, 1 / 2 * ∑ k, fderiv ℝ ψ x (Pi.single i (EuclideanSpace.single k 1)) ^ 2 := by
  simp only [kinetic, mul_sum]; /-> ⊢ ∑ x_1, ∑ x_2, (fderiv ℝ ψ x) (Pi.single x_1 (EuclideanSpace.single x_2 1)) ^ 2 / (2 * 1) = ∑ x_1, ∑ i, 1 / 2 * (fderiv ℝ ψ x) (Pi.single x_1 (EuclideanSpace.single i 1)) ^ 2 -/ exact scongr fun _ => scongr fun _ => by ring
lemma dec_kin (i : Fin 46) : Dec fun x => 1 / 2 * ∑ k, fderiv ℝ S.ψ.1 x (Pi.single i (EuclideanSpace.single k 1)) ^ 2 := (Dec.sum _ fun _ _ => (S.dec_fd _).sq).cmul _
lemma lift_kin : S.Lift (fun u => kin u u) (∫ x, kinetic (fun _ => 1) S.ψ.1 x) :=
  ⟨_, fun i => (S.dec_kin i).int, by simp only [kinetic_eq]; rw [integral_finset_sum _ fun i _ => (S.dec_kin i).int], fun i x => ⟨((S.dec_kin i).slice x i).int, by
    --> ⊢ ∫ (y : Space), 1 / 2 * ∑ k, (fderiv ℝ (↑S.ψ) (update x i y)) (Pi.single i (EuclideanSpace.single k 1)) ^ 2 = (fun u => (kin u) u) fun y => ↑S.ψ (update x i y)
    simp only [kin_int (S.c1 x i), pd_slice (S.sm.differentiable (by simp)), integral_const_mul]⟩⟩
def ex (w : Space → ℝ) : ℝ := ∑ i, ∫ x, S.ψ.1 x ^ 2 * w (x i)
lemma dec_pot {w : Space → ℝ} (h : Tame w) (i : Fin 46) : Dec fun x => S.ψ.1 x ^ 2 * w (x i) := (dd S.ψ).sq.mul (h.comp (tame_apply i))
lemma lift_pot {w : Space → ℝ} (h : Tame w) : S.Lift (fun u => ∫ x, u x ^ 2 * w x) (S.ex w) :=
  ⟨_, fun i => (S.dec_pot h i).int, rfl, fun i x => ⟨((S.dec_pot h i).slice x i).int, by simp only [update_self]⟩⟩
lemma lift_one : S.Lift (fun u => ∫ x, u x ^ 2) 46 := by simpa [ex, S.one] using S.lift_pot (tame_const 1)
lemma _root_.Q.int_sing {φ : Cf → ℝ} (h : Dec φ) (i : Fin 46) {z : Cf → Space} (hz : Measurable z) (hi : ∀ x y, z (update x i y) = z x) : Integrable fun x => φ x * (1 / ‖x i - z x‖) := by
  obtain ⟨C, C0, hC⟩ := h.2 (4 * 46)
  --> C : ℝ;  C0 : 0 ≤ C;  hC : ∀ (x : Cf), (1 + ‖x‖) ^ (4 * 46) * |φ x| ≤ C
  obtain ⟨e, he⟩ : ∃ e : Space → ℝ, ∀ y, e y = ((1 + ‖y‖) ^ 4)⁻¹ := ⟨_, fun _ => rfl⟩
  have ei : Integrable e := (integrable_one_add_norm (r := ((4:ℕ):ℝ)) (by simp; norm_num)).congr (ae_of_all _ fun y => by dsimp only; /-> y : Space  ⊢ (1 + ‖y‖) ^ (-↑4) = e y -/ rw [rpow_neg (by positivity), rpow_natCast, he])
  have e0 : ∀ y, 0 ≤ e y := fun y => by rw [he]; /-> y : Space  ⊢ 0 ≤ ((1 + ‖y‖) ^ 4)⁻¹ -/ positivity
  have e1 : ∀ y, e y ≤ 1 := fun y => by rw [he]; /-> y : Space  ⊢ ((1 + ‖y‖) ^ 4)⁻¹ ≤ 1 -/ exact inv_le_one_of_one_le₀ (one_le_pow₀ (by simp))
  have b : ∀ x, |φ x| ≤ C * ∏ j, e (x j) := fun x => by
    --> x : Cf  ⊢ |φ x| ≤ C * ∏ j, e (x j)
    simp only [he, prod_inv_distrib]; rw [le_mul_inv_iff₀ (prod_pos fun _ _ => by positivity), mul_comm]; refine le_trans (mul_le_mul_of_nonneg_right ?_ (abs_nonneg _)) (hC x)
    --> ⊢ ∏ x_1, (1 + ‖x x_1‖) ^ 4 ≤ (1 + ‖x‖) ^ (4 * 46)
    rw [pow_mul, ← Fin.prod_const 46]; /-> ⊢ ∏ x_1, (1 + ‖x x_1‖) ^ 4 ≤ ∏ _i, (1 + ‖x‖) ^ 4 -/ exact prod_le_prod (fun _ _ => by positivity) fun j _ => by gcongr; /-> j : Fin 46;  x✝ : j ∈ univ  ⊢ ‖x j‖ ≤ ‖x‖ -/ exact norm_le_pi_norm x j
  obtain ⟨k, hk, k0, k1⟩ := exists_ker; obtain ⟨w, hw, _, w1⟩ := exists_bump (X := Space)
  --> k : Space → ℝ;  hk : Integrable k volume;  k0 : ∀ (z : Space), 0 ≤ k z
  --> k1 : ∀ (z : Space), ‖z‖⁻¹ ≤ 1 + k z;  w : Space → ℝ;  hw : Dec w;  left✝ : ∀ (x : Space), 0 ≤ w x
  --> w1 : ∫ (x : Space), w x = 1
  have I1 : Integrable fun x : Cf => k (x i) * ∏ j ∈ univ.erase i, e (x j) := by
    refine (Integrable.fintype_prod (f := fun j => if j = i then k else e) fun j => by split_ifs <;> assumption).congr (ae_of_all _ fun x => ?_)
    --> x : Fin 46 → Space
    --> ⊢ (fun x => ∏ i_1, (if i_1 = i then k else e) (x i_1)) x = (fun x => k (x i) * ∏ j ∈ univ.erase i, e (x j)) x
    dsimp only; rw [← mul_prod_erase _ _ (mem_univ i), if_pos rfl]; /-> ⊢ k (x i) * ∏ x_1 ∈ univ.erase i, (if x_1 = i then k else e) (x x_1) = k (x i) * ∏ j ∈ univ.erase i, e (x j) -/ exact congrArg _ (prod_congr rfl fun j hj => by rw [if_neg (ne_of_mem_erase hj)])
  have mp := (MeasurePreserving.id (volume : Measure Cf)).skew_product (g := fun a y => y - z a) (μc := volume) (μd := volume) (by fun_prop) (ae_of_all _ fun a => map_sub_right_eq_self _ _)
  --> mp : MeasurePreserving (fun p => (id p.1, p.2 - z p.1)) (volume.prod volume) (volume.prod volume)
  have I2 := ((((mp_swap i).comp mp).comp (mp_swap i)).integrable_comp_of_integrable (I1.mul_prod hw.int)).integral_prod_left
  --> I2 : Integrable (fun x => ∫ (y : Space), ((fun z => (k (z.1 i) * ∏ j ∈ univ.erase i, e (z.1 j)) * w z.2) ∘ ((fun p => (update p.1 i p.2, p.1 i)) ∘ fun p => (id p.1, p.2 - z p.1)) ∘ fun p => (update p.1 i p.2, p.1 i)) (x, y)) volume
  have pe : ∀ (x : Cf) y, ∏ j ∈ univ.erase i, e (update x i y j) = ∏ j ∈ univ.erase i, e (x j) := fun x y => prod_congr rfl fun j hj => by rw [update_of_ne (ne_of_mem_erase hj)]
  simp only [comp_apply, id, update_self, update_idem, hi, pe, integral_const_mul, w1, mul_one] at I2
  --> I2 : Integrable (fun x => k (x i - z x) * ∏ j ∈ univ.erase i, e (x j)) volume
  refine (((Integrable.fintype_prod (f := fun _ : Fin 46 => e) fun _ => ei).add I2).const_mul C).mono' (by have := h.1; exact Measurable.aestronglyMeasurable (by fun_prop)) (ae_of_all _ fun x => ?_)
  --> x : Fin 46 → Space
  --> ⊢ ‖φ x * (1 / ‖x i - z x‖)‖ ≤ C * ((fun x => ∏ i, e (x i)) + fun x => k (x i - z x) * ∏ j ∈ univ.erase i, e (x j)) x
  rw [norm_mul, one_div, norm_inv, norm_norm, Real.norm_eq_abs]
  --> ⊢ |φ x| * ‖x i - z x‖⁻¹ ≤ C * ((fun x => ∏ i, e (x i)) + fun x => k (x i - z x) * ∏ j ∈ univ.erase i, e (x j)) x
  refine (mul_le_mul (b x) (k1 _) (by positivity) ((abs_nonneg _).trans (b x))).trans ?_
  --> ⊢ (C * ∏ j, e (x j)) * (1 + k (x i - z x)) ≤ …
  rw [Pi.add_apply, ← mul_prod_erase _ _ (mem_univ i)]
  --> ⊢ C * (e (x i) * ∏ x_1 ∈ univ.erase i, e (x x_1)) * (1 + k (x i - z x)) ≤ C * (e (x i) * ∏ x_1 ∈ univ.erase i, e (x x_1) + …)
  linarith [mul_le_mul_of_nonneg_left (e1 (x i)) (mul_nonneg (mul_nonneg C0 (k0 (x i - z x))) (prod_nonneg fun j (_ : j ∈ univ.erase i) => e0 (x j)))]
lemma int_nuc (A : Space) (i : Fin 46) : Integrable fun x => S.ψ.1 x ^ 2 * (1 / ‖x i - A‖) := int_sing (dd S.ψ).sq i measurable_const fun _ _ => rfl
lemma lift_nuc (A : Space) : S.Lift (fun u => ∫ x, u x ^ 2 / ‖x - A‖) (S.ex fun x => 1 / ‖x - A‖) :=
  ⟨_, S.int_nuc A, rfl, fun i x => by simp only [update_self, mul_one_div, and_true]; /-> ⊢ Integrable (fun y => ↑S.ψ (update x i y) ^ 2 / ‖y - A‖) volume -/ exact int_coul1 (S.c1 x i).dec.sq A⟩
lemma lift_g (a b : F3) : S.Lift (fun u => ip a u * ip b u) (S.F.g a b) := by
  have D := fun i => (dd S.ψ).mul (dd (KK i a b S.ψ)).tame
  --> D : ∀ (i : Fin 46), Dec fun x => ↑S.ψ x * ↑((((KK i) a) b) S.ψ) x
  refine ⟨_, fun i => (D i).int, by simp only [g_eq, ipN_eq], fun i x => ⟨((D i).slice x i).int, ?_⟩⟩
  --> i : Fin 46;  x : Fin 46 → Space
  --> ⊢ ∫ (y : Space), ↑S.ψ (update x i y) * ↑((((KK i) a) b) S.ψ) (update x i y) = (fun u => (ip a) u * (ip b) u) fun y => ↑S.ψ (update x i y)
  simp only [KK_ap, update_self, update_idem]; rw [ip_def a, (S.c1 x i).dec.pr, ← integral_mul_const]; /-> ⊢ ∫ (y : Space), ↑S.ψ (update x i y) * (pr a y * (ip b) fun y => ↑S.ψ (update x i y)) = ∫ (a_1 : Space), pr a a_1 * (fun y => ↑S.ψ (update x i y)) a_1 * (ip b) fun y => ↑S.ψ (update x i y) -/ exact icongr fun y => by ring
def mulT {w : Cf → ℝ} (h : Tame w) : DN →ₗ[ℝ] DN where
  toFun φ := ⟨_, (dd φ).lmul h⟩
  map_add' a b := by ext; /-> x✝ : Cf  ⊢ ↑⟨fun x => w x * ↑(a + b) x, ⋯⟩ x✝ = ↑(⟨fun x => w x * ↑a x, ⋯⟩ + ⟨fun x => w x * ↑b x, ⋯⟩) x✝ -/ simp [mul_add]
  map_smul' c a := by ext; simp; /-> x✝ : Cf  ⊢ w x✝ * (c * ↑a x✝) = c * (w x✝ * ↑a x✝) -/ ring
lemma mulT_ap {w : Cf → ℝ} (h : Tame w) (φ x) : (mulT h φ).1 x = w x * φ.1 x := rfl
attribute [irreducible] mulT
lemma mulT_adj {w : Cf → ℝ} (h : Tame w) (a b) : ipN (mulT h a) b = ipN (mulT h b) a := by simp only [ipN_eq, mulT_ap]; /-> ⊢ ∫ (x : Fin 46 → Space), w x * ↑a x * ↑b x = ∫ (x : Fin 46 → Space), w x * ↑b x * ↑a x -/ exact icongr fun x => by ring
lemma commut {f u v : F3} (hf : Tame f) (hu : Dec u) (hv : Dec v) (c : ℝ) :
    ∫ x, (∑ j, f (x j) - c) * S.ψ.1 x * (S.F.T u v - S.F.T v u).1 x = S.F.g (f * u) v - S.F.g (f * v) u := by
  have t := fun j : Fin 46 => hf.comp (tame_apply j)
  --> t : ∀ (j : Fin 46), Tame fun x => f (x j)
  trans ipN (∑ j, mulT (t j) S.ψ - c • S.ψ) (S.F.T u v - S.F.T v u)
  --> ⊢ … = (ipN (∑ j, (mulT ⋯) S.ψ - c • S.ψ)) ((S.F.T u) v - (S.F.T v) u)
  · rw [ipN_eq]; /-> ⊢ … = ∫ (x : Fin 46 → Space), ↑(∑ j, (mulT ⋯) S.ψ - c • S.ψ) x * ↑((S.F.T u) v - (S.F.T v) u) x -/ exact icongr fun x => congrArg (· * _) (by simp [mulT_ap, sub_mul, sum_mul])
  --> ⊢ (ipN (∑ j, (mulT ⋯) S.ψ - c • S.ψ)) ((S.F.T u) v - (S.F.T v) u) = (S.F.g (f * u)) v - (S.F.g (f * v)) u
  have s : ∀ i a b, ipN S.ψ (KK i a b S.ψ) = ipN S.ψ (KK i b a S.ψ) := fun i a b => by rw [← KK_adj, ipN_ps.symm]
  have d : ∀ i a b, Dec a → ipN (mulT (t i) S.ψ) (KK i a b S.ψ) = ipN S.ψ (KK i (f * a) b S.ψ) := fun i a b ha => by
    --> i : Fin 46;  a b : Space → ℝ;  ha : Dec a
    --> ⊢ (ipN ((mulT ⋯) S.ψ)) ((((KK i) a) b) S.ψ) = (ipN S.ψ) ((((KK i) (f * a)) b) S.ψ)
    simp only [ipN_eq, mulT_ap, KK_ap, ha.pr, Dec.pr (f := f * a) (ha.lmul hf), Pi.mul_apply]; /-> ⊢ ∫ (x : Fin 46 → Space), f (x i) * ↑S.ψ x * (a (x i) * (ip b) fun y => ↑S.ψ (update x i y)) = ∫ (x : Fin 46 → Space), ↑S.ψ x * (f (x i) * a (x i) * (ip b) fun y => ↑S.ψ (update x i y)) -/ exact icongr fun x => by ring
  simp only [T_eq, g_eq, ← sum_sub_distrib]; rw [map_sum]; refine scongr fun i => ?_
  --> i : Fin 46
  --> ⊢ (ipN (∑ j, (mulT ⋯) S.ψ - c • S.ψ)) ((((KK i) u) v) S.ψ - (((KK i) v) u) S.ψ) = (ipN S.ψ) ((((KK i) (f * u)) v) S.ψ) - (ipN S.ψ) ((((KK i) (f * v)) u) S.ψ)
  rw [map_sub ipN, LinearMap.sub_apply, map_sum, LinearMap.sum_apply, Fintype.sum_eq_single i]
  --> ⊢ (ipN ((mulT ⋯) S.ψ)) … - (ipN (c • S.ψ)) ((((KK i) u) v) S.ψ - (((KK i) v) u) S.ψ) = …
  · simp only [map_sub, map_smul, LinearMap.smul_apply, d i u v hu, d i v u hv, s i u v, sub_self, sub_zero]
  --> ⊢ ∀ (x : Fin 46), x ≠ i → (ipN ((mulT ⋯) S.ψ)) ((((KK i) u) v) S.ψ - (((KK i) v) u) S.ψ) = 0
  intro j h; rw [map_sub, sub_eq_zero, mulT_adj, ← KK_adj]; refine congrArg (ipN · _) ?_
  --> j : Fin 46;  h : j ≠ i  ⊢ (mulT ⋯) ((((KK i) u) v) S.ψ) = (((KK i) u) v) ((mulT ⋯) S.ψ)
  ext x; /-> x : Cf  ⊢ ↑((mulT ⋯) ((((KK i) u) v) S.ψ)) x = ↑((((KK i) u) v) ((mulT ⋯) S.ψ)) x -/ simp only [mulT_ap, KK_int, update_of_ne h, mul_left_comm _ (f (x j)), integral_const_mul]
lemma onsager {s : ℝ} (hs : 0 < s) {σ φ : F3} (hσ : σ ∈ HS) (tφ : Tame φ) (hφ : ∀ x : Space, φ x = 2 * π * DD (H s x 0) σ) (M : ℕ) (f f' u v : ℕ → F3)
    (h : ∀ m, Tame (f m) ∧ C1 (f' m) ∧ Dec (u m) ∧ Dec (v m)) (hf : ∀ m (x : Space), ip (H s x 0) (f' m) = f m x) :
    S.ex φ - π * DD σ σ - 23 * VV (s + s) 0 + 2 * ∑ m ∈ range M, (S.F.g (f m * u m) (v m) - S.F.g (f m * v m) (u m))
      - 2 * tr2 M (fun n m => S.F.B (S.F.T (u n) (v n) - S.F.T (v n) (u n)) (S.F.T (u m) (v m) - S.F.T (v m) (u m))) (fun n m => kin (f' n) (f' m) / (2 * π))
      ≤ (off fun i j => ∫ x, S.ψ.1 x ^ 2 * VV (s + s) (d2 (x i) (x j))) / 2 := by
  obtain ⟨p, hp⟩ : ∃ p : ℕ → DN, ∀ m, S.F.T (u m) (v m) - S.F.T (v m) (u m) = p m := ⟨_, fun _ => rfl⟩
  have c := fun m => S.commut (h m).1 (h m).2.2.1 (h m).2.2.2 (ip σ (f' m))
  --> c : ∀ (m : ℕ), ∫ (x : Cf), (∑ j, f m (x j) - (ip σ) (f' m)) * ↑S.ψ x * ↑((S.F.T (u m)) (v m) - (S.F.T (v m)) (u m)) x = (S.F.g (f m * u m)) (v m) - (S.F.g (f m * v m)) (u m)
  simp only [hp] at c ⊢; simp only [← c, B_eq, ipN_eq, tr2, off_eq]
  --> c : ∀ (m : ℕ), ∫ (x : Cf), … * ↑(p m) x = …
  --> ⊢ (… + 2 * ∑ x ∈ range M, ∫ (x_1 : Cf), (∑ j, f x (x_1 j) - (ip σ) (f' x)) * ↑S.ψ x_1 * ↑(p x) x_1) - 2 * ∑ x ∈ range M, ∑ x_1 ∈ range M, (kin (f' x)) (f' x_1) / (2 * π) * ∫ (x_2 : Fin 46 → Space), ↑(p x) x_2 * ↑(p x_1) x_2 ≤ ((∑ i, ∑ j, …) - ∑ i, ∫ (x : Cf), ↑S.ψ x ^ 2 * VV (s + s) (d2 (x i).ofLp (x i).ofLp)) / 2
  have D1 := fun i j : Fin 46 => (dd S.ψ).sq.mul (VV_tame (add_pos hs hs) (f := fun x : Cf => x i) (g := fun x => x j) (by fun_prop) (by fun_prop))
  --> D1 : ∀ (i j : Fin 46), Dec fun x => ↑S.ψ x ^ 2 * VV (s + s) (d2 (x i).ofLp (x j).ofLp)
  have D2 := fun m => ((dd S.ψ).lmul ((Tame.sum univ fun j _ => (h m).1.comp (tame_apply j)).sub (tame_const (ip σ (f' m))))).mul (dd (p m)).tame
  --> D2 : ∀ (m : ℕ), Dec fun x => (∑ i, f m (x i) - (ip σ) (f' m)) * ↑S.ψ x * ↑(p m) x
  have D3 := fun n m => ((dd (p n)).mul (dd (p m)).tame).cmul (kin (f' n) (f' m) / (2 * π))
  --> D3 : ∀ (n m : ℕ), Dec fun x => (kin (f' n)) (f' m) / (2 * π) * (↑(p n) x * ↑(p m) x)
  have E1 := Dec.sum univ fun i _ => S.dec_pot tφ i; have E2 := (dd S.ψ).sq.cmul (π * DD σ σ); have E3 := (Dec.sum (range M) fun m _ => D2 m).cmul 2
  --> E1 : Dec fun x => ∑ i, ↑S.ψ x ^ 2 * φ (x i);  E2 : Dec fun x => π * (DD σ) σ * ↑S.ψ x ^ 2
  --> E3 : Dec fun x => 2 * ∑ i ∈ range M, (∑ i_1, f i (x i_1) - (ip σ) (f' i)) * ↑S.ψ x * ↑(p i) x
  have E4 := (Dec.sum (range M) fun n _ => Dec.sum (range M) fun m _ => D3 n m).cmul 2; have E5 := (Dec.sum univ fun i _ => Dec.sum univ fun j _ => D1 i j).cmul (1 / 2)
  --> E4 : Dec fun x => 2 * ∑ i ∈ range M, ∑ i_1 ∈ range M, (kin (f' i)) (f' i_1) / (2 * π) * (↑(p i) x * ↑(p i_1) x)
  --> E5 : Dec fun x => 1 / 2 * ∑ i, ∑ i_1, ↑S.ψ x ^ 2 * VV (s + s) (d2 (x i).ofLp (x i_1).ofLp)
  have := integral_mono (((E1.sub E2).add E3).sub E4).int E5.int fun x => by
    --> x : Cf
    --> ⊢ ∑ i, ↑S.ψ x ^ 2 * φ (x i) - π * (DD σ) σ * ↑S.ψ x ^ 2 + 2 * ∑ i ∈ range M, (∑ i_1, f i (x i_1) - (ip σ) (f' i)) * ↑S.ψ x * ↑(p i) x - 2 * ∑ i ∈ range M, ∑ i_1 ∈ range M, (kin (f' i)) (f' i_1) / (2 * π) * (↑(p i) x * ↑(p i_1) x) ≤ 1 / 2 * ∑ i, ∑ i_1, ↑S.ψ x ^ 2 * VV (s + s) (d2 (x i).ofLp (x i_1).ofLp)
    have m1 : ∑ i, H s (x i) 0 - σ ∈ HS := HS.sub_mem (HS.sum_mem fun i _ => H_mem hs _ _) hσ
    have d := duality (HS.smul_mem (π * S.ψ.1 x) m1) (C1S.sum_mem fun m (_ : m ∈ range M) => C1S.smul_mem ((p m).1 x) (h m).2.1)
    --> d : 2 * (ip ((π * ↑S.ψ x) • (∑ i, H s (x i).ofLp 0 - σ))) (∑ i ∈ range M, ↑(p i) x • f' i) ≤ (kin (∑ i ∈ range M, ↑(p i) x • f' i)) (∑ i ∈ range M, ↑(p i) x • f' i) + (DD ((π * ↑S.ψ x) • (∑ i, H s (x i).ofLp 0 - σ))) ((π * ↑S.ψ x) • (∑ i, H s (x i).ofLp 0 - σ))
    have e1 : ∀ i j, VV (s + s) (d2 (x i) (x j)) = 2 * π * DD (H s (x j) 0) (H s (x i) 0) := fun i j => by rw [DD_comm, DD_H hs hs]; /-> i j : Fin 46  ⊢ VV (s + s) (d2 (x i).ofLp (x j).ofLp) = 2 * π * ((-1) ^ (0 0 + 0 1 + 0 2) * RR (s + s) (x i).ofLp (x j).ofLp (0 0 + 0 0) (0 1 + 0 1) (0 2 + 0 2)) -/ simp [VV, RR, Rs, hc]
    have e2 : ∑ m ∈ range M, (∑ j, f m (x j) - ip σ (f' m)) * S.ψ.1 x * (p m).1 x = S.ψ.1 x * ip (∑ i, H s (x i) 0 - σ) (∑ m ∈ range M, (p m).1 x • f' m) := by
      rw [map_sum, mul_sum]; /-> ⊢ … = ∑ i ∈ range M, ↑S.ψ x * (ip (∑ i, H s (x i).ofLp 0 - σ)) (↑(p i) x • f' i) -/ exact scongr fun m => by simp [hf]; /-> m : ℕ  ⊢ (∑ j, f m (x j) - (ip σ) (f' m)) * ↑S.ψ x * ↑(p m) x = ↑S.ψ x * (↑(p m) x * (∑ j, f m (x j) - (ip σ) (f' m))) -/ ring
    have e3 : ∑ n ∈ range M, ∑ m ∈ range M, kin (f' n) (f' m) / (2 * π) * ((p n).1 x * (p m).1 x) = kin (∑ m ∈ range M, (p m).1 x • f' m) (∑ m ∈ range M, (p m).1 x • f' m) / (2 * π) := by
      simp only [bil_sum, sum_div]; /-> ⊢ … = ∑ x_1 ∈ range M, ∑ i ∈ range M, ↑(p x_1) x * (kin (f' x_1)) (f' i) * ↑(p i) x / (2 * π) -/ exact scongr fun _ => scongr fun _ => by ring
    simp only [e1, e2, e3, hφ]; generalize ∑ m ∈ range M, (p m).1 x • f' m = g at *
    --> g : F3;  d : 2 * … g ≤ (kin g) g + …;  e2 : … = ↑S.ψ x * (ip (∑ i, H s (x i).ofLp 0 - σ)) g
    --> e3 : ∑ n ∈ range M, ∑ m ∈ range M, (kin (f' n)) (f' m) / (2 * π) * (↑(p n) x * ↑(p m) x) = (kin g) g / (2 * π)
    --> ⊢ ∑ x_1, ↑S.ψ x ^ 2 * (2 * π * (DD (H s (x x_1).ofLp 0)) σ) - π * (DD σ) σ * ↑S.ψ x ^ 2 + 2 * (↑S.ψ x * (ip (∑ x_1, H s (x x_1).ofLp 0 - σ)) g) - 2 * ((kin g) g / (2 * π)) ≤ 1 / 2 * ∑ x_1, ∑ x_2, ↑S.ψ x ^ 2 * (2 * π * (DD (H s (x x_2).ofLp 0)) (H s (x x_1).ofLp 0))
    simp only [map_smul, LinearMap.smul_apply, smul_eq_mul, map_sub, LinearMap.sub_apply, map_sum, LinearMap.sum_apply, ← mul_sum, DD_comm σ, sum_sub_distrib] at d ⊢
    --> d : 2 * (π * ↑S.ψ x * (∑ d, (ip (H s (x d).ofLp 0)) g - (ip σ) g)) ≤ (kin g) g + π * ↑S.ψ x * (π * ↑S.ψ x * (∑ x_1, ∑ d, (DD (H s (x d).ofLp 0)) (H s (x x_1).ofLp 0) - ∑ x_1, (DD (H s (x x_1).ofLp 0)) σ) - π * ↑S.ψ x * (∑ x_1, (DD (H s (x x_1).ofLp 0)) σ - (DD σ) σ))
    --> ⊢ ↑S.ψ x ^ 2 * (2 * π * ∑ i, (DD (H s (x i).ofLp 0)) σ) - π * (DD σ) σ * ↑S.ψ x ^ 2 + 2 * (↑S.ψ x * (∑ d, (ip (H s (x d).ofLp 0)) g - (ip σ) g)) - 2 * ((kin g) g / (2 * π)) ≤ 1 / 2 * (↑S.ψ x ^ 2 * (2 * π * ∑ i, ∑ i_1, (DD (H s (x i_1).ofLp 0)) (H s (x i).ofLp 0)))
    field_simp; /-> ⊢ ↑S.ψ x * π * (↑S.ψ x * π * (2 * ∑ i, (DD (H s (x i).ofLp 0)) σ - (DD σ) σ) + 2 * …) - (kin g) g ≤ ↑S.ψ x ^ 2 * π ^ 2 * … -/ linarith
  --> this : ∫ (x : Cf), ∑ i, ↑S.ψ x ^ 2 * φ (x i) - π * (DD σ) σ * ↑S.ψ x ^ 2 + 2 * ∑ i ∈ range M, (∑ i_1, f i (x i_1) - (ip σ) (f' i)) * ↑S.ψ x * ↑(p i) x - 2 * ∑ i ∈ range M, ∑ i_1 ∈ range M, (kin (f' i)) (f' i_1) / (2 * π) * (↑(p i) x * ↑(p i_1) x) ≤ ∫ (x : Cf), 1 / 2 * ∑ i, ∑ i_1, ↑S.ψ x ^ 2 * VV (s + s) (d2 (x i).ofLp (x i_1).ofLp)
  rw [integral_sub ((E1.sub E2).add E3).int E4.int, integral_add (E1.sub E2).int E3.int, integral_sub E1.int E2.int] at this
  --> this : (((∫ (a : Cf), ∑ i, ↑S.ψ a ^ 2 * φ (a i)) - ∫ (a : Cf), π * (DD σ) σ * ↑S.ψ a ^ 2) + ∫ (a : Cf), 2 * ∑ i ∈ range M, (∑ i_1, f i (a i_1) - (ip σ) (f' i)) * ↑S.ψ a * ↑(p i) a) - ∫ (a : Cf), 2 * ∑ i ∈ range M, ∑ i_1 ∈ range M, (kin (f' i)) (f' i_1) / (2 * π) * (↑(p i) a * ↑(p i_1) a) ≤ …
  simp only [integral_const_mul, integral_finset_sum _ fun i _ => (S.dec_pot tφ i).int, integral_finset_sum _ fun m _ => (D2 m).int, integral_finset_sum _ fun n _ => (Dec.sum (range M) fun m _ => D3 n m).int,
    fun n => integral_finset_sum (range M) fun m _ => (D3 n m).int, integral_finset_sum _ fun i _ => (Dec.sum univ fun j _ => D1 i j).int, fun i => integral_finset_sum univ fun j _ => (D1 i j).int, S.one] at this
  --> this : ((∑ i, ∫ (a : Cf), ↑S.ψ a ^ 2 * φ (a i)) - π * (DD σ) σ * 1 + 2 * ∑ i ∈ range M, ∫ (a : Fin 46 → Space), …) - 2 * ∑ x ∈ range M, ∑ x_1 ∈ range M, (kin (f' x)) (f' x_1) / (2 * π) * ∫ (a : Fin 46 → Space), ↑(p x) a * ↑(p x_1) a ≤ 1 / 2 * ∑ x, ∑ x_1, ∫ (a : Fin 46 → Space), ↑S.ψ a ^ 2 * VV (s + s) (d2 (a x).ofLp (a x_1).ofLp)
  have z : ∑ i : Fin 46, ∫ x, S.ψ.1 x ^ 2 * VV (s + s) (d2 (x i) (x i)) = 46 * VV (s + s) 0 := by simp [d2, integral_mul_const, S.one]
  rw [z, ex]; /-> ⊢ ((∑ i, ∫ (x : Cf), ↑S.ψ x ^ 2 * φ (x i)) - π * (DD σ) σ - 23 * VV (s + s) 0 + …) - … ≤ (… - 46 * VV (s + s) 0) / 2 -/ linarith
def PI (p : Space → Space → ℝ) (a a' b b' : F3) : ℝ := ∫ y, ∫ z, p y z * (a y * a' y) * (b z * b' z)
def GJ (n : ℕ) (J : ℕ → ℕ → ℕ → ℕ → ℝ) (X Y : ℕ → ℕ → ℝ) : ℝ := tr2 n (fun a' b' => tr2 n (fun a b => J a a' b b') X) Y
lemma bazley {p : Space → Space → ℝ} (tp : ∀ i j : Fin 46, Tame fun x : Cf => p (x i) (x j)) (ps : ∀ x y, p x y = p y x) {δ : ℝ} (hδ : 0 < δ) (p0 : ∀ x y, δ ≤ p x y)
    (n nq : ℕ) (e : ℕ → F3) (he : ∀ a < n, Dec (e a)) (J : ℕ → ℕ → ℕ → ℕ → ℝ) (hJ : ∀ a < n, ∀ a' < n, ∀ b < n, ∀ b' < n, PI p (e a) (e a') (e b) (e b') = J a a' b b') (c : F3) (q : ℕ → F3) (X : ℕ → ℕ → ℕ → ℝ) :
    2 * ∑ r ∈ range nq, tr2 n (fun a b => S.F.G2 (e a) c (e b) (q r)) (X r) - tr2 nq (fun r r' => S.F.G2 c c (q r) (q r')) (fun r r' => GJ n J (X r) (X r'))
      - tr2 nq (fun r r' => S.F.G2 (q r) c c (q r')) (fun r r' => GJ n J (X r) fun a b => X r' b a) ≤ (off fun i j => ∫ x, S.ψ.1 x ^ 2 * (1 / p (x i) (x j))) / 2 := by
  have pp := fun x y => hδ.trans_le (p0 x y)
  --> pp : ∀ (x y : Space), 0 < p x y
  obtain ⟨Φ, hΦ⟩ : ∃ Φ : Fin 46 → Fin 46 → (ℕ → ℕ → ℝ) → F3 → F3 → DN, ∀ i j X c d, Φ i j X c d = ∑ a ∈ range n, ∑ b ∈ range n, X a b • KK i (e a) c (KK j (e b) d S.ψ) := ⟨_, fun _ _ _ _ _ => rfl⟩
  have sw : ∀ i j, i ≠ j → ∀ X c d, Φ j i X c d = Φ i j (fun a b => X b a) d c := fun i j h X c d => by rw [hΦ, hΦ, sum_comm]; /-> i j : Fin 46;  h : i ≠ j;  X : ℕ → ℕ → ℝ;  d : F3  ⊢ ∑ y ∈ range n, ∑ x ∈ range n, X x y • (((KK j) (e x)) c) ((((KK i) (e y)) d) S.ψ) = ∑ a ∈ range n, ∑ b ∈ range n, X b a • (((KK i) (e a)) d) ((((KK j) (e b)) c) S.ψ) -/ simp only [KK_comm h]
  have gr : ∀ i j, i ≠ j → ∀ X Y c d c' d', ipN (mulT (tp i j) (Φ i j X c d)) (Φ i j Y c' d') = GJ n J X Y * ipN S.ψ (KK i c c' (KK j d d' S.ψ)) := fun i j h X Y c d c' d' => by
    --> i j : Fin 46;  h : i ≠ j;  X Y : ℕ → ℕ → ℝ;  d c' d' : F3
    --> ⊢ (ipN ((mulT ⋯) (Φ i j X c d))) (Φ i j Y c' d') = GJ n J X Y * (ipN S.ψ) ((((KK i) c) c') ((((KK j) d) d') S.ψ))
    rw [hΦ i j Y, GJ, tr2]; simp only [map_sum, map_smul, smul_eq_mul, sum_mul, mul_assoc]; refine rcongr fun a' ha' => rcongr fun b' hb' => congrArg _ ?_
    --> a' : ℕ;  ha' : a' < n;  b' : ℕ;  hb' : b' < n
    --> ⊢ (ipN ((mulT ⋯) (Φ i j X c d))) ((((KK i) (e a')) c') ((((KK j) (e b')) d') S.ψ)) = tr2 n (fun a b => J a a' b b') X * …
    simp only [hΦ, tr2, map_sum, map_smul, LinearMap.sum_apply, LinearMap.smul_apply, smul_eq_mul, sum_mul, mul_assoc]; refine rcongr fun a ha => rcongr fun b hb => congrArg _ ?_
    --> a : ℕ;  ha : a < n;  b : ℕ;  hb : b < n
    --> ⊢ (ipN ((mulT ⋯) ((((KK i) (e a)) c) ((((KK j) (e b)) d) S.ψ)))) … = J a a' b b' * …
    rw [mulT_adj, ipN_ps.symm, KK_adj, KK_adj, ← KK_comm h, ← hJ a ha a' ha' b hb b' hb', ← smul_eq_mul, ← map_smul]; refine congrArg _ ?_
    --> ⊢ (((KK i) c) (e a)) ((((KK j) d) (e b)) ((mulT ⋯) …)) = PI p (e a) (e a') (e b) (e b') • (((KK i) c) c') ((((KK j) d) d') S.ψ)
    ext x; rw [KK_two h, Submodule.coe_smul, Pi.smul_apply, smul_eq_mul, KK_two h]
    --> x : Fin 46 → Space
    --> ⊢ pr c (x i) * pr d (x j) * ∫ (y : Space) (z : Space), pr (e a) y * pr (e b) z * ↑… (update (update x i y) j z) = PI p (e a) (e a') (e b) (e b') * (pr c (x i) * pr d (x j) * ∫ (y : Space) (z : Space), pr c' y * pr d' z * ↑S.ψ (update (update x i y) j z))
    have uu : ∀ y z y' z', update (update (update (update x i y) j z) i y') j z' = update (update x i y') j z' := fun y z y' z' => by rw [update_comm h.symm, update_idem, update_idem]
    simp only [mulT_ap, KK_two h, uu, update_self, update_of_ne h, (he a ha).pr, (he a' ha').pr, (he b hb).pr, (he b' hb').pr, PI]
    --> ⊢ pr c (x i) * pr d (x j) * ∫ (y : Space) (z : Space), e a y * e b z * (p y z * (e a' y * e b' z * …)) = (∫ (y : Space) (z : Space), p y z * (e a y * e a' y) * (e b z * e b' z)) * (pr c (x i) * pr d (x j) * ∫ (y : Space) (z : Space), pr c' y * pr d' z * ↑S.ψ (update (update x i y) j z))
    generalize ∫ y, ∫ z, pr c' y * pr d' z * S.ψ.1 (update (update x i y) j z) = w
    --> w : ℝ
    --> ⊢ pr c (x i) * pr d (x j) * ∫ (y : Space) (z : Space), e a y * e b z * (p y z * (e a' y * e b' z * w)) = … * (pr c (x i) * pr d (x j) * w)
    simp only [← integral_const_mul, ← integral_mul_const]; /-> ⊢ ∫ (a_1 : Space) (a_2 : Space), pr c (x i) * pr d (x j) * (e a a_1 * e b a_2 * (p a_1 a_2 * (e a' a_1 * e b' a_2 * w))) = ∫ (a_1 : Space) (a_2 : Space), p a_1 a_2 * (e a a_1 * e a' a_1) * (e b a_2 * e b' a_2) * (pr c (x i) * pr d (x j) * w) -/ exact icongr fun y => icongr fun z => by ring
  obtain ⟨L, hL⟩ : ∃ L : Fin 46 → Fin 46 → ℝ, L = fun i j => 2 * ∑ r ∈ range nq, tr2 n (fun a b => ipN S.ψ (KK i (e a) c (KK j (e b) (q r) S.ψ))) (X r) - tr2 nq (fun r r' => ipN S.ψ (KK i c c (KK j (q r) (q r') S.ψ))) (fun r r' => GJ n J (X r) (X r'))
      - tr2 nq (fun r r' => ipN S.ψ (KK i (q r) c (KK j c (q r') S.ψ))) (fun r r' => GJ n J (X r) fun a b => X r' b a) := ⟨_, rfl⟩
  obtain ⟨Z, hZ⟩ : ∃ Z : Fin 46 → Fin 46 → DN, ∀ i j, Z i j = ∑ r ∈ range nq, Φ i j (X r) c (q r) := ⟨_, fun _ _ => rfl⟩
  have ms : ∀ i j, mulT (tp j i) = mulT (tp i j) := fun i j => by ext φ x; /-> i j : Fin 46;  φ : ↥DN;  x : Cf  ⊢ ↑((mulT ⋯) φ) x = ↑((mulT ⋯) φ) x -/ simp only [mulT_ap, ps (x i)]
  have eL : ∀ i j, i ≠ j → L i j = 2 * ipN S.ψ (Z i j) - ipN (mulT (tp i j) (Z i j)) (Z i j) - ipN (mulT (tp j i) (Z j i)) (Z i j) := fun i j h => by
    --> i j : Fin 46;  h : i ≠ j
    --> ⊢ L i j = 2 * (ipN S.ψ) (Z i j) - (ipN ((mulT ⋯) (Z i j))) (Z i j) - (ipN ((mulT ⋯) (Z j i))) (Z i j)
    rw [hL]; refine congrArg₂ _ (congrArg₂ _ ?_ ?_) ?_
    --> ⊢ 2 * ∑ r ∈ range nq, tr2 n (fun a b => (ipN S.ψ) ((((KK i) (e a)) c) ((((KK j) (e b)) (q r)) S.ψ))) (X r) = 2 * (ipN S.ψ) (Z i j)
    · simp only [hZ, hΦ, map_sum, map_smul, smul_eq_mul, tr2]
    --> ⊢ (tr2 nq (fun r r' => (ipN S.ψ) ((((KK i) c) c) ((((KK j) (q r)) (q r')) S.ψ))) fun r r' => GJ n J (X r) (X r')) = (ipN ((mulT ⋯) (Z i j))) (Z i j)
    · rw [hZ, map_sum (mulT _), map_sum ipN, LinearMap.sum_apply]; /-> ⊢ … = ∑ d ∈ range nq, (ipN ((mulT ⋯) (Φ i j (X d) c (q d)))) (∑ r ∈ range nq, Φ i j (X r) c (q r)) -/ simp only [map_sum, gr i j h, tr2]
    --> ⊢ (tr2 nq (fun r r' => (ipN S.ψ) ((((KK i) (q r)) c) ((((KK j) c) (q r')) S.ψ))) fun r r' => GJ n J (X r) fun a b => X r' b a) = (ipN ((mulT ⋯) (Z j i))) (Z i j)
    · rw [hZ, hZ, map_sum (mulT _), map_sum ipN, LinearMap.sum_apply]; /-> ⊢ … = ∑ d ∈ range nq, (ipN ((mulT ⋯) (Φ j i (X d) c (q d)))) (∑ r ∈ range nq, Φ i j (X r) c (q r)) -/ simp only [map_sum, sw j i h.symm, gr j i h.symm, tr2, KK_comm h]
  have := off_le (f := fun i j => L i j + L j i) (g := fun i j => ∫ x, S.ψ.1 x ^ 2 * (1 / p (x i) (x j))) fun i j h => by
    --> i j : Fin 46;  h : i ≠ j  ⊢ L i j + L j i ≤ ∫ (x : Cf), ↑S.ψ x ^ 2 * (1 / p (x i) (x j))
    trans ipN ((2:ℝ) • S.ψ - mulT (tp i j) (Z i j + Z j i)) (Z i j + Z j i)
    --> ⊢ L i j + L j i ≤ (ipN (2 • S.ψ - (mulT ⋯) (Z i j + Z j i))) (Z i j + Z j i)
    · simp only [eL i j h, eL j i h.symm, ms i j, map_add, map_sub, map_smul, LinearMap.add_apply, LinearMap.sub_apply, LinearMap.smul_apply, smul_eq_mul]; /-> ⊢ 2 * (ipN S.ψ) (Z i j) - (ipN ((mulT ⋯) (Z i j))) (Z i j) - (ipN ((mulT ⋯) (Z j i))) (Z i j) + (2 * (ipN S.ψ) (Z j i) - (ipN ((mulT ⋯) (Z j i))) (Z j i) - (ipN ((mulT ⋯) (Z i j))) (Z j i)) ≤ 2 * (ipN S.ψ) (Z i j) - ((ipN ((mulT ⋯) (Z i j))) (Z i j) + (ipN ((mulT ⋯) (Z j i))) (Z i j)) + (2 * (ipN S.ψ) (Z j i) - ((ipN ((mulT ⋯) (Z i j))) (Z j i) + (ipN ((mulT ⋯) (Z j i))) (Z j i))) -/ linarith
    --> ⊢ (ipN (2 • S.ψ - (mulT ⋯) (Z i j + Z j i))) (Z i j + Z j i) ≤ ∫ (x : Cf), ↑S.ψ x ^ 2 * (1 / p (x i) (x j))
    generalize Z i j + Z j i = φ; rw [ipN_eq]
    --> φ : ↥DN
    --> ⊢ ∫ (x : Fin 46 → Space), ↑(2 • S.ψ - (mulT ⋯) φ) x * ↑φ x ≤ ∫ (x : Cf), ↑S.ψ x ^ 2 * (1 / p (x i) (x j))
    refine integral_mono ((dd _).mul (dd φ).tame).int ((dd S.ψ).sq.mul (tame_bdd (continuous_const.div₀ (tp i j).1 fun x => (pp _ _).ne') (1 / δ) fun x => ?_)).int fun x => ?_ <;> have := pp (x i) (x j)
    --> x : Fin 46 → Space;  this : 0 < p (x i) (x j)  ⊢ |1 / p (x i) (x j)| ≤ 1 / δ
    · rw [abs_of_pos (by positivity)]; /-> ⊢ 1 / p (x i) (x j) ≤ 1 / δ -/ exact one_div_le_one_div_of_le hδ (p0 _ _)
    --> x : Fin 46 → Space;  this : 0 < p (x i) (x j)
    --> ⊢ ↑(2 • S.ψ - (mulT ⋯) φ) x * ↑φ x ≤ ↑S.ψ x ^ 2 * (1 / p (x i) (x j))
    · simp only [Submodule.coe_sub, Submodule.coe_smul, Pi.sub_apply, Pi.smul_apply, smul_eq_mul, mulT_ap]; field_simp; /-> ⊢ p (x i) (x j) * ↑φ x * (2 * ↑S.ψ x - p (x i) (x j) * ↑φ x) ≤ ↑S.ψ x ^ 2 -/ nlinarith [sq_nonneg (S.ψ.1 x - p (x i) (x j) * φ.1 x)]
  --> this : (off fun i j => L i j + L j i) ≤ off fun i j => ∫ (x : Cf), ↑S.ψ x ^ 2 * (1 / p (x i) (x j))
  rw [off_add, off_swap L] at this
  --> this : off L + off L ≤ off fun i j => ∫ (x : Cf), ↑S.ψ x ^ 2 * (1 / p (x i) (x j))
  refine le_trans (b := off L) ?_ (by linarith)
  --> ⊢ ((2 * ∑ r ∈ range nq, tr2 n (fun a b => S.F.G2 (e a) c (e b) (q r)) (X r) - tr2 nq (fun r r' => S.F.G2 c c (q r) (q r')) fun r r' => GJ n J (X r) (X r')) - tr2 nq (fun r r' => S.F.G2 (q r) c c (q r')) fun r r' => GJ n J (X r) fun a b => X r' b a) ≤ off L
  simp only [hL, tr2, off_sub, off_mul, off_sum, G2_eq, le_refl]
lemma int_pair {i j : Fin 46} (h : i ≠ j) : Integrable fun x => S.ψ.1 x ^ 2 * (1 / ‖x i - x j‖) := int_sing (dd S.ψ).sq i (measurable_pi_apply j) fun x y => update_of_ne h.symm y x
end St
lemma energy_eq {Z : ℕ → ℝ} {R : ℕ → Space} (hn : nuclei = (List.range 16).map fun A => (Z A, R A)) {ψ : Cf → ℝ} (h : Dec ψ) (hk : Integrable (kinetic (fun _ => 1) ψ)) :
    Integrable (fun x => (molecule 46 23 nuclei).potential x * ψ x ^ 2) ∧ (molecule 46 23 nuclei).energy ψ = (∫ x, kinetic (fun _ => 1) ψ x) + ((St.off fun i j => ∫ x, ψ x ^ 2 * (1 / ‖x i - x j‖)) / 2
      - ∑ A ∈ range 16, Z A * (∑ i, ∫ x, ψ x ^ 2 * (1 / ‖x i - R A‖)) + nuclearRepulsion nuclei * ∫ x, ψ x ^ 2) := by
  have I1 : ∀ i : Fin 46, ∀ j ∈ Iio i, Integrable fun x => ψ x ^ 2 * (1 / ‖x i - x j‖) := fun i j hj => int_sing h.sq i (measurable_pi_apply j) fun x y => update_of_ne (mem_Iio.1 hj).ne y x
  have I2 := fun A (i : Fin 46) (_ : i ∈ univ) => int_sing h.sq i (measurable_const (a := R A)) fun _ _ => rfl
  --> I2 : ∀ (A : ℕ), ∀ i ∈ univ, Integrable (fun x => ψ x ^ 2 * (1 / ‖x i - R A‖)) volume
  have I3 := fun i (_ : i ∈ univ) => integrable_finset_sum _ (I1 i); have I4 := fun A (_ : A ∈ range 16) => (integrable_finset_sum _ (I2 A)).const_mul (Z A)
  --> I3 : ∀ i ∈ univ, Integrable (fun a => ∑ i_1 < i, ψ a ^ 2 * (1 / ‖a i - a i_1‖)) volume
  --> I4 : ∀ A ∈ range 16, Integrable (fun x => Z A * ∑ i, ψ x ^ 2 * (1 / ‖x i - R A‖)) volume
  have I5 := integrable_finset_sum _ I3; have I6 := integrable_finset_sum _ I4; have I7 := h.sq.int.const_mul (nuclearRepulsion nuclei)
  --> I5 : Integrable (fun a => ∑ i, ∑ i_1 < i, ψ a ^ 2 * (1 / ‖a i - a i_1‖)) volume
  --> I6 : Integrable (fun a => ∑ i ∈ range 16, Z i * ∑ i_1, ψ a ^ 2 * (1 / ‖a i_1 - R i‖)) volume
  --> I7 : Integrable (fun x => nuclearRepulsion nuclei * ψ x ^ 2) volume
  have e : ∀ x, (molecule 46 23 nuclei).potential x * ψ x ^ 2 = ∑ i, ∑ j ∈ Iio i, ψ x ^ 2 * (1 / ‖x i - x j‖) - ∑ A ∈ range 16, Z A * ∑ i, ψ x ^ 2 * (1 / ‖x i - R A‖) + nuclearRepulsion nuclei * ψ x ^ 2 := fun x => by
    --> x : Fin 46 → Space
    --> ⊢ … = ∑ i, ∑ j < i, ψ x ^ 2 * (1 / ‖x i - x j‖) - ∑ A ∈ range 16, Z A * ∑ i, ψ x ^ 2 * (1 / ‖x i - R A‖) + nuclearRepulsion nuclei * ψ x ^ 2
    simp only [molecule, add_mul]; refine congrArg (· + _) ?_
    --> ⊢ coulomb nuclei x * ψ x ^ 2 = …
    simp only [coulomb, hn, List.map_map, ← List.sum_toFinset _ List.nodup_range, List.toFinset_range, sum_sub_distrib, mul_comm _ (ψ x ^ 2), mul_sub, mul_sum]
    --> ⊢ ∑ x_1, ∑ i < x_1, ψ x ^ 2 * (1 / ‖x x_1 - x i‖) - ∑ x_1, ∑ i ∈ range 16, ψ x ^ 2 * ((fun n => n.1 / ‖x x_1 - n.2‖) ∘ fun A => (Z A, R A)) i = … - ∑ x_1 ∈ range 16, ∑ i, Z x_1 * (ψ x ^ 2 * (1 / ‖x i - R x_1‖))
    exact congrArg _ (sum_comm.trans (scongr fun _ => scongr fun _ => by simp only [comp_apply]; /-> x✝¹ : ℕ;  x✝ : Fin 46  ⊢ ψ x ^ 2 * (Z x✝¹ / ‖x x✝ - R x✝¹‖) = Z x✝¹ * (ψ x ^ 2 * (1 / ‖x x✝ - R x✝¹‖)) -/ ring))
  simp only [Particles.energy, e]; refine ⟨(I5.sub I6).add I7, ?_⟩
  --> ⊢ ∫ (x : Fin 46 → Space), kinetic (molecule 46 23 nuclei).mass ψ x + (∑ i, ∑ j < i, ψ x ^ 2 * (1 / ‖x i - x j‖) - ∑ A ∈ range 16, Z A * ∑ i, ψ x ^ 2 * (1 / ‖x i - R A‖) + nuclearRepulsion nuclei * ψ x ^ 2) = …
  change ∫ x, kinetic (fun _ => 1) ψ x + _ = _
  --> ⊢ ∫ (x : Fin 46 → Space), kinetic (fun x => 1) ψ x + … = …
  rw [integral_add hk ((I5.sub' I6).fun_add I7), integral_add (I5.sub' I6) I7, integral_sub I5 I6, integral_finset_sum _ I3, integral_finset_sum _ I4, ← St.off_Iio fun i j => icongr fun x => by rw [norm_sub_rev]]
  --> ⊢ (∫ (a : Fin 46 → Space), kinetic (fun x => 1) ψ a) + ((∑ i, ∫ (a : Cf), ∑ i_1 < i, ψ a ^ 2 * (1 / ‖a i - a i_1‖) ∂volume - ∑ i ∈ range 16, ∫ (a : Cf), Z i * ∑ i_1, ψ a ^ 2 * (1 / ‖a i_1 - R i‖)) + ∫ (a : Cf), nuclearRepulsion nuclei * ψ a ^ 2 ∂volume) = … + (((∑ i, ∑ j < i, …) - …) + …)
  simp only [integral_const_mul, integral_finset_sum _ (I1 _), integral_finset_sum _ (I2 _)]
end NBody
end
section
section Upper
open Function Equiv
lemma energy_def (ψ : Cf → ℝ) : (molecule 46 23 nuclei).energy ψ = ∫ x, (kinetic (fun _ => 1) ψ x + (molecule 46 23 nuclei).potential x * ψ x ^ 2) := rfl
lemma var1 (hb : BddBelow ((molecule 46 23 nuclei).energy '' {ψ | (molecule 46 23 nuclei).IsState ψ})) {ψ : Cf → ℝ} (h1 : ContDiff ℝ (⊤ : ℕ∞) ψ) (h2 : HasCompactSupport ψ) (h3 : Pauli 23 ψ) (h4 : 0 < ∫ x, ψ x ^ 2) :
    quantity ≤ (molecule 46 23 nuclei).energy ψ / ∫ x, ψ x ^ 2 := by
  obtain ⟨c, hc⟩ : ∃ c : ℝ, c ^ 2 = (∫ x, ψ x ^ 2)⁻¹ := ⟨_, sq_sqrt (inv_pos.2 h4).le⟩
  refine csInf_le hb ⟨fun x => c * ψ x, ⟨contDiff_const.mul h1, h2.mul_left, fun i j a b x => by simp [h3 i j a b], ?_⟩, ?_⟩
  --> ⊢ ∫ (x : Fin 46 → Space), (fun x => c * ψ x) x ^ 2 = 1
  · simp only [mul_pow, integral_const_mul, hc]; /-> ⊢ (∫ (x : Cf), ψ x ^ 2)⁻¹ * ∫ (a : Fin 46 → Space), ψ a ^ 2 = 1 -/ exact inv_mul_cancel₀ h4.ne'
  --> ⊢ ((molecule 46 23 nuclei).energy fun x => c * ψ x) = (molecule 46 23 nuclei).energy ψ / ∫ (x : Cf), ψ x ^ 2
  rw [div_eq_inv_mul, ← hc, energy_def, energy_def, ← integral_const_mul]; refine icongr fun x => ?_
  --> x : Fin 46 → Space
  --> ⊢ kinetic (fun x => 1) (fun x => c * ψ x) x + (molecule 46 23 nuclei).potential x * (c * ψ x) ^ 2 = c ^ 2 * (kinetic (fun x => 1) ψ x + (molecule 46 23 nuclei).potential x * ψ x ^ 2)
  simp only [kinetic, fderiv_const_mul (h1.differentiable (by simp) x), ContinuousLinearMap.smul_apply, smul_eq_mul, mul_pow, mul_div_assoc, ← mul_sum]; /-> ⊢ c ^ 2 * ∑ i, ∑ i_1, (fderiv ℝ ψ x) (Pi.single i (EuclideanSpace.single i_1 1)) ^ 2 / (2 * 1) + (molecule 46 23 nuclei).potential x * (c ^ 2 * ψ x ^ 2) = c ^ 2 * (∑ x_1, ∑ x_2, (fderiv ℝ ψ x) (Pi.single x_1 (EuclideanSpace.single x_2 1)) ^ 2 / (2 * 1) + …) -/ ring
lemma var2 (hb : BddBelow ((molecule 46 23 nuclei).energy '' {ψ | (molecule 46 23 nuclei).IsState ψ})) {ψ : Cf → ℝ} (h1 : ContDiff ℝ (⊤ : ℕ∞) ψ) (h2 : Dec ψ)
    (hd : ∀ i k, Dec fun x => fderiv ℝ ψ x (Pi.single i (EuclideanSpace.single k 1))) (h3 : Pauli 23 ψ) (h4 : 0 < ∫ x, ψ x ^ 2) (hV : Integrable fun x => (molecule 46 23 nuclei).potential x * ψ x ^ 2) :
    quantity ≤ (molecule 46 23 nuclei).energy ψ / ∫ x, ψ x ^ 2 := by
  obtain ⟨η, e1, e2, e3, e4⟩ : ∃ η : Cf → ℝ, ContDiff ℝ (⊤ : ℕ∞) η ∧ HasCompactSupport η ∧ η 0 = 1 ∧ ∀ (σ : Perm (Fin 46)) x, η (x ∘ σ) = η x := by
    let b : ContDiffBump (0 : Space) := ⟨1, 2, by norm_num, by norm_num⟩
    refine ⟨fun x => ∏ i, b (x i), contDiff_prod fun i _ => b.contDiff.comp (contDiff_apply ℝ Space i), .intro (isCompact_univ_pi fun _ => b.hasCompactSupport) fun x hx => ?_,
      prod_eq_one fun _ _ => b.one_of_mem_closedBall (by simp [b]), fun σ x => Equiv.prod_comp σ fun i => b (x i)⟩
    --> x : Cf;  hx : x ∉ Set.univ.pi fun x => tsupport ↑b  ⊢ ∏ i, ↑b (x i) = 0
    obtain ⟨i, hi⟩ := not_forall.1 (mt Set.mem_univ_pi.2 hx); /-> i : Fin 46;  hi : x i ∉ tsupport ↑b -/ exact prod_eq_zero (mem_univ i) (image_eq_zero_of_notMem_tsupport hi)
  have lim : ∀ {a : Cf → ℝ} {f : Cf → ℝ}, Dec a → Integrable f → (∀ t : ℝ, Integrable fun x => a (t • x) * f x) ∧ Continuous fun t : ℝ => ∫ x, a (t • x) * f x := fun {a f} ha hf => by
    --> a f : Cf → ℝ;  ha : Dec a;  hf : Integrable f volume
    --> ⊢ (∀ (t : ℝ), Integrable (fun x => a (t • x) * f x) volume) ∧ Continuous fun t => ∫ (x : Cf), a (t • x) * f x
    obtain ⟨C, _, hC⟩ := ha.bdd; have c := ha.1
    --> C : ℝ;  left✝ : 0 ≤ C;  hC : ∀ (x : Cf), |a x| ≤ C;  c : Continuous a
    have : ∀ t : ℝ, Integrable fun x => a (t • x) * f x := fun t => hf.bdd_mul (Continuous.aestronglyMeasurable (by fun_prop)) (ae_of_all _ fun x => hC _)
    exact ⟨this, continuous_of_dominated (bound := fun x => C * ‖f x‖) (fun t => (this t).1) (fun t => ae_of_all _ fun x => norm_mul_le_of_le (hC _) le_rfl) (hf.norm.const_mul C) (ae_of_all _ fun x => by fun_prop)⟩
  let Gd : (ℝ → Cf → ℝ) → Prop := fun f => (∀ t, Integrable (f t)) ∧ Continuous fun t => ∫ x, f t x
  have ga : ∀ {f g}, Gd f → Gd g → Gd fun t x => f t x + g t x := fun a b => ⟨fun t => (a.1 t).add (b.1 t), (a.2.add b.2).congr fun t => (integral_add (a.1 t) (b.1 t)).symm⟩
  have gm : ∀ {f} (c : ℝ → ℝ), Continuous c → Gd f → Gd fun t x => c t * f t x := fun c hc a => ⟨fun t => (a.1 t).const_mul _, (hc.mul a.2).congr fun t => (integral_const_mul _ _).symm⟩
  have gs : ∀ {m : ℕ} {f : Fin m → ℝ → Cf → ℝ}, (∀ i, Gd (f i)) → Gd fun t x => ∑ i, f i t x := fun a => ⟨fun t => integrable_finset_sum _ fun i _ => (a i).1 t, (continuous_finset_sum univ fun i _ => (a i).2).congr fun t => (integral_finset_sum _ fun i _ => (a i).1 t).symm⟩
  have gc : ∀ {f g}, Gd f → (∀ t x, f t x = g t x) → Gd g := fun a h => by rwa [← funext₂ h]
  have d0 := dec_compact e1.continuous e2
  --> d0 : Dec η
  have d1 : ∀ v, Dec fun x => fderiv ℝ η x v := fun v => dec_compact ((e1.continuous_fderiv (by simp)).clm_apply continuous_const) (e2.fderiv_apply ℝ v)
  have fd : ∀ (t : ℝ) x v, fderiv ℝ (fun x => η (t • x) * ψ x) x v = η (t • x) * fderiv ℝ ψ x v + ψ x * (t * fderiv ℝ η (t • x) v) := fun t x v => by
    --> t : ℝ;  x v : Cf
    --> ⊢ (fderiv ℝ (fun x => η (t • x) * ψ x) x) v = η (t • x) * (fderiv ℝ ψ x) v + ψ x * (t * (fderiv ℝ η (t • x)) v)
    have : HasFDerivAt (fun x => η (t • x)) _ x := (e1.differentiable (by simp) _).hasFDerivAt.comp x ((hasFDerivAt_id (𝕜 := ℝ) x).const_smul t)
    --> this : HasFDerivAt (fun x => η (t • x)) (fderiv ℝ η (t • x) ∘SL (t • ContinuousLinearMap.id ℝ Cf)) x
    rw [(this.fun_mul (h1.differentiable (by simp) x).hasFDerivAt).fderiv]; /-> ⊢ (η (t • x) • fderiv ℝ ψ x + ψ x • fderiv ℝ η (t • x) ∘SL (t • ContinuousLinearMap.id ℝ Cf)) v = … -/ simp
  have c1 : Gd fun t x => (η (t • x) * ψ x) ^ 2 := gc (lim d0.sq h2.sq.int) fun _ _ => by ring
  have c2 : Gd fun t x => kinetic (fun _ => 1) (fun x => η (t • x) * ψ x) x + (molecule 46 23 nuclei).potential x * (η (t • x) * ψ x) ^ 2 := by
    refine ga (gs fun i => gs fun k => ?_) (gc (lim d0.sq hV) fun _ _ => by ring)
    --> i : Fin 46;  k : Fin 3
    --> ⊢ Gd fun t x => (fderiv ℝ (fun x => η (t • x) * ψ x) x) (Pi.single i (EuclideanSpace.single k 1)) ^ 2 / (2 * (fun x => 1) i)
    have hd := hd i k; generalize (Pi.single i (EuclideanSpace.single k 1) : Cf) = v at *
    --> v : Fin 46 → Space;  hd : Dec fun x => (fderiv ℝ ψ x) v
    --> ⊢ Gd fun t x => (fderiv ℝ (fun x => η (t • x) * ψ x) x) v ^ 2 / (2 * (fun x => 1) i)
    exact gc (ga (ga (gm (fun _ => 1 / 2) continuous_const (lim d0.sq hd.sq.int)) (gm (fun t => t) continuous_id (lim (d0.mul (d1 v).tame) (hd.mul h2.tame).int))) (gm (fun t => t ^ 2 / 2) (by fun_prop) (lim (d1 v).sq h2.sq.int))) fun t x => by rw [fd]; /-> t : ℝ;  x : Cf  ⊢ 1 / 2 * (η (t • x) ^ 2 * (fderiv ℝ ψ x) v ^ 2) + t * (η (t • x) * (fderiv ℝ η (t • x)) v * ((fderiv ℝ ψ x) v * ψ x)) + t ^ 2 / 2 * ((fderiv ℝ η (t • x)) v ^ 2 * ψ x ^ 2) = (η (t • x) * (fderiv ℝ ψ x) v + ψ x * (t * (fderiv ℝ η (t • x)) v)) ^ 2 / (2 * (fun x => 1) i) -/ ring
  --> c2 : Gd fun t x => kinetic (fun x => 1) (fun x => η (t • x) * ψ x) x + (molecule 46 23 nuclei).potential x * (η (t • x) * ψ x) ^ 2
  have t1 := (c1.2.tendsto 0).mono_left (nhdsWithin_le_nhds (s := {0}ᶜ)); have t2 := (c2.2.tendsto 0).mono_left (nhdsWithin_le_nhds (s := {0}ᶜ))
  --> t1 : Tendsto (fun t => ∫ (x : Cf), (fun t x => (η (t • x) * ψ x) ^ 2) t x) (𝓝[≠] 0) (𝓝 (∫ (x : Cf), (fun t x => (η (t • x) * ψ x) ^ 2) 0 x))
  --> t2 : Tendsto (fun t => ∫ (x : Cf), (fun t x => kinetic (fun x => 1) (fun x => η (t • x) * ψ x) x + (molecule 46 23 nuclei).potential x * (η (t • x) * ψ x) ^ 2) t x) (𝓝[≠] 0) (𝓝 (∫ (x : Cf), (fun t x => kinetic (fun x => 1) (fun x => η (t • x) * ψ x) x + (molecule 46 23 nuclei).potential x * (η (t • x) * ψ x) ^ 2) 0 x))
  simp only [zero_smul, e3, one_mul] at t1 t2
  --> t1 : Tendsto (fun t => ∫ (x : Cf), (η (t • x) * ψ x) ^ 2) (𝓝[≠] 0) (𝓝 (∫ (x : Cf), ψ x ^ 2))
  --> t2 : Tendsto (fun t => ∫ (x : Cf), …) (𝓝[≠] 0) (𝓝 (∫ (x : Cf), kinetic (fun x => 1) (fun x => ψ x) x + (molecule 46 23 nuclei).potential x * ψ x ^ 2))
  refine ge_of_tendsto (t2.div t1 h4.ne') ?_
  --> ⊢ ∀ᶠ (c : ℝ) in 𝓝[≠] 0, quantity ≤ ((fun t => ∫ (x : Cf), kinetic (fun x => 1) (fun x => η (t • x) * ψ x) x + (molecule 46 23 nuclei).potential x * (η (t • x) * ψ x) ^ 2) / fun t => ∫ (x : Cf), (η (t • x) * ψ x) ^ 2) c
  filter_upwards [t1.eventually (lt_mem_nhds h4), self_mem_nhdsWithin] with t p (ht : t ≠ 0)
  --> t : ℝ;  p : 0 < ∫ (x : Cf), (η (t • x) * ψ x) ^ 2;  ht : t ≠ 0  ⊢ quantity ≤ … t
  refine var1 hb (ψ := fun x => η (t • x) * ψ x) (by fun_prop) (e2.comp_smul ht).mul_right (fun i j a b x => ?_) p
  --> i j : Fin 46;  a : i ≠ j;  b : ↑i < 23 ↔ ↑j < 23;  x : Fin 46 → Space
  --> ⊢ (fun x => η (t • x) * ψ x) (x ∘ ⇑(Equiv.swap i j)) = -(fun x => η (t • x) * ψ x) x
  dsimp only; rw [h3 i j a b, ← e4 (swap i j) (t • x), mul_neg]; /-> ⊢ -(η (t • x ∘ ⇑(Equiv.swap i j)) * ψ x) = -(η ((t • x) ∘ ⇑(Equiv.swap i j)) * ψ x) -/ rfl
def PP (f : Fin 46 → F3) (x : Cf) : ℝ := ∏ l, f l (x l)
def rest (i j : Fin 46) : Finset (Fin 46) := (univ.erase i).erase j
lemma mem_rest {i j l} : l ∈ rest i j ↔ l ≠ j ∧ l ≠ i := by simp [rest]
lemma prod_rest {i j : Fin 46} (h : i ≠ j) (f : Fin 46 → ℝ) : ∏ l, f l = f i * f j * ∏ l ∈ rest i j, f l := by
  rw [← mul_prod_erase _ _ (mem_univ i), ← mul_prod_erase _ _ (mem_erase.2 ⟨h.symm, mem_univ j⟩), mul_assoc, rest]
attribute [irreducible] rest
lemma int_PP {f g : Fin 46 → F3} (hf : ∀ l, Dec (f l)) (hg : ∀ l, Dec (g l)) : ∫ x, PP f x * PP g x = ∏ l, ip (f l) (g l) := by
  simp only [PP, ← prod_mul_distrib, ip_eq (hf _) (hg _)]; /-> ⊢ ∫ (x : Cf), ∏ x_1, f x_1 (x x_1) * g x_1 (x x_1) = ∏ x, ∫ (x_1 : Space), f x x_1 * g x x_1 -/ exact integral_fintype_prod_volume_eq_prod fun l y => f l y * g l y
lemma int_PP2 {f : Fin 46 → F3} (hf : ∀ l, Dec (f l)) {i j} (h : i ≠ j) : ∫ x, PP f x * (1 / ‖x i - x j‖) = 2 * π * DD (f j) (f i) * ∏ l ∈ rest i j, ∫ y, f l y := by
  obtain ⟨e, he, _, h1⟩ := exists_bump (X := Space)
  --> e : Space → ℝ;  he : Dec e;  left✝ : ∀ (x : Space), 0 ≤ e x;  h1 : ∫ (x : Space), e x = 1
  have := integral_swap i ((int_sing (φ := PP f) (dec_prod hf) i (measurable_pi_apply j) fun x y => update_of_ne h.symm y x).mul_prod he.int)
  --> this : ∫ (x : Fin 46 → Space) (y : Space), PP f (update x i y, x i).1 * (1 / ‖(update x i y, x i).1 i - (update x i y, x i).1 j‖) * e (update x i y, x i).2 = ∫ (x : Fin 46 → Space) (y : Space), PP f (x, y).1 * (1 / ‖(x, y).1 i - (x, y).1 j‖) * e (x, y).2
  simp only [integral_const_mul, integral_mul_const, h1, mul_one] at this; rw [← this]
  --> this : ∫ (x : Fin 46 → Space), (∫ (a : Space), PP f (update x i a) * (1 / ‖update x i a i - update x i a j‖)) * e (x i) = ∫ (x : Fin 46 → Space), PP f x * (1 / ‖x i - x j‖)
  --> ⊢ ∫ (x : Fin 46 → Space), (∫ (a : Space), PP f (update x i a) * (1 / ‖update x i a i - update x i a j‖)) * e (x i) = …
  let g : Fin 46 → F3 := fun l => if l = i then e else if l = j then fun z => ∫ y, f j z * f i y / ‖y - z‖ else f l
  have g1 : g i = e := if_pos rfl
  have g2 : g j = _ := (if_neg h.symm).trans (if_pos rfl)
  --> g2 : g j = fun z => ∫ (y : Space), f j z * f i y / ‖y - z‖
  have g3 : ∀ l ∈ rest i j, g l = f l := fun l hl => (if_neg (mem_rest.1 hl).2).trans (if_neg (mem_rest.1 hl).1)
  refine (icongr fun x => ?_).trans ((integral_fintype_prod_volume_eq_prod g).trans ?_)
  --> x : Fin 46 → Space
  --> ⊢ (∫ (a : Space), PP f (update x i a) * (1 / ‖update x i a i - update x i a j‖)) * e (x i) = ∏ i, g i (x i)
  · simp only [PP, prod_rest h, g1, g2, update_self, update_of_ne h.symm, ← integral_const_mul, ← integral_mul_const]; refine icongr fun y => ?_
    --> y : Space
    --> ⊢ (f i y * f j (x j) * ∏ l ∈ rest i j, f l (update x i y l)) * (1 / ‖y - x j‖) * e (x i) = e (x i) * (f j (x j) * f i y / ‖y - x j‖) * ∏ i ∈ rest i j, g i (x i)
    rw [prod_congr rfl (g := fun l => g l (x l)) fun l hl => by rw [g3 l hl, update_of_ne (mem_rest.1 hl).2]]; /-> ⊢ (f i y * f j (x j) * ∏ l ∈ rest i j, g l (x l)) * (1 / ‖y - x j‖) * e (x i) = … -/ ring
  --> ⊢ ∏ i, ∫ (x : Space), g i x = 2 * π * (DD (f j)) (f i) * ∏ l ∈ rest i j, ∫ (y : Space), f l y
  · rw [prod_rest h, g1, g2, h1, one_mul, DD_def, (hf _).pr, (hf _).pr, mul_div_cancel₀ _ (by positivity), integral_prod _ (int_coul (hf j).int (hf i) measurable_id'), prod_congr rfl fun l hl => by rw [g3 l hl]]
lemma int_sq_sum {ι} [Fintype ι] (c : ι → ℝ) (f : ι → Cf → ℝ) (w : Cf → ℝ) (h : ∀ a b, Integrable fun x => f a x * f b x * w x) :
    ∫ x, (∑ a, c a * f a x) ^ 2 * w x = ∑ a, c a * ∑ b, c b * ∫ x, f a x * f b x * w x := by
  have I := fun a b (_ : b ∈ univ) => (h a b).const_mul (c b)
  --> I : ∀ (a b : ι), b ∈ univ → Integrable (fun x => c b * (f a x * f b x * w x)) volume
  simp only [← integral_const_mul, ← integral_finset_sum _ (I _)]; rw [← integral_finset_sum _ fun a _ => (integrable_finset_sum _ (I a)).const_mul _]
  --> ⊢ … = ∫ (a : Cf), ∑ i, c i * ∑ i_1, c i_1 * (f i a * f i_1 a * w a) ∂volume
  refine icongr fun x => ?_; rw [pow_two, sum_mul_sum]; simp only [sum_mul, mul_sum]; /-> x : Cf  ⊢ ∑ x_1, ∑ i, c x_1 * f x_1 x * (c i * f i x) * w x = ∑ x_1, ∑ i, c x_1 * (c i * (f x_1 x * f i x * w x)) -/ exact scongr fun _ => scongr fun _ => by ring
def gem (s : Fin 46) : Fin 23 := ⟨s % 23, by omega⟩
lemma gem_inj {s t} (h : gem s = gem t) (h' : sp s = sp t) : s = t := by simp [gem, sp] at h h'; /-> h : ↑s % 23 = ↑t % 23;  h' : ↑s < 23 ↔ ↑t < 23 -/ omega
def slot (g : Fin 23) (b : Bool) : Fin 46 := ⟨g + if b then 0 else 23, by split_ifs <;> omega⟩
lemma slot_eq : ∀ g b, gem (slot g b) = g ∧ sp (slot g b) = b := by decide
lemma sum_slot (f : Fin 46 → ℝ) : ∑ s, f s = ∑ g, (f (slot g true) + f (slot g false)) := by
  rw [← Equiv.sum_comp (⟨fun p => slot p.1 p.2, fun s => (gem s, sp s), fun p => by simp [slot_eq], fun s => gem_inj (slot_eq _ _).1 (slot_eq _ _).2⟩ : Fin 23 × Bool ≃ Fin 46), Fintype.sum_prod_type]; /-> ⊢ ∑ x, ∑ y, f ({ toFun := fun p => slot p.1 p.2, invFun := fun s => (gem s, sp s), left_inv := ⋯, right_inv := ⋯ } (x, y)) = … -/ simp
def YG (σ : Perm (Fin 46)) : Prop := ∀ i, sp (σ i) = sp i
open Classical in
def wt (σ : Perm (Fin 46)) : ℝ := if YG σ then ((Perm.sign σ : ℤ) : ℝ) else 0
lemma wt_swap {i j} (h : i ≠ j) (h' : sp i = sp j) (σ) : wt (σ * swap i j) = -wt σ := by
  have : YG (σ * swap i j) ↔ YG σ := (swap i j).forall_congr fun k => by rw [sp_swap h', Perm.mul_apply]
  by_cases k : YG σ; rw [wt, wt, if_pos k, if_pos (this.2 k)]; simp [h]; /-> k : ¬YG σ -/ rw [wt, wt, if_neg k, if_neg (mt this.1 k), neg_zero]
lemma wt_ne {σ} (h : wt σ ≠ 0) : YG σ := by by_contra c; /-> c : ¬YG σ  ⊢ False -/ exact h (if_neg c)
lemma wt_one : wt 1 = 1 := by simp [wt, YG]
attribute [irreducible] wt
section
variable {κ : Type} [Fintype κ] [DecidableEq κ] (c : Fin 23 × κ → ℝ) (c0 : ∀ p, c p ≠ 0) (c1 : ∀ g, ∑ b, c (g, b) ^ 2 = 1)
def orb (a : Fin 23 → κ) (s : Fin 46) : Fin 23 × κ := (gem s, a (gem s))
def CC (a : Fin 23 → κ) : ℝ := ∏ g, c (g, a g)
def Pair (M : Fin 23 × κ → Fin 23 × κ → Fin 23 × κ → Fin 23 × κ → ℝ) (s t : Fin 46) : ℝ := ∑ b, ∑ b',
  if gem s = gem t then c (gem s, b) * c (gem t, b') * M (gem s, b) (gem t, b') (gem s, b) (gem t, b')
  else c (gem s, b) ^ 2 * c (gem t, b') ^ 2 * (M (gem s, b) (gem s, b) (gem t, b') (gem t, b') - if sp s = sp t then M (gem s, b) (gem t, b') (gem t, b') (gem s, b) else 0)
include c1 in
lemma marg (T : Finset (Fin 23)) (b : Fin 23 → κ) : ∑ a, (if ∀ g ∈ T, a g = b g then CC c a ^ 2 else 0) = ∏ g ∈ T, c (g, b g) ^ 2 := by
  trans ∑ a : Fin 23 → κ, ∏ g, if g ∈ T → a g = b g then c (g, a g) ^ 2 else 0
  --> ⊢ … = ∑ a, ∏ g, if g ∈ T → a g = b g then c (g, a g) ^ 2 else 0
  · exact scongr fun a => by rw [prod_ite_zero, prod_pow, CC]; /-> a : Fin 23 → κ  ⊢ (if ∀ g ∈ T, a g = b g then (∏ g, c (g, a g)) ^ 2 else 0) = if ∀ i ∈ univ, i ∈ T → a i = b i then (∏ x, c (x, a x)) ^ 2 else 0 -/ simp only [mem_univ, true_imp_iff]
  --> ⊢ (∑ a, ∏ g, if g ∈ T → a g = b g then c (g, a g) ^ 2 else 0) = ∏ g ∈ T, c (g, b g) ^ 2
  rw [← Fintype.prod_sum fun g x => if g ∈ T → x = b g then c (g, x) ^ 2 else 0, ← Fintype.prod_ite_mem T]
  --> ⊢ (∏ i, ∑ j, if i ∈ T → j = b i then c (i, j) ^ 2 else 0) = ∏ i, if i ∈ T then c (i, b i) ^ 2 else 1
  exact prod_congr rfl fun g _ => by by_cases h : g ∈ T <;> simp [h, c1]
include c0 c1 in
lemma pair_sum (M : Fin 23 × κ → Fin 23 × κ → Fin 23 × κ → Fin 23 × κ → ℝ) {i j : Fin 46} (h : i ≠ j) :
    ∑ x : Perm (Fin 46) × (Fin 23 → κ), wt x.1 * CC c x.2 * ∑ y : Perm (Fin 46) × (Fin 23 → κ), wt y.1 * CC c y.2 *
      (M (orb x.2 (x.1 i)) (orb y.2 (y.1 i)) (orb x.2 (x.1 j)) (orb y.2 (y.1 j)) * ∏ l ∈ rest i j, if orb x.2 (x.1 l) = orb y.2 (y.1 l) then 1 else 0) = ∑ σ, wt σ ^ 2 * Pair c M (σ i) (σ j) := by
  rw [Fintype.sum_prod_type]; refine scongr fun σ => ?_; dsimp only
  --> σ : Perm (Fin 46)
  --> ⊢ ∑ y, wt σ * CC c y * ∑ y_1, wt y_1.1 * CC c y_1.2 * (M (orb y (σ i)) (orb y_1.2 (y_1.1 i)) (orb y (σ j)) (orb y_1.2 (y_1.1 j)) * ∏ l ∈ rest i j, if orb y (σ l) = orb y_1.2 (y_1.1 l) then 1 else 0) = wt σ ^ 2 * Pair c M (σ i) (σ j)
  by_cases w : wt σ = 0; /-> w : wt σ = 0 -/ simp only [w, zero_mul, sum_const_zero, pow_two]
  --> w : ¬wt σ = 0
  have y := wt_ne w; have hs : σ i ≠ σ j := σ.injective.ne h
  --> y : YG σ
  have sw : ∀ l ∈ rest i j, (σ * swap i j) l = σ l := fun l hl => by rw [Perm.mul_apply, swap_apply_of_ne_of_ne (mem_rest.1 hl).2 (mem_rest.1 hl).1]
  have e1 : ∀ a a' : Fin 23 → κ, ∑ τ, wt τ * CC c a' * (M (orb a (σ i)) (orb a' (τ i)) (orb a (σ j)) (orb a' (τ j)) * ∏ l ∈ rest i j, if orb a (σ l) = orb a' (τ l) then 1 else 0) =
      if ∀ l ∈ rest i j, orb a (σ l) = orb a' (σ l) then wt σ * CC c a' * (M (orb a (σ i)) (orb a' (σ i)) (orb a (σ j)) (orb a' (σ j)) - if sp (σ i) = sp (σ j) then M (orb a (σ i)) (orb a' (σ j)) (orb a (σ j)) (orb a' (σ i)) else 0) else 0 := fun a a' => by
    --> a a' : Fin 23 → κ
    --> ⊢ ∑ τ, wt τ * CC c a' * (M (orb a (σ i)) (orb a' (τ i)) (orb a (σ j)) (orb a' (τ j)) * ∏ l ∈ rest i j, if orb a (σ l) = orb a' (τ l) then 1 else 0) = if ∀ l ∈ rest i j, orb a (σ l) = orb a' (σ l) then wt σ * CC c a' * (M (orb a (σ i)) (orb a' (σ i)) (orb a (σ j)) (orb a' (σ j)) - if sp (σ i) = sp (σ j) then M (orb a (σ i)) (orb a' (σ j)) (orb a (σ j)) (orb a' (σ i)) else 0) else 0
    rw [Fintype.sum_eq_add σ (σ * swap i j) (by simpa using h)]
    · rw [prod_congr rfl (f := fun l => if orb a (σ l) = orb a' ((σ * swap i j) l) then (1:ℝ) else 0) fun l hl => by rw [sw l hl], prod_boole, y, y]; simp only [Perm.mul_apply, swap_apply_left, swap_apply_right]
      by_cases s : sp i = sp j
      --> s : sp i = sp j  ⊢ (long)
      · rw [wt_swap h s]; /-> ⊢ wt σ * CC c a' * (… * if ∀ i_1 ∈ rest i j, orb a (σ i_1) = orb a' (σ i_1) then 1 else 0) + -wt σ * CC c a' * (… * if ∀ i_1 ∈ rest i j, orb a (σ i_1) = orb a' (σ i_1) then 1 else 0) = if ∀ l ∈ rest i j, orb a (σ l) = orb a' (σ l) then wt σ * CC c a' * (M (orb a (σ i)) (orb a' (σ i)) (orb a (σ j)) (orb a' (σ j)) - if sp i = sp j then M (orb a (σ i)) (orb a' (σ j)) (orb a (σ j)) (orb a' (σ i)) else 0) else 0 -/ split_ifs <;> ring
      --> s : ¬sp i = sp j  ⊢ (long)
      · rw [show wt (σ * swap i j) = 0 by by_contra k; exact s (by simpa [y i] using wt_ne k j)]; /-> ⊢ wt σ * CC c a' * (… * if ∀ i_1 ∈ rest i j, orb a (σ i_1) = orb a' (σ i_1) then 1 else 0) + 0 * CC c a' * (… * if ∀ i_1 ∈ rest i j, orb a (σ i_1) = orb a' (σ i_1) then 1 else 0) = if ∀ l ∈ rest i j, orb a (σ l) = orb a' (σ l) then wt σ * CC c a' * (M (orb a (σ i)) (orb a' (σ i)) (orb a (σ j)) (orb a' (σ j)) - if sp i = sp j then M (orb a (σ i)) (orb a' (σ j)) (orb a (σ j)) (orb a' (σ i)) else 0) else 0 -/ split_ifs <;> ring
    --> ⊢ ∀ (x : Perm (Fin 46)), x ≠ σ ∧ x ≠ σ * Equiv.swap i j → wt x * CC c a' * (M (orb a (σ i)) (orb a' (x i)) (orb a (σ j)) (orb a' (x j)) * ∏ l ∈ rest i j, if orb a (σ l) = orb a' (x l) then 1 else 0) = 0
    rintro τ ⟨n1, n2⟩; by_contra k
    --> τ : Perm (Fin 46);  n1 : τ ≠ σ;  n2 : τ ≠ σ * Equiv.swap i j
    --> k : ¬wt τ * CC c a' * (M (orb a (σ i)) (orb a' (τ i)) (orb a (σ j)) (orb a' (τ j)) * ∏ l ∈ rest i j, if orb a (σ l) = orb a' (τ l) then 1 else 0) = 0
    --> ⊢ False
    simp only [mul_eq_zero, not_or, prod_boole, ite_eq_right_iff, one_ne_zero, imp_false, not_not] at k
    --> k : (¬wt τ = 0 ∧ ¬CC c a' = 0) ∧ ¬… = 0 ∧ ∀ i_1 ∈ rest i j, orb a (σ i_1) = orb a' (τ i_1)
    have r : ∀ l, l ≠ j → l ≠ i → σ l = τ l := fun l a b => gem_inj (congrArg Prod.fst (k.2.2 l (mem_rest.2 ⟨a, b⟩))) ((y l).trans (wt_ne k.1.1 l).symm)
    have q : ∀ m, m = i ∨ m = j → τ m = σ i ∨ τ m = σ j := fun m hm => by
      --> m : Fin 46;  hm : m = i ∨ m = j  ⊢ τ m = σ i ∨ τ m = σ j
      obtain ⟨l, hl⟩ := σ.surjective (τ m); have := r l; have : τ l = τ m → l = m := fun h => τ.injective h
      --> l : Fin 46;  hl : σ l = τ m
      clear k sw; grind
    have qi := q i (.inl rfl); have qj := q j (.inr rfl); have := τ.injective.ne h
    --> qi : τ i = σ i ∨ τ i = σ j;  qj : τ j = σ i ∨ τ j = σ j;  this : τ i ≠ τ j
    rcases qi with qi | qi
    --> qi : τ i = σ i
    · exact n1 (Equiv.ext fun l => by have := r l; clear k sw; /-> l : Fin 46;  this : l ≠ j → l ≠ i → σ l = τ l  ⊢ τ l = σ l -/ grind)
    --> qi : τ i = σ j
    · exact n2 (Equiv.ext fun l => by have := r l; clear k sw; rw [Perm.mul_apply, swap_apply_def]; /-> l : Fin 46;  this : l ≠ j → l ≠ i → σ l = τ l  ⊢ τ l = σ (if l = i then j else if l = j then i else l) -/ grind)
  have e2 : ∀ a a' : Fin 23 → κ, (∀ l ∈ rest i j, orb a (σ l) = orb a' (σ l)) ↔ ∀ g, ¬(g = gem (σ i) ∧ g = gem (σ j)) → a g = a' g := fun a a' => by
    --> a a' : Fin 23 → κ
    --> ⊢ (∀ l ∈ rest i j, orb a (σ l) = orb a' (σ l)) ↔ ∀ (g : Fin 23), ¬(g = gem (σ i) ∧ g = gem (σ j)) → a g = a' g
    simp only [orb, Prod.mk.injEq, true_and, mem_rest]; constructor
    --> ⊢ (∀ (l : Fin 46), l ≠ j ∧ l ≠ i → a (gem (σ l)) = a' (gem (σ l))) → …
    · intro k g hg; obtain ⟨l, hl⟩ := σ.surjective (slot g true); obtain ⟨m, hm⟩ := σ.surjective (slot g false)
      --> k : ∀ (l : Fin 46), l ≠ j ∧ l ≠ i → a (gem (σ l)) = a' (gem (σ l));  g : Fin 23
      --> hg : ¬(g = gem (σ i) ∧ g = gem (σ j));  l : Fin 46;  hl : σ l = slot g true;  m : Fin 46
      --> hm : σ m = slot g false
      have a1 := slot_eq g true; have a2 := slot_eq g false; have := k l; have := k m; clear e1 sw k; /-> a1 : gem (slot g true) = g ∧ sp (slot g true) = true;  a2 : gem (slot g false) = g ∧ sp (slot g false) = false;  this✝ : l ≠ j ∧ l ≠ i → a (gem (σ l)) = a' (gem (σ l));  this : m ≠ j ∧ m ≠ i → a (gem (σ m)) = a' (gem (σ m)) -/ grind
    --> ⊢ (∀ (g : Fin 23), …) → ∀ (l : Fin 46), l ≠ j ∧ l ≠ i → a (gem (σ l)) = a' (gem (σ l))
    · rintro k l ⟨a, b⟩; refine k _ fun ⟨p, q⟩ => ?_
      --> k : ∀ (g : Fin 23), ¬(g = gem (σ i) ∧ g = gem (σ j)) → a✝ g = a' g;  l : Fin 46;  a : l ≠ j
      --> b : l ≠ i;  x✝ : gem (σ l) = gem (σ i) ∧ gem (σ l) = gem (σ j);  p : gem (σ l) = gem (σ i)
      --> q : gem (σ l) = gem (σ j)  ⊢ False
      have := fun h => b (σ.injective (gem_inj p h)); have := fun h => a (σ.injective (gem_inj q h)); have := fun h => hs (gem_inj (p.symm.trans q) h)
      --> this✝¹ : sp (σ l) = sp (σ i) → False;  this✝ : sp (σ l) = sp (σ j) → False
      --> this : sp (σ i) = sp (σ j) → False
      exact (by decide : ∀ x y z : Bool, x ≠ y → x ≠ z → y ≠ z → False) (sp (σ l)) (sp (σ i)) (sp (σ j)) ‹_› ‹_› ‹_›
  simp only [Fintype.sum_prod_type_right, e1]; simp only [e2, Pair]; clear e1 e2 sw; generalize σ i = s at *; generalize σ j = t at *
  --> s t : Fin 46;  hs : s ≠ t  ⊢ (long)
  by_cases g : gem s = gem t
  --> g : gem s = gem t  ⊢ (long)
  · have n : sp s ≠ sp t := fun k => hs (gem_inj g k)
    simp only [orb, ← g, if_true, if_neg n, and_self, sub_zero]; generalize gem s = g
    --> g : Fin 23
    --> ⊢ (∑ x, wt σ * CC c x * ∑ x_1, if ∀ (g_1 : Fin 23), ¬g_1 = g → x g_1 = x_1 g_1 then wt σ * CC c x_1 * M (g, x g) (g, x_1 g) (g, x g) (g, x_1 g) else 0) = wt σ ^ 2 * ∑ x, ∑ x_1, c (g, x) * c (g, x_1) * M (g, x) (g, x_1) (g, x) (g, x_1)
    trans ∑ a : Fin 23 → κ, ∑ b, (if a g = b then CC c a ^ 2 else 0) * (wt σ ^ 2 * ∑ b', c (g, b') / c (g, b) * M (g, b) (g, b') (g, b) (g, b'))
    --> ⊢ … = ∑ a, ∑ b, (if a g = b then CC c a ^ 2 else 0) * (wt σ ^ 2 * ∑ b', c (g, b') / c (g, b) * M (g, b) (g, b') (g, b) (g, b'))
    · refine scongr fun a => ?_; simp only [ite_mul, zero_mul, Fintype.sum_ite_eq]; simp only [mul_sum]; symm
      --> a : Fin 23 → κ
      --> ⊢ ∑ i, CC c a ^ 2 * (wt σ ^ 2 * (c (g, i) / c (g, a g) * M (g, a g) (g, i) (g, a g) (g, i))) = ∑ i, wt σ * CC c a * if ∀ (g_1 : Fin 23), ¬g_1 = g → a g_1 = i g_1 then wt σ * CC c i * M (g, a g) (g, i g) (g, a g) (g, i g) else 0
      refine Fintype.sum_of_injective (update a g) (update_injective a g) _ _ (fun a' k => ?_) fun b => ?_
      --> a' : Fin 23 → κ;  k : a' ∉ Set.range (update a g)
      --> ⊢ (wt σ * CC c a * if ∀ (g_1 : Fin 23), ¬g_1 = g → a g_1 = a' g_1 then wt σ * CC c a' * M (g, a g) (g, a' g) (g, a g) (g, a' g) else 0) = 0
      · rw [if_neg fun m => k ⟨a' g, update_eq_iff.2 ⟨rfl, m⟩⟩, mul_zero]
      --> b : κ
      --> ⊢ CC c a ^ 2 * (wt σ ^ 2 * (c (g, b) / c (g, a g) * M (g, a g) (g, b) (g, a g) (g, b))) = wt σ * CC c a * if ∀ (g_1 : Fin 23), ¬g_1 = g → a g_1 = update a g b g_1 then wt σ * CC c (update a g b) * M (g, a g) (g, update a g b g) (g, a g) (g, update a g b g) else 0
      have : CC c (update a g b) = CC c a * (c (g, b) / c (g, a g)) := by
        have := c0 (g, a g); rw [CC, CC, ← mul_prod_erase _ _ (mem_univ g), ← mul_prod_erase _ _ (mem_univ g), update_self, prod_congr rfl fun l hl => by rw [update_of_ne (ne_of_mem_erase hl)]]; /-> this : c (g, a g) ≠ 0  ⊢ c (g, b) * ∏ l ∈ univ.erase g, c (l, a l) = (c (g, a g) * ∏ x ∈ univ.erase g, c (x, a x)) * (c (g, b) / c (g, a g)) -/ field_simp
      rw [if_pos fun l hl => (update_of_ne hl _ _).symm, this, update_self]; /-> ⊢ … = wt σ * CC c a * (wt σ * (CC c a * (c (g, b) / c (g, a g))) * M (g, a g) (g, b) (g, a g) (g, b)) -/ ring
    --> ⊢ ∑ a, ∑ b, (if a g = b then CC c a ^ 2 else 0) * (wt σ ^ 2 * ∑ b', c (g, b') / c (g, b) * M (g, b) (g, b') (g, b) (g, b')) = …
    rw [sum_comm, mul_sum]; refine scongr fun b => ?_
    --> b : κ
    --> ⊢ ∑ x, (if x g = b then CC c x ^ 2 else 0) * … = wt σ ^ 2 * ∑ x, c (g, b) * c (g, x) * M (g, b) (g, x) (g, b) (g, x)
    have := marg c c1 {g} fun _ => b; simp only [mem_singleton, forall_eq, prod_singleton] at this
    --> this : (∑ x, if x g = b then CC c x ^ 2 else 0) = c (g, b) ^ 2
    rw [← sum_mul, this]; simp only [mul_sum]; /-> ⊢ ∑ i, c (g, b) ^ 2 * (wt σ ^ 2 * (c (g, i) / c (g, b) * M (g, b) (g, i) (g, b) (g, i))) = ∑ i, wt σ ^ 2 * (c (g, b) * c (g, i) * M (g, b) (g, i) (g, b) (g, i)) -/ exact scongr fun _ => by have := c0 (g, b); /-> this : c (g, b) ≠ 0  ⊢ c (g, b) ^ 2 * (wt σ ^ 2 * (c (g, x✝) / c (g, b) * M (g, b) (g, x✝) (g, b) (g, x✝))) = wt σ ^ 2 * (c (g, b) * c (g, x✝) * M (g, b) (g, x✝) (g, b) (g, x✝)) -/ field_simp
  --> g : ¬gem s = gem t  ⊢ (long)
  · have n : ∀ a a' : Fin 23 → κ, (∀ g, ¬(g = gem s ∧ g = gem t) → a g = a' g) ↔ a = a' := fun a a' => ⟨fun k => funext fun l => k l fun ⟨p, q⟩ => g (p ▸ q), fun k _ _ => by rw [k]⟩
    simp only [n, Fintype.sum_ite_eq, if_neg g, orb]
    have : ∀ b b', c (gem s, b) ^ 2 * c (gem t, b') ^ 2 = ∑ a, if a (gem t) = b' then if a (gem s) = b then CC c a ^ 2 else 0 else 0 := fun b b' => by
      --> b b' : κ
      --> ⊢ c (gem s, b) ^ 2 * c (gem t, b') ^ 2 = ∑ a, if a (gem t) = b' then if a (gem s) = b then CC c a ^ 2 else 0 else 0
      have := marg c c1 {gem t, gem s} fun l => if l = gem t then b' else b
      --> this : (∑ a, if ∀ g ∈ {gem t, gem s}, a g = if g = gem t then b' else b then CC c a ^ 2 else 0) = ∏ g ∈ {gem t, gem s}, c (g, if g = gem t then b' else b) ^ 2
      simp only [mem_insert, mem_singleton, forall_eq_or_imp, forall_eq, prod_pair (Ne.symm g), if_true, if_neg g, ite_and] at this; /-> this : (∑ x, if x (gem t) = b' then if x (gem s) = b then CC c x ^ 2 else 0 else 0) = c (gem t, b') ^ 2 * c (gem s, b) ^ 2 -/ rw [this, mul_comm]
    simp only [this, sum_mul, mul_sum]; refine (scongr fun a => ?_).trans (sum_comm.trans (scongr fun _ => sum_comm))
    --> a : Fin 23 → κ  ⊢ (long)
    simp only [ite_mul, zero_mul, mul_ite, mul_zero, Fintype.sum_ite_eq]; ring
include c0 c1 in
theorem apsg (hb : BddBelow ((molecule 46 23 nuclei).energy '' {ψ | (molecule 46 23 nuclei).IsState ψ})) {Z : ℕ → ℝ} {R : ℕ → Space} (hn : nuclei = (List.range 16).map fun A => (Z A, R A))
    (φ : Fin 23 × κ → F3) (h1 : ∀ p, C1 (φ p)) (h2 : ∀ p, ContDiff ℝ (⊤ : ℕ∞) (φ p)) (hon : ∀ p q, ip (φ p) (φ q) = if p = q then 1 else 0) :
    quantity ≤ 2 * ∑ p, c p ^ 2 * kin (φ p) (φ p) + (2 * π * ∑ p, ∑ q, (if p.1 = q.1 then c p * c q * DD (φ p * φ q) (φ p * φ q) else c p ^ 2 * c q ^ 2 * (2 * DD (φ p * φ p) (φ q * φ q) - DD (φ p * φ q) (φ p * φ q)))
      - ∑ A ∈ range 16, Z A * (2 * ∑ p, c p ^ 2 * ∫ x, φ p x * φ p x * (1 / ‖x - R A‖)) + nuclearRepulsion nuclei) := by
  obtain ⟨f, hf⟩ : ∃ f : Perm (Fin 46) × (Fin 23 → κ) → Fin 46 → F3, ∀ y l, f y l = φ (orb y.2 (y.1 l)) := ⟨_, fun _ _ => rfl⟩
  obtain ⟨ψ, hψ⟩ : ∃ ψ : Cf → ℝ, ψ = fun x => ∑ y, wt y.1 * CC c y.2 * PP (f y) x := ⟨_, rfl⟩
  obtain ⟨N, hN⟩ : ∃ N, ∑ σ, wt σ ^ 2 = N := ⟨_, rfl⟩
  have N0 : 0 < N := by rw [← hN]; /-> ⊢ 0 < ∑ σ, wt σ ^ 2 -/ exact sum_pos' (fun _ _ => sq_nonneg _) ⟨1, mem_univ _, by rw [wt_one]; /-> ⊢ 0 < 1 ^ 2 -/ norm_num⟩
  have fc : ∀ y l, C1 (f y l) := fun y l => by rw [hf]; /-> y : Perm (Fin 46) × (Fin 23 → κ);  l : Fin 46  ⊢ C1 (φ (orb y.2 (y.1 l))) -/ exact h1 _
  have fd := fun y l => (fc y l).dec
  --> fd : ∀ (y : Perm (Fin 46) × (Fin 23 → κ)) (l : Fin 46), Dec (f y l)
  have ps : ∀ y, ContDiff ℝ (⊤ : ℕ∞) (PP (f y)) := fun y => contDiff_prod fun l _ => by rw [hf]; /-> y : Perm (Fin 46) × (Fin 23 → κ);  l : Fin 46;  x✝ : l ∈ univ  ⊢ ContDiff ℝ ↑⊤ fun y_1 => φ (orb y.2 (y.1 l)) (y_1 l) -/ exact (h2 _).comp (contDiff_apply ℝ Space l)
  have dp : ∀ {g : Fin 46 → F3}, (∀ l, Dec (g l)) → Dec (PP g) := dec_prod
  have ud : ∀ y i k l, Dec (update (f y) i (pd k (f y i)) l) := fun y i k l => by rw [update_apply]; split_ifs; /-> y : Perm (Fin 46) × (Fin 23 → κ);  i : Fin 46;  k : Fin 3;  l : Fin 46;  h✝ : l = i  ⊢ Dec (pd k (f y i)) -/ exacts [(fc _ _).pd k, fd _ _]
  have der : ∀ i k x, fderiv ℝ ψ x (Pi.single i (EuclideanSpace.single k 1)) = ∑ y, wt y.1 * CC c y.2 * PP (update (f y) i (pd k (f y i))) x := fun i k x => by
    --> i : Fin 46;  k : Fin 3;  x : Cf
    --> ⊢ (fderiv ℝ ψ x) (Pi.single i (EuclideanSpace.single k 1)) = ∑ y, wt y.1 * CC c y.2 * PP (update (f y) i (pd k (f y i))) x
    have d := fun y => (ps y).differentiable (by simp)
    --> d : ∀ (y : Perm (Fin 46) × (Fin 23 → κ)), Differentiable ℝ (PP (f y))
    rw [hψ, fderiv_fun_sum fun y _ => (d y x).const_mul _, ContinuousLinearMap.sum_apply]; refine scongr fun y => ?_
    --> y : Perm (Fin 46) × (Fin 23 → κ)  ⊢ (fderiv ℝ (fun y_1 => wt y.1 * CC c y.2 * PP (f y) y_1) x) … = …
    rw [fderiv_const_mul (d y x), ContinuousLinearMap.smul_apply, smul_eq_mul]; refine congrArg _ ?_
    --> ⊢ (fderiv ℝ (PP (f y)) x) (Pi.single i (EuclideanSpace.single k 1)) = PP (update (f y) i (pd k (f y i))) x
    have := congrFun (pd_slice (d y) x i k) (x i); rw [update_eq_self] at this
    --> this : pd k (fun y_1 => PP (f y) (update x i y_1)) (x i) = (fderiv ℝ (PP (f y)) x) (Pi.single i (EuclideanSpace.single k 1))
    have e : (fun z => PP (f y) (update x i z)) = (∏ l ∈ univ.erase i, update (f y) i (pd k (f y i)) l (x l)) • f y i := funext fun z => by
      --> z : Space
      --> ⊢ PP (f y) (update x i z) = ((∏ l ∈ univ.erase i, update (f y) i (pd k (f y i)) l (x l)) • f y i) z
      rw [PP, ← prod_erase_mul _ _ (mem_univ i), update_self, Pi.smul_apply, smul_eq_mul]; /-> ⊢ (∏ x_1 ∈ univ.erase i, f y x_1 (update x i z x_1)) * f y i z = … * f y i z -/ exact congrArg (· * _) (prod_congr rfl fun l hl => by simp only [update_of_ne (ne_of_mem_erase hl)])
    rw [← this, e, pd_smul (fc _ _).dif, PP, ← prod_erase_mul _ _ (mem_univ i), update_self, Pi.smul_apply, smul_eq_mul]
  have ob : ∀ (h : F3 → F3 → ℝ) (i : Fin 46), ∑ x, wt x.1 * CC c x.2 * ∑ y, wt y.1 * CC c y.2 * ∏ l, (if l = i then h (f x l) (f y l) else ip (f x l) (f y l)) = ∑ σ, wt σ ^ 2 * ∑ b, c (gem (σ i), b) ^ 2 * h (φ (gem (σ i), b)) (φ (gem (σ i), b)) := fun h i => by
    --> h : F3 → F3 → ℝ;  i : Fin 46
    --> ⊢ (∑ x, wt x.1 * CC c x.2 * ∑ y, wt y.1 * CC c y.2 * ∏ l, if l = i then h (f x l) (f y l) else (ip (f x l)) (f y l)) = ∑ σ, wt σ ^ 2 * ∑ b, c (gem (σ i), b) ^ 2 * h (φ (gem (σ i), b)) (φ (gem (σ i), b))
    obtain ⟨j, hj⟩ := exists_ne i
    --> j : Fin 46;  hj : j ≠ i
    refine Eq.trans ?_ ((pair_sum c c0 c1 (fun p p' q q' => h (φ p) (φ p') * if q = q' then 1 else 0) hj.symm).trans (scongr fun σ => congrArg _ ?_))
    --> ⊢ … = ∑ x, wt x.1 * CC c x.2 * ∑ y, wt y.1 * CC c y.2 * ((h (φ (orb x.2 (x.1 i))) (φ (orb y.2 (y.1 i))) * if orb x.2 (x.1 j) = orb y.2 (y.1 j) then 1 else 0) * ∏ l ∈ rest i j, if orb x.2 (x.1 l) = orb y.2 (y.1 l) then 1 else 0)
    · refine scongr fun x => congrArg _ (scongr fun y => congrArg _ ?_)
      --> x y : Perm (Fin 46) × (Fin 23 → κ)
      --> ⊢ (∏ l, if l = i then h (f x l) (f y l) else (ip (f x l)) (f y l)) = (h (φ (orb x.2 (x.1 i))) (φ (orb y.2 (y.1 i))) * if orb x.2 (x.1 j) = orb y.2 (y.1 j) then 1 else 0) * ∏ l ∈ rest i j, if orb x.2 (x.1 l) = orb y.2 (y.1 l) then 1 else 0
      rw [prod_rest hj.symm, if_pos rfl, if_neg hj, prod_congr rfl fun l hl => if_neg (mem_rest.1 hl).2]; /-> ⊢ h (f x i) (f y i) * (ip (f x j)) (f y j) * ∏ l ∈ rest i j, (ip (f x l)) (f y l) = … -/ simp only [hf, hon]
    --> σ : Perm (Fin 46)
    --> ⊢ Pair c (fun p p' q q' => h (φ p) (φ p') * if q = q' then 1 else 0) (σ i) (σ j) = …
    · refine scongr fun b => ?_; by_cases g : gem (σ i) = gem (σ j)
      --> b : κ;  g : gem (σ i) = gem (σ j)  ⊢ (long)
      · simp [g, pow_two]
      --> b : κ;  g : ¬gem (σ i) = gem (σ j)  ⊢ (long)
      · simp [g, Ne.symm g, ← sum_mul, ← mul_sum, c1]
  have os : ∀ h : F3 → F3 → ℝ, ∑ i : Fin 46, ∑ x, wt x.1 * CC c x.2 * ∑ y, wt y.1 * CC c y.2 * ∏ l, (if l = i then h (f x l) (f y l) else ip (f x l) (f y l)) = N * (2 * ∑ p, c p ^ 2 * h (φ p) (φ p)) := fun h => by
    --> h : F3 → F3 → ℝ
    --> ⊢ (∑ i, ∑ x, wt x.1 * CC c x.2 * ∑ y, wt y.1 * CC c y.2 * ∏ l, if l = i then h (f x l) (f y l) else (ip (f x l)) (f y l)) = N * (2 * ∑ p, c p ^ 2 * h (φ p) (φ p))
    rw [scongr (ob h), sum_comm, ← hN, sum_mul]; refine scongr fun σ => ?_
    --> σ : Perm (Fin 46)
    --> ⊢ ∑ x, wt σ ^ 2 * ∑ b, c (gem (σ x), b) ^ 2 * h (φ (gem (σ x), b)) (φ (gem (σ x), b)) = wt σ ^ 2 * (2 * ∑ p, c p ^ 2 * h (φ p) (φ p))
    rw [← mul_sum, Equiv.sum_comp σ fun s => ∑ b, c (gem s, b) ^ 2 * h (φ (gem s, b)) (φ (gem s, b)), sum_slot, Fintype.sum_prod_type]; /-> ⊢ wt σ ^ 2 * ∑ g, (∑ b, c (gem (slot g true), b) ^ 2 * h (φ (gem (slot g true), b)) (φ (gem (slot g true), b)) + ∑ b, c (gem (slot g false), b) ^ 2 * h (φ (gem (slot g false), b)) (φ (gem (slot g false), b))) = wt σ ^ 2 * (2 * ∑ x, ∑ y, c (x, y) ^ 2 * h (φ (x, y)) (φ (x, y))) -/ simp only [slot_eq, ← two_mul, ← mul_sum]
  have sq : ∀ g : Perm (Fin 46) × (Fin 23 → κ) → Fin 46 → F3, (∀ y l, Dec (g y l)) → ∫ x, (∑ y, wt y.1 * CC c y.2 * PP (g y) x) ^ 2 = ∑ x, wt x.1 * CC c x.2 * ∑ y, wt y.1 * CC c y.2 * ∏ l, ip (g x l) (g y l) := fun g hg => by
    --> g : Perm (Fin 46) × (Fin 23 → κ) → Fin 46 → F3
    --> hg : ∀ (y : Perm (Fin 46) × (Fin 23 → κ)) (l : Fin 46), Dec (g y l)
    --> ⊢ ∫ (x : Cf), (∑ y, wt y.1 * CC c y.2 * PP (g y) x) ^ 2 = ∑ x, wt x.1 * CC c x.2 * ∑ y, wt y.1 * CC c y.2 * ∏ l, (ip (g x l)) (g y l)
    simpa only [mul_one, int_PP (hg _) (hg _)] using int_sq_sum (fun y : Perm (Fin 46) × (Fin 23 → κ) => wt y.1 * CC c y.2) (fun y => PP (g y)) (fun _ => 1) fun a b => (((dp (hg a)).mul (dp (hg b)).tame).mul (tame_const 1)).int
  have n1 : ∫ x, ψ x ^ 2 = N := by
    have := ob (fun a b => ip a b) 0; simp only [ite_self, hon, if_true, mul_one, c1] at this; /-> this : ∑ x, wt x.1 * CC c x.2 * ∑ x_1, wt x_1.1 * CC c x_1.2 * ∏ x_2, (ip (f x x_2)) (f x_1 x_2) = ∑ x, wt x ^ 2 -/ rw [hψ, sq f fd, this, hN]
  have dψ : Dec ψ := by rw [hψ]; /-> ⊢ Dec fun x => ∑ y, wt y.1 * CC c y.2 * PP (f y) x -/ exact Dec.sum _ fun y _ => (dp (fd y)).cmul _
  have dd' : ∀ i k, Dec fun x => fderiv ℝ ψ x (Pi.single i (EuclideanSpace.single k 1)) := fun i k => by simp only [der]; /-> i : Fin 46;  k : Fin 3  ⊢ Dec fun x => ∑ y, wt y.1 * CC c y.2 * PP (update (f y) i (pd k (f y i))) x -/ exact Dec.sum _ fun y _ => (dp (ud y i k)).cmul _
  have ke : kinetic (fun _ => 1) ψ = fun x => 1 / 2 * ∑ k, ∑ i, fderiv ℝ ψ x (Pi.single i (EuclideanSpace.single k 1)) ^ 2 := funext fun x => by rw [St.kinetic_eq, ← mul_sum, sum_comm]
  --> ke : kinetic (fun x => 1) ψ = fun x => 1 / 2 * ∑ k, ∑ i, (fderiv ℝ ψ x) (Pi.single i (EuclideanSpace.single k 1)) ^ 2
  have dk := fun k => Dec.sum univ fun i _ => (dd' i k).sq
  --> dk : ∀ (k : Fin 3), Dec fun x => ∑ i, (fderiv ℝ ψ x) (Pi.single i (EuclideanSpace.single k 1)) ^ 2
  obtain ⟨iV, en⟩ := energy_eq hn dψ (by rw [ke]; /-> ⊢ Integrable (fun x => 1 / 2 * ∑ k, ∑ i, (fderiv ℝ ψ x) (Pi.single i (EuclideanSpace.single k 1)) ^ 2) volume -/ exact ((Dec.sum _ fun k _ => dk k).cmul _).int)
  --> iV : Integrable (fun x => (molecule 46 23 nuclei).potential x * ψ x ^ 2) volume
  --> en : (molecule 46 23 nuclei).energy ψ = (∫ (x : Fin 46 → Space), kinetic (fun x => 1) ψ x) + (((St.off fun i j => ∫ (x : Cf), ψ x ^ 2 * (1 / ‖x i - x j‖)) / 2 - ∑ A ∈ range 16, Z A * ∑ i, ∫ (x : Cf), ψ x ^ 2 * (1 / ‖x i - R A‖)) + nuclearRepulsion nuclei * ∫ (x : Cf), ψ x ^ 2)
  have n2 : ∫ x, kinetic (fun _ => 1) ψ x = N * (2 * ∑ p, c p ^ 2 * kin (φ p) (φ p)) := by
    rw [ke, integral_const_mul, integral_finset_sum _ fun k _ => (dk k).int, scongr (g := fun k => N * (2 * ∑ p, c p ^ 2 * ip (pd k (φ p)) (pd k (φ p))))]
    --> ⊢ 1 / 2 * ∑ x, N * (2 * ∑ p, c p ^ 2 * (ip (pd x (φ p))) (pd x (φ p))) = …
    · simp only [kin_eq (h1 _) (h1 _), mul_sum]; /-> ⊢ ∑ x, ∑ i, 1 / 2 * (N * (2 * (c i ^ 2 * (ip (pd x (φ i))) (pd x (φ i))))) = ∑ x, ∑ i, N * (2 * (c x ^ 2 * (1 / 2 * (ip (pd i (φ x))) (pd i (φ x))))) -/ exact sum_comm.trans (scongr fun _ => scongr fun _ => by ring)
    --> ⊢ ∀ (x : Fin 3), ∫ (a : Cf), ∑ i, (fderiv ℝ ψ a) (Pi.single i (EuclideanSpace.single x 1)) ^ 2 = N * (2 * ∑ p, c p ^ 2 * (ip (pd x (φ p))) (pd x (φ p)))
    intro k; rw [integral_finset_sum _ fun i _ => (dd' i k).sq.int, ← os fun a b => ip (pd k a) (pd k b)]; refine scongr fun i => ?_
    --> k : Fin 3;  i : Fin 46
    --> ⊢ ∫ (a : Cf), (fderiv ℝ ψ a) (Pi.single i (EuclideanSpace.single k 1)) ^ 2 = ∑ x, wt x.1 * CC c x.2 * ∑ y, wt y.1 * CC c y.2 * ∏ l, if l = i then (ip (pd k (f x l))) (pd k (f y l)) else (ip (f x l)) (f y l)
    simp only [der]; rw [sq _ fun y => ud y i k]
    --> ⊢ ∑ x, wt x.1 * CC c x.2 * ∑ y, wt y.1 * CC c y.2 * ∏ l, (ip (update (f x) i (pd k (f x i)) l)) (update (f y) i (pd k (f y i)) l) = …
    exact scongr fun x => congrArg _ (scongr fun y => congrArg _ (prod_congr rfl fun l _ => by by_cases h : l = i <;> simp [h]))
  --> n2 : ∫ (x : Fin 46 → Space), kinetic (fun x => 1) ψ x = N * (2 * ∑ p, c p ^ 2 * (kin (φ p)) (φ p))
  have n3 : ∀ A, ∑ i, ∫ x, ψ x ^ 2 * (1 / ‖x i - R A‖) = N * (2 * ∑ p, c p ^ 2 * ∫ x, φ p x * φ p x * (1 / ‖x - R A‖)) := fun A => by
    --> A : ℕ  ⊢ ∑ i, ∫ (x : Cf), ψ x ^ 2 * (1 / ‖x i - R A‖) = N * …
    rw [← os fun a b => ∫ x, a x * b x * (1 / ‖x - R A‖), hψ]; refine scongr fun i => ?_
    --> i : Fin 46
    --> ⊢ ∫ (x : Cf), (fun x => ∑ y, wt y.1 * CC c y.2 * PP (f y) x) x ^ 2 * (1 / ‖x i - R A‖) = ∑ x, wt x.1 * CC c x.2 * ∑ y, wt y.1 * CC c y.2 * ∏ l, if l = i then ∫ (x_1 : Space), f x l x_1 * f y l x_1 * (1 / ‖x_1 - R A‖) else (ip (f x l)) (f y l)
    rw [int_sq_sum _ _ _ fun a b => int_sing ((dp (fd a)).mul (dp (fd b)).tame) i measurable_const fun _ _ => rfl]
    --> ⊢ ∑ a, wt a.1 * CC c a.2 * ∑ b, wt b.1 * CC c b.2 * ∫ (x : Cf), PP (f a) x * PP (f b) x * (1 / ‖x i - R A‖) = …
    refine scongr fun a => congrArg _ (scongr fun b => congrArg _ ?_)
    --> a b : Perm (Fin 46) × (Fin 23 → κ)
    --> ⊢ … = ∏ l, if l = i then ∫ (x : Space), f a l x * f b l x * (1 / ‖x - R A‖) else (ip (f a l)) (f b l)
    refine (icongr fun x => ?_).trans ((integral_fintype_prod_volume_eq_prod fun l y => f a l y * f b l y * if l = i then 1 / ‖y - R A‖ else 1).trans (prod_congr rfl fun l _ => ?_))
    --> x : Cf  ⊢ … = ∏ i_1, f a i_1 (x i_1) * f b i_1 (x i_1) * if i_1 = i then 1 / ‖x i_1 - R A‖ else 1
    · simp only [prod_mul_distrib, Fintype.prod_ite_eq', PP]
    --> l : Fin 46;  x✝ : l ∈ univ
    --> ⊢ (∫ (x : Space), f a l x * f b l x * if l = i then 1 / ‖x - R A‖ else 1) = …
    · split_ifs; rfl; /-> h✝ : ¬l = i  ⊢ ∫ (x : Space), f a l x * f b l x * 1 = (ip (f a l)) (f b l) -/ simp only [mul_one, ip_eq (fd _ _) (fd _ _)]
  have n4 : (St.off fun i j => ∫ x, ψ x ^ 2 * (1 / ‖x i - x j‖)) = N * St.off (Pair c fun p p' q q' => 2 * π * DD (φ p * φ p') (φ q * φ q')) := by
    trans St.off fun i j => ∑ σ, wt σ ^ 2 * Pair c (fun p p' q q' => 2 * π * DD (φ p * φ p') (φ q * φ q')) (σ i) (σ j)
    --> ⊢ … = St.off fun i j => ∑ σ, wt σ ^ 2 * Pair c (fun p p' q q' => …) (σ i) (σ j)
    · refine scongr fun i => sum_congr rfl fun j hj => ?_; have h := (ne_of_mem_erase hj).symm; dsimp only
      --> i j : Fin 46;  hj : j ∈ univ.erase i;  h : i ≠ j
      --> ⊢ ∫ (x : Cf), ψ x ^ 2 * (1 / ‖x i - x j‖) = ∑ σ, wt σ ^ 2 * Pair c (fun p p' q q' => 2 * π * (DD (φ p * φ p')) (φ q * φ q')) (σ i) (σ j)
      rw [← pair_sum c c0 c1 _ h, hψ, int_sq_sum _ _ _ fun a b => int_sing ((dp (fd a)).mul (dp (fd b)).tame) i (measurable_pi_apply j) fun x y => update_of_ne h.symm y x]
      --> ⊢ ∑ a, wt a.1 * CC c a.2 * ∑ b, wt b.1 * CC c b.2 * ∫ (x : Cf), PP (f a) x * PP (f b) x * (1 / ‖x i - x j‖) = ∑ x, wt x.1 * CC c x.2 * ∑ y, wt y.1 * CC c y.2 * (2 * π * (DD (φ (orb x.2 (x.1 i)) * φ (orb y.2 (y.1 i)))) (φ (orb x.2 (x.1 j)) * φ (orb y.2 (y.1 j))) * ∏ l ∈ rest i j, if orb x.2 (x.1 l) = orb y.2 (y.1 l) then 1 else 0)
      refine scongr fun a => congrArg _ (scongr fun b => congrArg _ ?_)
      --> a b : Perm (Fin 46) × (Fin 23 → κ)
      --> ⊢ … = 2 * π * (DD (φ (orb a.2 (a.1 i)) * φ (orb b.2 (b.1 i)))) (φ (orb a.2 (a.1 j)) * φ (orb b.2 (b.1 j))) * ∏ l ∈ rest i j, if orb a.2 (a.1 l) = orb b.2 (b.1 l) then 1 else 0
      refine (icongr fun x => by simp only [PP, Pi.mul_apply, prod_mul_distrib]).trans ((int_PP2 (f := fun l => f a l * f b l) (fun l => (fd a l).mul (fd b l).tame) h).trans ?_)
      --> ⊢ 2 * π * (DD (f a j * f b j)) (f a i * f b i) * ∏ l ∈ rest i j, ∫ (y : Space), (f a l * f b l) y = …
      rw [DD_comm]; simp only [Pi.mul_apply, ← ip_eq (fd _ _) (fd _ _)]; /-> ⊢ 2 * π * (DD (f a i * f b i)) (f a j * f b j) * ∏ x ∈ rest i j, (ip (f a x)) (f b x) = … -/ simp only [hf, hon]
    --> ⊢ (St.off fun i j => ∑ σ, wt σ ^ 2 * Pair c (fun p p' q q' => …) (σ i) (σ j)) = N * St.off (Pair c fun p p' q q' => 2 * π * (DD (φ p * φ p')) (φ q * φ q'))
    generalize Pair c _ = P
    --> P : Fin 46 → Fin 46 → ℝ  ⊢ (St.off fun i j => ∑ σ, wt σ ^ 2 * P (σ i) (σ j)) = N * St.off P
    refine ((scongr fun _ => sum_comm).trans sum_comm).trans ?_; rw [← hN, sum_mul]; refine scongr fun σ => ?_
    --> σ : Perm (Fin 46)  ⊢ ∑ x, ∑ x_1 ∈ univ.erase x, wt σ ^ 2 * P (σ x) (σ x_1) = wt σ ^ 2 * St.off P
    refine (St.off_mul _ fun i j => P (σ i) (σ j)).trans (congrArg _ ?_)
    --> ⊢ (St.off fun i j => P (σ i) (σ j)) = St.off P
    rw [St.off_eq, St.off_eq, Equiv.sum_comp σ fun s => P s s, Equiv.sum_comp σ fun s => ∑ j, P s (σ j), scongr fun s => Equiv.sum_comp σ (P s)]
  have n5 : St.off (Pair c fun p p' q q' => 2 * π * DD (φ p * φ p') (φ q * φ q')) = 2 * (2 * π * ∑ p, ∑ q, (if p.1 = q.1 then c p * c q * DD (φ p * φ q) (φ p * φ q) else c p ^ 2 * c q ^ 2 * (2 * DD (φ p * φ p) (φ q * φ q) - DD (φ p * φ q) (φ p * φ q)))) := by
    have : ∀ P, St.off P = ∑ s, ∑ t, if gem s = gem t ∧ sp s = sp t then 0 else P s t := fun P => scongr fun s => by
      --> P : Fin 46 → Fin 46 → ℝ;  s : Fin 46
      --> ⊢ ∑ j ∈ univ.erase s, P s j = ∑ t, if gem s = gem t ∧ sp s = sp t then 0 else P s t
      rw [← filter_ne, sum_filter]; refine scongr fun t => ?_; by_cases h : s = t; simp [h]; /-> t : Fin 46;  h : ¬s = t  ⊢ (if s ≠ t then P s t else 0) = if gem s = gem t ∧ sp s = sp t then 0 else P s t -/ rw [if_pos h, if_neg fun k => h (gem_inj k.1 k.2)]
    rw [this, sum_slot, Fintype.sum_prod_type, mul_sum, mul_sum]; refine scongr fun g => ?_
    --> g : Fin 23  ⊢ (long)
    simp only [Fintype.sum_prod_type]; rw [sum_slot, sum_slot, sum_comm (s := (univ : Finset κ)), mul_sum, mul_sum, ← sum_add_distrib]; refine scongr fun g' => ?_
    --> g' : Fin 23  ⊢ (long)
    simp only [Pair, slot_eq]; by_cases h : g = g' <;> simp only [h, true_and, false_and, if_true, if_false, Bool.true_eq_false, Bool.false_eq_true, zero_add, add_zero, mul_sum, ← sum_add_distrib] <;> refine scongr fun b => scongr fun b' => ?_
    --> h : g = g';  b b' : κ
    --> ⊢ c (g', b) * c (g', b') * (2 * π * (DD (φ (g', b) * φ (g', b'))) (φ (g', b) * φ (g', b'))) + c (g', b) * c (g', b') * (2 * π * (DD (φ (g', b) * φ (g', b'))) (φ (g', b) * φ (g', b'))) = 2 * (2 * π * (c (g', b) * c (g', b') * (DD (φ (g', b) * φ (g', b'))) (φ (g', b) * φ (g', b'))))
    ring; rw [mul_comm (φ (g', b')) (φ (g, b))]; /-> h : ¬g = g';  b b' : κ  ⊢ (long) -/ ring
  refine (var2 hb (by rw [hψ]; exact ContDiff.sum fun y _ => contDiff_const.mul (ps y)) dψ dd' (fun i j a b x => ?_) (n1 ▸ N0) iV).trans_eq ?_
  --> i j : Fin 46;  a : i ≠ j;  b : ↑i < 23 ↔ ↑j < 23;  x : Fin 46 → Space
  --> ⊢ ψ (x ∘ ⇑(Equiv.swap i j)) = -ψ x
  · simp only [hψ, ← sum_neg_distrib]; refine Fintype.sum_equiv ((Equiv.mulRight (swap i j)).prodCongr (.refl _)) _ _ fun y => ?_
    --> y : Perm (Fin 46) × (Fin 23 → κ)
    --> ⊢ wt y.1 * CC c y.2 * PP (f y) (x ∘ ⇑(Equiv.swap i j)) = -(wt ((prodCongr (Equiv.mulRight (Equiv.swap i j)) (Equiv.refl (Fin 23 → κ))) y).1 * CC c ((prodCongr (Equiv.mulRight (Equiv.swap i j)) (Equiv.refl (Fin 23 → κ))) y).2 * PP (f ((prodCongr (Equiv.mulRight (Equiv.swap i j)) (Equiv.refl (Fin 23 → κ))) y)) x)
    simp only [prodCongr_apply, Prod.map, coe_mulRight, refl_apply, wt_swap a (decide_eq_decide.2 b), neg_mul, neg_neg, PP, hf]
    --> ⊢ wt y.1 * CC c y.2 * ∏ x_1, φ (orb y.2 (y.1 x_1)) ((x ∘ ⇑(Equiv.swap i j)) x_1) = wt y.1 * CC c y.2 * ∏ x_1, φ (orb y.2 ((y.1 * Equiv.swap i j) x_1)) (x x_1)
    exact congrArg _ (Fintype.prod_equiv (swap i j) _ _ fun l => by simp)
  --> ⊢ (molecule 46 23 nuclei).energy ψ / ∫ (x : Cf), ψ x ^ 2 = …
  rw [en, n1, n2, n4, n5, div_eq_iff N0.ne']; simp only [n3, mul_left_comm (Z _) N, ← mul_sum (range 16)]; ring

-- Left out here: 52 repetitive declarations (F_par, F_theta, F_fun, …, F_neut).
end
end Upper
theorem F_neg (h : Facts) : (Numerics.«lowB» ≤ (0 : ℝ)) := h.2.2.2.2.2.2.2.2.2.2.2.2.2.2.2.2.2.2.2.2.2.2.2.2.2.2.2.2.2.2.2.2.2.2.2.2.2.2.2.2.2.2.2.2.2.2.2.2.2.2.2.2.1
theorem F_end (h : Facts) : (((-(247.23633 : ℝ)) ≤ Numerics.«lowB») ∧ (Numerics.«uppB» ≤ (-(236.98136 : ℝ)))) := h.2.2.2.2.2.2.2.2.2.2.2.2.2.2.2.2.2.2.2.2.2.2.2.2.2.2.2.2.2.2.2.2.2.2.2.2.2.2.2.2.2.2.2.2.2.2.2.2.2.2.2.2.2.1
end
section
open Numerics
section Gen
variable {V : Type} [AddCommGroup V] [Module ℝ V]
lemma sum_mul_range {M} [AddCommMonoid M] (o k : ℕ) (F : ℕ → M) : ∑ m ∈ range (o * k), F m = ∑ i ∈ range o, ∑ a ∈ range k, F (i * k + a) := sum_blocks o k fun _ => F
lemma dm {k a : ℕ} (h : a < k) (i : ℕ) : (i * k + a) / k = i ∧ (i * k + a) % k = a := ⟨Nat.div_eq_of_lt_le (by omega) (by rw [Nat.succ_mul]; omega), by simp [Nat.mod_eq_of_lt h]⟩
lemma sum_scatter {κ} (N : ℕ) (t : Finset κ) (l : κ → ℕ) (c : κ → ℝ) (f : ℕ → V) (hl : ∀ j ∈ t, l j < N) : ∑ j ∈ t, c j • f (l j) = ∑ p ∈ range N, (∑ j ∈ t, if l j = p then c j else 0) • f p := by
  simp only [sum_smul]; rw [sum_comm]; /-> ⊢ ∑ j ∈ t, c j • f (l j) = ∑ y ∈ t, ∑ x ∈ range N, (if l y = x then c y else 0) • f x -/ exact sum_congr rfl fun j hj => by simp [hl j hj]
lemma sum_mult0 {κ} {N : ℕ} (t : Finset κ) (l : κ → ℕ) (f : ℕ → V) (hl : ∀ j ∈ t, l j < N) (h : ∀ p < N, (∑ j ∈ t, if l j = p then 1 else 0 : ℕ) = 1 ∨ f p = 0) : ∑ p ∈ range N, f p = ∑ j ∈ t, f (l j) := by
  have := sum_scatter N t l (fun _ => 1) f hl; simp only [one_smul] at this; rw [this]
  --> this : ∑ x ∈ t, f (l x) = ∑ p ∈ range N, (∑ j ∈ t, if l j = p then 1 else 0) • f p
  --> ⊢ ∑ p ∈ range N, f p = ∑ p ∈ range N, (∑ j ∈ t, if l j = p then 1 else 0) • f p
  refine rcongr fun p hp => (h p hp).elim (fun h => ?_) fun h => by simp [h]
  --> p : ℕ;  hp : p < N;  h : (∑ j ∈ t, if l j = p then 1 else 0) = 1
  --> ⊢ f p = (∑ j ∈ t, if l j = p then 1 else 0) • f p
  have := congrArg (Nat.cast : ℕ → ℝ) h; push_cast at this; /-> this : (∑ x ∈ t, if l x = p then 1 else 0) = 1 -/ rw [this, one_smul]
lemma sum_mult {N : ℕ} (m : ℕ) (l : ℕ → ℕ) (f : ℕ → V) (hl : ∀ j < m, l j < N) (h : ∀ p < N, (∑ j ∈ range m, if l j = p then 1 else 0 : ℕ) = 1 ∨ f p = 0) : ∑ p ∈ range N, f p = ∑ j ∈ range m, f (l j) :=
  sum_mult0 _ l f (fun j hj => hl j (mem_range.1 hj)) h
lemma sum_mult2 {N : ℕ} (m : ℕ) (c : ℕ → ℕ) (l : ℕ → ℕ → ℕ) (f : ℕ → V) (hl : ∀ s < m, ∀ k < c s, l s k < N) (h : ∀ p < N, (∑ s ∈ range m, ∑ k ∈ range (c s), if l s k = p then 1 else 0 : ℕ) = 1 ∨ f p = 0) :
    ∑ p ∈ range N, f p = ∑ s ∈ range m, ∑ k ∈ range (c s), f (l s k) := by
  rw [sum_mult0 ((range m).sigma fun s => range (c s)) (fun x => l x.1 x.2) f (fun j hj => by simp at hj; exact hl _ hj.1 _ hj.2) (by simpa only [sum_sigma] using h), sum_sigma]
lemma sum_trunc {M} [AddCommMonoid M] {a b : ℕ} (h : a ≤ b) (f : ℕ → M) (hf : ∀ i < b, a ≤ i → f i = 0) : ∑ i ∈ range b, f i = ∑ i ∈ range a, f i :=
  (sum_subset (range_mono h) fun i h1 h2 => hf i (mem_range.1 h1) (by simpa using h2)).symm
def nrm (B : V →ₗ[ℝ] V →ₗ[ℝ] ℝ) (x : V) : ℝ := √(B x x)
lemma PS.norm {B : V →ₗ[ℝ] V →ₗ[ℝ] ℝ} (h : PS B) : ∃ (E : Type) (_ : NormedAddCommGroup E) (_ : NormedSpace ℝ E) (ι : V →ₗ[ℝ] E), ∀ x, nrm B x = ‖ι x‖ := by
  obtain ⟨E, _, _, _, ι, hι⟩ := h.hilbert; /-> E : Type;  w✝² : NormedAddCommGroup E;  w✝¹ : InnerProductSpace ℝ E;  w✝ : CompleteSpace E;  ι : V →ₗ[ℝ] E;  hι : ∀ (x y : V), (B x) y = inner ℝ (ι x) (ι y) -/ exact ⟨E, inferInstance, inferInstance, ι, fun x => by rw [nrm, hι, norm_eq_sqrt_real_inner]⟩
lemma PS.sum_le {B : V →ₗ[ℝ] V →ₗ[ℝ] ℝ} (h : PS B) {N : ℕ} (c : ℕ → ℝ) {x : ℕ → V} {b : ℕ → ℝ} (hb : ∀ i < N, nrm B (x i) ≤ b i) : nrm B (∑ i ∈ range N, c i • x i) ≤ ∑ i ∈ range N, |c i| * b i := by
  obtain ⟨E, _, _, ι, hι⟩ := h.norm; simp only [hι, map_sum] at hb ⊢
  --> E : Type;  w✝¹ : NormedAddCommGroup E;  w✝ : NormedSpace ℝ E;  ι : V →ₗ[ℝ] E
  --> hι : ∀ (x : V), nrm B x = ‖ι x‖;  hb : ∀ i < N, ‖ι (x i)‖ ≤ b i
  --> ⊢ ‖∑ x_1 ∈ range N, ι (c x_1 • x x_1)‖ ≤ ∑ i ∈ range N, |c i| * b i
  exact norm_sum_le_of_le _ fun i hi => by rw [map_smul, norm_smul]; /-> i : ℕ;  hi : i ∈ range N  ⊢ ‖c i‖ * ‖ι (x i)‖ ≤ |c i| * b i -/ exact mul_le_mul_of_nonneg_left (hb i (mem_range.1 hi)) (abs_nonneg _)
lemma PS.tri {B : V →ₗ[ℝ] V →ₗ[ℝ] ℝ} (h : PS B) (N : ℕ) (x : ℕ → V) : B (∑ a ∈ range N, x a) (∑ a ∈ range N, x a) = ∑ a ∈ range N, (B (x a) (x a) + 2 * ∑ b ∈ range a, B (x a) (x b)) := by
  induction N with
  --> ⊢ (B (∑ a ∈ range 0, x a)) (∑ a ∈ range 0, x a) = ∑ a ∈ range 0, …
  | zero => simp
  --> ih : (B (∑ a ∈ range N, x a)) (∑ a ∈ range N, x a) = ∑ a ∈ range N, ((B (x a)) (x a) + 2 * ∑ b ∈ range a, (B (x a)) (x b))
  --> ⊢ (B (∑ a ∈ range (N + 1), x a)) (∑ a ∈ range (N + 1), x a) = ∑ a ∈ range (N + 1), …
  | succ N ih => rw [sum_range_succ, sum_range_succ, ← ih, ← map_sum]; simp only [map_add, LinearMap.add_apply, h.symm _ (x N)]; /-> ⊢ (B (∑ x_1 ∈ range N, x x_1)) (∑ x_1 ∈ range N, x x_1) + (B (x N)) (∑ x_1 ∈ range N, x x_1) + ((B (x N)) (∑ x_1 ∈ range N, x x_1) + (B (x N)) (x N)) = (B (∑ x_1 ∈ range N, x x_1)) (∑ x_1 ∈ range N, x x_1) + ((B (x N)) (x N) + 2 * (B (x N)) (∑ x_1 ∈ range N, x x_1)) -/ ring
lemma PS.tele {B : V →ₗ[ℝ] V →ₗ[ℝ] ℝ} (h : PS B) (N M : ℕ) (T R Gp : ℕ → V) (e : ∑ j ∈ range N, R j = ∑ g ∈ range (M + 1), Gp g) :
    |nrm B (∑ j ∈ range N, T j) - nrm B (Gp 0)| ≤ ∑ j ∈ range N, nrm B (T j - R j) + ∑ g ∈ range M, nrm B (Gp (g + 1)) := by
  obtain ⟨E, _, _, ι, hι⟩ := h.norm; simp only [hι]
  --> E : Type;  w✝¹ : NormedAddCommGroup E;  w✝ : NormedSpace ℝ E;  ι : V →ₗ[ℝ] E
  --> hι : ∀ (x : V), nrm B x = ‖ι x‖
  --> ⊢ |‖ι (∑ j ∈ range N, T j)‖ - ‖ι (Gp 0)‖| ≤ ∑ x ∈ range N, ‖ι (T x - R x)‖ + ∑ x ∈ range M, ‖ι (Gp (x + 1))‖
  refine (abs_norm_sub_norm_le _ _).trans (le_trans (le_of_eq (congrArg _ ?_)) (norm_add_le_of_le (norm_sum_le _ _) (norm_sum_le _ _)))
  --> ⊢ ι (∑ j ∈ range N, T j) - ι (Gp 0) = ∑ i ∈ range N, ι (T i - R i) + ∑ i ∈ range M, ι (Gp (i + 1))
  rw [← map_sum, ← map_sum, ← map_sub, ← map_add, sum_sub_distrib, e, sum_range_succ']; /-> ⊢ ι (∑ j ∈ range N, T j - Gp 0) = ι (∑ x ∈ range N, T x - (∑ k ∈ range M, Gp (k + 1) + Gp 0) + ∑ x ∈ range M, Gp (x + 1)) -/ exact congrArg _ (by abel)
lemma symt {i j : ℕ} {a b c : ℝ} (h1 : j ≤ i → a = c) (h2 : i ≤ j → b = c) : (if j ≤ i then (if j ≤ i then a else 0) else (if i ≤ j then b else 0)) = c := by grind
end Gen
@[irreducible] def Dp : F3 →ₗ[ℝ] F3 →ₗ[ℝ] ℝ := DD.compl₁₂ (HS.subtype ∘ₗ prj HS) (HS.subtype ∘ₗ prj HS)
lemma Dp_eq {f g} (hf : f ∈ HS) (hg : g ∈ HS) : Dp f g = DD f g := by unfold Dp; /-> ⊢ ((DD.compl₁₂ (HS.subtype ∘ₗ prj HS) (HS.subtype ∘ₗ prj HS)) f) g = (DD f) g -/ simp [prj_eq hf, prj_eq hg]
lemma Dp_ps : PS Dp := by unfold Dp; /-> ⊢ PS (DD.compl₁₂ (HS.subtype ∘ₗ prj HS) (HS.subtype ∘ₗ prj HS)) -/ exact ⟨fun _ _ => DD_comm _ _, fun x => DD_pos (prj HS x).2⟩
lemma Dp_H {s r : ℝ} (hs : 0 < s) (hr : 0 < r) (A B) (t u v t' u' v' : ℕ) : Dp (H s A ![t, u, v]) (H r B ![t', u', v']) = (-1) ^ (t + u + v) * RR (s + r) A B (t + t') (u + u') (v + v') := by
  rw [Dp_eq (H_mem hs _ _) (H_mem hr _ _), DD_H hs hr]; /-> ⊢ (-1) ^ (![t, u, v] 0 + ![t, u, v] 1 + ![t, u, v] 2) * RR (s + r) A B (![t, u, v] 0 + ![t', u', v'] 0) (![t, u, v] 1 + ![t', u', v'] 1) (![t, u, v] 2 + ![t', u', v'] 2) = … -/ rfl
lemma z3 : (0 : Fin 3 → ℕ) = ![0, 0, 0] := by decide
lemma Dp_H0 {s r : ℝ} (hs : 0 < s) (hr : 0 < r) (A B) : Dp (H s A 0) (H r B 0) = Fn 0 (s + r) (d2 A B) := by rw [z3, Dp_H hs hr]; /-> ⊢ (-1) ^ (0 + 0 + 0) * RR (s + r) A B (0 + 0) (0 + 0) (0 + 0) = Fn 0 (s + r) (d2 A B) -/ simp [RR, Rs, hc]
lemma Dp_HB {s r : ℝ} (hs : 0 < s) (hr : 0 < r) (A B m e) : Dp (HB s A m e) (H r B 0) = box m e fun t u v => (-1) ^ (t + u + v) * RR (s + r) A B t u v := by
  rw [HB_box, ← Dp.flip_apply, map_box (Dp.flip _), z3]; /-> ⊢ (box m e fun t u v => (Dp.flip (H r B ![0, 0, 0])) (H s A ![t, u, v])) = … -/ simp only [LinearMap.flip_apply, Dp_H hs hr, add_zero]
lemma HC_eq (t j) : HC t j = hc t j := by
  induction t using Nat.twoStepInduction generalizing j with
  --> ⊢ HC 0 j = hc 0 j
  | zero => rw [HC]; /-> ⊢ (if j = 0 then 1 else if 0 < 2 then 0 else HC (0 - 1) j - ↑(0 - 1) * HC (0 - 2) (j - 1)) = hc 0 j -/ cases j <;> simp [hc]
  --> ⊢ HC 1 j = hc 1 j
  | one => rw [HC]; /-> ⊢ (if j = 0 then 1 else if 1 < 2 then 0 else HC (1 - 1) j - ↑(1 - 1) * HC (1 - 2) (j - 1)) = hc 1 j -/ cases j <;> simp [hc]
  --> h1 : ∀ (j : ℕ), HC t j = hc t j;  h2 : ∀ (j : ℕ), HC (t + 1) j = hc (t + 1) j
  --> ⊢ HC (t + 2) j = hc (t + 2) j
  | more t h1 h2 => rw [HC]; /-> ⊢ (if j = 0 then 1 else if t + 2 < 2 then 0 else HC (t + 2 - 1) j - ↑(t + 2 - 1) * HC (t + 2 - 2) (j - 1)) = hc (t + 2) j -/ cases j <;> simp [hc, h1, h2]
lemma HP_eq (t s x) : HP t s x = hp t s x := by induction t using Nat.twoStepInduction <;> rw [HP] <;> simp [hp, *]
lemma ER_eq (s a b c i j m t) : ER s a b c i j m t = Er s a b c i j m t := by
  induction m generalizing t with
  --> ⊢ ER s a b c i j 0 t = Er s a b c i j 0 t
  | zero => rw [ER]; /-> ⊢ (if 0 = 0 then if t = 0 then 1 else 0 else if 0 < t then 0 else (if t = 0 then 0 else s * ER s a b c i j (0 - 1) (t - 1)) + (if 0 - 1 < i then a else if 0 - 1 < j then b else c) * ER s a b c i j (0 - 1) t + ↑(t + 1) * ER s a b c i j (0 - 1) (t + 1)) = Er s a b c i j 0 t -/ simp [Er]
  --> ih : ∀ (t : ℕ), ER s a b c i j m t = Er s a b c i j m t
  --> ⊢ ER s a b c i j (m + 1) t = Er s a b c i j (m + 1) t
  | succ m ih => rw [ER, Er, if_neg m.succ_ne_zero]; /-> ⊢ (if m + 1 < t then 0 else (if t = 0 then 0 else s * ER s a b c i j (m + 1 - 1) (t - 1)) + (if m + 1 - 1 < i then a else if m + 1 - 1 < j then b else c) * ER s a b c i j (m + 1 - 1) t + ↑(t + 1) * ER s a b c i j (m + 1 - 1) (t + 1)) = if m + 1 < t then 0 else (if t = 0 then 0 else s * Er s a b c i j m (t - 1)) + (if m < i then a else if m < j then b else c) * Er s a b c i j m t + (↑t + 1) * Er s a b c i j m (t + 1) -/ simp only [Nat.add_sub_cancel, ih, Nat.cast_succ]
lemma bget_eq {L m : ℕ} (h : m ≤ L) (x : ℝ) : bget L m x (bbase L x) (exp (-x)) = boys m x := by
  simp only [bget, bbase]; split_ifs with hx
  --> hx : thr L < x  ⊢ bup m (x + x) (hsp * erf √x / √x) (rexp (-x)) = boys m x
  · have : 0 < x := lt_trans (by unfold thr; positivity) hx
    rw [hsp, ← boys_erf this]; clear h; induction m with
    --> ⊢ bup 0 (x + x) (boys 0 x) (rexp (-x)) = boys 0 x
    | zero => rw [bup]; /-> ⊢ (if 0 = 0 then boys 0 x else (↑(2 * 0 - 1) * bup (0 - 1) (x + x) (boys 0 x) (rexp (-x)) - rexp (-x)) / (x + x)) = boys 0 x -/ simp
    --> ih : bup m (x + x) (boys 0 x) (rexp (-x)) = boys m x
    --> ⊢ bup (m + 1) (x + x) (boys 0 x) (rexp (-x)) = boys (m + 1) x
    | succ m ih => rw [bup, if_neg m.succ_ne_zero, Nat.add_sub_cancel, ih, show 2 * (m + 1) - 1 = 2 * m + 1 by omega]; push_cast; rw [boys_rec]; field_simp; /-> ⊢ 2 * x * boys (m + 1) x + rexp (-x) - rexp (-x) = x * boys (m + 1) x * (1 + 1) -/ ring
  --> hx : ¬thr L < x  ⊢ bdn (L - m) m (x + x) (boys L x) (rexp (-x)) = boys m x
  · obtain ⟨d, rfl⟩ := Nat.exists_eq_add_of_le h; rw [Nat.add_sub_cancel_left]; clear h hx
    --> d : ℕ  ⊢ bdn d m (x + x) (boys (m + d) x) (rexp (-x)) = boys m x
    induction d generalizing m with
    --> ⊢ bdn 0 m (x + x) (boys (m + 0) x) (rexp (-x)) = boys m x
    | zero => rw [bdn]; /-> ⊢ (if 0 = 0 then boys (m + 0) x else ((x + x) * bdn (0 - 1) (m + 1) (x + x) (boys (m + 0) x) (rexp (-x)) + rexp (-x)) / ↑(2 * m + 1)) = boys m x -/ simp
    --> ih : ∀ {m : ℕ}, bdn d m (x + x) (boys (m + d) x) (rexp (-x)) = boys m x
    --> ⊢ bdn (d + 1) m (x + x) (boys (m + (d + 1)) x) (rexp (-x)) = boys m x
    | succ d ih => rw [bdn, if_neg d.succ_ne_zero, Nat.add_sub_cancel, show m + (d + 1) = m + 1 + d by omega, ih, div_eq_iff (by positivity)]; push_cast; /-> ⊢ (x + x) * boys (m + 1) x + rexp (-x) = boys m x * (2 * ↑m + 1) -/ linarith [boys_rec m x]
lemma FN_eq (m s r) : FN m s r = Fn m s r := by simp only [FN, bget_eq le_rfl, Fn, cpi, tpi]
lemma VN_eq (s r) : VN s r = VV s r := by simp only [VN, FN_eq, VV, tpi]
lemma EO_eq (a i t) : EO a i t = E1 a i t := by simp only [EO, E1, ER_eq, cpi]
lemma hnorm_eq {s : ℝ} (h : 0 < s) (A t u v) : hnorm s t u v = nrm Dp (H s A ![t, u, v]) := by
  have : ∀ (t : ℕ) (F : ℕ → ℝ), ∑ i ∈ range ((t + t) / 2 + 1), hc (t + t) i * 0 ^ (t + t - 2 * i) * F i = hc (t + t) t * F t := fun t F => by
    --> F : ℕ → ℝ
    --> ⊢ ∑ i ∈ range ((t + t) / 2 + 1), hc (t + t) i * 0 ^ (t + t - 2 * i) * F i = hc (t + t) t * F t
    rw [show (t + t) / 2 = t by omega, sum_range_succ, sum_eq_zero fun i hi => by rw [mem_range] at hi; rw [zero_pow (by omega)]; simp]; /-> ⊢ 0 + hc (t + t) t * 0 ^ (t + t - 2 * t) * F t = hc (t + t) t * F t -/ simp [two_mul]
  simp only [hnorm, nrm, Dp_H h h, RR, Rs, sub_self, this, HC_eq, FN_eq, d2, mul_zero, add_zero, Nat.add_sub_cancel]
def cS (s : ℕ) : Fin 3 → ℝ := fun k => ce s k
def Rv (A : ℕ) : Fin 3 → ℝ := fun k => Rn A k
def X (p : ℕ) : F3 := fun x => ∏ k : Fin 3, cg (sa (fs p)) (ce (fs p) k) (fp p k) (x k)
def Xh (h : ℝ) (p : ℕ) : F3 := HB (1 / (2 * sa (fs p)) - h) (cS (fs p)) (fun k => fp p k) fun k => E1 (sa (fs p)) (fp p k)
lemma sizes : one = n + na ∧ w0 = one + 1 ∧ g0 = w0 + nW ∧ nG = nG1 + nQ ∧ nF = g0 + nG := ⟨rfl, rfl, rfl, rfl, rfl⟩
lemma sizes2 (F : Facts) : nu ≤ n ∧ nv ≤ n ∧ nC ≤ nW ∧ nP ≤ nG1 ∧ 0 < nq ∧ 0 < nUk := by have := F_par F; /-> this : 0 < vs ∧ 0 < vn ∧ vn ≤ vs + vs ∧ 0 < eps ∧ 0 < thL ∧ 0 < th1 ∧ 0 < th2 ∧ 0 < th3 ∧ nu ≤ n ∧ nv ≤ n ∧ nC ≤ nW ∧ nP ≤ nG1 ∧ 0 < nq ∧ 0 < nUk ∧ 0 ≤ lamV ∧ 0 ≤ lam -/ tauto
set_option hygiene false in
macro "om" : tactic => `(tactic| (have := sizes; have := sizes2 F; omega))
lemma Dec.hs {f} (h : f ∈ HS) : Dec f := (HS_c1 h).dec
lemma lin_mem {N : ℕ} {e : ℕ → F3} (h : ∀ p < N, e p ∈ HS) (x) : lin N e x ∈ HS := HS.sum_mem fun p hp => HS.smul_mem _ (h p (mem_range.1 hp))
def wp (w : F3) : F3 →ₗ[ℝ] F3 →ₗ[ℝ] ℝ := (ip (X := Space)).comp (LinearMap.mulLeft ℝ w)
lemma wp_def (w f g) : wp w f g = ip (w * f) g := rfl
attribute [irreducible] wp
lemma wp_eq {w f g : F3} (h : Tame w) (hf : Dec f) (hg : Dec g) : wp w f g = ∫ x, w x * f x * g x := by rw [wp_def, ip_eq (f := w * f) (hf.lmul h) hg]; /-> ⊢ ∫ (x : Space), (w * f) x * g x = ∫ (x : Space), w x * f x * g x -/ rfl
lemma wp_comm {w f g : F3} (h : Tame w) (hf : Dec f) (hg : Dec g) : wp w f g = wp w g f := by rw [wp_eq h hf hg, wp_eq h hg hf]; /-> ⊢ ∫ (x : Space), w x * f x * g x = ∫ (x : Space), w x * g x * f x -/ simp only [mul_right_comm]
def pot (l : ℕ) : F3 := fun x => ∑ A ∈ range 16, ∑ j ∈ range 7, pv7 l A j * VV (ps7 A j) (d2 x (Rv A))
def BK (K : ℕ) : (ℕ → F3) →ₗ[ℝ] (ℕ → F3) →ₗ[ℝ] ℝ := ∑ i ∈ range K, Dp.compl₁₂ (LinearMap.proj i) (LinearMap.proj i)
lemma BK_eq (K x y) : BK K x y = ∑ i ∈ range K, Dp (x i) (y i) := by simp [BK]
attribute [irreducible] BK
lemma BK_ps (K) : PS (BK K) := ⟨fun x y => by simp only [BK_eq, Dp_ps.symm (x _)], fun x => by rw [BK_eq]; /-> ⊢ 0 ≤ ∑ i ∈ range K, (Dp (x i)) (x i) -/ exact sum_nonneg fun _ _ => Dp_ps.pos _⟩
def tens (c : ℕ → ℝ) (f : F3) : ℕ → F3 := fun i => c i • f
lemma BK_tens (K c d f g) : BK K (tens c f) (tens d g) = (∑ i ∈ range K, c i * d i) * Dp f g := by rw [BK_eq, sum_mul]; /-> ⊢ ∑ i ∈ range K, (Dp (tens c f i)) (tens d g i) = ∑ i ∈ range K, c i * d i * (Dp f) g -/ exact scongr fun i => by simp [tens]; /-> i : ℕ  ⊢ d i * (c i * (Dp f) g) = c i * d i * (Dp f) g -/ ring
def fam (oL nL nR : ℕ) (C : ℕ → ℕ → ℕ → ℝ) (i : ℕ) : F3 := ∑ a ∈ range nL, ∑ p ∈ range nR, (if fs (oL + a) < fs p then 0 else C a p i) • (X (oL + a) * X p)
section
variable (F : Facts)
include F
lemma sa_pos {p} (h : p < nF) (h1 : p ≠ one) : 0 < sa (fs p) := (F_fun F p h).2.1.resolve_left h1
lemma deg_le {p} (h : p < nF) : fp p 0 + fp p 1 + fp p 2 ≤ sL (fs p) ∧ sL (fs p) ≤ 4 := ⟨(F_fun F p h).2.2.1, (F_fun F p h).2.2.2.1⟩
lemma fi_eq {p} (h : p < nF) (k : Fin 3) : ish (fi p k) = fs p ∧ ipw (fi p k) = fp p k := (F_fun F p h).2.2.2.2.2 k k.2
lemma X_s {p} (h : p < nF) (h1 : one ≤ p) (x : Space) : X p x = exp (-sa (fs p) * d2 x (cS (fs p))) := by
  have := (F_fun F p h).2.2.2.2.1; have := deg_le F h
  --> this✝ : p < one ∨ sL (fs p) = 0;  this : fp p 0 + fp p 1 + fp p 2 ≤ sL (fs p) ∧ sL (fs p) ≤ 4
  have : fp p 0 = 0 ∧ fp p 1 = 0 ∧ fp p 2 = 0 := by omega
  simp [X, Fin.prod_univ_three, cg, this, ← exp_add, d2, cS]; /-> ⊢ -(sa (fs p) * (x.ofLp 0 - ce (fs p) 0) ^ 2) + -(sa (fs p) * (x.ofLp 1 - ce (fs p) 1) ^ 2) + -(sa (fs p) * (x.ofLp 2 - ce (fs p) 2) ^ 2) = -(sa (fs p) * ((x.ofLp 0 - ce (fs p) 0) * (x.ofLp 0 - ce (fs p) 0) + (x.ofLp 1 - ce (fs p) 1) * (x.ofLp 1 - ce (fs p) 1) + (x.ofLp 2 - ce (fs p) 2) * (x.ofLp 2 - ce (fs p) 2))) -/ ring
lemma X_one : X one = 1 := by ext x; rw [X_s F (by om) le_rfl, F_one F]; /-> x : Space  ⊢ rexp (-0 * d2 x.ofLp (cS (fs one))) = 1 x -/ simp
lemma X_h {p} (h : p < nF) (h1 : p ≠ one) : X p = Xh 0 p := by ext x; /-> x : Space  ⊢ X p x = Xh 0 p x -/ simp only [X, Xh, HB, cg1 (sa_pos F h h1), sub_zero, cS]
lemma X_mem {p} (h : p < nF) (h1 : p ≠ one) : X p ∈ HS := by have := sa_pos F h h1; rw [X_h F h h1]; /-> this : 0 < sa (fs p)  ⊢ Xh 0 p ∈ HS -/ exact HB_mem (by rw [sub_zero]; positivity) _ _ _
lemma Xb {p} (h : p < n) : X p ∈ HS := X_mem F (by om) (by om)
lemma linb {N} (h : N ≤ n) (x) : lin N X x ∈ HS := lin_mem (fun _ hp => Xb F (hp.trans_le h)) x
lemma X_tame {p} (h : p < nF) : Tame (X p) := by
  by_cases h1 : p = one; rw [h1, X_one F]; exact tame_const 1; /-> h1 : ¬p = one -/ exact (Dec.hs (X_mem F h h1)).tame
lemma ovf_eq {p q} (h1 : p < nF) (h2 : q < nF) (k : Fin 3) (d h) : ovf k (fi p k) (fi q k) d h = ov1 (1 / (2 * sa (fs p)) - h + (1 / (2 * sa (fs q)) - h)) (cS (fs p) k - cS (fs q) k) (fp p k) (fp q k) (E1 (sa (fs p)) (fp p k)) (E1 (sa (fs q)) (fp q k)) d := by
  simp only [ovf, fi_eq F h1, fi_eq F h2, EO_eq, HP_eq, tpi]; rfl
lemma kin_Xh {p q h} (h1 : p < nF) (h2 : q < nF) (a : h < 1 / (2 * sa (fs p))) (b : h < 1 / (2 * sa (fs q))) : (kin3 fun k d => ovf k (fi p k) (fi q k) d h) = kin (Xh h p) (Xh h q) := by
  rw [Xh, Xh, kin_HB (sub_pos.2 a) (sub_pos.2 b)]; /-> ⊢ … = kin3 fun k => ov1 (1 / (2 * sa (fs p)) - h + (1 / (2 * sa (fs q)) - h)) (cS (fs p) k - cS (fs q) k) (fp p ↑k) (fp q ↑k) (E1 (sa (fs p)) (fp p ↑k)) (E1 (sa (fs q)) (fp q ↑k)) -/ simp only [ovf_eq F h1 h2]
lemma sv_pos {p} (h : p < n) : 0 < 1 / (2 * sa (fs p)) := by have := sa_pos F (p := p) (by om) (by om); /-> this : 0 < sa (fs p) -/ positivity
lemma SM_eq {p q} (h1 : p < n) (h2 : q < n) : SM p q = ip (X p) (X q) := by
  rw [X_h F (p := p) (by om) (by om), X_h F (p := q) (by om) (by om), Xh, Xh, ip_HB (sub_pos.2 (sv_pos F h1)) (sub_pos.2 (sv_pos F h2))]
  --> ⊢ SM p q = ∏ k, ov1 (1 / (2 * sa (fs p)) - 0 + (1 / (2 * sa (fs q)) - 0)) (cS (fs p) k - cS (fs q) k) (fp p ↑k) (fp q ↑k) (E1 (sa (fs p)) (fp p ↑k)) (E1 (sa (fs q)) (fp q ↑k)) 0
  simp only [← ovf_eq F (p := p) (q := q) (by om) (by om)]; rw [Fin.prod_univ_three]; /-> ⊢ SM p q = ovf (↑0) (fi p ↑0) (fi q ↑0) 0 0 * ovf (↑1) (fi p ↑1) (fi q ↑1) 0 0 * ovf (↑2) (fi p ↑2) (fi q ↑2) 0 0 -/ rfl
lemma TM_eq {p q} (h1 : p < n) (h2 : q < n) : TM p q = kin (X p) (X q) := by
  rw [X_h F (p := p) (by om) (by om), X_h F (p := q) (by om) (by om), ← kin_Xh F (by om) (by om) (sv_pos F h1) (sv_pos F h2)]; /-> ⊢ TM p q = kin3 fun k d => ovf (↑k) (fi p ↑k) (fi q ↑k) d 0 -/ rfl
lemma sab_pos {a p} (h1 : a < nF) (h2 : p < n) : 0 < sa (fs a) + sa (fs p) := add_pos_of_nonneg_of_pos (F_fun F a h1).1 (sa_pos F (by om) (by om))
lemma psv_pos {a p} (h1 : a < nF) (h2 : p < n) : 0 < psv (fs a) (fs p) := by have := sab_pos F h1 h2; unfold psv; /-> this : 0 < sa (fs a) + sa (fs p)  ⊢ 0 < 1 / (2 * (sa (fs a) + sa (fs p))) -/ positivity
lemma X_mul {a p} (h1 : a < nF) (h2 : p < n) : X a * X p = HB (psv (fs a) (fs p)) (fun k => pce (fs a) (fs p) k) (fun k => fp a k + fp p k) fun k => ET k (fi a k) (fi p k) := by
  ext x; simp only [Pi.mul_apply, X, ← prod_mul_distrib, cg2 (sab_pos F h1 h2), HB]; refine prod_congr rfl fun k _ => rcongr fun t ht => ?_
  --> x : Space;  k : Fin 3;  x✝ : k ∈ univ;  t : ℕ;  ht : t < fp a ↑k + fp p ↑k + 1
  --> ⊢ E2 (sa (fs a)) (sa (fs p)) (ce (fs a) ↑k) (ce (fs p) ↑k) (fp a ↑k) (fp p ↑k) t * G t (1 / (2 * (sa (fs a) + sa (fs p)))) (x.ofLp k - (sa (fs a) * ce (fs a) ↑k + sa (fs p) * ce (fs p) ↑k) / (sa (fs a) + sa (fs p))) = ET (↑k) (fi a ↑k) (fi p ↑k) t * G t (psv (fs a) (fs p)) (x.ofLp k - pce (fs a) (fs p) ↑k)
  simp only [ET, fi_eq F h1, fi_eq F (p := p) (by om), ER_eq]; rw [if_pos (by omega)]; /-> ⊢ … = √(cpi / (sa (fs a) + sa (fs p))) * rexp (-(sa (fs a) * sa (fs p) * (ce (fs a) ↑k - ce (fs p) ↑k) ^ 2) / (sa (fs a) + sa (fs p))) * Er (psv (fs a) (fs p)) (pce (fs a) (fs p) ↑k - ce (fs a) ↑k) (pce (fs a) (fs p) ↑k - ce (fs p) ↑k) 0 (fp a ↑k) (fp a ↑k + fp p ↑k) (fp a ↑k + fp p ↑k) t * … -/ rfl
lemma X_mul_mem {a p} (h1 : a < nF) (h2 : p < n) : X a * X p ∈ HS := by rw [X_mul F h1 h2]; /-> ⊢ (HB (psv (fs a) (fs p)) (fun k => pce (fs a) (fs p) ↑k) (fun k => fp a ↑k + fp p ↑k) fun k => ET (↑k) (fi a ↑k) (fi p ↑k)) ∈ HS -/ exact HB_mem (psv_pos F h1 h2) _ _ _
lemma pk_ok {L t u v : ℕ} (hL : L < 33) (h : t + u + v ≤ L) : pk t u v < nh L ∧ tx (pk t u v) = t ∧ ty (pk t u v) = u ∧ tz (pk t u v) = v :=
  (F_pk F L hL t (by omega) u (by omega) v (by omega)).resolve_left (by omega)
lemma ps7_pos {A} (h : A < 16) (j) : 0 < ps7 A j := by
  have := (F_par F).2.1; unfold ps7; split_ifs with hj; /-> this : 0 < vn;  hj : j < 6  ⊢ 0 < psj A j -/ exacts [this.trans_le (((F_rad0 F).2.2 A h).2 j hj).1, this]
lemma pot_tame (l) : Tame (pot l) := Tame.sum _ fun A h => Tame.sum _ fun j _ => (tame_const _).mul (VV_tame (ps7_pos F (mem_range.1 h) j) (by fun_prop) continuous_const)
lemma PM_eq (l) {p q} (h1 : p < n) (h2 : q < n) : PM l p q = wp (pot l) (X p) (X q) := by
  suffices ∀ p < n, ∀ q < n, fs q ≤ fs p → PM0 l p q = wp (pot l) (X p) (X q) by
    --> this : ∀ p < n, ∀ q < n, fs q ≤ fs p → PM0 l p q = ((wp (pot l)) (X p)) (X q)
    unfold PM; split_ifs with h; exact this p h1 q h2 h; /-> h : ¬fs q ≤ fs p  ⊢ PM0 l q p = ((wp (pot l)) (X p)) (X q) -/ rw [this q h2 p h1 (by omega), wp_comm (pot_tame F l) (.hs (Xb F h2)) (.hs (Xb F h1))]
  clear h1 h2 p q; intro p h1 q h2 h; have h3 : p < nF := by om
  --> h : fs q ≤ fs p
  have m := X_mul_mem F h3 h2; have d1 := deg_le F h3; have d2' := deg_le F (p := q) (by om)
  --> m : X p * X q ∈ HS;  d1 : fp p 0 + fp p 1 + fp p 2 ≤ sL (fs p) ∧ sL (fs p) ≤ 4
  --> d2' : fp q 0 + fp q 1 + fp q 2 ≤ sL (fs q) ∧ sL (fs q) ≤ 4
  have D := fun A (h : A ∈ range 16) j => ((Dec.hs m).mul (VV_tame (ps7_pos F (mem_range.1 h) j) (f := fun x : Space => x) (g := fun _ => Rv A) (by fun_prop) continuous_const)).cmul (pv7 l A j)
  --> D : ∀ A ∈ range 16, ∀ (j : ℕ), Dec fun x => pv7 l A j * ((X p * X q) x * VV (ps7 A j) (d2 x.ofLp (Rv A)))
  have e : wp (pot l) (X p) (X q) = 2 * π * Dp (X p * X q) (∑ A ∈ range 16, ∑ j ∈ range 7, pv7 l A j • H (ps7 A j) (Rv A) 0) := by
    rw [wp_eq (pot_tame F l) (.hs (Xb F h1)) (.hs (Xb F h2)), icongr (g := fun x : Space => ∑ A ∈ range 16, ∑ j ∈ range 7, pv7 l A j * ((X p * X q) x * VV (ps7 A j) (d2 x (Rv A)))) fun x => by
      --> x : Space
      --> ⊢ pot l x * X p x * X q x = ∑ A ∈ range 16, ∑ j ∈ range 7, pv7 l A j * ((X p * X q) x * VV (ps7 A j) (d2 x.ofLp (Rv A)))
      simp only [pot, sum_mul, Pi.mul_apply]; exact scongr fun _ => scongr fun _ => by ring, integral_finset_sum _ fun A h => (Dec.sum _ fun j _ => D A h j).int]
    --> ⊢ ∑ i ∈ range 16, ∫ (a : Space), ∑ i_1 ∈ range 7, pv7 l i i_1 * ((X p * X q) a * VV (ps7 i i_1) (d2 a.ofLp (Rv i))) = …
    simp only [map_sum, mul_sum]; refine sum_congr rfl fun A h => ?_; rw [integral_finset_sum _ fun j _ => (D A h j).int]
    --> A : ℕ;  h : A ∈ range 16
    --> ⊢ ∑ i ∈ range 7, ∫ (a : Space), pv7 l A i * ((X p * X q) a * VV (ps7 A i) (d2 a.ofLp (Rv A))) = ∑ i ∈ range 7, 2 * π * (Dp (X p * X q)) (pv7 l A i • H (ps7 A i) (Rv A) 0)
    exact scongr fun j => by have := ps7_pos F (mem_range.1 h) j; rw [integral_const_mul, pot_DD this _ m, map_smul, Dp_eq m (H_mem this _ _), smul_eq_mul]; /-> j : ℕ;  this : 0 < ps7 A j  ⊢ pv7 l A j * (2 * π * (DD (X p * X q)) (H (ps7 A j) (Rv A) 0)) = 2 * π * (pv7 l A j * (DD (X p * X q)) (H (ps7 A j) (Rv A) 0)) -/ ring
  rw [e, X_mul F h3 h2, HB_box, ← Dp.flip_apply, map_box (Dp.flip _), box_congr (F' := fun t u v => ZT l (fs p) (fs q) (pk t u v))]; /-> ⊢ PM0 l p q = 2 * π * box (fun k => fp p ↑k + fp q ↑k) (fun k => ET (↑k) (fi p ↑k) (fi q ↑k)) fun t u v => ZT l (fs p) (fs q) (pk t u v) -/ rfl
  --> ⊢ ∀ (t u v : ℕ), t + u + v ≤ fp p ↑0 + fp q ↑0 + (fp p ↑1 + fp q ↑1) + (fp p ↑2 + fp q ↑2) → (Dp.flip (∑ A ∈ range 16, ∑ j ∈ range 7, pv7 l A j • H (ps7 A j) (Rv A) 0)) (H (psv (fs p) (fs q)) (fun k => pce (fs p) (fs q) ↑k) ![t, u, v]) = ZT l (fs p) (fs q) (pk t u v)
  intro t u v (ht : _ ≤ fp p 0 + fp q 0 + (fp p 1 + fp q 1) + (fp p 2 + fp q 2))
  --> t u v : ℕ;  ht : t + u + v ≤ fp p 0 + fp q 0 + (fp p 1 + fp q 1) + (fp p 2 + fp q 2)
  obtain ⟨a, b, c, d⟩ := pk_ok F (L := sL (fs p) + sL (fs q)) (t := t) (u := u) (v := v) (by omega) (by omega)
  --> a : pk t u v < nh (sL (fs p) + sL (fs q));  b : tx (pk t u v) = t;  c : ty (pk t u v) = u
  --> d : tz (pk t u v) = v
  rw [ZT, if_pos ⟨h, a⟩, b, c, d, LinearMap.flip_apply, map_sum, mul_sum]; refine rcongr fun A hA => ?_
  --> A : ℕ;  hA : A < 16
  --> ⊢ (Dp …) (∑ j ∈ range 7, pv7 l A j • H (ps7 A j) (Rv A) 0) = (-1) ^ (t + u + v) * ZA l (fs p) (fs q) A t u v
  have : ZA l (fs p) (fs q) A t u v = Rs (fun m => ∑ j ∈ range 7, pv7 l A j * FT (fs p) (fs q) A m j) (pce (fs p) (fs q) 0 - Rn A 0) (pce (fs p) (fs q) 1 - Rn A 1) (pce (fs p) (fs q) 2 - Rn A 2) t u v := by simp only [ZA, HC_eq, Rs]
  rw [this, Rs_congr (F' := fun m => ∑ j ∈ range 7, pv7 l A j * Fn m (psv (fs p) (fs q) + ps7 A j) (d2 (fun k => pce (fs p) (fs q) k) (Rv A))) fun m hm => scongr fun j => by rw [FT, if_pos ⟨h, by omega⟩, FN_eq]; /-> m : ℕ;  hm : m ≤ t + u + v;  j : ℕ  ⊢ pv7 l A j * Fn m (psv (fs p) (fs q) + ps7 A j) ((pce (fs p) (fs q) 0 - Rn A 0) * (pce (fs p) (fs q) 0 - Rn A 0) + (pce (fs p) (fs q) 1 - Rn A 1) * (pce (fs p) (fs q) 1 - Rn A 1) + (pce (fs p) (fs q) 2 - Rn A 2) * (pce (fs p) (fs q) 2 - Rn A 2)) = pv7 l A j * Fn m (psv (fs p) (fs q) + ps7 A j) (d2 (fun k => pce (fs p) (fs q) ↑k) (Rv A)) -/ rfl]
  --> ⊢ … = (-1) ^ (t + u + v) * Rs (fun m => ∑ j ∈ range 7, pv7 l A j * Fn m (psv (fs p) (fs q) + ps7 A j) (d2 (fun k => pce (fs p) (fs q) ↑k) (Rv A))) (pce (fs p) (fs q) 0 - Rn A 0) (pce (fs p) (fs q) 1 - Rn A 1) (pce (fs p) (fs q) 2 - Rn A 2) t u v
  simp only [map_sum, map_smul, z3, Dp_H (psv_pos F h3 h2) (ps7_pos F hA _), RR, add_zero, smul_eq_mul, Rs, mul_sum]
  refine sum_comm.trans (scongr fun _ => sum_comm.trans (scongr fun _ => sum_comm.trans (scongr fun _ => scongr fun _ => ?_))); simp [Rv]; ring
lemma trip_eq {a p q} (h : a < nF) (h0 : n ≤ a) (h3 : a < w0 + nC ∨ g0 + nG1 ≤ a) (h1 : p < n) (h2 : q < n) : trip a p q = ip (X a * X p) (X q) := by
  obtain ⟨t1, t2⟩ := ((F_t3 F a h).resolve_left (by omega)).resolve_left (by omega)
  --> t1 : t3s (t3i (fs a)) = fs a;  t2 : ∀ k < 3, nIb ≤ fi a k
  have e : ∀ (k : Fin 3), ∀ p < n, ∀ q < n, T3f k (fi a k) (fi p k) (fi q k) = ∫ x, cg (sa (fs a)) (ce (fs a) k) (fp a k) x * cg (sa (fs p)) (ce (fs p) k) (fp p k) x * cg (sa (fs q)) (ce (fs q) k) (fp q k) x := fun k p h1 q h2 => by
    --> h1✝ : p✝ < n;  h2✝ : q✝ < n;  k : Fin 3
    --> ⊢ T3f (↑k) (fi a ↑k) (fi p ↑k) (fi q ↑k) = ∫ (x : ℝ), cg (sa (fs a)) (ce (fs a) ↑k) (fp a ↑k) x * cg (sa (fs p)) (ce (fs p) ↑k) (fp p ↑k) x * cg (sa (fs q)) (ce (fs q) ↑k) (fp q ↑k) x
    rw [int_cg3 (add_pos (sab_pos F h h1) (sa_pos F (by om) (by om)))]
    --> ⊢ … = E3 (sa (fs a)) (sa (fs p)) (sa (fs q)) (ce (fs a) ↑k) (ce (fs p) ↑k) (ce (fs q) ↑k) (fp a ↑k) (fp p ↑k) (fp q ↑k) 0
    simp only [T3f, KT, fi_eq F h, fi_eq F (p := p) (by om), fi_eq F (p := q) (by om), t1, ER_eq]; rfl
  trans ∏ k : Fin 3, T3 k (max (fi p k) (fi q k)) (min (fi p k) (fi q k)) (fi a k - nIb); rw [Fin.prod_univ_three]; /-> ⊢ trip a p q = T3 (↑0) (max (fi p ↑0) (fi q ↑0)) (min (fi p ↑0) (fi q ↑0)) (fi a ↑0 - nIb) * T3 (↑1) (max (fi p ↑1) (fi q ↑1)) (min (fi p ↑1) (fi q ↑1)) (fi a ↑1 - nIb) * T3 (↑2) (max (fi p ↑2) (fi q ↑2)) (min (fi p ↑2) (fi q ↑2)) (fi a ↑2 - nIb) -/ rfl
  --> ⊢ ∏ k, T3 (↑k) (max (fi p ↑k) (fi q ↑k)) (min (fi p ↑k) (fi q ↑k)) (fi a ↑k - nIb) = (ip (X a * X p)) (X q)
  rw [← wp_def, wp_eq (X_tame F h) (.hs (Xb F h1)) (.hs (Xb F h2))]; simp only [X, ← prod_mul_distrib]
  --> ⊢ … = ∫ (x : Space), ∏ x_1, cg (sa (fs a)) (ce (fs a) ↑x_1) (fp a ↑x_1) (x.ofLp x_1) * cg (sa (fs p)) (ce (fs p) ↑x_1) (fp p ↑x_1) (x.ofLp x_1) * cg (sa (fs q)) (ce (fs q) ↑x_1) (fp q ↑x_1) (x.ofLp x_1)
  refine Eq.trans (prod_congr rfl fun k _ => ?_) (int_sep fun k x => cg (sa (fs a)) (ce (fs a) k) (fp a k) x * cg (sa (fs p)) (ce (fs p) k) (fp p k) x * cg (sa (fs q)) (ce (fs q) k) (fp q k) x).symm
  --> k : Fin 3;  x✝ : k ∈ univ
  --> ⊢ … = ∫ (x : ℝ), cg (sa (fs a)) (ce (fs a) ↑k) (fp a ↑k) x * cg (sa (fs p)) (ce (fs p) ↑k) (fp p ↑k) x * cg (sa (fs q)) (ce (fs q) ↑k) (fp q ↑k) x
  rw [T3, if_pos min_le_max, Nat.add_sub_cancel' (t2 k k.2)]; rcases le_total (fi p k) (fi q k) with h | h
  --> h : fi p ↑k ≤ fi q ↑k  ⊢ T3f (↑k) (fi a ↑k) (max (fi p ↑k) (fi q ↑k)) (min (fi p ↑k) (fi q ↑k)) = …
  · rw [max_eq_right h, min_eq_left h, e k q h2 p h1]; /-> ⊢ ∫ (x : ℝ), … * … * cg (sa (fs p)) (ce (fs p) ↑k) (fp p ↑k) x = ∫ (x : ℝ), cg (sa (fs a)) (ce (fs a) ↑k) (fp a ↑k) x * cg (sa (fs p)) (ce (fs p) ↑k) (fp p ↑k) x * cg (sa (fs q)) (ce (fs q) ↑k) (fp q ↑k) x -/ exact icongr fun _ => by ring
  --> h : fi q ↑k ≤ fi p ↑k  ⊢ T3f (↑k) (fi a ↑k) (max (fi p ↑k) (fi q ↑k)) (min (fi p ↑k) (fi q ↑k)) = …
  · rw [max_eq_left h, min_eq_right h, e k p h1 q h2]
lemma simplex_box {a p L} (h1 : a < nF) (h2 : p < n) (hL : L < 33) (h : fp a 0 + fp a 1 + fp a 2 + (fp p 0 + fp p 1 + fp p 2) ≤ L) (C : ℝ) :
    ∑ k ∈ range (nh L), (if tx k ≤ fp a 0 + fp p 0 ∧ ty k ≤ fp a 1 + fp p 1 ∧ tz k ≤ fp a 2 + fp p 2 then ET 0 (fi a 0) (fi p 0) (tx k) * ET 1 (fi a 1) (fi p 1) (ty k) * ET 2 (fi a 2) (fi p 2) (tz k) * C else 0) •
      H (psv (fs a) (fs p)) (fun k => pce (fs a) (fs p) k) ![tx k, ty k, tz k] = C • (X a * X p) := by
  rw [X_mul F h1 h2, HB_box]; simp only [box, smul_sum, smul_smul, ite_smul, zero_smul]; rw [← sum_filter]; simp only [← sum_product']
  refine sum_nbij' (fun k => (tx k, ty k, tz k)) (fun x => pk x.1 x.2.1 x.2.2) (fun k hk => ?_) (fun x hx => ?_) (fun k hk => (F_tx F L hL k (mem_range.1 (mem_filter.1 hk).1)).2) (fun x hx => ?_) fun k _ => congrArg (· • _) ?_
  --> k : ℕ
  --> hk : k ∈ {a_1 ∈ range (nh L) | tx a_1 ≤ fp a 0 + fp p 0 ∧ ty a_1 ≤ fp a 1 + fp p 1 ∧ tz a_1 ≤ fp a 2 + fp p 2}
  --> ⊢ (tx k, ty k, tz k) ∈ range (fp a ↑0 + fp p ↑0 + 1) ×ˢ range (fp a ↑1 + fp p ↑1 + 1) ×ˢ range (fp a ↑2 + fp p ↑2 + 1)
  · simp at hk ⊢; /-> hk : k < nh L ∧ tx k ≤ fp a 0 + fp p 0 ∧ ty k ≤ fp a 1 + fp p 1 ∧ tz k ≤ fp a 2 + fp p 2  ⊢ tx k ≤ fp a 0 + fp p 0 ∧ ty k ≤ fp a 1 + fp p 1 ∧ tz k ≤ fp a 2 + fp p 2 -/ omega
  --> x : ℕ × ℕ × ℕ
  --> hx : x ∈ range (fp a ↑0 + fp p ↑0 + 1) ×ˢ range (fp a ↑1 + fp p ↑1 + 1) ×ˢ range (fp a ↑2 + fp p ↑2 + 1)
  --> ⊢ pk x.1 x.2.1 x.2.2 ∈ {a_1 ∈ range (nh L) | tx a_1 ≤ fp a 0 + fp p 0 ∧ ty a_1 ≤ fp a 1 + fp p 1 ∧ tz a_1 ≤ fp a 2 + fp p 2}
  · simp at hx ⊢; have := pk_ok F hL (t := x.1) (u := x.2.1) (v := x.2.2) (by omega); /-> hx : x.1 ≤ fp a 0 + fp p 0 ∧ x.2.1 ≤ fp a 1 + fp p 1 ∧ x.2.2 ≤ fp a 2 + fp p 2;  this : pk x.1 x.2.1 x.2.2 < nh L ∧ tx (pk x.1 x.2.1 x.2.2) = x.1 ∧ ty (pk x.1 x.2.1 x.2.2) = x.2.1 ∧ tz (pk x.1 x.2.1 x.2.2) = x.2.2  ⊢ pk x.1 x.2.1 x.2.2 < nh L ∧ tx (pk x.1 x.2.1 x.2.2) ≤ fp a 0 + fp p 0 ∧ ty (pk x.1 x.2.1 x.2.2) ≤ fp a 1 + fp p 1 ∧ tz (pk x.1 x.2.1 x.2.2) ≤ fp a 2 + fp p 2 -/ omega
  --> x : ℕ × ℕ × ℕ
  --> hx : x ∈ range (fp a ↑0 + fp p ↑0 + 1) ×ˢ range (fp a ↑1 + fp p ↑1 + 1) ×ˢ range (fp a ↑2 + fp p ↑2 + 1)
  --> ⊢ (tx (pk x.1 x.2.1 x.2.2), ty (pk x.1 x.2.1 x.2.2), tz (pk x.1 x.2.1 x.2.2)) = x
  · simp at hx; have := pk_ok F hL (t := x.1) (u := x.2.1) (v := x.2.2) (by omega); /-> hx : x.1 ≤ fp a 0 + fp p 0 ∧ x.2.1 ≤ fp a 1 + fp p 1 ∧ x.2.2 ≤ fp a 2 + fp p 2;  this : pk x.1 x.2.1 x.2.2 < nh L ∧ tx (pk x.1 x.2.1 x.2.2) = x.1 ∧ ty (pk x.1 x.2.1 x.2.2) = x.2.1 ∧ tz (pk x.1 x.2.1 x.2.2) = x.2.2 -/ simp [this]
  --> k : ℕ
  --> x✝ : k ∈ {a_1 ∈ range (nh L) | tx a_1 ≤ fp a 0 + fp p 0 ∧ ty a_1 ≤ fp a 1 + fp p 1 ∧ tz a_1 ≤ fp a 2 + fp p 2}
  --> ⊢ … = C * (ET (↑0) (fi a ↑0) (fi p ↑0) (tx k, ty k, tz k).1 * (ET (↑1) (fi a ↑1) (fi p ↑1) (tx k, ty k, tz k).2.1 * ET (↑2) (fi a ↑2) (fi p ↑2) (tx k, ty k, tz k).2.2))
  · simp; /-> ⊢ … = C * (ET 0 (fi a 0) (fi p 0) (tx k) * (ET 1 (fi a 1) (fi p 1) (ty k) * ET 2 (fi a 2) (fi p 2) (tz k))) -/ ring
end
end
section
open Numerics
def syC (f : ℕ → ℕ → ℝ) (a p : ℕ) : ℝ := if fs a = fs p then f a p else f a p + f p a
def HkA (j k : ℕ) : F3 := H (jsA j) (fun m => jcA j m) ![tx k, ty k, tz k]
def BlkA (j : ℕ) : ℕ → F3 := ∑ k ∈ range (jnA j), tens (fun i => sclA (joA j + k) * ((niA (joA j + k) i : ℝ) - 33554432)) (HkA j k)
def TruA (j : ℕ) : ℕ → F3 := ∑ k ∈ range (jfA j), tens (trA j k) (HkA j k)
lemma ndA_eq (e f) : ndA e f = ∑ i ∈ range KKA, ((niA e i : ℝ) - 33554432) * ((niA f i : ℝ) - 33554432) := by
  have : ∑ i ∈ range K2A, dp2 (wdA (e * K2A + i)) (wdA (f * K2A + i)) = ∑ i ∈ range KKA, niA e i * niA f i := by
    rw [KKA, sum_mul_range]; refine scongr fun i => ?_
    --> i : ℕ
    --> ⊢ dp2 (wdA (e * K2A + i)) (wdA (f * K2A + i)) = ∑ a ∈ range 2, niA e (i * 2 + a) * niA f (i * 2 + a)
    simp only [sum_range_succ, sum_range_zero, niA, dm (k := 2) (a := 0) (by omega), dm (k := 2) (a := 1) (by omega), dp2]; simp
  rw [ndA, this, nsA, nsA]; push_cast; simp only [sub_mul, mul_sub, sum_sub_distrib, ← sum_mul, ← mul_sum, sum_const, card_range, nsmul_eq_mul]; /-> ⊢ ∑ x ∈ range KKA, ↑(niA e x) * ↑(niA f x) + ↑KKA * 1125899906842624 - (33554432 * ∑ x ∈ range KKA, ↑(niA e x) + 33554432 * ∑ x ∈ range KKA, ↑(niA f x)) = ∑ x ∈ range KKA, ↑(niA e x) * ↑(niA f x) - 33554432 * ∑ i ∈ range KKA, ↑(niA f i) - ((∑ i ∈ range KKA, ↑(niA e i)) * 33554432 - ↑KKA * 33554432 * 33554432) -/ ring
lemma bdA_eq (F : Facts) {j l} (hj : j < nJA) (hl : l < nJA) : bdA j l = BK KKA (BlkA j) (BlkA l) := by
  obtain ⟨a1, -, a2, a3, -⟩ := F_fjA F j hj; obtain ⟨b1, -, b2, b3, -⟩ := F_fjA F l hl
  --> a1 : 0 < jsA j;  a2 : jnA j ≤ nh (jKA j);  a3 : jKA j ≤ 16;  b1 : 0 < jsA l;  b2 : jnA l ≤ nh (jKA l)
  --> b3 : jKA l ≤ 16
  rw [BlkA, BlkA, map_sum (BK _), LinearMap.sum_apply]; dsimp only [bdA]; refine rcongr fun k hk => ?_
  --> k : ℕ;  hk : k < jnA j  ⊢ (long)
  rw [map_sum, mul_sum]; refine rcongr fun m hm => ?_
  --> m : ℕ;  hm : m < jnA l  ⊢ (long)
  have d1 := (F_tx F _ (by omega) k (hk.trans_le a2)).1; have d3 := (F_tx F _ (by omega) m (hm.trans_le b2)).1
  --> d1 : tx k + ty k + tz k ≤ jKA j;  d3 : tx m + ty m + tz m ≤ jKA l  ⊢ (long)
  obtain ⟨-, p1, p2, p3⟩ := pk_ok F (L := 32) (t := tx k + tx m) (u := ty k + ty m) (v := tz k + tz m) (by omega) (by omega)
  --> p1 : tx (pk (tx k + tx m) (ty k + ty m) (tz k + tz m)) = tx k + tx m
  --> p2 : ty (pk (tx k + tx m) (ty k + ty m) (tz k + tz m)) = ty k + ty m
  --> p3 : tz (pk (tx k + tx m) (ty k + ty m) (tz k + tz m)) = tz k + tz m  ⊢ (long)
  rw [BK_tens, HkA, HkA, Dp_H a1 b1, AD, p1, p2, p3, ndA_eq, sgn]; simp only [mul_mul_mul_comm (sclA (joA j + k)), ← mul_sum (range KKA)]
  refine (fun (s a b c r r' : ℝ) (h : r = r') => (by rw [h]; ring : s * a * (r * (b * c)) = a * b * c * (s * r'))) _ _ _ _ _ _ ?_
  refine rcongr fun i0 h0 => ?_; rw [if_pos (by omega), if_pos (by omega), HC_eq]; refine congrArg _ (rcongr fun i1 h1 => ?_)
  --> i0 : ℕ;  h0 : i0 < (tx k + tx m) / 2 + 1;  i1 : ℕ;  h1 : i1 < (ty k + ty m) / 2 + 1  ⊢ (long)
  rw [if_pos (by omega), if_pos (by omega), HC_eq]; refine congrArg _ (rcongr fun i2 h2 => ?_)
  --> i2 : ℕ;  h2 : i2 < (tz k + tz m) / 2 + 1  ⊢ (long)
  rw [if_pos (by omega), HC_eq, bget_eq (by omega)]; rfl
lemma TruA_sum (F : Facts) : ∑ j ∈ range nJA, TruA j = fam 0 nv nv (fun a p i => syC (uP i) a p) := by
  funext i; simp only [TruA, Finset.sum_apply, tens]
  --> i : ℕ
  --> ⊢ ∑ c ∈ range nJA, ∑ c_1 ∈ range (jfA c), trA c c_1 i • HkA c c_1 = fam 0 nv nv (fun a p i => syC (uP i) a p) i
  rw [nJA, sum_range_add, sum_mul_range nFitA, sum_eq_zero (s := range nFitA) fun f _ => by
    --> f : ℕ;  x✝ : f ∈ range nFitA
    --> ⊢ ∑ a ∈ range 2, ∑ c ∈ range (jfA (n1A + (f * 2 + a))), trA (n1A + (f * 2 + a)) c i • HkA (n1A + (f * 2 + a)) c = 0
    simp only [sum_range_succ _ 1, sum_range_one, jfA, trA, HkA, jsA, jcA, Nat.add_sub_cancel_left, dm (k := 2) (a := 0) (by omega), dm (k := 2) (a := 1) (by omega)]; simp, add_zero]
  --> ⊢ ∑ x ∈ range n1A, ∑ c ∈ range (jfA x), trA x c i • HkA x c = fam 0 nv nv (fun a p i => syC (uP i) a p) i
  obtain ⟨l1, l2⟩ := F_flA F; obtain ⟨r1, r2⟩ := F_frA F
  --> l1 : ∀ a < nv, (∑ s ∈ range nSLA, ∑ k ∈ range (lnA s), if lfA s k = a then 1 else 0) = 1
  --> l2 : ∀ s < nSLA, lLA s ≤ 8 ∧ ∀ k < lnA s, lfA s k < nv ∧ fs (0 + lfA s k) = oSA + s ∧ fp (0 + lfA s k) 0 + fp (0 + lfA s k) 1 + fp (0 + lfA s k) 2 ≤ lLA s
  --> r1 : ∀ a < nv, (∑ s ∈ range nSb, ∑ k ∈ range (rnA s), if rfA s k = a then 1 else 0) = 1
  --> r2 : ∀ s < nSb, rLA s ≤ 8 ∧ ∀ k < rnA s, rfA s k < nv ∧ fs (rfA s k) = s ∧ fp (rfA s k) 0 + fp (rfA s k) 1 + fp (rfA s k) 2 ≤ rLA s
  rw [fam, sum_mult2 (N := nv) nSLA lnA lfA _ (fun s hs k hk => ((l2 s hs).2 k hk).1) fun a h => .inl (l1 a h), n1A, sum_mul_range]; refine rcongr fun s h1 => ?_
  --> s : ℕ;  h1 : s < nSLA
  --> ⊢ ∑ a ∈ range nSb, ∑ c ∈ range (jfA (s * nSb + a)), trA (s * nSb + a) c i • HkA (s * nSb + a) c = ∑ k ∈ range (lnA s), ∑ p ∈ range nv, (if fs (0 + lfA s k) < fs p then 0 else syC (uP i) (lfA s k) p) • (X (0 + lfA s k) * X p)
  rw [sum_comm, sum_mult2 (N := nv) nSb rnA rfA _ (fun s hs k hk => ((r2 s hs).2 k hk).1) fun a h => .inl (r1 a h)]; refine rcongr fun b h2 => ?_
  --> b : ℕ;  h2 : b < nSb
  --> ⊢ ∑ c ∈ range (jfA (s * nSb + b)), trA (s * nSb + b) c i • HkA (s * nSb + b) c = ∑ k ∈ range (rnA b), ∑ x ∈ range (lnA s), (if fs (0 + lfA s x) < fs (rfA b k) then 0 else syC (uP i) (lfA s x) (rfA b k)) • (X (0 + lfA s x) * X (rfA b k))
  have : s * nSb + b < n1A := by rw [n1A]; /-> ⊢ s * nSb + b < nSLA * nSb -/ nlinarith
  simp only [jfA, trA, HkA, jsA, jcA, if_pos this, dm h2, tpA, sum_smul]
  --> ⊢ ∑ x ∈ range (if oSA + s < b then 0 else nh (lLA s + rLA b)), ∑ x_1 ∈ range (lnA s), ∑ i_1 ∈ range (rnA b), tcA (lfA s x_1) (rfA b i_1) (tx x) (ty x) (tz x) i • H (psv (oSA + s) b) (fun m => pce (oSA + s) b ↑m) ![tx x, ty x, tz x] = …
  refine sum_comm.trans ((rcongr fun x hx => sum_comm.trans (rcongr fun y hy => ?_)).trans sum_comm)
  --> x : ℕ;  hx : x < lnA s;  y : ℕ;  hy : y < rnA b
  --> ⊢ ∑ x_1 ∈ …, tcA (lfA s x) (rfA b y) (tx x_1) (ty x_1) (tz x_1) i • H (psv (oSA + s) b) (fun m => pce (oSA + s) b ↑m) ![tx x_1, ty x_1, tz x_1] = (if fs (0 + lfA s x) < fs (rfA b y) then 0 else syC (uP i) (lfA s x) (rfA b y)) • (X (0 + lfA s x) * X (rfA b y))
  obtain ⟨a1, a2, a3⟩ := (l2 s h1).2 x hx; obtain ⟨b1, b2, b3⟩ := (r2 b h2).2 y hy; have a4 := (l2 s h1).1; have b4 := (r2 b h2).1
  --> a1 : lfA s x < nv;  a2 : fs (0 + lfA s x) = oSA + s
  --> a3 : fp (0 + lfA s x) 0 + fp (0 + lfA s x) 1 + fp (0 + lfA s x) 2 ≤ lLA s;  b1 : rfA b y < nv
  --> b2 : fs (rfA b y) = b;  b3 : fp (rfA b y) 0 + fp (rfA b y) 1 + fp (rfA b y) 2 ≤ rLA b;  a4 : lLA s ≤ 8
  --> b4 : rLA b ≤ 8
  rw [a2, b2]; split_ifs; /-> h✝ : oSA + s < b  ⊢ ∑ x_1 ∈ range 0, … = 0 • (X (0 + lfA s x) * X (rfA b y)) -/ simp
  --> h✝ : ¬oSA + s < b
  --> ⊢ ∑ x_1 ∈ range (nh (lLA s + rLA b)), … = syC (uP i) (lfA s x) (rfA b y) • (X (0 + lfA s x) * X (rfA b y))
  rw [← simplex_box F (L := lLA s + rLA b) (by om) (by om) (by omega) (by omega), a2, b2]; rfl
theorem famA (F : Facts) : |nrm (BK KKA) (fam 0 nv nv (fun a p i => syC (uP i) a p)) - topA| ≤ errA := by
  have g : ∀ g < nGrA + 1, nrm (BK KKA) (∑ a ∈ range (gnA g), BlkA (gmA (goA g + a))) = √(∑ a ∈ range (gnA g), browA g a) := fun g hg => by
    --> g : ℕ;  hg : g < nGrA + 1
    --> ⊢ nrm (BK KKA) (∑ a ∈ range (gnA g), BlkA (gmA (goA g + a))) = √(∑ a ∈ range (gnA g), browA g a)
    rw [nrm, (BK_ps _).tri]; refine congrArg _ (rcongr fun a h => ?_); have := F_fgA F g hg
    --> a : ℕ;  h : a < gnA g;  this : ∀ k < gnA g, gmA (goA g + k) < nJA
    --> ⊢ ((BK KKA) (BlkA (gmA (goA g + a)))) (BlkA (gmA (goA g + a))) + 2 * ∑ b ∈ range a, ((BK KKA) (BlkA (gmA (goA g + a)))) (BlkA (gmA (goA g + b))) = browA g a
    rw [browA, bdA_eq F (this a h) (this a h), rcongr fun b hb => bdA_eq F (this a h) (this b (hb.trans h))]
  have := (BK_ps KKA).tele nJA nGrA TruA BlkA _ (sum_mult2 _ gnA (fun g k => gmA (goA g + k)) _ (F_fgA F) fun j hj => (F_fjA F j hj).2.2.2.2.1.symm.imp id fun h => by simp [BlkA, h])
  --> this : |nrm (BK KKA) (∑ j ∈ range nJA, TruA j) - nrm (BK KKA) (∑ k ∈ range (gnA 0), BlkA (gmA (goA 0 + k)))| ≤ ∑ j ∈ range nJA, nrm (BK KKA) (TruA j - BlkA j) + ∑ g ∈ range nGrA, nrm (BK KKA) (∑ k ∈ range (gnA (g + 1)), BlkA (gmA (goA (g + 1) + k)))
  rw [TruA_sum F, g 0 (by omega)] at this
  --> this : |nrm (BK KKA) (fam 0 nv nv fun a p i => syC (uP i) a p) - √(∑ a ∈ range (gnA 0), browA 0 a)| ≤ …
  refine this.trans (add_le_add (rle fun j hj => ?_) (rle fun k hk => (g _ (by omega)).le))
  --> j : ℕ;  hj : j < nJA  ⊢ nrm (BK KKA) (TruA j - BlkA j) ≤ jerrA j
  obtain ⟨a1, a2, -, -, -, a3⟩ := F_fjA F j hj
  --> a1 : 0 < jsA j;  a2 : jnA j ≤ jfA j;  a3 : ∀ k < jnA j, rjA (joA j + k) = j
  have e : TruA j - BlkA j = ∑ k ∈ range (jfA j), (1:ℝ) • tens (fun i => if k < jnA j then ttA (joA j + k) i - sclA (joA j + k) * ((niA (joA j + k) i : ℝ) - 33554432) else trA j k i) (HkA j k) := by
    obtain ⟨d, hd⟩ := Nat.exists_eq_add_of_le a2
    --> d : ℕ;  hd : jfA j = jnA j + d
    rw [TruA, BlkA, hd, sum_range_add, sum_range_add, add_sub_right_comm, ← sum_sub_distrib]
    refine congrArg₂ _ (rcongr fun k hk => funext fun i => ?_) (by simp)
    --> k : ℕ;  hk : k < jnA j;  i : ℕ
    --> ⊢ (tens (trA j k) (HkA j k) - tens (fun i => …) (HkA j k)) i = (1 • tens (fun i => if k < jnA j then ttA (joA j + k) i - sclA (joA j + k) * (↑(niA (joA j + k) i) - 33554432) else trA j k i) (HkA j k)) i
    simp only [one_smul, tens, Pi.sub_apply, if_pos hk, ttA, a3 k hk, Nat.add_sub_cancel_left, sub_smul]
  rw [e]; refine ((BK_ps _).sum_le _ fun k _ => le_rfl).trans_eq (scongr fun k => ?_)
  --> k : ℕ
  --> ⊢ |1| * nrm (BK KKA) (tens (fun i => if k < jnA j then ttA (joA j + k) i - sclA (joA j + k) * (↑(niA (joA j + k) i) - 33554432) else trA j k i) (HkA j k)) = √(∑ i ∈ range KKA, (if k < jnA j then ttA (joA j + k) i - sclA (joA j + k) * (↑(niA (joA j + k) i) - 33554432) else trA j k i) ^ 2) * hnA j k
  rw [abs_one, one_mul, hnA, hnorm_eq a1 fun m => jcA j m, nrm, BK_tens, sqrt_mul' _ (Dp_ps.pos _)]; simp only [pow_two]; rfl
def HkB (j k : ℕ) : F3 := H (jsB j) (fun m => jcB j m) ![tx k, ty k, tz k]
def BlkB (j : ℕ) : ℕ → F3 := ∑ k ∈ range (jnB j), tens (fun i => sclB (joB j + k) * ((niB (joB j + k) i : ℝ) - 33554432)) (HkB j k)
def TruB (j : ℕ) : ℕ → F3 := ∑ k ∈ range (jfB j), tens (trB j k) (HkB j k)
lemma ndB_eq (e f) : ndB e f = ∑ i ∈ range KKB, ((niB e i : ℝ) - 33554432) * ((niB f i : ℝ) - 33554432) := by
  have : ∑ i ∈ range K2B, dp2 (wdB (e * K2B + i)) (wdB (f * K2B + i)) = ∑ i ∈ range KKB, niB e i * niB f i := by
    rw [KKB, sum_mul_range]; refine scongr fun i => ?_
    --> i : ℕ
    --> ⊢ dp2 (wdB (e * K2B + i)) (wdB (f * K2B + i)) = ∑ a ∈ range 2, niB e (i * 2 + a) * niB f (i * 2 + a)
    simp only [sum_range_succ, sum_range_zero, niB, dm (k := 2) (a := 0) (by omega), dm (k := 2) (a := 1) (by omega), dp2]; simp
  rw [ndB, this, nsB, nsB]; push_cast; simp only [sub_mul, mul_sub, sum_sub_distrib, ← sum_mul, ← mul_sum, sum_const, card_range, nsmul_eq_mul]; /-> ⊢ ∑ x ∈ range KKB, ↑(niB e x) * ↑(niB f x) + ↑KKB * 1125899906842624 - (33554432 * ∑ x ∈ range KKB, ↑(niB e x) + 33554432 * ∑ x ∈ range KKB, ↑(niB f x)) = ∑ x ∈ range KKB, ↑(niB e x) * ↑(niB f x) - 33554432 * ∑ i ∈ range KKB, ↑(niB f i) - ((∑ i ∈ range KKB, ↑(niB e i)) * 33554432 - ↑KKB * 33554432 * 33554432) -/ ring
lemma bdB_eq (F : Facts) {j l} (hj : j < nJB) (hl : l < nJB) : bdB j l = BK KKB (BlkB j) (BlkB l) := by
  obtain ⟨a1, -, a2, a3, -⟩ := F_fjB F j hj; obtain ⟨b1, -, b2, b3, -⟩ := F_fjB F l hl
  --> a1 : 0 < jsB j;  a2 : jnB j ≤ nh (jKB j);  a3 : jKB j ≤ 16;  b1 : 0 < jsB l;  b2 : jnB l ≤ nh (jKB l)
  --> b3 : jKB l ≤ 16
  rw [BlkB, BlkB, map_sum (BK _), LinearMap.sum_apply]; dsimp only [bdB]; refine rcongr fun k hk => ?_
  --> k : ℕ;  hk : k < jnB j  ⊢ (long)
  rw [map_sum, mul_sum]; refine rcongr fun m hm => ?_
  --> m : ℕ;  hm : m < jnB l  ⊢ (long)
  have d1 := (F_tx F _ (by omega) k (hk.trans_le a2)).1; have d3 := (F_tx F _ (by omega) m (hm.trans_le b2)).1
  --> d1 : tx k + ty k + tz k ≤ jKB j;  d3 : tx m + ty m + tz m ≤ jKB l  ⊢ (long)
  obtain ⟨-, p1, p2, p3⟩ := pk_ok F (L := 32) (t := tx k + tx m) (u := ty k + ty m) (v := tz k + tz m) (by omega) (by omega)
  --> p1 : tx (pk (tx k + tx m) (ty k + ty m) (tz k + tz m)) = tx k + tx m
  --> p2 : ty (pk (tx k + tx m) (ty k + ty m) (tz k + tz m)) = ty k + ty m
  --> p3 : tz (pk (tx k + tx m) (ty k + ty m) (tz k + tz m)) = tz k + tz m  ⊢ (long)
  rw [BK_tens, HkB, HkB, Dp_H a1 b1, AD, p1, p2, p3, ndB_eq, sgn]; simp only [mul_mul_mul_comm (sclB (joB j + k)), ← mul_sum (range KKB)]
  refine (fun (s a b c r r' : ℝ) (h : r = r') => (by rw [h]; ring : s * a * (r * (b * c)) = a * b * c * (s * r'))) _ _ _ _ _ _ ?_
  refine rcongr fun i0 h0 => ?_; rw [if_pos (by omega), if_pos (by omega), HC_eq]; refine congrArg _ (rcongr fun i1 h1 => ?_)
  --> i0 : ℕ;  h0 : i0 < (tx k + tx m) / 2 + 1;  i1 : ℕ;  h1 : i1 < (ty k + ty m) / 2 + 1  ⊢ (long)
  rw [if_pos (by omega), if_pos (by omega), HC_eq]; refine congrArg _ (rcongr fun i2 h2 => ?_)
  --> i2 : ℕ;  h2 : i2 < (tz k + tz m) / 2 + 1  ⊢ (long)
  rw [if_pos (by omega), HC_eq, bget_eq (by omega)]; rfl
lemma TruB_sum (F : Facts) : ∑ j ∈ range nJB, TruB j = fam 0 nv nv (fun a p i => syC (uP (KKA + i)) a p) := by
  funext i; simp only [TruB, Finset.sum_apply, tens]
  --> i : ℕ
  --> ⊢ ∑ c ∈ range nJB, ∑ c_1 ∈ range (jfB c), trB c c_1 i • HkB c c_1 = fam 0 nv nv (fun a p i => syC (uP (KKA + i)) a p) i
  rw [nJB, sum_range_add, sum_mul_range nFitB, sum_eq_zero (s := range nFitB) fun f _ => by
    --> f : ℕ;  x✝ : f ∈ range nFitB
    --> ⊢ ∑ a ∈ range 2, ∑ c ∈ range (jfB (n1B + (f * 2 + a))), trB (n1B + (f * 2 + a)) c i • HkB (n1B + (f * 2 + a)) c = 0
    simp only [sum_range_succ _ 1, sum_range_one, jfB, trB, HkB, jsB, jcB, Nat.add_sub_cancel_left, dm (k := 2) (a := 0) (by omega), dm (k := 2) (a := 1) (by omega)]; simp, add_zero]
  --> ⊢ ∑ x ∈ range n1B, ∑ c ∈ range (jfB x), trB x c i • HkB x c = …
  obtain ⟨l1, l2⟩ := F_flB F; obtain ⟨r1, r2⟩ := F_frB F
  --> l1 : ∀ a < nv, (∑ s ∈ range nSLB, ∑ k ∈ range (lnB s), if lfB s k = a then 1 else 0) = 1
  --> l2 : ∀ s < nSLB, lLB s ≤ 8 ∧ ∀ k < lnB s, lfB s k < nv ∧ fs (0 + lfB s k) = oSB + s ∧ fp (0 + lfB s k) 0 + fp (0 + lfB s k) 1 + fp (0 + lfB s k) 2 ≤ lLB s
  --> r1 : ∀ a < nv, (∑ s ∈ range nSb, ∑ k ∈ range (rnB s), if rfB s k = a then 1 else 0) = 1
  --> r2 : ∀ s < nSb, rLB s ≤ 8 ∧ ∀ k < rnB s, rfB s k < nv ∧ fs (rfB s k) = s ∧ fp (rfB s k) 0 + fp (rfB s k) 1 + fp (rfB s k) 2 ≤ rLB s
  rw [fam, sum_mult2 (N := nv) nSLB lnB lfB _ (fun s hs k hk => ((l2 s hs).2 k hk).1) fun a h => .inl (l1 a h), n1B, sum_mul_range]; refine rcongr fun s h1 => ?_
  --> s : ℕ;  h1 : s < nSLB
  --> ⊢ ∑ a ∈ range nSb, ∑ c ∈ range (jfB (s * nSb + a)), trB (s * nSb + a) c i • HkB (s * nSb + a) c = ∑ k ∈ range (lnB s), ∑ p ∈ range nv, (if fs (0 + lfB s k) < fs p then 0 else syC (uP (KKA + i)) (lfB s k) p) • (X (0 + lfB s k) * X p)
  rw [sum_comm, sum_mult2 (N := nv) nSb rnB rfB _ (fun s hs k hk => ((r2 s hs).2 k hk).1) fun a h => .inl (r1 a h)]; refine rcongr fun b h2 => ?_
  --> b : ℕ;  h2 : b < nSb
  --> ⊢ ∑ c ∈ range (jfB (s * nSb + b)), trB (s * nSb + b) c i • HkB (s * nSb + b) c = ∑ k ∈ range (rnB b), ∑ x ∈ range (lnB s), (if fs (0 + lfB s x) < fs (rfB b k) then 0 else syC (uP (KKA + i)) (lfB s x) (rfB b k)) • (X (0 + lfB s x) * X (rfB b k))
  have : s * nSb + b < n1B := by rw [n1B]; /-> ⊢ s * nSb + b < nSLB * nSb -/ nlinarith
  simp only [jfB, trB, HkB, jsB, jcB, if_pos this, dm h2, tpB, sum_smul]
  --> ⊢ ∑ x ∈ range (if oSB + s < b then 0 else nh (lLB s + rLB b)), ∑ x_1 ∈ range (lnB s), ∑ i_1 ∈ range (rnB b), tcB (lfB s x_1) (rfB b i_1) (tx x) (ty x) (tz x) i • H (psv (oSB + s) b) (fun m => pce (oSB + s) b ↑m) ![tx x, ty x, tz x] = …
  refine sum_comm.trans ((rcongr fun x hx => sum_comm.trans (rcongr fun y hy => ?_)).trans sum_comm)
  --> x : ℕ;  hx : x < lnB s;  y : ℕ;  hy : y < rnB b
  --> ⊢ ∑ x_1 ∈ …, tcB (lfB s x) (rfB b y) (tx x_1) (ty x_1) (tz x_1) i • H (psv (oSB + s) b) (fun m => pce (oSB + s) b ↑m) ![tx x_1, ty x_1, tz x_1] = (if fs (0 + lfB s x) < fs (rfB b y) then 0 else syC (uP (KKA + i)) (lfB s x) (rfB b y)) • (X (0 + lfB s x) * X (rfB b y))
  obtain ⟨a1, a2, a3⟩ := (l2 s h1).2 x hx; obtain ⟨b1, b2, b3⟩ := (r2 b h2).2 y hy; have a4 := (l2 s h1).1; have b4 := (r2 b h2).1
  --> a1 : lfB s x < nv;  a2 : fs (0 + lfB s x) = oSB + s
  --> a3 : fp (0 + lfB s x) 0 + fp (0 + lfB s x) 1 + fp (0 + lfB s x) 2 ≤ lLB s;  b1 : rfB b y < nv
  --> b2 : fs (rfB b y) = b;  b3 : fp (rfB b y) 0 + fp (rfB b y) 1 + fp (rfB b y) 2 ≤ rLB b;  a4 : lLB s ≤ 8
  --> b4 : rLB b ≤ 8
  rw [a2, b2]; split_ifs; /-> h✝ : oSB + s < b  ⊢ ∑ x_1 ∈ range 0, … = 0 • (X (0 + lfB s x) * X (rfB b y)) -/ simp
  --> h✝ : ¬oSB + s < b  ⊢ ∑ x_1 ∈ range (nh (lLB s + rLB b)), … = … • (X (0 + lfB s x) * X (rfB b y))
  rw [← simplex_box F (L := lLB s + rLB b) (by om) (by om) (by omega) (by omega), a2, b2]; /-> ⊢ … = ∑ k ∈ range (nh (lLB s + rLB b)), (if tx k ≤ fp (0 + lfB s x) 0 + fp (rfB b y) 0 ∧ ty k ≤ fp (0 + lfB s x) 1 + fp (rfB b y) 1 ∧ tz k ≤ fp (0 + lfB s x) 2 + fp (rfB b y) 2 then ET 0 (fi (0 + lfB s x) 0) (fi (rfB b y) 0) (tx k) * ET 1 (fi (0 + lfB s x) 1) (fi (rfB b y) 1) (ty k) * ET 2 (fi (0 + lfB s x) 2) (fi (rfB b y) 2) (tz k) * … else 0) • H (psv (oSB + s) b) (fun k => pce (oSB + s) b ↑k) ![tx k, ty k, tz k] -/ rfl
theorem famB (F : Facts) : |nrm (BK KKB) (fam 0 nv nv (fun a p i => syC (uP (KKA + i)) a p)) - topB| ≤ errB := by
  have g : ∀ g < nGrB + 1, nrm (BK KKB) (∑ a ∈ range (gnB g), BlkB (gmB (goB g + a))) = √(∑ a ∈ range (gnB g), browB g a) := fun g hg => by
    --> g : ℕ;  hg : g < nGrB + 1
    --> ⊢ nrm (BK KKB) (∑ a ∈ range (gnB g), BlkB (gmB (goB g + a))) = √(∑ a ∈ range (gnB g), browB g a)
    rw [nrm, (BK_ps _).tri]; refine congrArg _ (rcongr fun a h => ?_); have := F_fgB F g hg
    --> a : ℕ;  h : a < gnB g;  this : ∀ k < gnB g, gmB (goB g + k) < nJB
    --> ⊢ ((BK KKB) (BlkB (gmB (goB g + a)))) (BlkB (gmB (goB g + a))) + 2 * ∑ b ∈ range a, ((BK KKB) (BlkB (gmB (goB g + a)))) (BlkB (gmB (goB g + b))) = browB g a
    rw [browB, bdB_eq F (this a h) (this a h), rcongr fun b hb => bdB_eq F (this a h) (this b (hb.trans h))]
  have := (BK_ps KKB).tele nJB nGrB TruB BlkB _ (sum_mult2 _ gnB (fun g k => gmB (goB g + k)) _ (F_fgB F) fun j hj => (F_fjB F j hj).2.2.2.2.1.symm.imp id fun h => by simp [BlkB, h])
  --> this : |nrm (BK KKB) (∑ j ∈ range nJB, TruB j) - nrm (BK KKB) (∑ k ∈ range (gnB 0), BlkB (gmB (goB 0 + k)))| ≤ ∑ j ∈ range nJB, nrm (BK KKB) (TruB j - BlkB j) + ∑ g ∈ range nGrB, nrm (BK KKB) (∑ k ∈ range (gnB (g + 1)), BlkB (gmB (goB (g + 1) + k)))
  rw [TruB_sum F, g 0 (by omega)] at this
  --> this : |nrm (BK KKB) (fam 0 nv nv fun a p i => syC (uP (KKA + i)) a p) - √(∑ a ∈ range (gnB 0), browB 0 a)| ≤ …
  refine this.trans (add_le_add (rle fun j hj => ?_) (rle fun k hk => (g _ (by omega)).le))
  --> j : ℕ;  hj : j < nJB  ⊢ nrm (BK KKB) (TruB j - BlkB j) ≤ jerrB j
  obtain ⟨a1, a2, -, -, -, a3⟩ := F_fjB F j hj
  --> a1 : 0 < jsB j;  a2 : jnB j ≤ jfB j;  a3 : ∀ k < jnB j, rjB (joB j + k) = j
  have e : TruB j - BlkB j = ∑ k ∈ range (jfB j), (1:ℝ) • tens (fun i => if k < jnB j then ttB (joB j + k) i - sclB (joB j + k) * ((niB (joB j + k) i : ℝ) - 33554432) else trB j k i) (HkB j k) := by
    obtain ⟨d, hd⟩ := Nat.exists_eq_add_of_le a2
    --> d : ℕ;  hd : jfB j = jnB j + d
    rw [TruB, BlkB, hd, sum_range_add, sum_range_add, add_sub_right_comm, ← sum_sub_distrib]
    refine congrArg₂ _ (rcongr fun k hk => funext fun i => ?_) (by simp)
    --> k : ℕ;  hk : k < jnB j;  i : ℕ
    --> ⊢ (tens (trB j k) (HkB j k) - tens (fun i => …) (HkB j k)) i = (1 • tens (fun i => if k < jnB j then ttB (joB j + k) i - sclB (joB j + k) * (↑(niB (joB j + k) i) - 33554432) else trB j k i) (HkB j k)) i
    simp only [one_smul, tens, Pi.sub_apply, if_pos hk, ttB, a3 k hk, Nat.add_sub_cancel_left, sub_smul]
  rw [e]; refine ((BK_ps _).sum_le _ fun k _ => le_rfl).trans_eq (scongr fun k => ?_)
  --> k : ℕ
  --> ⊢ |1| * nrm (BK KKB) (tens (fun i => if k < jnB j then ttB (joB j + k) i - sclB (joB j + k) * (↑(niB (joB j + k) i) - 33554432) else trB j k i) (HkB j k)) = √(∑ i ∈ range KKB, (if k < jnB j then ttB (joB j + k) i - sclB (joB j + k) * (↑(niB (joB j + k) i) - 33554432) else trB j k i) ^ 2) * hnB j k
  rw [abs_one, one_mul, hnB, hnorm_eq a1 fun m => jcB j m, nrm, BK_tens, sqrt_mul' _ (Dp_ps.pos _)]; simp only [pow_two]; rfl
def HkC (j k : ℕ) : F3 := H (jsC j) (fun m => jcC j m) ![tx k, ty k, tz k]
def BlkC (j : ℕ) : ℕ → F3 := ∑ k ∈ range (jnC j), tens (fun i => sclC (joC j + k) * ((niC (joC j + k) i : ℝ) - 33554432)) (HkC j k)
def TruC (j : ℕ) : ℕ → F3 := ∑ k ∈ range (jfC j), tens (trC j k) (HkC j k)
lemma ndC_eq (e f) : ndC e f = ∑ i ∈ range KKC, ((niC e i : ℝ) - 33554432) * ((niC f i : ℝ) - 33554432) := by
  have : ∑ i ∈ range K2C, dp2 (wdC (e * K2C + i)) (wdC (f * K2C + i)) = ∑ i ∈ range KKC, niC e i * niC f i := by
    rw [KKC, sum_mul_range]; refine scongr fun i => ?_
    --> i : ℕ
    --> ⊢ dp2 (wdC (e * K2C + i)) (wdC (f * K2C + i)) = ∑ a ∈ range 2, niC e (i * 2 + a) * niC f (i * 2 + a)
    simp only [sum_range_succ, sum_range_zero, niC, dm (k := 2) (a := 0) (by omega), dm (k := 2) (a := 1) (by omega), dp2]; simp
  rw [ndC, this, nsC, nsC]; push_cast; simp only [sub_mul, mul_sub, sum_sub_distrib, ← sum_mul, ← mul_sum, sum_const, card_range, nsmul_eq_mul]; /-> ⊢ ∑ x ∈ range KKC, ↑(niC e x) * ↑(niC f x) + ↑KKC * 1125899906842624 - (33554432 * ∑ x ∈ range KKC, ↑(niC e x) + 33554432 * ∑ x ∈ range KKC, ↑(niC f x)) = ∑ x ∈ range KKC, ↑(niC e x) * ↑(niC f x) - 33554432 * ∑ i ∈ range KKC, ↑(niC f i) - ((∑ i ∈ range KKC, ↑(niC e i)) * 33554432 - ↑KKC * 33554432 * 33554432) -/ ring
lemma bdC_eq (F : Facts) {j l} (hj : j < nJC) (hl : l < nJC) : bdC j l = BK KKC (BlkC j) (BlkC l) := by
  obtain ⟨a1, -, a2, a3, -⟩ := F_fjC F j hj; obtain ⟨b1, -, b2, b3, -⟩ := F_fjC F l hl
  --> a1 : 0 < jsC j;  a2 : jnC j ≤ nh (jKC j);  a3 : jKC j ≤ 16;  b1 : 0 < jsC l;  b2 : jnC l ≤ nh (jKC l)
  --> b3 : jKC l ≤ 16
  rw [BlkC, BlkC, map_sum (BK _), LinearMap.sum_apply]; dsimp only [bdC]; refine rcongr fun k hk => ?_
  --> k : ℕ;  hk : k < jnC j  ⊢ (long)
  rw [map_sum, mul_sum]; refine rcongr fun m hm => ?_
  --> m : ℕ;  hm : m < jnC l  ⊢ (long)
  have d1 := (F_tx F _ (by omega) k (hk.trans_le a2)).1; have d3 := (F_tx F _ (by omega) m (hm.trans_le b2)).1
  --> d1 : tx k + ty k + tz k ≤ jKC j;  d3 : tx m + ty m + tz m ≤ jKC l  ⊢ (long)
  obtain ⟨-, p1, p2, p3⟩ := pk_ok F (L := 32) (t := tx k + tx m) (u := ty k + ty m) (v := tz k + tz m) (by omega) (by omega)
  --> p1 : tx (pk (tx k + tx m) (ty k + ty m) (tz k + tz m)) = tx k + tx m
  --> p2 : ty (pk (tx k + tx m) (ty k + ty m) (tz k + tz m)) = ty k + ty m
  --> p3 : tz (pk (tx k + tx m) (ty k + ty m) (tz k + tz m)) = tz k + tz m  ⊢ (long)
  rw [BK_tens, HkC, HkC, Dp_H a1 b1, AD, p1, p2, p3, ndC_eq, sgn]; simp only [mul_mul_mul_comm (sclC (joC j + k)), ← mul_sum (range KKC)]
  refine (fun (s a b c r r' : ℝ) (h : r = r') => (by rw [h]; ring : s * a * (r * (b * c)) = a * b * c * (s * r'))) _ _ _ _ _ _ ?_
  refine rcongr fun i0 h0 => ?_; rw [if_pos (by omega), if_pos (by omega), HC_eq]; refine congrArg _ (rcongr fun i1 h1 => ?_)
  --> i0 : ℕ;  h0 : i0 < (tx k + tx m) / 2 + 1;  i1 : ℕ;  h1 : i1 < (ty k + ty m) / 2 + 1  ⊢ (long)
  rw [if_pos (by omega), if_pos (by omega), HC_eq]; refine congrArg _ (rcongr fun i2 h2 => ?_)
  --> i2 : ℕ;  h2 : i2 < (tz k + tz m) / 2 + 1  ⊢ (long)
  rw [if_pos (by omega), HC_eq, bget_eq (by omega)]; rfl
lemma TruC_sum (F : Facts) : ∑ j ∈ range nJC, TruC j = fam 0 nv nv (fun a p i => syC (uN i) a p) := by
  funext i; simp only [TruC, Finset.sum_apply, tens]
  --> i : ℕ
  --> ⊢ ∑ c ∈ range nJC, ∑ c_1 ∈ range (jfC c), trC c c_1 i • HkC c c_1 = fam 0 nv nv (fun a p i => syC (uN i) a p) i
  rw [nJC, sum_range_add, sum_mul_range nFitC, sum_eq_zero (s := range nFitC) fun f _ => by
    --> f : ℕ;  x✝ : f ∈ range nFitC
    --> ⊢ ∑ a ∈ range 2, ∑ c ∈ range (jfC (n1C + (f * 2 + a))), trC (n1C + (f * 2 + a)) c i • HkC (n1C + (f * 2 + a)) c = 0
    simp only [sum_range_succ _ 1, sum_range_one, jfC, trC, HkC, jsC, jcC, Nat.add_sub_cancel_left, dm (k := 2) (a := 0) (by omega), dm (k := 2) (a := 1) (by omega)]; simp, add_zero]
  --> ⊢ ∑ x ∈ range n1C, ∑ c ∈ range (jfC x), trC x c i • HkC x c = fam 0 nv nv (fun a p i => syC (uN i) a p) i
  obtain ⟨l1, l2⟩ := F_flC F; obtain ⟨r1, r2⟩ := F_frC F
  --> l1 : ∀ a < nv, (∑ s ∈ range nSLC, ∑ k ∈ range (lnC s), if lfC s k = a then 1 else 0) = 1
  --> l2 : ∀ s < nSLC, lLC s ≤ 8 ∧ ∀ k < lnC s, lfC s k < nv ∧ fs (0 + lfC s k) = oSC + s ∧ fp (0 + lfC s k) 0 + fp (0 + lfC s k) 1 + fp (0 + lfC s k) 2 ≤ lLC s
  --> r1 : ∀ a < nv, (∑ s ∈ range nSb, ∑ k ∈ range (rnC s), if rfC s k = a then 1 else 0) = 1
  --> r2 : ∀ s < nSb, rLC s ≤ 8 ∧ ∀ k < rnC s, rfC s k < nv ∧ fs (rfC s k) = s ∧ fp (rfC s k) 0 + fp (rfC s k) 1 + fp (rfC s k) 2 ≤ rLC s
  rw [fam, sum_mult2 (N := nv) nSLC lnC lfC _ (fun s hs k hk => ((l2 s hs).2 k hk).1) fun a h => .inl (l1 a h), n1C, sum_mul_range]; refine rcongr fun s h1 => ?_
  --> s : ℕ;  h1 : s < nSLC
  --> ⊢ ∑ a ∈ range nSb, ∑ c ∈ range (jfC (s * nSb + a)), trC (s * nSb + a) c i • HkC (s * nSb + a) c = ∑ k ∈ range (lnC s), ∑ p ∈ range nv, (if fs (0 + lfC s k) < fs p then 0 else syC (uN i) (lfC s k) p) • (X (0 + lfC s k) * X p)
  rw [sum_comm, sum_mult2 (N := nv) nSb rnC rfC _ (fun s hs k hk => ((r2 s hs).2 k hk).1) fun a h => .inl (r1 a h)]; refine rcongr fun b h2 => ?_
  --> b : ℕ;  h2 : b < nSb
  --> ⊢ ∑ c ∈ range (jfC (s * nSb + b)), trC (s * nSb + b) c i • HkC (s * nSb + b) c = ∑ k ∈ range (rnC b), ∑ x ∈ range (lnC s), (if fs (0 + lfC s x) < fs (rfC b k) then 0 else syC (uN i) (lfC s x) (rfC b k)) • (X (0 + lfC s x) * X (rfC b k))
  have : s * nSb + b < n1C := by rw [n1C]; /-> ⊢ s * nSb + b < nSLC * nSb -/ nlinarith
  simp only [jfC, trC, HkC, jsC, jcC, if_pos this, dm h2, tpC, sum_smul]
  --> ⊢ ∑ x ∈ range (if oSC + s < b then 0 else nh (lLC s + rLC b)), ∑ x_1 ∈ range (lnC s), ∑ i_1 ∈ range (rnC b), tcC (lfC s x_1) (rfC b i_1) (tx x) (ty x) (tz x) i • H (psv (oSC + s) b) (fun m => pce (oSC + s) b ↑m) ![tx x, ty x, tz x] = …
  refine sum_comm.trans ((rcongr fun x hx => sum_comm.trans (rcongr fun y hy => ?_)).trans sum_comm)
  --> x : ℕ;  hx : x < lnC s;  y : ℕ;  hy : y < rnC b
  --> ⊢ ∑ x_1 ∈ …, tcC (lfC s x) (rfC b y) (tx x_1) (ty x_1) (tz x_1) i • H (psv (oSC + s) b) (fun m => pce (oSC + s) b ↑m) ![tx x_1, ty x_1, tz x_1] = (if fs (0 + lfC s x) < fs (rfC b y) then 0 else syC (uN i) (lfC s x) (rfC b y)) • (X (0 + lfC s x) * X (rfC b y))
  obtain ⟨a1, a2, a3⟩ := (l2 s h1).2 x hx; obtain ⟨b1, b2, b3⟩ := (r2 b h2).2 y hy; have a4 := (l2 s h1).1; have b4 := (r2 b h2).1
  --> a1 : lfC s x < nv;  a2 : fs (0 + lfC s x) = oSC + s
  --> a3 : fp (0 + lfC s x) 0 + fp (0 + lfC s x) 1 + fp (0 + lfC s x) 2 ≤ lLC s;  b1 : rfC b y < nv
  --> b2 : fs (rfC b y) = b;  b3 : fp (rfC b y) 0 + fp (rfC b y) 1 + fp (rfC b y) 2 ≤ rLC b;  a4 : lLC s ≤ 8
  --> b4 : rLC b ≤ 8
  rw [a2, b2]; split_ifs; /-> h✝ : oSC + s < b  ⊢ ∑ x_1 ∈ range 0, … = 0 • (X (0 + lfC s x) * X (rfC b y)) -/ simp
  --> h✝ : ¬oSC + s < b
  --> ⊢ ∑ x_1 ∈ range (nh (lLC s + rLC b)), … = syC (uN i) (lfC s x) (rfC b y) • (X (0 + lfC s x) * X (rfC b y))
  rw [← simplex_box F (L := lLC s + rLC b) (by om) (by om) (by omega) (by omega), a2, b2]; rfl
theorem famC (F : Facts) : |nrm (BK KKC) (fam 0 nv nv (fun a p i => syC (uN i) a p)) - topC| ≤ errC := by
  have g : ∀ g < nGrC + 1, nrm (BK KKC) (∑ a ∈ range (gnC g), BlkC (gmC (goC g + a))) = √(∑ a ∈ range (gnC g), browC g a) := fun g hg => by
    --> g : ℕ;  hg : g < nGrC + 1
    --> ⊢ nrm (BK KKC) (∑ a ∈ range (gnC g), BlkC (gmC (goC g + a))) = √(∑ a ∈ range (gnC g), browC g a)
    rw [nrm, (BK_ps _).tri]; refine congrArg _ (rcongr fun a h => ?_); have := F_fgC F g hg
    --> a : ℕ;  h : a < gnC g;  this : ∀ k < gnC g, gmC (goC g + k) < nJC
    --> ⊢ ((BK KKC) (BlkC (gmC (goC g + a)))) (BlkC (gmC (goC g + a))) + 2 * ∑ b ∈ range a, ((BK KKC) (BlkC (gmC (goC g + a)))) (BlkC (gmC (goC g + b))) = browC g a
    rw [browC, bdC_eq F (this a h) (this a h), rcongr fun b hb => bdC_eq F (this a h) (this b (hb.trans h))]
  have := (BK_ps KKC).tele nJC nGrC TruC BlkC _ (sum_mult2 _ gnC (fun g k => gmC (goC g + k)) _ (F_fgC F) fun j hj => (F_fjC F j hj).2.2.2.2.1.symm.imp id fun h => by simp [BlkC, h])
  --> this : |nrm (BK KKC) (∑ j ∈ range nJC, TruC j) - nrm (BK KKC) (∑ k ∈ range (gnC 0), BlkC (gmC (goC 0 + k)))| ≤ ∑ j ∈ range nJC, nrm (BK KKC) (TruC j - BlkC j) + ∑ g ∈ range nGrC, nrm (BK KKC) (∑ k ∈ range (gnC (g + 1)), BlkC (gmC (goC (g + 1) + k)))
  rw [TruC_sum F, g 0 (by omega)] at this
  --> this : |nrm (BK KKC) (fam 0 nv nv fun a p i => syC (uN i) a p) - √(∑ a ∈ range (gnC 0), browC 0 a)| ≤ …
  refine this.trans (add_le_add (rle fun j hj => ?_) (rle fun k hk => (g _ (by omega)).le))
  --> j : ℕ;  hj : j < nJC  ⊢ nrm (BK KKC) (TruC j - BlkC j) ≤ jerrC j
  obtain ⟨a1, a2, -, -, -, a3⟩ := F_fjC F j hj
  --> a1 : 0 < jsC j;  a2 : jnC j ≤ jfC j;  a3 : ∀ k < jnC j, rjC (joC j + k) = j
  have e : TruC j - BlkC j = ∑ k ∈ range (jfC j), (1:ℝ) • tens (fun i => if k < jnC j then ttC (joC j + k) i - sclC (joC j + k) * ((niC (joC j + k) i : ℝ) - 33554432) else trC j k i) (HkC j k) := by
    obtain ⟨d, hd⟩ := Nat.exists_eq_add_of_le a2
    --> d : ℕ;  hd : jfC j = jnC j + d
    rw [TruC, BlkC, hd, sum_range_add, sum_range_add, add_sub_right_comm, ← sum_sub_distrib]
    refine congrArg₂ _ (rcongr fun k hk => funext fun i => ?_) (by simp)
    --> k : ℕ;  hk : k < jnC j;  i : ℕ
    --> ⊢ (tens (trC j k) (HkC j k) - tens (fun i => …) (HkC j k)) i = (1 • tens (fun i => if k < jnC j then ttC (joC j + k) i - sclC (joC j + k) * (↑(niC (joC j + k) i) - 33554432) else trC j k i) (HkC j k)) i
    simp only [one_smul, tens, Pi.sub_apply, if_pos hk, ttC, a3 k hk, Nat.add_sub_cancel_left, sub_smul]
  rw [e]; refine ((BK_ps _).sum_le _ fun k _ => le_rfl).trans_eq (scongr fun k => ?_)
  --> k : ℕ
  --> ⊢ |1| * nrm (BK KKC) (tens (fun i => if k < jnC j then ttC (joC j + k) i - sclC (joC j + k) * (↑(niC (joC j + k) i) - 33554432) else trC j k i) (HkC j k)) = √(∑ i ∈ range KKC, (if k < jnC j then ttC (joC j + k) i - sclC (joC j + k) * (↑(niC (joC j + k) i) - 33554432) else trC j k i) ^ 2) * hnC j k
  rw [abs_one, one_mul, hnC, hnorm_eq a1 fun m => jcC j m, nrm, BK_tens, sqrt_mul' _ (Dp_ps.pos _)]; simp only [pow_two]; rfl
def HkD (j k : ℕ) : F3 := H (jsD j) (fun m => jcD j m) ![tx k, ty k, tz k]
def BlkD (j : ℕ) : ℕ → F3 := ∑ k ∈ range (jnD j), tens (fun i => sclD (joD j + k) * ((niD (joD j + k) i : ℝ) - 33554432)) (HkD j k)
def TruD (j : ℕ) : ℕ → F3 := ∑ k ∈ range (jfD j), tens (trD j k) (HkD j k)
lemma ndD_eq (e f) : ndD e f = ∑ i ∈ range KKD, ((niD e i : ℝ) - 33554432) * ((niD f i : ℝ) - 33554432) := by
  have : ∑ i ∈ range K2D, dp2 (wdD (e * K2D + i)) (wdD (f * K2D + i)) = ∑ i ∈ range KKD, niD e i * niD f i := by
    rw [KKD, sum_mul_range]; refine scongr fun i => ?_
    --> i : ℕ
    --> ⊢ dp2 (wdD (e * K2D + i)) (wdD (f * K2D + i)) = ∑ a ∈ range 2, niD e (i * 2 + a) * niD f (i * 2 + a)
    simp only [sum_range_succ, sum_range_zero, niD, dm (k := 2) (a := 0) (by omega), dm (k := 2) (a := 1) (by omega), dp2]; simp
  rw [ndD, this, nsD, nsD]; push_cast; simp only [sub_mul, mul_sub, sum_sub_distrib, ← sum_mul, ← mul_sum, sum_const, card_range, nsmul_eq_mul]; /-> ⊢ ∑ x ∈ range KKD, ↑(niD e x) * ↑(niD f x) + ↑KKD * 1125899906842624 - (33554432 * ∑ x ∈ range KKD, ↑(niD e x) + 33554432 * ∑ x ∈ range KKD, ↑(niD f x)) = ∑ x ∈ range KKD, ↑(niD e x) * ↑(niD f x) - 33554432 * ∑ i ∈ range KKD, ↑(niD f i) - ((∑ i ∈ range KKD, ↑(niD e i)) * 33554432 - ↑KKD * 33554432 * 33554432) -/ ring
lemma bdD_eq (F : Facts) {j l} (hj : j < nJD) (hl : l < nJD) : bdD j l = BK KKD (BlkD j) (BlkD l) := by
  obtain ⟨a1, -, a2, a3, -⟩ := F_fjD F j hj; obtain ⟨b1, -, b2, b3, -⟩ := F_fjD F l hl
  --> a1 : 0 < jsD j;  a2 : jnD j ≤ nh (jKD j);  a3 : jKD j ≤ 16;  b1 : 0 < jsD l;  b2 : jnD l ≤ nh (jKD l)
  --> b3 : jKD l ≤ 16
  rw [BlkD, BlkD, map_sum (BK _), LinearMap.sum_apply]; dsimp only [bdD]; refine rcongr fun k hk => ?_
  --> k : ℕ;  hk : k < jnD j  ⊢ (long)
  rw [map_sum, mul_sum]; refine rcongr fun m hm => ?_
  --> m : ℕ;  hm : m < jnD l  ⊢ (long)
  have d1 := (F_tx F _ (by omega) k (hk.trans_le a2)).1; have d3 := (F_tx F _ (by omega) m (hm.trans_le b2)).1
  --> d1 : tx k + ty k + tz k ≤ jKD j;  d3 : tx m + ty m + tz m ≤ jKD l  ⊢ (long)
  obtain ⟨-, p1, p2, p3⟩ := pk_ok F (L := 32) (t := tx k + tx m) (u := ty k + ty m) (v := tz k + tz m) (by omega) (by omega)
  --> p1 : tx (pk (tx k + tx m) (ty k + ty m) (tz k + tz m)) = tx k + tx m
  --> p2 : ty (pk (tx k + tx m) (ty k + ty m) (tz k + tz m)) = ty k + ty m
  --> p3 : tz (pk (tx k + tx m) (ty k + ty m) (tz k + tz m)) = tz k + tz m  ⊢ (long)
  rw [BK_tens, HkD, HkD, Dp_H a1 b1, AD, p1, p2, p3, ndD_eq, sgn]; simp only [mul_mul_mul_comm (sclD (joD j + k)), ← mul_sum (range KKD)]
  refine (fun (s a b c r r' : ℝ) (h : r = r') => (by rw [h]; ring : s * a * (r * (b * c)) = a * b * c * (s * r'))) _ _ _ _ _ _ ?_
  refine rcongr fun i0 h0 => ?_; rw [if_pos (by omega), if_pos (by omega), HC_eq]; refine congrArg _ (rcongr fun i1 h1 => ?_)
  --> i0 : ℕ;  h0 : i0 < (tx k + tx m) / 2 + 1;  i1 : ℕ;  h1 : i1 < (ty k + ty m) / 2 + 1  ⊢ (long)
  rw [if_pos (by omega), if_pos (by omega), HC_eq]; refine congrArg _ (rcongr fun i2 h2 => ?_)
  --> i2 : ℕ;  h2 : i2 < (tz k + tz m) / 2 + 1  ⊢ (long)
  rw [if_pos (by omega), HC_eq, bget_eq (by omega)]; rfl
lemma TruD_sum (F : Facts) : ∑ j ∈ range nJD, TruD j = fam n (na + 1 + nW) nu CR := by
  funext i; simp only [TruD, Finset.sum_apply, tens]
  --> i : ℕ
  --> ⊢ ∑ c ∈ range nJD, ∑ c_1 ∈ range (jfD c), trD c c_1 i • HkD c c_1 = fam n (na + 1 + nW) nu CR i
  rw [nJD, sum_range_add, sum_mul_range nFitD, sum_eq_zero (s := range nFitD) fun f _ => by
    --> f : ℕ;  x✝ : f ∈ range nFitD
    --> ⊢ ∑ a ∈ range 2, ∑ c ∈ range (jfD (n1D + (f * 2 + a))), trD (n1D + (f * 2 + a)) c i • HkD (n1D + (f * 2 + a)) c = 0
    simp only [sum_range_succ _ 1, sum_range_one, jfD, trD, HkD, jsD, jcD, Nat.add_sub_cancel_left, dm (k := 2) (a := 0) (by omega), dm (k := 2) (a := 1) (by omega)]; simp, add_zero]
  --> ⊢ ∑ x ∈ range n1D, ∑ c ∈ range (jfD x), trD x c i • HkD x c = fam n (na + 1 + nW) nu CR i
  obtain ⟨l1, l2⟩ := F_flD F; obtain ⟨r1, r2⟩ := F_frD F
  --> l1 : ∀ a < na + 1 + nW, (∑ s ∈ range nSLD, ∑ k ∈ range (lnD s), if lfD s k = a then 1 else 0) = 1
  --> l2 : ∀ s < nSLD, lLD s ≤ 8 ∧ ∀ k < lnD s, lfD s k < na + 1 + nW ∧ fs (n + lfD s k) = oSD + s ∧ fp (n + lfD s k) 0 + fp (n + lfD s k) 1 + fp (n + lfD s k) 2 ≤ lLD s
  --> r1 : ∀ a < nu, (∑ s ∈ range nSb, ∑ k ∈ range (rnD s), if rfD s k = a then 1 else 0) = 1
  --> r2 : ∀ s < nSb, rLD s ≤ 8 ∧ ∀ k < rnD s, rfD s k < nu ∧ fs (rfD s k) = s ∧ fp (rfD s k) 0 + fp (rfD s k) 1 + fp (rfD s k) 2 ≤ rLD s
  rw [fam, sum_mult2 (N := (na + 1 + nW)) nSLD lnD lfD _ (fun s hs k hk => ((l2 s hs).2 k hk).1) fun a h => .inl (l1 a h), n1D, sum_mul_range]; refine rcongr fun s h1 => ?_
  --> s : ℕ;  h1 : s < nSLD
  --> ⊢ ∑ a ∈ range nSb, ∑ c ∈ range (jfD (s * nSb + a)), trD (s * nSb + a) c i • HkD (s * nSb + a) c = ∑ k ∈ range (lnD s), ∑ p ∈ range nu, (if fs (n + lfD s k) < fs p then 0 else CR (lfD s k) p i) • (X (n + lfD s k) * X p)
  rw [sum_comm, sum_mult2 (N := nu) nSb rnD rfD _ (fun s hs k hk => ((r2 s hs).2 k hk).1) fun a h => .inl (r1 a h)]; refine rcongr fun b h2 => ?_
  --> b : ℕ;  h2 : b < nSb
  --> ⊢ ∑ c ∈ range (jfD (s * nSb + b)), trD (s * nSb + b) c i • HkD (s * nSb + b) c = ∑ k ∈ range (rnD b), ∑ x ∈ range (lnD s), (if fs (n + lfD s x) < fs (rfD b k) then 0 else CR (lfD s x) (rfD b k) i) • (X (n + lfD s x) * X (rfD b k))
  have : s * nSb + b < n1D := by rw [n1D]; /-> ⊢ s * nSb + b < nSLD * nSb -/ nlinarith
  simp only [jfD, trD, HkD, jsD, jcD, if_pos this, dm h2, tpD, sum_smul]
  --> ⊢ ∑ x ∈ range (if oSD + s < b then 0 else nh (lLD s + rLD b)), ∑ x_1 ∈ range (lnD s), ∑ i_1 ∈ range (rnD b), tcD (lfD s x_1) (rfD b i_1) (tx x) (ty x) (tz x) i • H (psv (oSD + s) b) (fun m => pce (oSD + s) b ↑m) ![tx x, ty x, tz x] = …
  refine sum_comm.trans ((rcongr fun x hx => sum_comm.trans (rcongr fun y hy => ?_)).trans sum_comm)
  --> x : ℕ;  hx : x < lnD s;  y : ℕ;  hy : y < rnD b
  --> ⊢ ∑ x_1 ∈ …, tcD (lfD s x) (rfD b y) (tx x_1) (ty x_1) (tz x_1) i • H (psv (oSD + s) b) (fun m => pce (oSD + s) b ↑m) ![tx x_1, ty x_1, tz x_1] = (if fs (n + lfD s x) < fs (rfD b y) then 0 else CR (lfD s x) (rfD b y) i) • (X (n + lfD s x) * X (rfD b y))
  obtain ⟨a1, a2, a3⟩ := (l2 s h1).2 x hx; obtain ⟨b1, b2, b3⟩ := (r2 b h2).2 y hy; have a4 := (l2 s h1).1; have b4 := (r2 b h2).1
  --> a1 : lfD s x < na + 1 + nW;  a2 : fs (n + lfD s x) = oSD + s
  --> a3 : fp (n + lfD s x) 0 + fp (n + lfD s x) 1 + fp (n + lfD s x) 2 ≤ lLD s;  b1 : rfD b y < nu
  --> b2 : fs (rfD b y) = b;  b3 : fp (rfD b y) 0 + fp (rfD b y) 1 + fp (rfD b y) 2 ≤ rLD b;  a4 : lLD s ≤ 8
  --> b4 : rLD b ≤ 8
  rw [a2, b2]; split_ifs; /-> h✝ : oSD + s < b  ⊢ ∑ x_1 ∈ range 0, … = 0 • (X (n + lfD s x) * X (rfD b y)) -/ simp
  --> h✝ : ¬oSD + s < b
  --> ⊢ ∑ x_1 ∈ range (nh (lLD s + rLD b)), … = CR (lfD s x) (rfD b y) i • (X (n + lfD s x) * X (rfD b y))
  rw [← simplex_box F (L := lLD s + rLD b) (by om) (by om) (by omega) (by omega), a2, b2]; rfl
theorem famD (F : Facts) : |nrm (BK KKD) (fam n (na + 1 + nW) nu CR) - topD| ≤ errD := by
  have g : ∀ g < nGrD + 1, nrm (BK KKD) (∑ a ∈ range (gnD g), BlkD (gmD (goD g + a))) = √(∑ a ∈ range (gnD g), browD g a) := fun g hg => by
    --> g : ℕ;  hg : g < nGrD + 1
    --> ⊢ nrm (BK KKD) (∑ a ∈ range (gnD g), BlkD (gmD (goD g + a))) = √(∑ a ∈ range (gnD g), browD g a)
    rw [nrm, (BK_ps _).tri]; refine congrArg _ (rcongr fun a h => ?_); have := F_fgD F g hg
    --> a : ℕ;  h : a < gnD g;  this : ∀ k < gnD g, gmD (goD g + k) < nJD
    --> ⊢ ((BK KKD) (BlkD (gmD (goD g + a)))) (BlkD (gmD (goD g + a))) + 2 * ∑ b ∈ range a, ((BK KKD) (BlkD (gmD (goD g + a)))) (BlkD (gmD (goD g + b))) = browD g a
    rw [browD, bdD_eq F (this a h) (this a h), rcongr fun b hb => bdD_eq F (this a h) (this b (hb.trans h))]
  have := (BK_ps KKD).tele nJD nGrD TruD BlkD _ (sum_mult2 _ gnD (fun g k => gmD (goD g + k)) _ (F_fgD F) fun j hj => (F_fjD F j hj).2.2.2.2.1.symm.imp id fun h => by simp [BlkD, h])
  --> this : |nrm (BK KKD) (∑ j ∈ range nJD, TruD j) - nrm (BK KKD) (∑ k ∈ range (gnD 0), BlkD (gmD (goD 0 + k)))| ≤ ∑ j ∈ range nJD, nrm (BK KKD) (TruD j - BlkD j) + ∑ g ∈ range nGrD, nrm (BK KKD) (∑ k ∈ range (gnD (g + 1)), BlkD (gmD (goD (g + 1) + k)))
  rw [TruD_sum F, g 0 (by omega)] at this
  --> this : |nrm (BK KKD) (fam n (na + 1 + nW) nu CR) - √(∑ a ∈ range (gnD 0), browD 0 a)| ≤ …
  refine this.trans (add_le_add (rle fun j hj => ?_) (rle fun k hk => (g _ (by omega)).le))
  --> j : ℕ;  hj : j < nJD  ⊢ nrm (BK KKD) (TruD j - BlkD j) ≤ jerrD j
  obtain ⟨a1, a2, -, -, -, a3⟩ := F_fjD F j hj
  --> a1 : 0 < jsD j;  a2 : jnD j ≤ jfD j;  a3 : ∀ k < jnD j, rjD (joD j + k) = j
  have e : TruD j - BlkD j = ∑ k ∈ range (jfD j), (1:ℝ) • tens (fun i => if k < jnD j then ttD (joD j + k) i - sclD (joD j + k) * ((niD (joD j + k) i : ℝ) - 33554432) else trD j k i) (HkD j k) := by
    obtain ⟨d, hd⟩ := Nat.exists_eq_add_of_le a2
    --> d : ℕ;  hd : jfD j = jnD j + d
    rw [TruD, BlkD, hd, sum_range_add, sum_range_add, add_sub_right_comm, ← sum_sub_distrib]
    refine congrArg₂ _ (rcongr fun k hk => funext fun i => ?_) (by simp)
    --> k : ℕ;  hk : k < jnD j;  i : ℕ
    --> ⊢ (tens (trD j k) (HkD j k) - tens (fun i => …) (HkD j k)) i = (1 • tens (fun i => if k < jnD j then ttD (joD j + k) i - sclD (joD j + k) * (↑(niD (joD j + k) i) - 33554432) else trD j k i) (HkD j k)) i
    simp only [one_smul, tens, Pi.sub_apply, if_pos hk, ttD, a3 k hk, Nat.add_sub_cancel_left, sub_smul]
  rw [e]; refine ((BK_ps _).sum_le _ fun k _ => le_rfl).trans_eq (scongr fun k => ?_)
  --> k : ℕ
  --> ⊢ |1| * nrm (BK KKD) (tens (fun i => if k < jnD j then ttD (joD j + k) i - sclD (joD j + k) * (↑(niD (joD j + k) i) - 33554432) else trD j k i) (HkD j k)) = √(∑ i ∈ range KKD, (if k < jnD j then ttD (joD j + k) i - sclD (joD j + k) * (↑(niD (joD j + k) i) - 33554432) else trD j k i) ^ 2) * hnD j k
  rw [abs_one, one_mul, hnD, hnorm_eq a1 fun m => jcD j m, nrm, BK_tens, sqrt_mul' _ (Dp_ps.pos _)]; simp only [pow_two]; rfl
end
section
open Numerics
lemma find_int (t : ℕ → ℝ) {x : ℝ} (h : t 0 ≤ x) (N : ℕ) : ∃ i ≤ N, t i ≤ x ∧ (i < N → x ≤ t (i + 1)) := by
  induction N with
  | zero => exact ⟨0, le_rfl, h, by simp⟩
  | succ N ih =>
    by_cases k : t (N + 1) ≤ x; exact ⟨_, le_rfl, k, by simp⟩
    obtain ⟨i, a, b, c⟩ := ih; exact ⟨i, by omega, b, fun _ => a.lt_or_eq.elim c fun e => by rw [e]; linarith⟩
lemma mid_bound {N : ℕ} (c : ℕ → ℝ) {f a b : ℕ → ℝ} (h : ∀ j < N, b j ≤ f j ∧ f j ≤ a j) : |∑ j ∈ range N, c j * f j - (∑ j ∈ range N, c j * (a j + b j)) / 2| ≤ (∑ j ∈ range N, |c j| * (a j - b j)) / 2 := by
  rw [sum_div, sum_div, ← sum_sub_distrib]; refine (abs_sum_le_sum_abs _ _).trans (rle fun j hj => ?_)
  --> j : ℕ;  hj : j < N  ⊢ |c j * f j - c j * (a j + b j) / 2| ≤ |c j| * (a j - b j) / 2
  rw [mul_div_assoc, mul_div_assoc, ← mul_sub, abs_mul]; /-> ⊢ |c j| * |f j - (a j + b j) / 2| ≤ |c j| * ((a j - b j) / 2) -/ exact mul_le_mul_of_nonneg_left (abs_le.2 ⟨by linarith [h j hj], by linarith [h j hj]⟩) (abs_nonneg _)
lemma rad_alg {U E um ud em ed : ℕ → ℝ} (hU : ∀ l, |U l - um l| ≤ ud l) (hE : ∀ l, |E l - em l| ≤ ed l)
    (h : 0 < ec1 + um 1 - ud 1 ∧ 0 < ec2 + um 2 - ud 2 ∧ um 0 + ud 0 + (|um 0 - em 1| + ud 0 + ed 1) ^ 2 / (ec1 + um 1 - ud 1) + (|um 0 - em 0| + ud 0 + ed 0) ^ 2 / (ec2 + um 2 - ud 2) ≤ c2c + em 2 - ed 2) (x y z : ℝ) :
    U 0 * (z ^ 2 + 2 * x * z + 2 * y * z) ≤ E 1 * (2 * x * z) + E 0 * (2 * y * z) + (ec1 + U 1) * x ^ 2 + (ec2 + U 2) * y ^ 2 + (c2c + E 2) * z ^ 2 := by
  have k : ∀ l (e x : ℝ), 0 < e → 2 * (U 0 - E l) * x * z ≤ e * x ^ 2 + (|um 0 - em l| + ud 0 + ed l) ^ 2 / e * z ^ 2 := fun l e x he => by
    --> l : ℕ;  e : ℝ;  he : 0 < e
    --> ⊢ 2 * (U 0 - E l) * x * z ≤ e * x ^ 2 + (|um 0 - em l| + ud 0 + ed l) ^ 2 / e * z ^ 2
    have : (U 0 - E l) ^ 2 ≤ (|um 0 - em l| + ud 0 + ed l) ^ 2 := by
      apply sq_le_sq' <;> linarith [abs_le.1 (hU 0), abs_le.1 (hE l), le_abs_self (um 0 - em l), neg_abs_le (um 0 - em l)]
    grw [← this]; field_simp; /-> ⊢ 2 * (U 0 - E l) * x * z * e ≤ x ^ 2 * e ^ 2 + (U 0 - E l) ^ 2 * z ^ 2 -/ nlinarith [sq_nonneg (e * x - (U 0 - E l) * z)]
  have u := fun l => abs_le.1 (hU l)
  --> u : ∀ (l : ℕ), -ud l ≤ U l - um l ∧ U l - um l ≤ ud l
  linarith [k 1 _ x h.1, k 0 _ y h.2.1, mul_le_mul_of_nonneg_right h.2.2 (sq_nonneg z), mul_le_mul_of_nonneg_right (u 0).2 (sq_nonneg z), mul_le_mul_of_nonneg_right (u 1).1 (sq_nonneg x),
    mul_le_mul_of_nonneg_right (u 2).1 (sq_nonneg y), mul_le_mul_of_nonneg_right (abs_le.1 (hE 2)).1 (sq_nonneg z)]
def Wg (l : ℕ) : F3 := lin (nW + nG) (fun w => X (w0 + w)) (rc l)
lemma lin_ap (N e c x) : lin N e c x = ∑ p ∈ range N, c p * e p x := by simp [lin]
lemma pot_eq {l} (h : l < 3) (x : Space) : pot l x = ∑ A ∈ range 16, ∑ j ∈ range 6, pc l A j * (VV vn (d2 x (Rv A)) - VV (psj A j) (d2 x (Rv A))) := scongr fun A => by
  --> ⊢ ∑ j ∈ range 7, pv7 l A j * VV (ps7 A j) (d2 x.ofLp (Rv A)) = ∑ j ∈ range 6, pc l A j * (VV vn (d2 x.ofLp (Rv A)) - VV (psj A j) (d2 x.ofLp (Rv A)))
  simp [sum_range_succ, pv7, ps7, h]; ring
lemma cS_eq {s A} (h : sc s = A) (hA : A < 16) : cS s = Rv A := funext fun k => by simp only [cS, ce, h, if_pos hA, Rv]
theorem radial (F : Facts) (p : Space) (x y z : ℝ) :
    pot 0 p * (z ^ 2 + 2 * x * z + 2 * y * z) ≤ Wg 1 p * (2 * x * z) + Wg 0 p * (2 * y * z) + (ec1 * 16 + pot 1 p) * x ^ 2 + (ec2 * 16 + pot 2 p) * y ^ 2 + (c2c * 16 + Wg 2 p) * z ^ 2 := by
  obtain ⟨r0, r1, r2⟩ := F_rad0 F
  --> r0 : rt 0 = 0
  --> r1 : ∀ w < nW + nG, rc 0 w = 0 ∧ rc 1 w = 0 ∧ rc 2 w = 0 ∨ (∑ A ∈ range 16, ∑ k ∈ range (rgn A), if rgl A k = w then 1 else 0) = 1
  --> r2 : ∀ A < 16, (∀ k < rgn A, rgl A k < nW + nG ∧ sc (fs (w0 + rgl A k)) = A) ∧ ∀ j < 6, vn ≤ psj A j ∧ (pc 0 A j = 0 ∨ vs < psj A j)
  have w : ∀ l < 3, Wg l p = ∑ A ∈ range 16, ∑ k ∈ range (rgn A), rc l (rgl A k) * exp (-sa (fs (w0 + rgl A k)) * d2 p (Rv A)) := fun l hl => by
    --> l : ℕ;  hl : l < 3
    --> ⊢ Wg l p = ∑ A ∈ range 16, ∑ k ∈ range (rgn A), rc l (rgl A k) * rexp (-sa (fs (w0 + rgl A k)) * d2 p.ofLp (Rv A))
    rw [Wg, lin_ap, sum_mult2 (N := nW + nG) 16 rgn rgl _ (fun A hA k hk => ((r2 A hA).1 k hk).1) fun w hw => (r1 w hw).symm.imp id fun h => by interval_cases l <;> simp [h]]
    --> ⊢ ∑ s ∈ range 16, ∑ k ∈ range (rgn s), rc l (rgl s k) * X (w0 + rgl s k) p = …
    refine rcongr fun A hA => rcongr fun k hk => ?_; obtain ⟨a, b⟩ := (r2 A hA).1 k hk
    --> A : ℕ;  hA : A < 16;  k : ℕ;  hk : k < rgn A;  a : rgl A k < nW + nG;  b : sc (fs (w0 + rgl A k)) = A
    --> ⊢ rc l (rgl A k) * X (w0 + rgl A k) p = rc l (rgl A k) * rexp (-sa (fs (w0 + rgl A k)) * d2 p.ofLp (Rv A))
    rw [X_s F (by om) (by om), cS_eq b hA]
  have c : ∀ c : ℝ, c * 16 = ∑ _A ∈ range 16, c := by simp [mul_comm]
  rw [w 0 (by omega), w 1 (by omega), w 2 (by omega), pot_eq (by omega), pot_eq (by omega), pot_eq (by omega), c, c, c]
  simp only [← sum_add_distrib (s := range 16), sum_mul (range 16)]; refine rle fun A hA => ?_
  --> A : ℕ;  hA : A < 16  ⊢ (long)
  obtain ⟨i, i1, i2, i3⟩ := find_int rt (r0.trans_le (d2_nonneg p (Rv A))) nRad; generalize d2 p (Rv A) = r at *
  --> i : ℕ;  i1 : i ≤ nRad;  r : ℝ;  i2 : rt i ≤ r;  i3 : i < nRad → r ≤ rt (i + 1)  ⊢ (long)
  have h := F_rad2 F A hA i (by omega); dsimp only [rad] at h
  refine rad_alg (fun l => mid_bound (pc l A) (f := fun j => VV vn r - VV (psj A j) r) (a := fun j => if i + 0 ≤ nRad then rU (aty A) (i + 0) j else 0) (b := fun j => if i + 1 ≤ nRad then rU (aty A) (i + 1) j else 0) fun j hj => ?_)
    (fun l => mid_bound (fun k => rc l (rgl A k)) (f := fun k => exp (-sa (fs (w0 + rgl A k)) * r)) (a := fun k => if i + 0 ≤ nRad then exp (-sa (fs (w0 + rgl A k)) * rt (i + 0)) else 0) (b := fun k => if i + 1 ≤ nRad then exp (-sa (fs (w0 + rgl A k)) * rt (i + 1)) else 0) fun k hk => ?_)
    ((Ne.ite_eq_left_iff one_ne_zero).1 h) x y z
  --> l j : ℕ;  hj : j < 6
  --> ⊢ (if i + 1 ≤ nRad then rU (aty A) (i + 1) j else 0) ≤ VV vn r - VV (psj A j) r ∧ VV vn r - VV (psj A j) r ≤ if i + 0 ≤ nRad then rU (aty A) (i + 0) j else 0
  · have v := ((r2 A hA).2 j hj).1; have v0 := (F_par F).2.1; simp only [add_zero, if_pos i1, rU, VN_eq]
    --> v : vn ≤ psj A j;  v0 : 0 < vn
    --> ⊢ (if i + 1 ≤ nRad then VV vn (rt (i + 1)) - VV (psdat (aty A) j) (rt (i + 1)) else 0) ≤ VV vn r - VV (psj A j) r ∧ VV vn r - VV (psj A j) r ≤ VV vn (rt i) - VV (psdat (aty A) j) (rt i)
    exact ⟨by split_ifs with k; exacts [UU_anti v0 v (i3 k), UU_nonneg v0 v _], UU_anti v0 v i2⟩
  --> l k : ℕ;  hk : k < rgn A
  --> ⊢ (if i + 1 ≤ nRad then rexp (-sa (fs (w0 + rgl A k)) * rt (i + 1)) else 0) ≤ rexp (-sa (fs (w0 + rgl A k)) * r) ∧ rexp (-sa (fs (w0 + rgl A k)) * r) ≤ if i + 0 ≤ nRad then rexp (-sa (fs (w0 + rgl A k)) * rt (i + 0)) else 0
  · have := ((r2 A hA).1 k hk).1; have v := (F_fun F (w0 + rgl A k) (by om)).1; simp only [add_zero, if_pos i1]
    --> this : rgl A k < nW + nG;  v : 0 ≤ sa (fs (w0 + rgl A k))
    --> ⊢ … ∧ rexp (-sa (fs (w0 + rgl A k)) * r) ≤ rexp (-sa (fs (w0 + rgl A k)) * rt i)
    exact ⟨by split_ifs with k; exacts [exp_le_exp.2 (mul_le_mul_of_nonpos_left (i3 k) (neg_nonpos.2 v)), exp_nonneg _], exp_le_exp.2 (mul_le_mul_of_nonpos_left i2 (neg_nonpos.2 v))⟩
def mix (t : ℝ) (i : ℕ) (f : ℕ → ℝ) : ℝ := (1 - t) * f i + t * f (i + 1)
lemma glb_le {a h : ℝ} (ha : 0 ≤ a) (hh : 0 ≤ h) (d D : ℝ) (hD : |D| ≤ a * h * (2 * |d| + h)) : 0 ≤ glb a d h ∧ glb a d h ≤ if |D| ≤ 1 then (1 - D ^ 2 / 4) * exp (-a * d ^ 2) else 0 := by
  have := abs_nonneg D; rw [glb, ← sq_abs D]; generalize a * h * (2 * |d| + h) = b at *; generalize |D| = c at *
  --> b c : ℝ;  this : 0 ≤ c;  hD : c ≤ b
  --> ⊢ (0 ≤ if b < 0.99999 then (1 - b ^ 2 / 4) * rexp (-a * d ^ 2) else 0) ∧ (if b < 0.99999 then (1 - b ^ 2 / 4) * rexp (-a * d ^ 2) else 0) ≤ if c ≤ 1 then (1 - c ^ 2 / 4) * rexp (-a * d ^ 2) else 0
  split_ifs
  --> h✝¹ : b < 0.99999;  h✝ : c ≤ 1
  --> ⊢ 0 ≤ (1 - b ^ 2 / 4) * rexp (-a * d ^ 2) ∧ (1 - b ^ 2 / 4) * rexp (-a * d ^ 2) ≤ (1 - c ^ 2 / 4) * rexp (-a * d ^ 2)
  · exact ⟨mul_nonneg (by nlinarith) (exp_nonneg _), by gcongr⟩
  --> h✝¹ : b < 0.99999;  h✝ : ¬c ≤ 1
  --> ⊢ 0 ≤ (1 - b ^ 2 / 4) * rexp (-a * d ^ 2) ∧ (1 - b ^ 2 / 4) * rexp (-a * d ^ 2) ≤ 0
  · exfalso; /-> ⊢ False -/ linarith
  --> h✝¹ : ¬b < 0.99999;  h✝ : c ≤ 1  ⊢ 0 ≤ 0 ∧ 0 ≤ (1 - c ^ 2 / 4) * rexp (-a * d ^ 2)
  · exact ⟨le_rfl, mul_nonneg (by nlinarith) (exp_nonneg _)⟩
  --> h✝¹ : ¬b < 0.99999;  h✝ : ¬c ≤ 1  ⊢ 0 ≤ 0 ∧ 0 ≤ 0
  · simp
lemma interp {a h t : ℝ} (ha : 0 ≤ a) (hh : 0 ≤ h) (t0 : 0 ≤ t) (t1 : t ≤ 1) (d : ℝ) : 0 ≤ (1 - t) * glb a d h + t * glb a (d + h) h ∧
    (1 - t) * glb a d h + t * glb a (d + h) h ≤ exp (-a * (d + t * h) ^ 2) ∧ exp (-a * (d + t * h) ^ 2) ≤ (1 - t) * gub a d h + t * gub a (d + h) h := by
  have t2 : 0 ≤ 1 - t := by linarith
  obtain ⟨D, hD⟩ : ∃ D, D = a * h * (2 * d + h) := ⟨_, rfl⟩
  have b : ∀ e, e = d ∨ e = d + h → |D| ≤ a * h * (2 * |e| + h) := fun e he => by
    --> e : ℝ;  he : e = d ∨ e = d + h  ⊢ |D| ≤ a * h * (2 * |e| + h)
    rw [hD, abs_mul, abs_of_nonneg (mul_nonneg ha hh)]; /-> ⊢ a * h * |2 * d + h| ≤ a * h * (2 * |e| + h) -/ refine mul_le_mul_of_nonneg_left (abs_le.2 ⟨?_, ?_⟩) (mul_nonneg ha hh) <;> rcases he with he | he <;> linarith [le_abs_self e, neg_abs_le e]
  obtain ⟨a1, a2⟩ := glb_le ha hh d D (b _ (.inl rfl)); obtain ⟨b1, b2⟩ := glb_le ha hh (d + h) D (b _ (.inr rfl))
  --> a1 : 0 ≤ glb a d h;  a2 : glb a d h ≤ if |D| ≤ 1 then (1 - D ^ 2 / 4) * rexp (-a * d ^ 2) else 0
  --> b1 : 0 ≤ glb a (d + h) h
  --> b2 : glb a (d + h) h ≤ if |D| ≤ 1 then (1 - D ^ 2 / 4) * rexp (-a * (d + h) ^ 2) else 0
  have p : 0 ≤ a * h ^ 2 * t * (1 - t) := by positivity
  refine ⟨by positivity, ?_, ?_⟩
  --> ⊢ (1 - t) * glb a d h + t * glb a (d + h) h ≤ rexp (-a * (d + t * h) ^ 2)
  · grw [a2, b2]; split_ifs with k; swap; /-> k : ¬|D| ≤ 1  ⊢ (1 - t) * 0 + t * 0 ≤ rexp (-a * (d + t * h) ^ 2) -/ simp [exp_nonneg]
    --> k : |D| ≤ 1
    --> ⊢ (1 - t) * ((1 - D ^ 2 / 4) * rexp (-a * d ^ 2)) + t * ((1 - D ^ 2 / 4) * rexp (-a * (d + h) ^ 2)) ≤ rexp (-a * (d + t * h) ^ 2)
    have e : ∀ s y : ℝ, |s| ≤ 1 → y ≤ -a * (d + t * h) ^ 2 + s * D → exp y ≤ exp (-a * (d + t * h) ^ 2) * (1 + s * D + (s * D) ^ 2) := fun s y hs hy => by
      --> s y : ℝ;  hs : |s| ≤ 1;  hy : y ≤ -a * (d + t * h) ^ 2 + s * D
      --> ⊢ rexp y ≤ rexp (-a * (d + t * h) ^ 2) * (1 + s * D + (s * D) ^ 2)
      grw [hy, exp_add]; gcongr; /-> ⊢ rexp (s * D) ≤ 1 + s * D + (s * D) ^ 2 -/ linarith [abs_le.1 (abs_exp_sub_one_sub_id_le (x := s * D) (by rw [abs_mul]; /-> ⊢ |s| * |D| ≤ 1 -/ exact mul_le_one₀ hs (abs_nonneg _) k))]
    have q : 0 ≤ 1 - D ^ 2 / 4 := by nlinarith [abs_le.1 k]
    grw [e t (-a * d ^ 2) (abs_le.2 ⟨by linarith, t1⟩) (by rw [hD]; linarith), e (t - 1) (-a * (d + h) ^ 2) (abs_le.2 ⟨by linarith, by linarith⟩) (by rw [hD]; /-> ⊢ -a * (d + h) ^ 2 ≤ -a * (d + t * h) ^ 2 + (t - 1) * (a * h * (2 * d + h)) -/ linarith)]
    --> ⊢ (1 - t) * ((1 - D ^ 2 / 4) * (rexp (-a * (d + t * h) ^ 2) * (1 + t * D + (t * D) ^ 2))) + t * ((1 - D ^ 2 / 4) * (rexp (-a * (d + t * h) ^ 2) * (1 + (t - 1) * D + ((t - 1) * D) ^ 2))) ≤ rexp (-a * (d + t * h) ^ 2)
    have : 0 ≤ exp (-a * (d + t * h) ^ 2) * ((1 - D ^ 2 / 4) * (D * (t - 1 / 2)) ^ 2 + D ^ 4 / 16) := by positivity
    linarith
  --> ⊢ rexp (-a * (d + t * h) ^ 2) ≤ (1 - t) * gub a d h + t * gub a (d + h) h
  · unfold gub; split_ifs
    --> h✝ : a * h ^ 2 < 2.0001
    --> ⊢ rexp (-a * (d + t * h) ^ 2) ≤ (1 - t) * rexp (a * (h ^ 2 / 4 - d ^ 2)) + t * rexp (a * (h ^ 2 / 4 - (d + h) ^ 2))
    · refine le_trans (exp_le_exp.2 ?_) (convexOn_exp.2 (Set.mem_univ _) (Set.mem_univ _) t2 t0 (by ring))
      --> ⊢ -a * (d + t * h) ^ 2 ≤ (1 - t) • (a * (h ^ 2 / 4 - d ^ 2)) + t • (a * (h ^ 2 / 4 - (d + h) ^ 2))
      have : 0 ≤ a * h ^ 2 * (t - 1 / 2) ^ 2 := by positivity
      simp only [smul_eq_mul]; /-> ⊢ -a * (d + t * h) ^ 2 ≤ (1 - t) * (a * (h ^ 2 / 4 - d ^ 2)) + t * (a * (h ^ 2 / 4 - (d + h) ^ 2)) -/ linarith
    --> h✝ : ¬a * h ^ 2 < 2.0001
    --> ⊢ rexp (-a * (d + t * h) ^ 2) ≤ (1 - t) * rexp (-a * max (|d| - h) 0 ^ 2) + t * rexp (-a * max (|d + h| - h) 0 ^ 2)
    have e : ∀ e, |e - (d + t * h)| ≤ h → exp (-a * (d + t * h) ^ 2) ≤ exp (-a * max (|e| - h) 0 ^ 2) := fun e he => by
      --> e : ℝ;  he : |e - (d + t * h)| ≤ h  ⊢ rexp (-a * (d + t * h) ^ 2) ≤ rexp (-a * max (|e| - h) 0 ^ 2)
      rw [← sq_abs (d + _), neg_mul, neg_mul]; gcongr; /-> ⊢ max (|e| - h) 0 ≤ |d + t * h| -/ exact max_le (by linarith [abs_sub_abs_le_abs_sub e (d + t * h)]) (abs_nonneg _)
    grw [← e d (abs_le.2 ⟨by nlinarith, by nlinarith⟩), ← e (d + h) (abs_le.2 ⟨by nlinarith, by nlinarith⟩)]; /-> ⊢ rexp (-a * (d + t * h) ^ 2) ≤ (1 - t) * rexp (-a * (d + t * h) ^ 2) + t * rexp (-a * (d + t * h) ^ 2) -/ linarith
def Good (f : ℕ → ℝ) : Prop := 0 ≤ f 0 ∧ 0 < f 2 ∧ ∀ y : ℝ, wz * (2 * y - f 2 * y ^ 2) ≤ f 1
lemma good_of {f : ℕ → ℝ} (w : 0 ≤ wz) (h : 0 ≤ f 0 ∧ 0 < f 2 ∧ wz ≤ f 1 * f 2) : Good f :=
  ⟨h.1, h.2.1, fun y => le_of_mul_le_mul_right (by linarith [h.2.2, mul_nonneg w (sq_nonneg (1 - f 2 * y))]) h.2.1⟩
lemma Good.mono {f g : ℕ → ℝ} (w : 0 ≤ wz) (h : Good f) (k : ∀ l < 3, f l ≤ g l) : Good g :=
  ⟨h.1.trans (k 0 (by omega)), h.2.1.trans_le (k 2 (by omega)), fun y => by grw [← k 1 (by omega), ← k 2 (by omega)]; /-> ⊢ wz * (2 * y - f 2 * y ^ 2) ≤ f 1 -/ exact h.2.2 y⟩
lemma good_mix {f : ℕ → ℕ → ℝ} {t : ℝ} {i N : ℕ} (t0 : 0 ≤ t) (t1 : t ≤ 1) (hi : i < N) (h : ∀ i < N + 1, Good fun l => f l i) : Good fun l => mix t i (f l) := by
  obtain ⟨a1, a2, a3⟩ := h i (by omega); obtain ⟨b1, b2, b3⟩ := h (i + 1) (by omega); have t2 : 0 ≤ 1 - t := by linarith
  --> a1 : 0 ≤ (fun l => f l i) 0;  a2 : 0 < (fun l => f l i) 2
  --> a3 : ∀ (y : ℝ), wz * (2 * y - (fun l => f l i) 2 * y ^ 2) ≤ (fun l => f l i) 1
  --> b1 : 0 ≤ (fun l => f l (i + 1)) 0;  b2 : 0 < (fun l => f l (i + 1)) 2
  --> b3 : ∀ (y : ℝ), wz * (2 * y - (fun l => f l (i + 1)) 2 * y ^ 2) ≤ (fun l => f l (i + 1)) 1
  refine ⟨add_nonneg (mul_nonneg t2 a1) (mul_nonneg t0 b1), convex_Ioi (0:ℝ) a2 b2 t2 t0 (by ring), fun y => ?_⟩
  --> y : ℝ  ⊢ wz * (2 * y - (fun l => mix t i (f l)) 2 * y ^ 2) ≤ (fun l => mix t i (f l)) 1
  simp only [mix]; /-> ⊢ wz * (2 * y - ((1 - t) * f 2 i + t * f 2 (i + 1)) * y ^ 2) ≤ (1 - t) * f 1 i + t * f 1 (i + 1) -/ linarith [mul_le_mul_of_nonneg_left (a3 y) t2, mul_le_mul_of_nonneg_left (b3 y) t0]
def F3d (x : Space) (l : ℕ) : ℝ := co0 l + ∑ w ∈ range nG, co l w * X (g0 + w) x
section
variable (F : Facts)
include F
lemma wz_nonneg : 0 ≤ wz := by rw [wz, VN_eq]; /-> ⊢ 0 ≤ VV (vs + vs) 0 -/ exact VV_nonneg (by linarith [(F_par F).1]) _
lemma ga_pos {w} (h : w < nG) : 0 < ga w := sa_pos F (by om) (by om)
lemma X_g {w} (h : w < nG) (x : Space) : X (g0 + w) x = exp (-ga w * ∑ k : Fin 3, (x k - gz w k) ^ 2) := by
  rw [X_s F (by om) (by om), Fin.sum_univ_three]; simp only [pow_two]; /-> ⊢ rexp (-sa (fs (g0 + w)) * d2 x.ofLp (cS (fs (g0 + w)))) = rexp (-ga w * ((x.ofLp 0 - gz w ↑0) * (x.ofLp 0 - gz w ↑0) + (x.ofLp 1 - gz w ↑1) * (x.ofLp 1 - gz w ↑1) + (x.ofLp 2 - gz w ↑2) * (x.ofLp 2 - gz w ↑2))) -/ rfl
lemma leaf_ok {m} (h1 : m < nNd) (h2 : ¬0 < bch m) (x : Space) (hx : ∀ k : Fin 3, bx m k 0 ≤ x k ∧ x k ≤ bx m k 1) : Good (F3d x) := by
  obtain ⟨a, h⟩ := (F_box1 F m h1).resolve_left h2; have w := wz_nonneg F
  --> a : ∀ k < 3, 0 < bg m k ∧ bx m k 0 < bx m k 1 ∧ ∀ j < bln m k, bli (blo m k + j) < nG;  h : leaf m = 0
  --> w : 0 ≤ wz
  dsimp only [leaf] at h; simp only [sum_eq_zero_iff, mem_range, Ne.ite_eq_left_iff zero_ne_one] at h
  have hp : ∀ k : Fin 3, 0 < (bx m k 1 - bx m k 0) / bg m k := fun k => div_pos (sub_pos.2 (a k k.2).2.1) (Nat.cast_pos.2 (a k k.2).1)
  have : ∀ k : Fin 3, ∃ (i : ℕ) (t : ℝ), i < bg m k ∧ 0 ≤ t ∧ t ≤ 1 ∧ x k = bx m k 0 + (i + t) * ((bx m k 1 - bx m k 0) / bg m k) := fun k => by
    --> k : Fin 3
    --> ⊢ ∃ i t, i < bg m ↑k ∧ 0 ≤ t ∧ t ≤ 1 ∧ x.ofLp k = bx m (↑k) 0 + (↑i + t) * ((bx m (↑k) 1 - bx m (↑k) 0) / ↑(bg m ↑k))
    have p := hp k; have b := (a k k.2).1
    --> p : 0 < (bx m (↑k) 1 - bx m (↑k) 0) / ↑(bg m ↑k);  b : 0 < bg m ↑k
    have e : bg m k * ((bx m k 1 - bx m k 0) / bg m k) = bx m k 1 - bx m k 0 := mul_div_cancel₀ _ (by positivity)
    clear h; generalize (bx m k 1 - bx m k 0) / bg m k = h at *
    --> h : ℝ;  p : 0 < h;  e : ↑(bg m ↑k) * h = bx m (↑k) 1 - bx m (↑k) 0
    --> ⊢ ∃ i t, i < bg m ↑k ∧ 0 ≤ t ∧ t ≤ 1 ∧ x.ofLp k = bx m (↑k) 0 + (↑i + t) * h
    obtain ⟨i, i1, i2, i3⟩ := find_int (fun i => i) (x := (x k - bx m k 0) / h) (by simpa using div_nonneg (sub_nonneg.2 (hx k).1) p.le) (bg m k - 1)
    --> i : ℕ;  i1 : i ≤ bg m ↑k - 1;  i2 : ↑i ≤ (x.ofLp k - bx m (↑k) 0) / h
    --> i3 : i < bg m ↑k - 1 → (x.ofLp k - bx m (↑k) 0) / h ≤ ↑(i + 1)
    refine ⟨i, (x k - bx m k 0) / h - i, by omega, by linarith, ?_, by field_simp; /-> ⊢ x.ofLp k = bx m (↑k) 0 + (↑i * h + (x.ofLp k - bx m (↑k) 0 - ↑i * h)) -/ ring⟩
    --> ⊢ (x.ofLp k - bx m (↑k) 0) / h - ↑i ≤ 1
    by_cases c : i < bg m k - 1; have := i3 c; push_cast at this; /-> c : i < bg m ↑k - 1;  this : (x.ofLp k - bx m (↑k) 0) / h ≤ ↑i + 1 -/ linarith
    --> c : ¬i < bg m ↑k - 1
    rw [show bg m k = i + 1 by omega] at e; push_cast at e; rw [sub_le_iff_le_add, div_le_iff₀ p]; /-> e : (↑i + 1) * h = bx m (↑k) 1 - bx m (↑k) 0  ⊢ x.ofLp k - bx m (↑k) 0 ≤ (1 + ↑i) * h -/ linarith [hx k]
  choose i t i1 t0 t1 e using this
  --> i : Fin 3 → ℕ;  t : Fin 3 → ℝ;  i1 : ∀ (k : Fin 3), i k < bg m ↑k;  t0 : ∀ (k : Fin 3), 0 ≤ t k
  --> t1 : ∀ (k : Fin 3), t k ≤ 1
  --> e : ∀ (k : Fin 3), x.ofLp k = bx m (↑k) 0 + (↑(i k) + t k) * ((bx m (↑k) 1 - bx m (↑k) 0) / ↑(bg m ↑k))
  refine (good_mix (t0 0) (t1 0) (i1 0) fun x hx => good_mix (t0 1) (t1 1) (i1 1) fun y hy => good_mix (t0 2) (t1 2) (i1 2) fun z hz => good_of (f := fun l =>
    (co0 l - ∑ w ∈ range nG, max (co l w * (((∑ j ∈ range (bln m l), if bli (blo m l + j) = w then 1 else 0 : ℕ) : ℝ) - 1)) 0 * exp (-ga w * ∑ k ∈ range 3, max (max (bx m k 0 - gz w k) (gz w k - bx m k 1)) 0 ^ 2)) +
    ∑ j ∈ range (bln m l), (let B := fun (k i : ℕ) => if j < bln m l then (if co l (bli (blo m l + j)) < 0 then gub (ga (bli (blo m l + j))) (bx m k 0 + i * ((bx m k 1 - bx m k 0) / bg m k) - gz (bli (blo m l + j)) k) ((bx m k 1 - bx m k 0) / bg m k)
      else glb (ga (bli (blo m l + j))) (bx m k 0 + i * ((bx m k 1 - bx m k 0) / bg m k) - gz (bli (blo m l + j)) k) ((bx m k 1 - bx m k 0) / bg m k)) else 0
      (if j < bln m l then co l (bli (blo m l + j)) * B 0 x * B 1 y else 0) * B 2 z)) w (h x hx y hy z hz)).mono w fun l hl => ?_
  --> l : ℕ;  hl : l < 3  ⊢ (long)
  clear h
  have ml : ∀ t i (c : ℝ) (N : ℕ) (f : ℕ → ℕ → ℝ), (mix t i fun z => c + ∑ j ∈ range N, f j z) = c + ∑ j ∈ range N, mix t i (f j) := fun t i c N f => by simp only [mix, sum_add_distrib, ← mul_sum]; /-> i1 : ∀ (k : Fin 3), i✝ k < bg m ↑k;  t0 : ∀ (k : Fin 3), 0 ≤ t✝ k;  t1 : ∀ (k : Fin 3), t✝ k ≤ 1;  e : ∀ (k : Fin 3), x.ofLp k = bx m (↑k) 0 + (↑(i✝ k) + t✝ k) * ((bx m (↑k) 1 - bx m (↑k) 0) / ↑(bg m ↑k));  t : ℝ;  i : ℕ;  c : ℝ;  N : ℕ;  f : ℕ → ℕ → ℝ  ⊢ (1 - t) * (c + ∑ j ∈ range N, f j i) + t * (c + ∑ j ∈ range N, f j (i + 1)) = c + ((1 - t) * ∑ j ∈ range N, f j i + t * ∑ j ∈ range N, f j (i + 1)) -/ ring
  simp only [ml]
  have s := sum_scatter nG (range (bln m l)) (fun j => bli (blo m l + j)) (fun _ => 1) (fun w => co l w * X (g0 + w) x) fun j hj => (a l hl).2.2 j (mem_range.1 hj)
  --> s : ∑ j ∈ range (bln m l), 1 • (co l (bli (blo m l + j)) * X (g0 + bli (blo m l + j)) x) = ∑ p ∈ range nG, (∑ j ∈ range (bln m l), if bli (blo m l + j) = p then 1 else 0) • (co l p * X (g0 + p) x)
  --> ⊢ (long)
  simp only [one_smul] at s
  --> s : ∑ x_1 ∈ range (bln m l), co l (bli (blo m l + x_1)) * X (g0 + bli (blo m l + x_1)) x = …
  --> ⊢ (long)
  refine (add_le_add le_rfl ((rle fun j hj => ?_).trans_eq s)).trans ?_
  --> j : ℕ;  hj : j < bln m l  ⊢ (long)
  · have hw := (a l hl).2.2 j hj; simp only [if_pos hj]; clear s; generalize bli (blo m l + j) = w at *
    --> w : ℕ;  hw : w < nG  ⊢ (long)
    have I := fun k : Fin 3 => interp (ga_pos F hw).le (hp k).le (t0 k) (t1 k) (bx m k 0 + i k * ((bx m k 1 - bx m k 0) / bg m k) - gz w k)
    have r1 : ∀ (b h z : ℝ) (i : ℕ), b + i * h - z + h = b + (i + 1 : ℕ) * h - z := by intros; push_cast; /-> b✝ h✝ z✝ : ℝ  ⊢ b✝ + ↑i✝ * h✝ - z✝ + h✝ = b✝ + (↑i✝ + 1) * h✝ - z✝ -/ ring
    have r2 : ∀ (b h z t i : ℝ), b + i * h - z + t * h = b + (i + t) * h - z := by intros; /-> b✝ h✝ z✝ t✝ i✝ : ℝ  ⊢ b✝ + i✝ * h✝ - z✝ + t✝ * h✝ = b✝ + (i✝ + t✝) * h✝ - z✝ -/ ring
    simp only [r1, r2, ← e] at I; rw [X_g F hw, mul_sum, exp_sum]
    have m3 : ∀ (c : ℝ) (f g h : ℕ → ℝ), (mix (t 0) (i 0) fun x => mix (t 1) (i 1) fun y => mix (t 2) (i 2) fun z => c * f x * g y * h z) = c * (mix (t 0) (i 0) f * mix (t 1) (i 1) g * mix (t 2) (i 2) h) := by intros; simp only [mix]; /-> c✝ : ℝ;  f✝ g✝ h✝ : ℕ → ℝ  ⊢ (long) -/ ring
    rw [m3]; split_ifs with c
    --> c : co l w < 0  ⊢ (long)
    · exact mul_le_mul_of_nonpos_left ((prod_le_prod (fun _ _ => exp_nonneg _) fun k _ => (I k).2.2).trans_eq (Fin.prod_univ_three _)) c.le
    --> c : ¬co l w < 0  ⊢ (long)
    · exact mul_le_mul_of_nonneg_left ((Fin.prod_univ_three _).symm.trans_le (prod_le_prod (fun k _ => (I k).1) fun k _ => (I k).2.1)) (not_lt.1 c)
  --> ⊢ co0 l - ∑ w ∈ range nG, max (co l w * (↑(∑ j ∈ range (bln m l), if bli (blo m l + j) = w then 1 else 0) - 1)) 0 * rexp (-ga w * ∑ k ∈ range 3, max (max (bx m k 0 - gz w k) (gz w k - bx m k 1)) 0 ^ 2) + ∑ p ∈ range nG, (∑ j ∈ range (bln m l), if bli (blo m l + j) = p then 1 else 0) • (co l p * X (g0 + p) x) ≤ F3d x l
  · rw [F3d, sub_add_eq_add_sub, add_sub_assoc, ← sum_sub_distrib]; refine add_le_add le_rfl (rle fun w hw => ?_)
    --> w : ℕ;  hw : w < nG
    --> ⊢ … • (co l w * X (g0 + w) x) - max (co l w * (↑(∑ j ∈ range (bln m l), if bli (blo m l + j) = w then 1 else 0) - 1)) 0 * … ≤ co l w * X (g0 + w) x
    have : X (g0 + w) x ≤ exp (-ga w * ∑ k ∈ range 3, max (max (bx m k 0 - gz w k) (gz w k - bx m k 1)) 0 ^ 2) := by
      rw [X_g F hw, sum_range]; refine exp_le_exp.2 (mul_le_mul_of_nonpos_left (sum_le_sum fun k _ => ?_) (neg_nonpos.2 (ga_pos F hw).le))
      --> k : Fin 3;  x✝ : k ∈ univ
      --> ⊢ max (max (bx m (↑k) 0 - gz w ↑k) (gz w ↑k - bx m (↑k) 1)) 0 ^ 2 ≤ (x.ofLp k - gz w ↑k) ^ 2
      rw [← sq_abs (x k - _)]; /-> ⊢ max (max (bx m (↑k) 0 - gz w ↑k) (gz w ↑k - bx m (↑k) 1)) 0 ^ 2 ≤ |x.ofLp k - gz w ↑k| ^ 2 -/ exact pow_le_pow_left₀ (le_max_right _ _) (max_le (max_le (by linarith [hx k, le_abs_self (x k - gz w k)]) (by linarith [hx k, neg_abs_le (x k - gz w k)])) (abs_nonneg _)) 2
    have p : 0 ≤ X (g0 + w) x := by rw [X_g F hw]; /-> ⊢ 0 ≤ rexp (-ga w * ∑ k, (x.ofLp k - gz w ↑k) ^ 2) -/ positivity
    refine (sub_le_sub_left (mul_le_mul (le_max_left _ _) this p (le_max_right _ _)) _).trans_eq ?_
    --> ⊢ … - co l w * … * X (g0 + w) x = co l w * X (g0 + w) x
    push_cast; rw [smul_eq_mul]; /-> ⊢ … * (co l w * X (g0 + w) x) - co l w * ((∑ x ∈ range (bln m l), if bli (blo m l + x) = w then 1 else 0) - 1) * X (g0 + w) x = co l w * X (g0 + w) x -/ ring
theorem box_ok (x : Space) : Good (F3d x) := by
  obtain ⟨b1, b2, b3⟩ := F_box2 F
  --> b1 : ∀ w < nG, ∀ k < 3, bx 0 k 0 + 16 ≤ gz w k ∧ gz w k + 16 ≤ bx 0 k 1;  b2 : 0 < nNd
  --> b3 : 0 ≤ fout 0 ∧ 0 < fout 2 ∧ wz ≤ fout 1 * fout 2
  by_cases h : ∀ k : Fin 3, bx 0 k 0 ≤ x k ∧ x k ≤ bx 0 k 1
  --> h : ∀ (k : Fin 3), bx 0 (↑k) 0 ≤ x.ofLp k ∧ x.ofLp k ≤ bx 0 (↑k) 1
  · suffices ∀ d m, m < nNd → nNd ≤ m + d → (∀ k : Fin 3, bx m k 0 ≤ x k ∧ x k ≤ bx m k 1) → Good (F3d x) from this nNd 0 b2 (by omega) h
    clear h b1 b2 b3; intro d; induction d with
    --> ⊢ ∀ m < nNd, nNd ≤ m + 0 → (∀ (k : Fin 3), bx m (↑k) 0 ≤ x.ofLp k ∧ x.ofLp k ≤ bx m (↑k) 1) → Good (F3d x)
    | zero => omega
    | succ d ih =>
      --> d : ℕ
      --> ih : ∀ m < nNd, nNd ≤ m + d → (∀ (k : Fin 3), bx m (↑k) 0 ≤ x.ofLp k ∧ x.ofLp k ≤ bx m (↑k) 1) → Good (F3d x)
      --> ⊢ ∀ m < nNd, nNd ≤ m + (d + 1) → (∀ (k : Fin 3), bx m (↑k) 0 ≤ x.ofLp k ∧ x.ofLp k ≤ bx m (↑k) 1) → Good (F3d x)
      intro m h1 h2 h; by_cases c : 0 < bch m; swap; /-> m : ℕ;  h1 : m < nNd;  h2 : nNd ≤ m + (d + 1);  h : ∀ (k : Fin 3), bx m (↑k) 0 ≤ x.ofLp k ∧ x.ofLp k ≤ bx m (↑k) 1;  c : ¬0 < bch m -/ exact leaf_ok F h1 c x h
      --> m : ℕ;  h1 : m < nNd;  h2 : nNd ≤ m + (d + 1)
      --> h : ∀ (k : Fin 3), bx m (↑k) 0 ≤ x.ofLp k ∧ x.ofLp k ≤ bx m (↑k) 1;  c : 0 < bch m  ⊢ Good (F3d x)
      obtain ⟨a1, a2, a3, a4, a5⟩ := (F_box0 F m h1).resolve_left c.ne'
      --> a1 : m < bch m;  a2 : bch m + 1 < nNd;  a3 : bax m < 3
      --> a4 : bx (bch m + 1) (bax m) 0 ≤ bx (bch m) (bax m) 1
      --> a5 : ∀ k < 3, bx (bch m) k 0 ≤ bx m k 0 ∧ bx m k 1 ≤ bx (bch m + 1) k 1 ∧ (k = bax m ∨ bx m k 1 ≤ bx (bch m) k 1 ∧ bx (bch m + 1) k 0 ≤ bx m k 0)
      by_cases s : x ⟨_, a3⟩ ≤ bx (bch m) (bax m) 1
      --> s : x.ofLp ⟨bax m, a3⟩ ≤ bx (bch m) (bax m) 1
      · refine ih (bch m) (by omega) (by omega) fun ⟨k, hk⟩ => ⟨(a5 k hk).1.trans (h ⟨k, hk⟩).1, ?_⟩
        --> x✝ : Fin 3;  k : ℕ;  hk : k < 3  ⊢ x.ofLp ⟨k, hk⟩ ≤ bx (bch m) (↑⟨k, hk⟩) 1
        rcases (a5 k hk).2.2 with rfl | r; /-> hk : bax m < 3  ⊢ x.ofLp ⟨bax m, hk⟩ ≤ bx (bch m) (↑⟨bax m, hk⟩) 1 -/ exacts [s, (h _).2.trans r.1]
      --> s : ¬x.ofLp ⟨bax m, a3⟩ ≤ bx (bch m) (bax m) 1
      · refine ih (bch m + 1) (by omega) (by omega) fun ⟨k, hk⟩ => ⟨?_, (h _).2.trans (a5 k hk).2.1⟩
        --> x✝ : Fin 3;  k : ℕ;  hk : k < 3  ⊢ bx (bch m + 1) (↑⟨k, hk⟩) 0 ≤ x.ofLp ⟨k, hk⟩
        rcases (a5 k hk).2.2 with rfl | r; /-> hk : bax m < 3  ⊢ bx (bch m + 1) (↑⟨bax m, hk⟩) 0 ≤ x.ofLp ⟨bax m, hk⟩ -/ exacts [a4.trans (not_le.1 s).le, r.2.trans (h ⟨k, hk⟩).1]
  --> h : ¬∀ (k : Fin 3), bx 0 (↑k) 0 ≤ x.ofLp k ∧ x.ofLp k ≤ bx 0 (↑k) 1
  obtain ⟨k, hk⟩ := not_forall.1 h
  --> k : Fin 3;  hk : ¬(bx 0 (↑k) 0 ≤ x.ofLp k ∧ x.ofLp k ≤ bx 0 (↑k) 1)
  refine (good_of (f := fout) (wz_nonneg F) b3).mono (wz_nonneg F) fun l _ => ?_
  --> l : ℕ;  x✝ : l < 3  ⊢ fout l ≤ F3d x l
  rw [fout, F3d, sub_eq_add_neg, ← sum_neg_distrib]; refine add_le_add le_rfl (rle fun w hw => neg_le_of_abs_le ?_)
  --> w : ℕ;  hw : w < nG  ⊢ |co l w * X (g0 + w) x| ≤ |co l w| * rexp (-ga w * 256)
  rw [abs_mul, X_g F hw, abs_exp]; refine mul_le_mul_of_nonneg_left (exp_le_exp.2 (mul_le_mul_of_nonpos_left (le_trans ?_ (single_le_sum (fun _ _ => sq_nonneg _) (mem_univ k))) (neg_nonpos.2 (ga_pos F hw).le))) (abs_nonneg _)
  --> ⊢ 256 ≤ (x.ofLp k - gz w ↑k) ^ 2
  obtain ⟨c1, c2⟩ := b1 w hw k k.2; rw [not_and_or, not_le, not_le] at hk; /-> hk : x.ofLp k < bx 0 (↑k) 0 ∨ bx 0 (↑k) 1 < x.ofLp k;  c1 : bx 0 (↑k) 0 + 16 ≤ gz w ↑k;  c2 : gz w ↑k + 16 ≤ bx 0 (↑k) 1 -/ rcases hk with hk | hk <;> nlinarith
end
end
section
open Numerics
lemma fast_eq (t : ℕ) (x : ℝ) (G : ℕ → ℝ) : (if t = 0 then G 0 else if t = 1 then x * G 1 else if t = 2 then x ^ 2 * G 2 - G 1 else ∑ i ∈ range (t / 2 + 1), HC t i * x ^ (t - 2 * i) * G (t - i)) = ∑ i ∈ range (t / 2 + 1), hc t i * x ^ (t - 2 * i) * G (t - i) := by
  split_ifs with h h h; /-> h : t = 0  ⊢ G 0 = ∑ i ∈ range (t / 2 + 1), hc t i * x ^ (t - 2 * i) * G (t - i) -/ iterate 3 (subst h; simp [sum_range_succ, hc, sub_eq_add_neg])
  --> h✝¹ : ¬t = 0;  h✝ : ¬t = 1;  h : ¬t = 2
  --> ⊢ ∑ i ∈ range (t / 2 + 1), HC t i * x ^ (t - 2 * i) * G (t - i) = ∑ i ∈ range (t / 2 + 1), hc t i * x ^ (t - 2 * i) * G (t - i)
  simp only [HC_eq]
lemma RQx_eq (m e f t u v) : RQx m e f t u v = Rs (FQ m) (ice e 0 - ice f 0) (ice e 1 - ice f 1) (ice e 2 - ice f 2) t u v :=
  (fast_eq t _ (RQy m e f u v)).trans (scongr fun i => congrArg _ ((fast_eq u _ fun d => RQz m e f v (t - i + d)).trans (scongr fun j => congrArg _ (fast_eq v _ fun d => FQ m (t - i + (u - j) + d)))))
def rho (j : ℕ) : F3 := lin (wn (supS j)) (fun l => X (iw (wo (supS j) + l)) * X (j % n)) fun l => ic (wo (supS j) + l)
def eY (j : ℕ) : F3 := lin (j + 1) X (Ym j)
def bb : F3 →ₗ[ℝ] F3 →ₗ[ℝ] ℝ := ip + lam • Dp
lemma bb_eq (f g) : bb f g = ip f g + lam * Dp f g := rfl
def Gam : F3 →ₗ[ℝ] F3 →ₗ[ℝ] ℝ := Dp - ∑ j ∈ range n, (LinearMap.mul ℝ ℝ).compl₁₂ (bb.flip (eY j)) (bb.flip (eY j))
lemma Gam_eq (f g) : Gam f g = Dp f g - ∑ j ∈ range n, bb f (eY j) * bb g (eY j) := by simp [Gam]
attribute [irreducible] bb Gam
lemma Gam_comm (f g) : Gam f g = Gam g f := by simp only [Gam_eq, Dp_ps.symm f, mul_comm]
def Hg (w : ℕ) : F3 := H (1 / (2 * ga w)) (fun k => gz w k) 0
def Lam : F3 := lin nP (fun w => X (g0 + w)) fun w => gc w * ga w
lemma mv {N : ℕ} {e : ℕ → F3} {M : ℕ → ℝ} (L : F3 →ₗ[ℝ] ℝ) (x : ℕ → ℝ) (h : ∀ p < N, M p = L (e p)) : ∑ p ∈ range N, x p * M p = L (lin N e x) := by rw [map_lin]; /-> ⊢ ∑ p ∈ range N, x p * M p = ∑ p ∈ range N, x p * L (e p) -/ exact rcongr fun p hp => by rw [h p hp]
lemma bf_bil {N K : ℕ} {e f : ℕ → F3} {M : ℕ → ℕ → ℝ} (B : F3 →ₗ[ℝ] F3 →ₗ[ℝ] ℝ) (x y : ℕ → ℝ) (h : ∀ p < N, ∀ q < K, M p q = B (e p) (f q)) : ∑ p ∈ range N, ∑ q ∈ range K, x p * M p q * y q = B (lin N e x) (lin K f y) := by
  rw [lin, lin, bil_sum]; /-> ⊢ ∑ p ∈ range N, ∑ q ∈ range K, x p * M p q * y q = ∑ i ∈ range N, ∑ j ∈ range K, x i * (B (e i)) (f j) * y j -/ exact rcongr fun p hp => rcongr fun q hq => by rw [h p hp q hq]
lemma psd_diag {N : ℕ} {e : ℕ → F3} {M : ℕ → ℕ → ℝ} {d : ℕ → ℝ} (B : F3 →ₗ[ℝ] F3 →ₗ[ℝ] ℝ) (P : psd N fun i j => (if i = j then d i else 0) - M i j) (h : ∀ p < N, ∀ q < N, M p q = B (e p) (e q)) (x : ℕ → ℝ) :
    B (lin N e x) (lin N e x) ≤ ∑ i ∈ range N, x i * d i * x i := by
  have := P x; simp only [mul_sub, sub_mul, sum_sub_distrib, bf_bil B x x h, sub_nonneg] at this; /-> this : (B (lin N e x)) (lin N e x) ≤ ∑ x_1 ∈ range N, ∑ x_2 ∈ range N, (x x_1 * if x_1 = x_2 then d x_1 else 0) * x x_2 -/ exact this.trans_eq (rcongr fun i hi => by simp [hi])
section
variable (F : Facts)
include F
lemma rho_mem {j} (h : j < n + n) : rho j ∈ HS := lin_mem (fun l hl => by have := F_w1 F j h l hl; exact X_mul_mem F (by om) (Nat.mod_lt _ (by omega))) _
lemma rho_n {p} (h : p < n) : rho (n + p) = X p := by
  obtain ⟨a, b, c, -⟩ := F_w2 F p h; /-> a : wn (supS (n + p)) = 1;  b : iw (wo (supS (n + p))) = one;  c : ic (wo (supS (n + p))) = 1 -/ simp [rho, lin, a, b, c, X_one F, Nat.mod_eq_of_lt h]
lemma RT_eq {e f t u v} (he : e < nIt) (hf : f < nIt) (h : iB f ≤ iB e) (ht : t + u + v ≤ sL (ib e) + sL (ib f)) : RT (QO (e * nIt + f) + pk t u v) = RR (isv e + isv f) (fun k => ice e k) (fun k => ice f k) t u v := by
  obtain ⟨a1, -, a2⟩ := F_w0 F e he; have b1 := (F_w0 F f hf).1; obtain ⟨p0, p1, p2, p3⟩ := pk_ok F (by omega) ht
  --> a1 : sL (ib e) ≤ 4
  --> a2 : ∀ f < nIt, iB e < iB f ∨ ∀ k < nh (sL (ib e) + sL (ib f)), DQ (QO (e * nIt + f) + k) = e * nIt + f
  --> b1 : sL (ib f) ≤ 4;  p0 : pk t u v < nh (sL (ib e) + sL (ib f));  p1 : tx (pk t u v) = t
  --> p2 : ty (pk t u v) = u;  p3 : tz (pk t u v) = v
  simp only [RT, (a2 f hf).resolve_left (by omega) _ p0, Nat.add_sub_cancel_left, p1, p2, p3, RQ, dm hf, RQx_eq]
  --> ⊢ Rs (FQ (e * nIt + f)) (ice e 0 - ice f 0) (ice e 1 - ice f 1) (ice e 2 - ice f 2) t u v = …
  refine Rs_congr (F := FQ (e * nIt + f)) (fun m hm => ?_) _ _ _
  --> m : ℕ;  hm : m ≤ t + u + v
  --> ⊢ FQ (e * nIt + f) m = Fn m (isv e + isv f) (d2 (fun k => ice e ↑k) fun k => ice f ↑k)
  have : m ≤ qL (e * nIt + f) := by simp only [qL, dm hf]; /-> ⊢ m ≤ sL (ib e) + sL (ib f) -/ omega
  simp only [FQ, QB, dm hf, this, h, and_self, if_true, bget_eq this]; simp only [QX, qx, dm hf, if_pos h]; /-> ⊢ 1 / (cpi * √(tpi * (isv e + isv f))) / (isv e + isv f) ^ m * boys m (((ice e 0 - ice f 0) * (ice e 0 - ice f 0) + (ice e 1 - ice f 1) * (ice e 1 - ice f 1) + (ice e 2 - ice f 2) * (ice e 2 - ice f 2)) / (2 * (isv e + isv f))) = … -/ rfl
lemma Y4_eq {j} (hj : j < n + n) (z x y w) : Y4 j (z + wo (supS j)) x y w = ∑ l ∈ range (wn (supS j)), ic (wo (supS j) + l) * Y1 (iw (wo (supS j) + l)) (j % n) (QO (z + (wo (supS j) + l))) x y w := by
  simp only [Y4, Y3]; refine ((scongr fun _ => (scongr fun _ => sum_comm).trans sum_comm).trans sum_comm).trans (rcongr fun l hl => ?_)
  --> l : ℕ;  hl : l < wn (supS j)
  --> ⊢ ∑ x_1 ∈ range (fp (j % n) 0 + 1), ∑ x_2 ∈ range (fp (j % n) 1 + 1), ∑ x_3 ∈ range (fp (j % n) 2 + 1), EC j x_1 x_2 x_3 l * RT (QO (z + wo (supS j) + l) + pk (x + x_1) (y + x_2) (w + x_3)) = …
  obtain ⟨-, -, -, a4, a5⟩ := F_w1 F j hj l hl; simp only [EC, if_pos hl, add_assoc z]; generalize iw (wo (supS j) + l) = a at *
  --> a : ℕ;  a4 : one ≤ a;  a5 : a < w0 + nC
  --> ⊢ ∑ x_1 ∈ range (fp (j % n) 0 + 1), ∑ x_2 ∈ range (fp (j % n) 1 + 1), ∑ x_3 ∈ range (fp (j % n) 2 + 1), ic (wo (supS j) + l) * ECf a (j % n) x_1 x_2 x_3 * RT (QO (z + (wo (supS j) + l)) + pk (x + x_1) (y + x_2) (w + x_3)) = ic (wo (supS j) + l) * Y1 a (j % n) (QO (z + (wo (supS j) + l))) x y w
  have : fp a 0 = 0 ∧ fp a 1 = 0 ∧ fp a 2 = 0 := by have := deg_le F (p := a) (by om); have := (F_fun F a (by om)).2.2.2.2.1; /-> this✝ : fp a 0 + fp a 1 + fp a 2 ≤ sL (fs a) ∧ sL (fs a) ≤ 4;  this : a < one ∨ sL (fs a) = 0 -/ omega
  simp only [Y1, this, zero_add, mul_sum, ECf]; exact scongr fun _ => scongr fun _ => scongr fun _ => by ring
lemma DW_eq {i j} (hi : i < n + n) (hj : j < n + n) : DW i j = Dp (rho i) (rho j) := by
  suffices k : ∀ i < n + n, ∀ j < n + n, supS j ≤ supS i → DW0 i j = Dp (rho i) (rho j) by
    --> k : ∀ i < n + n, ∀ j < n + n, supS j ≤ supS i → DW0 i j = (Dp (rho i)) (rho j)
    refine symt (fun _ => ?_) (fun _ => ?_) <;> split_ifs <;> first | exact k i hi j hj (by omega) | exact (k j hj i hi (by omega)).trans (Dp_ps.symm _ _)
  clear hi hj i j; intro i hi j hj h
  --> h : supS j ≤ supS i
  rw [rho, bil_lin]; refine rcongr fun l hl => congrArg _ ?_
  --> l : ℕ;  hl : l < wn (supS i)
  --> ⊢ Y2 (iw (wo (supS i) + l)) (i % n) (ro (wo (supS i) + l)) j = (Dp (X (iw (wo (supS i) + l)) * X (i % n))) (rho j)
  obtain ⟨a1, a2, a3, a4, a5⟩ := F_w1 F i hi l hl; generalize wo (supS i) + l = e at *
  --> e : ℕ;  a1 : e < nIt;  a2 : iB e = supS i;  a3 : ib e = fs (i % n);  a4 : one ≤ iw e
  --> a5 : iw e < w0 + nC  ⊢ Y2 (iw e) (i % n) (ro e) j = (Dp (X (iw e) * X (i % n))) (rho j)
  have ni : i % n < n := Nat.mod_lt _ (by omega); have nj : j % n < n := Nat.mod_lt _ (by omega)
  have dg : ∀ a p, one ≤ a → a < w0 + nC → p < n → fp a 0 + fp p 0 + (fp a 1 + fp p 1) + (fp a 2 + fp p 2) ≤ sL (fs p) := fun a p _ _ _ => by
    --> a p : ℕ;  x✝² : one ≤ a;  x✝¹ : a < w0 + nC;  x✝ : p < n
    --> ⊢ fp a 0 + fp p 0 + (fp a 1 + fp p 1) + (fp a 2 + fp p 2) ≤ sL (fs p)
    have := deg_le F (p := a) (by om); have := deg_le F (p := p) (by om); have := (F_fun F a (by om)).2.2.2.2.1; /-> this✝¹ : fp a 0 + fp a 1 + fp a 2 ≤ sL (fs a) ∧ sL (fs a) ≤ 4;  this✝ : fp p 0 + fp p 1 + fp p 2 ≤ sL (fs p) ∧ sL (fs p) ≤ 4;  this : a < one ∨ sL (fs a) = 0 -/ omega
  have ne : iw e < nF := by om
  rw [X_mul F ne ni, HB_box, ← Dp.flip_apply, map_box (Dp.flip _), box_congr (F' := fun t u v => YW (ro e + pk t u v) j)]; /-> ⊢ Y2 (iw e) (i % n) (ro e) j = box (fun k => fp (iw e) ↑k + fp (i % n) ↑k) (fun k => ET (↑k) (fi (iw e) ↑k) (fi (i % n) ↑k)) fun t u v => YW (ro e + pk t u v) j -/ rfl
  --> ⊢ ∀ (t u v : ℕ), t + u + v ≤ fp (iw e) ↑0 + fp (i % n) ↑0 + (fp (iw e) ↑1 + fp (i % n) ↑1) + (fp (iw e) ↑2 + fp (i % n) ↑2) → (Dp.flip (rho j)) (H (psv (fs (iw e)) (fs (i % n))) (fun k => pce (fs (iw e)) (fs (i % n)) ↑k) ![t, u, v]) = YW (ro e + pk t u v) j
  intro t u v ht; replace ht := ht.trans (dg _ _ a4 a5 ni); rw [← a3] at ht
  --> t u v : ℕ;  ht : t + u + v ≤ sL (ib e)
  obtain ⟨c1, c2, -⟩ := F_w0 F e a1; obtain ⟨p0, p1, p2, p3⟩ := pk_ok F (by omega) ht
  --> c1 : sL (ib e) ≤ 4;  c2 : ∀ k < nh (sL (ib e)), re (ro e + k) = e;  p0 : pk t u v < nh (sL (ib e))
  --> p1 : tx (pk t u v) = t;  p2 : ty (pk t u v) = u;  p3 : tz (pk t u v) = v
  simp only [YW, c2 _ p0, Nat.add_sub_cancel_left, sgn, p1, p2, p3, a2, if_pos h, LinearMap.flip_apply, Y4_eq F hj]
  --> ⊢ (Dp …) (rho j) = (-1) ^ (t + u + v) * ∑ l ∈ range (wn (supS j)), ic (wo (supS j) + l) * Y1 (iw (wo (supS j) + l)) (j % n) (QO (e * nIt + (wo (supS j) + l))) t u v
  rw [rho, map_lin, mul_sum]; refine rcongr fun m hm => ?_; rw [mul_left_comm]; refine congrArg _ ?_
  --> m : ℕ;  hm : m < wn (supS j)
  --> ⊢ … (X (iw (wo (supS j) + m)) * X (j % n)) = (-1) ^ (t + u + v) * Y1 (iw (wo (supS j) + m)) (j % n) (QO (e * nIt + (wo (supS j) + m))) t u v
  obtain ⟨b1, b2, b3, b4, b5⟩ := F_w1 F j hj m hm; generalize wo (supS j) + m = f at *
  --> f : ℕ;  b1 : f < nIt;  b2 : iB f = supS j;  b3 : ib f = fs (j % n);  b4 : one ≤ iw f
  --> b5 : iw f < w0 + nC
  --> ⊢ … (X (iw f) * X (j % n)) = (-1) ^ (t + u + v) * Y1 (iw f) (j % n) (QO (e * nIt + f)) t u v
  have nf : iw f < nF := by om
  rw [X_mul F nf nj, HB_box, map_box (Dp _), box_congr (F' := fun t' u' v' => LinearMap.mulLeft ℝ ((-1 : ℝ) ^ (t + u + v)) (RT (QO (e * nIt + f) + pk (t + t') (u + u') (v + v')))), ← map_box]; /-> ⊢ (LinearMap.mulLeft ℝ ((-1) ^ (t + u + v))) (box (fun k => fp (iw f) ↑k + fp (j % n) ↑k) (fun k => ET (↑k) (fi (iw f) ↑k) (fi (j % n) ↑k)) fun t' u' v' => RT (QO (e * nIt + f) + pk (t + t') (u + u') (v + v'))) = … -/ rfl
  --> ⊢ ∀ (t_1 u_1 v_1 : ℕ), t_1 + u_1 + v_1 ≤ fp (iw f) ↑0 + fp (j % n) ↑0 + (fp (iw f) ↑1 + fp (j % n) ↑1) + (fp (iw f) ↑2 + fp (j % n) ↑2) → … (H (psv (fs (iw f)) (fs (j % n))) (fun k => pce (fs (iw f)) (fs (j % n)) ↑k) ![t_1, u_1, v_1]) = (LinearMap.mulLeft ℝ ((-1) ^ (t + u + v))) (RT (QO (e * nIt + f) + pk (t + t_1) (u + u_1) (v + v_1)))
  intro t' u' v' hu; replace hu := hu.trans (dg _ _ b4 b5 nj); rw [← b3] at hu
  --> t' u' v' : ℕ;  hu : t' + u' + v' ≤ sL (ib f)
  --> ⊢ … (H (psv (fs (iw f)) (fs (j % n))) … ![t', u', v']) = … (RT (QO (e * nIt + f) + pk (t + t') (u + u') (v + v')))
  rw [Dp_H (psv_pos F ne ni) (psv_pos F nf nj), RT_eq F a1 b1 (by omega) (by omega), ← a3, ← b3]; /-> ⊢ (-1) ^ (t + u + v) * RR (psv (fs (iw e)) (ib e) + psv (fs (iw f)) (ib f)) (fun k => pce (fs (iw e)) (ib e) ↑k) (fun k => pce (fs (iw f)) (ib f) ↑k) (t + t') (u + u') (v + v') = … (RR (isv e + isv f) (fun k => ice e ↑k) (fun k => ice f ↑k) (t + t') (u + u') (v + v')) -/ rfl
lemma WG_eq {i j} (hi : i < n + n) (hj : j < n + n) : WG i j = Gam (rho i) (rho j) := by
  have y : ∀ i < n + n, ∀ k < n, WY i k = bb (rho i) (eY k) := fun i hi k hk => mv _ _ fun p hp => by
    --> hi✝ : i✝ < n + n;  k : ℕ;  hk : k < n;  p : ℕ;  hp : p < k + 1  ⊢ WS i p = (bb (rho i)) (X p)
    have hp : p < n := by omega
    rw [WS, DW_eq F hi (by omega), rho_n F hp, bb_eq, rho, bil_lin ip]; refine congrArg (· + _) (rcongr fun l hl => ?_)
    --> l : ℕ;  hl : l < wn (supS i)
    --> ⊢ ic (wo (supS i) + l) * trip (iw (wo (supS i) + l)) (i % n) p = ic (wo (supS i) + l) * (ip (X (iw (wo (supS i) + l)) * X (i % n))) (X p)
    have := F_w1 F i hi l hl; /-> this : wo (supS i) + l < nIt ∧ iB (wo (supS i) + l) = supS i ∧ ib (wo (supS i) + l) = fs (i % n) ∧ one ≤ iw (wo (supS i) + l) ∧ iw (wo (supS i) + l) < w0 + nC -/ rw [trip_eq F (by om) (by om) (by omega) (Nat.mod_lt _ (by omega)) hp]
  refine symt (fun _ => ?_) fun _ => ?_
  --> x✝ : j ≤ i  ⊢ DW i j - ∑ k ∈ range n, WY i k * WY j k = (Gam (rho i)) (rho j)
  · rw [Gam_eq, DW_eq F hi hj, rcongr fun k hk => by rw [y i hi k hk, y j hj k hk]]
  --> x✝ : i ≤ j  ⊢ DW j i - ∑ k ∈ range n, WY j k * WY i k = (Gam (rho i)) (rho j)
  · rw [Gam_comm, Gam_eq, DW_eq F hj hi, rcongr fun k hk => by rw [y i hi k hk, y j hj k hk]]
lemma lam_nonneg : 0 ≤ lam := by have := F_par F; tauto
lemma split (u : F3) : ∃ c, ∀ p < n, kin (X p) (u - lin n X c) + lam * ip (X p) (u - lin n X c) = 0 := by
  have l := lam_nonneg F
  --> l : 0 ≤ lam
  obtain ⟨E, _, _, _, ι, hι⟩ := PS.hilbert (B := kin + lam • ip) ⟨fun x y => by simp [kin_ps.symm x, ip_comm x], fun x => by have := kin_ps.pos x; have := ip_ps.pos x; simp; /-> x : Space → ℝ;  this✝ : 0 ≤ (kin x) x;  this : 0 ≤ (ip x) x  ⊢ 0 ≤ (kin x) x + lam * (ip x) x -/ positivity⟩
  --> E : Type;  w✝² : NormedAddCommGroup E;  w✝¹ : InnerProductSpace ℝ E;  w✝ : CompleteSpace E
  --> ι : (Space → ℝ) →ₗ[ℝ] E;  hι : ∀ (x y : Space → ℝ), ((kin + lam • ip) x) y = inner ℝ (ι x) (ι y)
  let K := Submodule.span ℝ (Set.range fun p : Fin n => ι (X p))
  have : FiniteDimensional ℝ K := .span_of_finite ℝ (Set.finite_range _)
  obtain ⟨v, hv, h⟩ := Submodule.HasOrthogonalProjection.exists_orthogonal (K := K) (ι u)
  --> v : E;  hv : v ∈ K;  h : ι u - v ∈ Kᗮ
  obtain ⟨c, rfl⟩ := (Submodule.mem_span_range_iff_exists_fun ℝ).1 hv
  --> c : Fin n → ℝ;  hv : ∑ i, c i • ι (X ↑i) ∈ K;  h : ι u - ∑ i, c i • ι (X ↑i) ∈ Kᗮ
  refine ⟨fun p => if h : p < n then c ⟨p, h⟩ else 0, fun p hp => (hι _ _).trans ?_⟩
  --> p : ℕ;  hp : p < n
  --> ⊢ inner ℝ (ι (X p)) (ι (u - lin n X fun p => if h : p < n then c ⟨p, h⟩ else 0)) = 0
  simpa [lin, sum_range] using h _ (Submodule.subset_span ⟨⟨p, hp⟩, rfl⟩)
theorem tail {u} (hu : C1 u) (ho : ∀ p < n, kin (X p) u + lam * ip (X p) u = 0) {r} (hr : r ∈ HS) {t : ℝ} (ht : 0 < t) : -(t * kin u u + Gam r r / t) ≤ 2 * ip r u := by
  obtain ⟨B, hB⟩ : ∃ B : F3 →ₗ[ℝ] F3 →ₗ[ℝ] ℝ, ∀ f g, B f g = kin f g + 2 * lam * ip f g + lam ^ 2 * Dp f g := ⟨kin + (2 * lam) • ip + lam ^ 2 • Dp, fun _ _ => rfl⟩
  have sB : ∀ f g, B f g = B g f := fun f g => by simp only [hB, kin_ps.symm f, ip_comm f, Dp_ps.symm f]
  have y : ∀ i < n, ∀ j ≤ i, ∑ q ∈ range (j + 1), Ym j q * YT i q = B (eY i) (eY j) := fun i hi j hj => mv _ _ fun q hq => by
    --> i : ℕ;  hi : i < n;  j : ℕ;  hj : j ≤ i;  q : ℕ;  hq : q < j + 1  ⊢ YT i q = (B (eY i)) (X q)
    rw [YT, if_pos (by omega), sB]; refine mv _ _ fun p hp => ?_
    --> p : ℕ;  hp : p < i + 1  ⊢ GG0 q p = (B (X q)) (X p)
    rw [hB, GG0, TM_eq F, SM_eq F, DW_eq F, rho_n F, rho_n F] <;> omega
  have h1 := psd_diag (e := eY) (d := fun _ => 1) B (F_Y F) (fun i hi j hj => symt (y i hi j) fun h => (y j hj i h).trans (sB _ _)) fun j => bb r (eY j)
  --> h1 : (B (lin n eY fun j => (bb r) (eY j))) (lin n eY fun j => (bb r) (eY j)) ≤ ∑ i ∈ range n, (bb r) (eY i) * 1 * (bb r) (eY i)
  have h2 := map_lin (n := n) (e := eY) (bb r) fun j => bb r (eY j)
  --> h2 : (bb r) (lin n eY fun j => (bb r) (eY j)) = ∑ p ∈ range n, (bb r) (eY p) * (bb r) (eY p)
  have h3 := lin_mem (N := n) (e := eY) (fun j hj => linb F hj _) fun j => bb r (eY j)
  --> h3 : (lin n eY fun j => (bb r) (eY j)) ∈ HS
  have h4 : (kin + lam • ip : F3 →ₗ[ℝ] F3 →ₗ[ℝ] ℝ) (lin n eY fun j => bb r (eY j)) u = 0 := by
    simp only [bil_lin, eY]; /-> ⊢ ∑ x ∈ range n, (bb r) (lin (x + 1) X (Ym x)) * ∑ p ∈ range (x + 1), Ym x p * ((kin + lam • ip) (X p)) u = 0 -/ exact sum_eq_zero fun j hj => mul_eq_zero_of_right _ (sum_eq_zero fun p hp => mul_eq_zero_of_right _ (ho p (by simp at hj hp; /-> j p : ℕ;  hj : j < n;  hp : p ≤ j  ⊢ p < n -/ omega)))
  simp only [mul_one] at h1; rw [Gam_eq]; rw [← h2] at h1 ⊢; generalize lin n eY _ = ξ at *
  --> ξ : F3;  h2 : (bb r) ξ = ∑ p ∈ range n, (bb r) (eY p) * (bb r) (eY p);  h3 : ξ ∈ HS
  --> h4 : ((kin + lam • ip) ξ) u = 0;  h1 : (B ξ) ξ ≤ (bb r) ξ
  --> ⊢ -(t * (kin u) u + ((Dp r) r - (bb r) ξ) / t) ≤ 2 * (ip r) u
  have m := HS.sub_mem hr (HS.smul_mem lam h3); have := duality m (C1S.sub_mem (HS_c1 h3) (C1S.smul_mem t hu)); rw [← Dp_eq m m] at this
  --> m : r - lam • ξ ∈ HS
  --> this : 2 * (ip (r - lam • ξ)) (ξ - t • u) ≤ (kin (ξ - t • u)) (ξ - t • u) + (Dp (r - lam • ξ)) (r - lam • ξ)
  simp [kin_ps.symm u ξ, Dp_ps.symm ξ r, hB, bb_eq] at this h1 h4; rw [bb_eq]; field_simp; /-> h4 : (kin ξ) u + lam * (ip ξ) u = 0;  this : 2 * ((ip r) ξ - t * (ip r) u - lam * ((ip ξ) ξ - t * (ip ξ) u)) ≤ (kin ξ) ξ - t * (kin ξ) u - t * ((kin ξ) u - t * (kin u) u) + ((Dp r) r - lam * (Dp r) ξ - lam * ((Dp r) ξ - lam * (Dp ξ) ξ));  h1 : (kin ξ) ξ + 2 * lam * (ip ξ) ξ + lam ^ 2 * (Dp ξ) ξ ≤ (ip r) ξ + lam * (Dp r) ξ  ⊢ -(t ^ 2 * (kin u) u + ((Dp r) r - ((ip r) ξ + lam * (Dp r) ξ))) ≤ t * 2 * (ip r) u -/ linarith [congrArg (t * ·) h4]
lemma gs_pos {w} (h : w < nP) : 0 < 1 / (2 * ga w) := by have := ga_pos F (w := w) (by om); /-> this : 0 < ga w -/ positivity
lemma GM_eq {i j} (hi : i < nP) (hj : j < nP) : GM i j = Gam (Hg i) (Hg j) := by
  have y : ∀ i < nP, ∀ k < n, GY i k = bb (Hg i) (eY k) := fun i hi k hk => mv _ _ fun p hp => by
    --> hi✝ : i✝ < nP;  k : ℕ;  hk : k < n;  p : ℕ;  hp : p < k + 1  ⊢ GS i p = (bb (Hg i)) (X p)
    have hp : p < n := by omega
    have o : one < nF := by om
    rw [GS, bb_eq]; refine congrArg₂ _ ?_ (congrArg _ ?_)
    --> ⊢ GO i 0 (fi p 0) * GO i 1 (fi p 1) * GO i 2 (fi p 2) = (ip (Hg i)) (X p)
    · rw [Hg, H_HB, X_h F (p := p) (by om) (by om), Xh, ip_HB (gs_pos F hi) (sub_pos.2 (sv_pos F hp))]
      --> ⊢ … = ∏ k, ov1 (1 / (2 * ga i) + (1 / (2 * sa (fs p)) - 0)) (gz i ↑k - cS (fs p) k) (0 k) (fp p ↑k) (fun x => 1) (E1 (sa (fs p)) (fp p ↑k)) 0
      refine (Fin.prod_univ_three fun k => GO i k (fi p k)).symm.trans (prod_congr rfl fun k _ => ?_)
      --> hk : k✝ < n;  hp✝ : p < k✝ + 1;  k : Fin 3;  x✝ : k ∈ univ  ⊢ GO i (↑k) (fi p ↑k) = …
      simp only [GO, gov, fi_eq F (p := p) (by om), ov1, EO_eq, HP_eq, G0, tpi, cS]; simp
    --> ⊢ ∑ t ∈ range (fp one 0 + fp p 0 + 1), ET 0 (fi one 0) (fi p 0) t * ∑ u ∈ range (fp one 1 + fp p 1 + 1), ET 1 (fi one 1) (fi p 1) u * ∑ v ∈ range (fp one 2 + fp p 2 + 1), ET 2 (fi one 2) (fi p 2) v * GR i (fs p) t u v = (Dp (Hg i)) (X p)
    · rw [Dp_ps.symm, ← one_mul (X p), ← X_one F, X_mul F o hp, Hg, Dp_HB (psv_pos F o hp) (gs_pos F hi)]; simp only [GR, GF, HC_eq, FN_eq]; rfl
  have k : ∀ i < nP, ∀ j < nP, FN 0 (1 / (2 * ga i) + 1 / (2 * ga j)) (d2 (fun k => gz i k) fun k => gz j k) - ∑ k ∈ range n, GY i k * GY j k = Gam (Hg i) (Hg j) := fun i hi j hj => by
    --> hi✝ : i✝ < nP;  hj✝ : j✝ < nP
    --> ⊢ FN 0 (1 / (2 * ga i) + 1 / (2 * ga j)) (d2 (fun k => gz i ↑k) fun k => gz j ↑k) - ∑ k ∈ range n, GY i k * GY j k = (Gam (Hg i)) (Hg j)
    rw [Gam_eq, rcongr fun k hk => by rw [y i hi k hk, y j hj k hk], FN_eq, ← Dp_H0 (gs_pos F hi) (gs_pos F hj)]; /-> ⊢ (Dp (H (1 / (2 * ga i)) (fun k => gz i ↑k) 0)) (H (1 / (2 * ga j)) (fun k => gz j ↑k) 0) - ∑ x ∈ range n, (bb (Hg i)) (eY x) * (bb (Hg j)) (eY x) = (Dp (Hg i)) (Hg j) - ∑ j_1 ∈ range n, (bb (Hg i)) (eY j_1) * (bb (Hg j)) (eY j_1) -/ rfl
  exact symt (fun _ => k i hi j hj) fun _ => (k j hj i hi).trans (Gam_comm _ _)
lemma Lam_mem : Lam ∈ HS := lin_mem (fun w hw => X_mem F (by om) (by om)) _
theorem apriori {u} (hu : C1 u) (ho : ∀ p < n, kin (X p) u + lam * ip (X p) u = 0) : wp Lam u u ≤ (th0 + thL) * kin u u := by
  obtain ⟨c0, P⟩ := F_L F; have t0 : 0 < thL := (F_par F).2.2.2.2.1
  --> c0 : ∀ w < nP, 0 < gc w;  P : psd nP fun i j => (if i = j then thL / gom i else 0) - GM i j
  have op : ∀ w < nP, 0 < gom w := fun w hw => by have := c0 w hw; have := ga_pos F (w := w) (by om); unfold gom cpi; /-> w : ℕ;  hw : w < nP;  this✝ : 0 < gc w;  this : 0 < ga w  ⊢ 0 < gc w * ga w * √(π / ga w) ^ 3 -/ positivity
  have h1 : ∑ w ∈ range nP, gom w * ip (Hg w) u ^ 2 ≤ thL * kin u u := by
    have a := psd_diag (e := Hg) Gam P (fun i hi j hj => GM_eq F hi hj) fun w => -(gom w * ip (Hg w) u)
    --> a : (Gam (lin nP Hg fun w => -(gom w * (ip (Hg w)) u))) (lin nP Hg fun w => -(gom w * (ip (Hg w)) u)) ≤ ∑ i ∈ range nP, -(gom i * (ip (Hg i)) u) * (thL / gom i) * -(gom i * (ip (Hg i)) u)
    have b := tail F hu ho (lin_mem (N := nP) (e := Hg) (fun w hw => H_mem (gs_pos F hw) _ _) fun w => -(gom w * ip (Hg w) u)) t0
    --> b : -(thL * (kin u) u + (Gam (lin nP Hg fun w => -(gom w * (ip (Hg w)) u))) (lin nP Hg fun w => -(gom w * (ip (Hg w)) u)) / thL) ≤ 2 * (ip (lin nP Hg fun w => -(gom w * (ip (Hg w)) u))) u
    rw [rcongr (g := fun w => gom w * ip (Hg w) u ^ 2 * thL) fun w hw => by have := op w hw; field_simp, ← sum_mul, ← div_le_iff₀ t0] at a
    --> a : … / thL ≤ ∑ i ∈ range nP, gom i * (ip (Hg i)) u ^ 2
    rw [bil_lin ip, scongr (g := fun w => -(gom w * ip (Hg w) u ^ 2)) fun _ => by ring, sum_neg_distrib] at b; /-> b : … ≤ 2 * -∑ x ∈ range nP, gom x * (ip (Hg x)) u ^ 2 -/ linarith
  have xg : ∀ w < nP, ∀ x, gc w * ga w * X (g0 + w) x = gom w * Hg w x := fun w hw x => by
    --> w : ℕ;  hw : w < nP;  x : Space  ⊢ gc w * ga w * X (g0 + w) x = gom w * Hg w x
    have := ga_pos F (w := w) (by om)
    --> this : 0 < ga w
    rw [X_s F (by om) (by om), Hg, H_zero, g3, gom, cpi, show 2 * π * (1 / (2 * ga w)) = π / ga w by field_simp, mul_assoc _ (_ ^ 3), mul_div_cancel₀ _ (by positivity)]
    --> ⊢ gc w * ga w * rexp (-sa (fs (g0 + w)) * d2 x.ofLp (cS (fs (g0 + w)))) = gc w * ga w * rexp ((-d2 x.ofLp fun k => gz w ↑k) / (2 * (1 / (2 * ga w))))
    refine congrArg _ (congrArg _ ?_); change -ga w * d2 x (fun k => gz w k) = _; /-> ⊢ (-ga w * d2 x.ofLp fun k => gz w ↑k) = (-d2 x.ofLp fun k => gz w ↑k) / (2 * (1 / (2 * ga w))) -/ field_simp
  have dH := fun w (h : w ∈ range nP) => dec_H (gs_pos F (mem_range.1 h)) (fun k => gz w k) 0
  --> dH : ∀ w ∈ range nP, Dec (H (1 / (2 * ga w)) (fun k => gz w ↑k) 0)
  have dk := Dec.sum univ fun k _ => (hu.pd k).sq
  --> dk : Dec fun x => ∑ i, pd i u x ^ 2
  have D1 := fun w h => ((dH w h).mul hu.dec.sq.tame).cmul (gom w); have D2 := fun w h => (((dH w h).mul dk.tame).cmul (1 / (2 * ga w))).cmul (gom w)
  --> D1 : ∀ w ∈ range nP, Dec fun x => gom w * (H (1 / (2 * ga w)) (fun k => gz w ↑k) 0 x * u x ^ 2)
  --> D2 : ∀ w ∈ range nP, Dec fun x => gom w * (1 / (2 * ga w) * (H (1 / (2 * ga w)) (fun k => gz w ↑k) 0 x * ∑ i, pd i u x ^ 2))
  have h2 := integral_mono (Dec.sum _ D2).int (dk.cmul (th0 / 2)).int fun x => by
    --> x : Space
    --> ⊢ ∑ i ∈ range nP, gom i * (1 / (2 * ga i) * (H (1 / (2 * ga i)) (fun k => gz i ↑k) 0 x * ∑ i, pd i u x ^ 2)) ≤ th0 / 2 * ∑ i, pd i u x ^ 2
    have := (box_ok F x).1
    --> this : 0 ≤ F3d x 0
    rw [F3d, sum_trunc (a := nP) (by om) _ fun i _ h => by simp [co, not_lt.2 h], rcongr (g := fun w => -(gc w * X (g0 + w) x)) fun w hw => by simp [co, hw], sum_neg_distrib] at this
    --> this : 0 ≤ co0 0 + -∑ x_1 ∈ range nP, gc x_1 * X (g0 + x_1) x
    dsimp only; rw [rcongr (g := fun w => gc w * X (g0 + w) x / 2 * ∑ k, pd k u x ^ 2) fun w hw => by
      --> w : ℕ;  hw : w < nP
      --> ⊢ gom w * (1 / (2 * ga w) * (H (1 / (2 * ga w)) (fun k => gz w ↑k) 0 x * ∑ i, pd i u x ^ 2)) = gc w * X (g0 + w) x / 2 * ∑ k, pd k u x ^ 2
      have := ga_pos F (w := w) (by om); rw [mul_left_comm, ← mul_assoc (gom w), ← Hg, ← xg w hw]; field_simp, ← sum_mul, ← sum_div]
    --> ⊢ (∑ i ∈ range nP, gc i * X (g0 + i) x) / 2 * ∑ k, pd k u x ^ 2 ≤ th0 / 2 * ∑ i, pd i u x ^ 2
    gcongr; /-> ⊢ ∑ i ∈ range nP, gc i * X (g0 + i) x ≤ th0 -/ simpa [co0] using this
  --> h2 : ∫ (x : Space), ∑ i ∈ range nP, gom i * (1 / (2 * ga i) * (H (1 / (2 * ga i)) (fun k => gz i ↑k) 0 x * ∑ i, pd i u x ^ 2)) ≤ ∫ (x : Space), th0 / 2 * ∑ i, pd i u x ^ 2
  rw [integral_finset_sum _ fun w h => (D2 w h).int] at h2; simp only [integral_const_mul] at h2
  --> h2 : ∑ x ∈ range nP, gom x * (1 / (2 * ga x) * ∫ (a : Space), H (1 / (2 * ga x)) (fun k => gz x ↑k) 0 a * ∑ i, pd i u a ^ 2) ≤ th0 / 2 * ∫ (a : Space), ∑ i, pd i u a ^ 2
  rw [wp_eq (Dec.hs (Lam_mem F)).tame hu.dec hu.dec, icongr (g := fun x => ∑ w ∈ range nP, gom w * (H (1 / (2 * ga w)) (fun k => gz w k) 0 x * u x ^ 2)) fun x => by
    --> x : Space
    --> ⊢ Lam x * u x * u x = ∑ w ∈ range nP, gom w * (H (1 / (2 * ga w)) (fun k => gz w ↑k) 0 x * u x ^ 2)
    rw [Lam, lin_ap, sum_mul, sum_mul]; exact rcongr fun w hw => by rw [xg w hw, Hg]; ring, integral_finset_sum _ fun w h => (D1 w h).int]
  --> ⊢ ∑ i ∈ range nP, ∫ (a : Space), gom i * (H (1 / (2 * ga i)) (fun k => gz i ↑k) 0 a * u a ^ 2) ≤ (th0 + thL) * (kin u) u
  simp only [integral_const_mul]
  --> ⊢ ∑ x ∈ range nP, gom x * ∫ (a : Space), H (1 / (2 * ga x)) (fun k => gz x ↑k) 0 a * u a ^ 2 ≤ (th0 + thL) * (kin u) u
  refine (rle fun w hw => mul_le_mul_of_nonneg_left (poincare (gs_pos F hw) _ hu) (op w hw).le).trans ?_
  --> ⊢ ∑ x ∈ range nP, gom x * ((ip (H (1 / (2 * ga x)) (fun k => gz x ↑k) 0)) u ^ 2 + 1 / (2 * ga x) * ∫ (x_1 : Space), H (1 / (2 * ga x)) (fun k => gz x ↑k) 0 x_1 * ∑ k, pd k u x_1 ^ 2) ≤ (th0 + thL) * (kin u) u
  simp only [mul_add, sum_add_distrib]; simp only [Hg] at h1; rw [kin_int hu] at h1 ⊢; /-> h1 : ∑ w ∈ range nP, gom w * (ip (H (1 / (2 * ga w)) (fun k => gz w ↑k) 0)) u ^ 2 ≤ thL * (1 / 2 * ∫ (x : Space), ∑ k, pd k u x ^ 2)  ⊢ ∑ x ∈ range nP, gom x * … + ∑ x ∈ range nP, gom x * (1 / (2 * ga x) * …) ≤ (th0 + thL) * (1 / 2 * ∫ (x : Space), ∑ k, pd k u x ^ 2) -/ linarith
lemma Wg_mul (l) {N} (h : N ≤ n) (c) : Wg l * lin N X c ∈ HS := by
  simp only [Wg, lin, sum_mul_sum, smul_mul_smul_comm]
  --> ⊢ ∑ x ∈ range (nW + nG), ∑ x_1 ∈ range N, (rc l x * c x_1) • (X (w0 + x) * X x_1) ∈ HS
  exact HS.sum_mem fun w hw => HS.sum_mem fun p hp => HS.smul_mem _ (by rw [mem_range] at hw hp; /-> w : ℕ;  hw : w < nW + nG;  p : ℕ;  hp : p < N  ⊢ X (w0 + w) * X p ∈ HS -/ exact X_mul_mem F (by om) (by omega))
lemma werr (c : ℕ → ℝ) : Dp (Wg 0 * lin n X c + lin n rho c) (Wg 0 * lin n X c + lin n rho c) ≤ wd2 * ∑ p ∈ range n, c p * SM p p * c p := by
  have h : ∀ p < n, nrm Dp (Wg 0 * X p + rho p) ≤ wdl p := fun p hp => by
    --> p : ℕ;  hp : p < n  ⊢ nrm Dp (Wg 0 * X p + rho p) ≤ wdl p
    obtain ⟨-, -, -, a, -⟩ := F_w2 F p hp
    --> a : ∀ l < wn (supS p), w0 ≤ iw (wo (supS p) + l)
    have e : rho p = _ := (rcongr fun l hl => by rw [Nat.mod_eq_of_lt hp, Nat.add_sub_cancel' (a l hl)]).trans (sum_scatter nC (range (wn (supS p))) (fun l => iw (wo (supS p) + l) - w0) (fun l => ic (wo (supS p) + l)) (fun w => X (w0 + w) * X p) fun l hl => by
      --> l : ℕ;  hl : l ∈ range (wn (supS p))  ⊢ iw (wo (supS p) + l) - w0 < nC
      have := F_w1 F p (by omega) l (mem_range.1 hl); have := a l (mem_range.1 hl); /-> this✝ : wo (supS p) + l < nIt ∧ iB (wo (supS p) + l) = supS p ∧ ib (wo (supS p) + l) = fs (p % n) ∧ one ≤ iw (wo (supS p) + l) ∧ iw (wo (supS p) + l) < w0 + nC;  this : w0 ≤ iw (wo (supS p) + l) -/ omega)
    --> e : rho p = ∑ p_1 ∈ range nC, (∑ j ∈ range (wn (supS p)), if iw (wo (supS p) + j) - w0 = p_1 then ic (wo (supS p) + j) else 0) • (X (w0 + p_1) * X p)
    rw [e, Wg, lin, sum_trunc (a := nC) (b := nW + nG) (by om) _ fun i h k => by rw [(F_rad1 F i h).1.resolve_left (by omega), zero_smul], sum_mul, ← sum_add_distrib]; simp only [smul_mul_assoc, ← add_smul]
    --> ⊢ nrm Dp (∑ x ∈ range nC, (rc 0 x + ∑ j ∈ range (wn (supS p)), if iw (wo (supS p) + j) - w0 = x then ic (wo (supS p) + j) else 0) • (X (w0 + x) * X p)) ≤ wdl p
    refine (Dp_ps.sum_le _ (b := fun w => pnorm (w0 + w) p) fun w hw => ?_).trans_eq (scongr fun w => congrArg (|rc 0 w + ·| * _) (rcongr fun l hl => if_congr (by have := a l hl; omega) rfl rfl))
    --> w : ℕ;  hw : w < nC  ⊢ nrm Dp (X (w0 + w) * X p) ≤ pnorm (w0 + w) p
    have : w0 + w < nF := by om
    rw [X_mul F this hp, HB_box]; /-> ⊢ nrm Dp (box (fun k => fp (w0 + w) ↑k + fp p ↑k) (fun k => ET (↑k) (fi (w0 + w) ↑k) (fi p ↑k)) fun t u v => H (psv (fs (w0 + w)) (fs p)) (fun k => pce (fs (w0 + w)) (fs p) ↑k) ![t, u, v]) ≤ pnorm (w0 + w) p -/ exact Dp_ps.sum_le _ fun t _ => Dp_ps.sum_le _ fun u _ => Dp_ps.sum_le _ fun v _ => (hnorm_eq (psv_pos F this hp) _ _ _ _).ge
  have := Dp_ps.sum_le c h; simp only [smul_add, sum_add_distrib, ← mul_smul_comm, ← mul_sum] at this
  --> this : nrm Dp (Wg 0 * ∑ i ∈ range n, c i • X i + ∑ x ∈ range n, c x • rho x) ≤ ∑ i ∈ range n, |c i| * wdl i
  refine (sqrt_le_iff.1 this).2.trans (sum_sq_le_sum_mul_sum_of_sq_eq_mul _ (fun p hp => ?_) (fun p hp => ?_) fun p hp => ?_) <;> have s := (F_w2 F p (mem_range.1 hp)).2.2.2.2
  --> p : ℕ;  hp : p ∈ range n;  s : 0 < SM p p  ⊢ 0 ≤ wdl p ^ 2 / SM p p
  · positivity
  --> p : ℕ;  hp : p ∈ range n;  s : 0 < SM p p  ⊢ 0 ≤ c p * SM p p * c p
  · nlinarith [mul_self_nonneg (c p)]
  --> p : ℕ;  hp : p ∈ range n;  s : 0 < SM p p
  --> ⊢ (|c p| * wdl p) ^ 2 = wdl p ^ 2 / SM p p * (c p * SM p p * c p)
  · rw [mul_pow, sq_abs]; /-> ⊢ c p ^ 2 * wdl p ^ 2 = wdl p ^ 2 / SM p p * (c p * SM p p * c p) -/ field_simp
end
end
section
open Numerics
lemma dec_cg {a : ℝ} (h : 0 < a) (A i) : Dec (cg a A i) := by rw [funext fun x => cg1 h A x i]; /-> ⊢ Dec fun x => ∑ t ∈ range (i + 1), E1 a i t * G t (1 / (2 * a)) (x - A) -/ exact Dec.sum _ fun t _ => (dec_G (by positivity) _ _).cmul _
lemma mom_eq {a : ℝ} (h : 0 < a) (A i) : ∫ x, cg a A i x = mom a i := by
  have r : ∀ i : ℕ, ∫ x, cg a A (i + 1) x = i / (2 * a) * ∫ x, cg a A (i - 1) x := fun i => by
    --> ⊢ ∫ (x : ℝ), cg a A (i + 1) x = ↑i / (2 * a) * ∫ (x : ℝ), cg a A (i - 1) x
    have D1 := (dec_cg h A (i - 1)).cmul i; have D2 := (dec_cg h A (i + 1)).cmul (2 * a)
    --> D1 : Dec fun x => ↑i * cg a A (i - 1) x;  D2 : Dec fun x => 2 * a * cg a A (i + 1) x
    have := integral_eq_zero_of_hasDerivAt_of_integrable (fun x => (((hasDerivAt_id' x).sub_const A).fun_pow i |>.fun_mul ((((hasDerivAt_id' x).sub_const A).fun_pow 2).const_mul (-a)).exp).congr_deriv (by simp [cg]; ring)) (D1.sub D2).int (dec_cg h A i).int
    --> this : ∫ (x : ℝ), ↑i * cg a A (i - 1) x - 2 * a * cg a A (i + 1) x = 0
    rw [integral_sub D1.int D2.int, integral_const_mul, integral_const_mul] at this; field_simp; /-> this : (↑i * ∫ (a_1 : ℝ), cg a A (i - 1) a_1) - 2 * a * ∫ (a_1 : ℝ), cg a A (i + 1) a_1 = 0  ⊢ (∫ (x : ℝ), cg a A (i + 1) x) * 2 * a = ↑i * ∫ (x : ℝ), cg a A (i - 1) x -/ linarith
  induction i using Nat.twoStepInduction with
  --> ⊢ ∫ (x : ℝ), cg a A 0 x = mom a 0
  | zero => rw [mom]; simp only [cg, pow_zero, one_mul, if_true, cpi]; /-> ⊢ ∫ (x : ℝ), rexp (-a * (x - A) ^ 2) = √(π / a) -/ rw [integral_sub_right_eq_self fun x => exp (-a * x ^ 2), integral_gaussian]
  --> ⊢ ∫ (x : ℝ), cg a A 1 x = mom a 1
  | one => rw [mom, r]; /-> ⊢ ↑0 / (2 * a) * ∫ (x : ℝ), cg a A (0 - 1) x = if 1 = 0 then √(cpi / a) else if 1 = 1 then 0 else ↑(1 - 1) / (2 * a) * mom a (1 - 2) -/ simp
  --> h1 : ∫ (x : ℝ), cg a A i x = mom a i;  a✝ : ∫ (x : ℝ), cg a A (i + 1) x = mom a (i + 1)
  --> ⊢ ∫ (x : ℝ), cg a A (i + 2) x = mom a (i + 2)
  | more i h1 _ => rw [mom, r]; /-> ⊢ ↑(i + 1) / (2 * a) * ∫ (x : ℝ), cg a A (i + 1 - 1) x = if i + 2 = 0 then √(cpi / a) else if i + 2 = 1 then 0 else ↑(i + 2 - 1) / (2 * a) * mom a (i + 2 - 2) -/ simp [h1]
lemma mom_odd (a) (i : ℕ) (h : i % 2 = 1) : mom a i = 0 := by
  induction i using Nat.twoStepInduction with
  --> h : 0 % 2 = 1  ⊢ mom a 0 = 0
  | zero => omega
  --> h : 1 % 2 = 1  ⊢ mom a 1 = 0
  | one => rw [mom]; /-> ⊢ (if 1 = 0 then √(cpi / a) else if 1 = 1 then 0 else ↑(1 - 1) / (2 * a) * mom a (1 - 2)) = 0 -/ simp
  --> h1 : i % 2 = 1 → mom a i = 0;  a✝ : (i + 1) % 2 = 1 → mom a (i + 1) = 0;  h : (i + 2) % 2 = 1
  --> ⊢ mom a (i + 2) = 0
  | more i h1 _ => rw [mom]; /-> ⊢ (if i + 2 = 0 then √(cpi / a) else if i + 2 = 1 then 0 else ↑(i + 2 - 1) / (2 * a) * mom a (i + 2 - 2)) = 0 -/ simp [h1 (by omega)]
lemma m2_odd (a b c) {i j : ℕ} (h : ¬(i + j) % 2 = 0) : m2 a b c i j = 0 := sum_eq_zero fun l hl => by
  --> ⊢ ↑(j.choose l) * (c / b) ^ l * (mom (a - c ^ 2 / b) (i + l) * mom b (j - l)) = 0
  rw [mem_range] at hl; /-> hl : l < j + 1 -/ rcases (by omega : (i + l) % 2 = 1 ∨ (j - l) % 2 = 1) with h | h <;> simp [mom_odd _ _ h]
lemma m2_eq {a b s t : ℝ} (ha : 0 < a) (hb : 0 < b) (hs : 0 ≤ s) (ht : 0 ≤ t) (A i j) :
    ∫ x, ∫ y, exp (-s * (x - y) ^ 2 - t * ((x + y) / 2 - A) ^ 2) * cg a A i x * cg b A j y = m2 (a + s + t / 4) (b + s + t / 4) (s - t / 4) i j := by
  have p1 : 0 < b + s + t / 4 := by positivity
  have p2 : 0 < a + s + t / 4 - (s - t / 4) ^ 2 / (b + s + t / 4) := by rw [sub_pos, div_lt_iff₀ p1]; /-> ⊢ (s - t / 4) ^ 2 < (a + s + t / 4) * (b + s + t / 4) -/ nlinarith [mul_pos ha p1, mul_nonneg hs ht, mul_nonneg hb.le hs, mul_nonneg hb.le ht]
  have e : ∀ x y, exp (-s * (x - y) ^ 2 - t * ((x + y) / 2 - A) ^ 2) * cg a A i x * cg b A j y = ∑ l ∈ range (j + 1), j.choose l * ((s - t / 4) / (b + s + t / 4)) ^ l *
      (cg (a + s + t / 4 - (s - t / 4) ^ 2 / (b + s + t / 4)) A (i + l) x * cg (b + s + t / 4) (A + (s - t / 4) / (b + s + t / 4) * (x - A)) (j - l) y) := fun x y => by
    --> x y : ℝ
    --> ⊢ … = ∑ l ∈ range (j + 1), ↑(j.choose l) * ((s - t / 4) / (b + s + t / 4)) ^ l * (cg (a + s + t / 4 - (s - t / 4) ^ 2 / (b + s + t / 4)) A (i + l) x * cg (b + s + t / 4) (A + (s - t / 4) / (b + s + t / 4) * (x - A)) (j - l) y)
    have : ∀ r e1 e2 e3 e4 e5 : ℝ, e1 + e2 + e3 = e4 + e5 → exp e1 * ((x - A) ^ i * exp e2) * ((y - A) ^ j * exp e3) = ∑ l ∈ range (j + 1), j.choose l * r ^ l * ((x - A) ^ (i + l) * exp e4 * ((y - (A + r * (x - A))) ^ (j - l) * exp e5)) := fun r e1 e2 e3 e4 e5 h => by
      --> r e1 e2 e3 e4 e5 : ℝ;  h : e1 + e2 + e3 = e4 + e5
      --> ⊢ rexp e1 * ((x - A) ^ i * rexp e2) * ((y - A) ^ j * rexp e3) = ∑ l ∈ range (j + 1), ↑(j.choose l) * r ^ l * ((x - A) ^ (i + l) * rexp e4 * ((y - (A + r * (x - A))) ^ (j - l) * rexp e5))
      have := congrArg exp h; simp only [exp_add] at this
      --> this : rexp e1 * rexp e2 * rexp e3 = rexp e4 * rexp e5
      rw [show y - A = r * (x - A) + (y - (A + r * (x - A))) by ring, add_pow, sum_mul, mul_sum]
      --> ⊢ ∑ i_1 ∈ range (j + 1), rexp e1 * ((x - A) ^ i * rexp e2) * ((r * (x - A)) ^ i_1 * (y - (A + r * (x - A))) ^ (j - i_1) * ↑(j.choose i_1) * rexp e3) = …
      refine scongr fun l => ?_; rw [mul_pow]; /-> l : ℕ  ⊢ rexp e1 * ((x - A) ^ i * rexp e2) * (r ^ l * (x - A) ^ l * (y - (A + r * (x - A))) ^ (j - l) * ↑(j.choose l) * rexp e3) = … -/ linear_combination j.choose l * r ^ l * (x - A) ^ (i + l) * (y - (A + r * (x - A))) ^ (j - l) * this
    exact this _ _ _ _ _ _ (by field_simp; /-> ⊢ (-(s * (x - y) ^ 2 * 2 ^ 2) - t * (x + y - 2 * A) ^ 2 + -(2 ^ 2 * a * (x - A) ^ 2) + -(2 ^ 2 * b * (y - A) ^ 2)) * 4 * (4 * (b + s) + t) = 2 ^ 2 * (-((x - A) ^ 2 * (((a + s) * 4 + t) * (4 * (b + s) + t) - (s * 4 - t) ^ 2)) + -(y * (4 * (b + s) + t) - (A * (4 * (b + s) + t) + (x - A) * (s * 4 - t))) ^ 2) -/ ring)
  simp only [e, integral_finset_sum _ fun l _ => (((dec_cg p1 _ _).cmul _).cmul _).int, integral_const_mul, mom_eq p1]
  --> ⊢ ∫ (x : ℝ), ∑ x_1 ∈ range (j + 1), ↑(j.choose x_1) * ((s - t / 4) / (b + s + t / 4)) ^ x_1 * (cg (a + s + t / 4 - (s - t / 4) ^ 2 / (b + s + t / 4)) A (i + x_1) x * mom (b + s + t / 4) (j - x_1)) = …
  rw [integral_finset_sum _ fun l _ => ((dec_cg p2 _ _).int.mul_const _).const_mul _]; /-> ⊢ ∑ i_1 ∈ range (j + 1), ∫ (a_1 : ℝ), ↑(j.choose i_1) * ((s - t / 4) / (b + s + t / 4)) ^ i_1 * (cg … A (i + i_1) a_1 * mom (b + s + t / 4) (j - i_1)) = … -/ simp only [integral_const_mul, integral_mul_const, mom_eq p2, m2]
def mid (x y : Space) : Fin 3 → ℝ := fun k => (x k + y k) / 2
def pker (A : ℕ) (x y : Space) : ℝ := kf 0 (d2 x y) * kf 1 (d2 (mid x y) (Rv A))
def Rp (A : ℕ) : Space := WithLp.toLp 2 (Rv A)
def eL (A a : ℕ) : F3 := X (loc A a)
section
variable (F : Facts)
include F
lemma kf_mono {t} (ht : t < 2) {r s : ℝ} (hr : 0 ≤ r) (h : r ≤ s) : kf t r ≤ kf t s := rle fun j hj => by
  --> ⊢ kc t j * (1 - rexp (-kt t j * r)) ^ kk t j ≤ kc t j * (1 - rexp (-kt t j * s)) ^ kk t j
  obtain ⟨a, b, -⟩ := (F_k0 F t ht).2.1 j hj
  --> a : 0 ≤ kc t j;  b : 0 ≤ kt t j
  exact mul_le_mul_of_nonneg_left (pow_le_pow_left₀ (sub_nonneg.2 (exp_le_one_iff.2 (by nlinarith))) (sub_le_sub_left (exp_le_exp.2 (by nlinarith)) _) _) a
lemma kf_pos {t} (ht : t < 2) {r : ℝ} (hr : 0 ≤ r) : 0 < kf t r := (F_k0 F t ht).1.trans_le (kf_mono F ht le_rfl hr)
lemma kf_exp {t} (ht : t < 2) (r : ℝ) : kf t r = ∑ l ∈ range (kT t), kd t l * exp (-ktau t l * r) := by
  simp only [kd, sum_mul (range (kn t))]; rw [sum_comm]; refine rcongr fun j hj => ?_; obtain ⟨-, -, c⟩ := (F_k0 F t ht).2.1 j hj
  --> j : ℕ;  hj : j < kn t;  c : ∀ i < kk t j + 1, kix t j i < kT t ∧ ktau t (kix t j i) = ↑i * kt t j
  --> ⊢ kc t j * (1 - rexp (-kt t j * r)) ^ kk t j = ∑ x ∈ range (kT t), (∑ i ∈ range (kk t j + 1), if kix t j i = x then kc t j * ((-1) ^ i * ↑((kk t j).choose i)) else 0) * rexp (-ktau t x * r)
  refine Eq.trans ?_ (sum_scatter (kT t) _ (kix t j) _ (fun l => exp (-ktau t l * r)) fun i hi => (c i (mem_range.1 hi)).1)
  --> ⊢ … = ∑ j_1 ∈ range (kk t j + 1), (kc t j * ((-1) ^ j_1 * ↑((kk t j).choose j_1))) • rexp (-ktau t (kix t j j_1) * r)
  rw [sub_eq_neg_add, add_pow, mul_sum]; refine rcongr fun i hi => ?_
  --> i : ℕ;  hi : i < kk t j + 1
  --> ⊢ kc t j * ((-rexp (-kt t j * r)) ^ i * 1 ^ (kk t j - i) * ↑((kk t j).choose i)) = (kc t j * ((-1) ^ i * ↑((kk t j).choose i))) • rexp (-ktau t (kix t j i) * r)
  rw [(c i hi).2, neg_pow, ← exp_nat_mul, smul_eq_mul]; /-> ⊢ kc t j * ((-1) ^ i * rexp (↑i * (-kt t j * r)) * 1 ^ (kk t j - i) * ↑((kk t j).choose i)) = kc t j * ((-1) ^ i * ↑((kk t j).choose i)) * rexp (-(↑i * kt t j) * r) -/ ring_nf
lemma pker_tame (A) (i j : Fin 46) : Tame fun x : Cf => pker A (x i) (x j) := by
  have : ∀ t < 2, ∀ f : Cf → ℝ, Continuous f → (∀ x, 0 ≤ f x) → Tame fun x => kf t (f x) := fun t ht f c p => by
    --> t : ℕ;  ht : t < 2;  f : Cf → ℝ;  c : Continuous f;  p : ∀ (x : Cf), 0 ≤ f x
    --> ⊢ Tame fun x => kf t (f x)
    simp only [kf_exp F ht]; refine Tame.sum _ fun l hl => (tame_const _).mul (tame_bdd (by fun_prop) 1 fun x => ?_)
    --> l : ℕ;  hl : l ∈ range (kT t);  x : Cf  ⊢ |rexp (-ktau t l * f x)| ≤ 1
    rw [abs_exp, exp_le_one_iff]; /-> ⊢ -ktau t l * f x ≤ 0 -/ nlinarith [(F_k0 F t ht).2.2 l (mem_range.1 hl), p x]
  exact (this 0 (by omega) _ (by unfold d2; fun_prop) fun _ => d2_nonneg _ _).mul (this 1 (by omega) _ (by unfold d2 mid; fun_prop) fun _ => d2_nonneg _ _)
lemma pker_ge (A x y) : kf 0 0 * kf 1 0 ≤ pker A x y :=
  mul_le_mul (kf_mono F (by omega) le_rfl (d2_nonneg _ _)) (kf_mono F (by omega) le_rfl (d2_nonneg _ _)) (kf_pos F (by omega) le_rfl).le (kf_pos F (by omega) (d2_nonneg _ _)).le
lemma env_le (z : Space) : ∑ A ∈ range 6, 1 / kf 1 (d2 z (Rv A)) ≤ 1 := by
  obtain ⟨k1, k2, k3⟩ := F_k2 F
  --> k1 : ∀ i < 12800, 1 / kf 1 ((↑i / 10000) ^ 2) + 5 / kf 1 ((2.56 - ↑(i + 1) / 10000) ^ 2) ≤ 1
  --> k2 : 6 / kf 1 (1.28 ^ 2) ≤ 1
  --> k3 : ∀ A < 6, ∀ B < 6, A = B ∨ 2.56 ^ 2 ≤ (Rn A 0 - Rn B 0) * (Rn A 0 - Rn B 0) + (Rn A 1 - Rn B 1) * (Rn A 1 - Rn B 1) + (Rn A 2 - Rn B 2) * (Rn A 2 - Rn B 2)
  have m : ∀ A (d : ℝ), 0 ≤ d → d ≤ ‖z - Rp A‖ → 1 / kf 1 (d2 z (Rv A)) ≤ 1 / kf 1 (d ^ 2) := fun A d h k =>
    one_div_le_one_div_of_le (kf_pos F (by omega) (sq_nonneg _)) (kf_mono F (by omega) (sq_nonneg _) (by rw [norm_d2] at k; /-> A : ℕ;  d : ℝ;  h : 0 ≤ d;  k : d ≤ √(d2 z.ofLp (Rp A).ofLp)  ⊢ d ^ 2 ≤ d2 z.ofLp (Rv A) -/ exact (le_sqrt h (d2_nonneg _ _)).1 k))
  by_cases h : ∀ A < 6, 1.28 ≤ ‖z - Rp A‖
  --> h : ∀ A < 6, 1.28 ≤ ‖z - Rp A‖
  · refine (rle fun A hA => m A 1.28 (by norm_num) (h A hA)).trans ?_; /-> ⊢ ∑ x ∈ range 6, 1 / kf 1 (1.28 ^ 2) ≤ 1 -/ simpa [div_eq_mul_inv] using k2
  --> h : ¬∀ A < 6, 1.28 ≤ ‖z - Rp A‖
  push Not at h; obtain ⟨A, hA, h⟩ := h
  --> A : ℕ;  hA : A < 6;  h : ‖z - Rp A‖ < 1.28
  obtain ⟨i, i1, i2, i3⟩ := find_int (fun i => i / 10000) (x := ‖z - Rp A‖) (by simp) 12800
  --> i : ℕ;  i1 : i ≤ 12800;  i2 : ↑i / 10000 ≤ ‖z - Rp A‖;  i3 : i < 12800 → ‖z - Rp A‖ ≤ ↑(i + 1) / 10000
  have hi : i < 12800 := by have : (i : ℝ) < 12800 := by linarith
                            exact_mod_cast this
  have i4 : ((i + 1 : ℕ) : ℝ) ≤ 12800 := by exact_mod_cast hi
  rw [← add_sum_erase _ _ (mem_range.2 hA)]; refine (add_le_add (m A _ (by positivity) i2) ?_).trans (k1 i hi)
  --> ⊢ ∑ x ∈ (range 6).erase A, 1 / kf 1 (d2 z.ofLp (Rv x)) ≤ 5 / kf 1 ((2.56 - ↑(i + 1) / 10000) ^ 2)
  refine (sum_le_sum fun B hB => m B (2.56 - (i + 1 : ℕ) / 10000) (by linarith) ?_).trans (by rw [sum_const, card_erase_of_mem (mem_range.2 hA)]; /-> ⊢ (#(range 6) - 1) • (1 / kf 1 ((2.56 - ↑(i + 1) / 10000) ^ 2)) ≤ 5 / kf 1 ((2.56 - ↑(i + 1) / 10000) ^ 2) -/ simp [div_eq_mul_inv])
  --> B : ℕ;  hB : B ∈ (range 6).erase A  ⊢ 2.56 - ↑(i + 1) / 10000 ≤ ‖z - Rp B‖
  rw [mem_erase, mem_range] at hB
  --> hB : B ≠ A ∧ B < 6
  have : 2.56 ≤ ‖Rp B - Rp A‖ := by rw [norm_d2]; /-> ⊢ 2.56 ≤ √(d2 (Rp B).ofLp (Rp A).ofLp) -/ exact le_sqrt_of_sq_le ((k3 B hB.2 A hA).resolve_left hB.1)
  linarith [i3 hi, norm_sub_le_norm_sub_add_norm_sub (Rp B) z (Rp A), norm_sub_rev z (Rp B)]
lemma kernel_le {x y : Space} (h : x ≠ y) : VV (vs + vs) (d2 x y) + ∑ A ∈ range 6, 1 / pker A x y - eps ≤ 1 / ‖x - y‖ := by
  have p := norm_sub_pos_iff.2 h; rw [norm_d2] at p ⊢; rw [sqrt_pos] at p
  --> p : 0 < d2 x.ofLp y.ofLp
  --> ⊢ VV (vs + vs) (d2 x.ofLp y.ofLp) + ∑ A ∈ range 6, 1 / pker A x y - eps ≤ 1 / √(d2 x.ofLp y.ofLp)
  have k0 := kf_pos F (t := 0) (by omega) p.le; obtain ⟨-, v0, v1, e0, -⟩ := F_par F
  --> k0 : 0 < kf 0 (d2 x.ofLp y.ofLp);  v0 : 0 < vn;  v1 : vn ≤ vs + vs;  e0 : 0 < eps
  have h1 : ∑ A ∈ range 6, 1 / pker A x y ≤ 1 / kf 0 (d2 x y) := by
    simp only [pker, ← one_div_mul_one_div, ← mul_sum]; /-> ⊢ 1 / kf 0 (d2 x.ofLp y.ofLp) * ∑ i ∈ range 6, 1 / kf 1 (d2 (mid x y) (Rv i)) ≤ 1 / kf 0 (d2 x.ofLp y.ofLp) -/ exact mul_le_of_le_one_right (by positivity) (env_le F (WithLp.toLp 2 (mid x y)))
  generalize d2 x y = r at *
  --> r : ℝ;  p : 0 < r;  k0 : 0 < kf 0 r;  h1 : ∑ A ∈ range 6, 1 / pker A x y ≤ 1 / kf 0 r
  --> ⊢ VV (vs + vs) r + ∑ A ∈ range 6, 1 / pker A x y - eps ≤ 1 / √r
  obtain ⟨i, i1, i2, i3⟩ := find_int kr (x := r) (by simpa [kr] using p.le) nKer
  --> i : ℕ;  i1 : i ≤ nKer;  i2 : kr i ≤ r;  i3 : i < nKer → r ≤ kr (i + 1)
  have m := kf_mono F (t := 0) (r := kr i) (by omega) (sq_nonneg _) i2
  --> m : kf 0 (kr i) ≤ kf 0 r
  have h2 : 1 ≤ kf 0 r * (VV vn r - VV (vs + vs) r + eps) := by
    rcases i1.lt_or_eq with k | rfl
    --> k : i < nKer
    · refine ((F_k1 F).1 i k).trans ?_; simp only [VN_eq]; /-> ⊢ kf 0 (kr i) * (VV vn (kr (i + 1)) - VV (vs + vs) (kr (i + 1)) + eps) ≤ … -/ exact mul_le_mul m (add_le_add (UU_anti v0 v1 (i3 k)) le_rfl) (add_nonneg (UU_nonneg v0 v1 _) e0.le) k0.le
    --> i1 : nKer ≤ nKer;  i2 : kr nKer ≤ r;  i3 : nKer < nKer → r ≤ kr (nKer + 1)
    --> m : kf 0 (kr nKer) ≤ kf 0 r
    · exact (F_k1 F).2.trans (mul_le_mul m (by linarith [UU_nonneg v0 v1 r]) e0.le k0.le)
  rw [← div_le_iff₀' k0] at h2; /-> h2 : 1 / kf 0 r ≤ VV vn r - VV (vs + vs) r + eps -/ linarith [(inv_VV v0 p).1]
lemma JT_eq {A} (hA : A < 6) (a) (h1 : a < nA) (a') (h2 : a' < nA) (b) (h3 : b < nA) (b') (h4 : b' < nA) : St.PI (pker A) (eL A a) (eL A a') (eL A b) (eL A b') = JT (hh a a') (hh b b') := by
  have c := F_c0 F A hA
  --> c : ∀ a < nA, loc A a < n ∧ sc (fs (loc A a)) = A ∧ ∀ b < nA, ∀ k < 3, ha (hs (hh a b) k) = sa (fs (loc A a)) + sa (fs (loc A b)) ∧ hw (hs (hh a b) k) = fp (loc A a) k + fp (loc A b) k
  have ee : ∀ a < nA, ∀ b < nA, (∀ k : Fin 3, 0 < ha (hs (hh a b) k)) ∧ ∀ x : Space, eL A a x * eL A b x = ∏ k : Fin 3, cg (ha (hs (hh a b) k)) (Rv A k) (hw (hs (hh a b) k)) (x k) := fun a h1 b h2 => by
    --> h1✝ : a✝ < nA;  h3 : b✝ < nA;  h2 : b < nA
    --> ⊢ (∀ (k : Fin 3), 0 < ha (hs (hh a b) ↑k)) ∧ ∀ (x : Space), eL A a x * eL A b x = ∏ k, cg (ha (hs (hh a b) ↑k)) (Rv A k) (hw (hs (hh a b) ↑k)) (x.ofLp k)
    obtain ⟨a1, a2, a3⟩ := c a h1; obtain ⟨b1, b2, -⟩ := c b h2
    --> a1 : loc A a < n;  a2 : sc (fs (loc A a)) = A
    --> a3 : ∀ b < nA, ∀ k < 3, ha (hs (hh a b) k) = sa (fs (loc A a)) + sa (fs (loc A b)) ∧ hw (hs (hh a b) k) = fp (loc A a) k + fp (loc A b) k
    --> b1 : loc A b < n;  b2 : sc (fs (loc A b)) = A
    refine ⟨fun k => by rw [(a3 b h2 k k.2).1]; exact sab_pos F (by om) b1, fun x => ?_⟩
    --> x : Space
    simp only [eL, X, ← prod_mul_distrib]; refine prod_congr rfl fun k _ => ?_
    --> k : Fin 3;  x✝ : k ∈ univ
    --> ⊢ cg (sa (fs (loc A a))) (ce (fs (loc A a)) ↑k) (fp (loc A a) ↑k) (x.ofLp k) * cg (sa (fs (loc A b))) (ce (fs (loc A b)) ↑k) (fp (loc A b) ↑k) (x.ofLp k) = …
    simp only [a3 b h2 k k.2, ce, a2, b2, if_pos (show A < 16 by omega), cg, Rv, neg_add, add_mul, exp_add]; /-> ⊢ (x.ofLp k - Rn A ↑k) ^ fp (loc A a) ↑k * rexp (-sa (fs (loc A a)) * (x.ofLp k - Rn A ↑k) ^ 2) * ((x.ofLp k - Rn A ↑k) ^ fp (loc A b) ↑k * rexp (-sa (fs (loc A b)) * (x.ofLp k - Rn A ↑k) ^ 2)) = (x.ofLp k - Rn A ↑k) ^ (fp (loc A a) ↑k + fp (loc A b) ↑k) * (rexp (-sa (fs (loc A a)) * (x.ofLp k - Rn A ↑k) ^ 2) * rexp (-sa (fs (loc A b)) * (x.ofLp k - Rn A ↑k) ^ 2)) -/ ring
  obtain ⟨p1, e1⟩ := ee a h1 a' h2; obtain ⟨p2, e2⟩ := ee b h3 b' h4; simp only [St.PI, e1, e2]; clear e1 e2 ee c; generalize hh a a' = f at *; generalize hh b b' = g at *
  --> f : ℕ;  p1 : ∀ (k : Fin 3), 0 < ha (hs f ↑k);  g : ℕ;  p2 : ∀ (k : Fin 3), 0 < ha (hs g ↑k)
  --> ⊢ ∫ (y : Space) (z : Space), (pker A y z * ∏ x, cg (ha (hs f ↑x)) (Rv A x) (hw (hs f ↑x)) (y.ofLp x)) * ∏ x, cg (ha (hs g ↑x)) (Rv A x) (hw (hs g ↑x)) (z.ofLp x) = JT f g
  obtain ⟨T, hT⟩ : ∃ T : ℕ → ℕ → Space × Space → ℝ, T = fun l m p => ∏ k : Fin 3, exp (-ktau 0 l * (p.1 k - p.2 k) ^ 2 - ktau 1 m * ((p.1 k + p.2 k) / 2 - Rv A k) ^ 2) * cg (ha (hs f k)) (Rv A k) (hw (hs f k)) (p.1 k) * cg (ha (hs g k)) (Rv A k) (hw (hs g k)) (p.2 k) := ⟨_, rfl⟩
  have t0 := fun l h => (F_k0 F 0 (by omega)).2.2 l (mem_range.1 h); have t1 := fun l h => (F_k0 F 1 (by omega)).2.2 l (mem_range.1 h)
  --> t0 : ∀ l ∈ range (kT 0), 0 ≤ ktau 0 l;  t1 : ∀ l ∈ range (kT 1), 0 ≤ ktau 1 l
  have I : ∀ l ∈ range (kT 0), ∀ m ∈ range (kT 1), Integrable (T l m) (volume.prod volume) := fun l hl m hm => by
    --> l : ℕ;  hl : l ∈ range (kT 0);  m : ℕ;  hm : m ∈ range (kT 1)
    --> ⊢ Integrable (T l m) (volume.prod volume)
    simp only [hT, mul_assoc (exp _), prod_mul_distrib]
    --> ⊢ Integrable (fun p => (∏ x, rexp (-ktau 0 l * (p.1.ofLp x - p.2.ofLp x) ^ 2 - ktau 1 m * ((p.1.ofLp x + p.2.ofLp x) / 2 - Rv A x) ^ 2)) * ((∏ x, cg (ha (hs f ↑x)) (Rv A x) (hw (hs f ↑x)) (p.1.ofLp x)) * ∏ x, cg (ha (hs g ↑x)) (Rv A x) (hw (hs g ↑x)) (p.2.ofLp x))) (volume.prod volume)
    refine ((dec_sep fun k => dec_cg (p1 k) (Rv A k) (hw (hs f k))).int.mul_prod (dec_sep fun k => dec_cg (p2 k) (Rv A k) (hw (hs g k))).int).bdd_mul (c := 1) (Continuous.aestronglyMeasurable (by fun_prop)) (ae_of_all _ fun p => ?_)
    --> p : Space × Space  ⊢ ‖∏ x, …‖ ≤ 1
    rw [← exp_sum, norm_of_nonneg (exp_nonneg _), exp_le_one_iff]; refine sum_nonpos fun k _ => ?_
    --> k : Fin 3;  x✝ : k ∈ univ
    --> ⊢ -ktau 0 l * (p.1.ofLp k - p.2.ofLp k) ^ 2 - ktau 1 m * ((p.1.ofLp k + p.2.ofLp k) / 2 - Rv A k) ^ 2 ≤ 0
    linarith [mul_nonneg (t0 l hl) (sq_nonneg (p.1 k - p.2 k)), mul_nonneg (t1 m hm) (sq_nonneg ((p.1 k + p.2 k) / 2 - Rv A k))]
  have I1 := fun l hl m hm => (I l hl m hm).const_mul (kd 1 m); have I2 := fun l hl => (integrable_finset_sum _ (I1 l hl)).const_mul (kd 0 l)
  --> I1 : ∀ l ∈ range (kT 0), ∀ m ∈ range (kT 1), Integrable (fun x => kd 1 m * T l m x) (volume.prod volume)
  --> I2 : ∀ l ∈ range (kT 0), Integrable (fun x => kd 0 l * ∑ i ∈ range (kT 1), kd 1 i * T l i x) (volume.prod volume)
  refine (icongr fun x => icongr fun y => ?_).trans ((integral_prod _ (integrable_finset_sum _ I2)).symm.trans ?_)
  --> x y : Space
  --> ⊢ (pker A x y * ∏ x_1, cg (ha (hs f ↑x_1)) (Rv A x_1) (hw (hs f ↑x_1)) (x.ofLp x_1)) * ∏ x, cg (ha (hs g ↑x)) (Rv A x) (hw (hs g ↑x)) (y.ofLp x) = ∑ i ∈ range (kT 0), kd 0 i * ∑ i_1 ∈ range (kT 1), kd 1 i_1 * T i i_1 (x, y)
  · rw [pker, kf_exp F (by omega), kf_exp F (by omega), sum_mul_sum]; simp only [sum_mul, mul_sum]; refine scongr fun l => scongr fun m => ?_
    --> l m : ℕ
    --> ⊢ (kd 0 l * rexp (-ktau 0 l * d2 x.ofLp y.ofLp) * (kd 1 m * rexp (-ktau 1 m * d2 (mid x y) (Rv A))) * …) * … = kd 0 l * (kd 1 m * T l m (x, y))
    have : ∑ k : Fin 3, (-ktau 0 l * (x k - y k) ^ 2 - ktau 1 m * ((x k + y k) / 2 - Rv A k) ^ 2) = -ktau 0 l * d2 x y + -ktau 1 m * d2 (mid x y) (Rv A) := by simp only [Fin.sum_univ_three, d2, mid]; ring
    simp only [hT, prod_mul_distrib, ← exp_sum, this, exp_add]; /-> ⊢ … = kd 0 l * (kd 1 m * ((rexp (-ktau 0 l * d2 x.ofLp y.ofLp) * rexp (-ktau 1 m * d2 (mid x y) (Rv A)) * ∏ x_1, cg (ha (hs f ↑x_1)) (Rv A x_1) (hw (hs f ↑x_1)) (x.ofLp x_1)) * ∏ x, cg (ha (hs g ↑x)) (Rv A x) (hw (hs g ↑x)) (y.ofLp x))) -/ ring
  --> ⊢ ∫ (z : Space × Space), ∑ i ∈ range (kT 0), kd 0 i * ∑ i_1 ∈ range (kT 1), kd 1 i_1 * T i i_1 z ∂volume.prod volume = JT f g
  have m1 : ∀ f g l m, M1 f g l m = m2 (ha f + ktau 0 l + ktau 1 m / 4) (ha g + ktau 0 l + ktau 1 m / 4) (ktau 0 l - ktau 1 m / 4) (hw f) (hw g) := fun f g l m => ite_eq_left_iff.2 fun h => (m2_odd _ _ _ h).symm
  rw [JT, ite_eq_left_iff.2 fun h => by simp only [not_and_or] at h; rcases h with h | h | h <;> simp only [M1, if_neg h, zero_mul, mul_zero, sum_const_zero], integral_finset_sum _ I2]
  --> ⊢ ∑ i ∈ range (kT 0), ∫ (a : Space × Space), kd 0 i * ∑ i_1 ∈ range (kT 1), kd 1 i_1 * T i i_1 a ∂volume.prod volume = ∑ l ∈ range (kT 0), kd 0 l * ∑ m ∈ range (kT 1), kd 1 m * (M1 (hs f 0) (hs g 0) l m * M1 (hs f 1) (hs g 1) l m * M1 (hs f 2) (hs g 2) l m)
  refine sum_congr rfl fun l hl => ?_; rw [integral_const_mul, integral_finset_sum _ (I1 l hl)]; refine congrArg _ (sum_congr rfl fun m hm => ?_)
  --> l : ℕ;  hl : l ∈ range (kT 0);  m : ℕ;  hm : m ∈ range (kT 1)
  --> ⊢ ∫ (a : Space × Space), kd 1 m * T l m a ∂volume.prod volume = …
  have s2 : ∀ u : Fin 3 → ℝ → ℝ → ℝ, ∫ x : Space, ∫ y : Space, ∏ k, u k (x k) (y k) = ∏ k, ∫ x, ∫ y, u k x y := fun u => (icongr fun x : Space => int_sep fun k => u k (x k)).trans (int_sep fun k x => ∫ y, u k x y)
  rw [integral_const_mul, integral_prod _ (I l hl m hm), hT]; refine congrArg _ ((s2 fun k x y => exp (-ktau 0 l * (x - y) ^ 2 - ktau 1 m * ((x + y) / 2 - Rv A k) ^ 2) * cg (ha (hs f k)) (Rv A k) (hw (hs f k)) x * cg (ha (hs g k)) (Rv A k) (hw (hs g k)) y).trans ?_)
  --> ⊢ ∏ k, ∫ (x : ℝ) (y : ℝ), rexp (-ktau 0 l * (x - y) ^ 2 - ktau 1 m * ((x + y) / 2 - Rv A k) ^ 2) * cg (ha (hs f ↑k)) (Rv A k) (hw (hs f ↑k)) x * cg (ha (hs g ↑k)) (Rv A k) (hw (hs g ↑k)) y = … * M1 (hs f 2) (hs g 2) l m
  simp only [m2_eq (p1 _) (p2 _) (t0 l hl) (t1 m hm), ← m1]; /-> ⊢ ∏ x, M1 (hs f ↑x) (hs g ↑x) l m = … -/ exact Fin.prod_univ_three _
theorem cluster (S : St) {A} (hA : A < 6) : (∑ b ∈ range nA, cbe A b * SQ A 0 b - 4 * ctr A + ∑ s ∈ range nFt, 2 * cy A s * (cal A s ^ 2 - cbb A s)) +
    tr2 n (fun p q => S.F.g (X p) (X q)) (fun p q => ∑ a ∈ range nA, emb A a p * MlG A a q + cG A p * chG A q - ∑ s ∈ range nFt, caG A s p * (cx A s * caG A s q))
    ≤ (St.off fun i j => ∫ x, S.ψ.1 x ^ 2 * (1 / pker A (x i) (x j))) / 2 := by
  have ln := fun a h => (F_c0 F A hA a h).1; obtain ⟨n0, sparse, wpos⟩ := F_c1 F A hA; obtain ⟨P1, P2, P3, P4⟩ := F_c2 F A hA
  --> ln : ∀ a < nA, loc A a < n;  n0 : 0 < cnr A
  --> sparse : ∀ j < nq, ∀ a < nA, (∀ l < cbn (el A) j a, cbl (el A) j a l < nA) ∧ ∀ b < nA, (∑ l ∈ range (cbn (el A) j a), if cbl (el A) j a l = b then 1 else 0) = 1 ∨ Xc A j a b = 0
  --> wpos : ∀ s < nFt, 0 < cx A s ∧ 0 < cy A s ∧ ∀ j < nq, 0 < cw A s j
  --> P1 : psd nA fun a b => cP (el A) a b;  P2 : psd nA fun a b => cP (el A) a b - Ac A a b
  --> P3 : psd nA fun a b => cK (el A) a b;  P4 : psd nA fun a b => cK (el A) a b - Bc A a b
  refine le_trans ?_ (S.bazley (pker_tame F A) (fun x y => by simp only [pker, d2_comm x y, show mid x y = mid y x from funext fun k => by simp only [mid, add_comm]]) (mul_pos (kf_pos F (by omega) le_rfl) (kf_pos F (by omega) le_rfl)) (pker_ge F A)
    nA nq (eL A) (fun a h => .hs (Xb F (ln a h))) _ (JT_eq F hA) (lin nA (eL A) (Qv A 0)) (fun j => lin nA (eL A) (Qv A j)) (Xc A))
  generalize S.F = S
  --> S : Fer ↥DN  ⊢ (long)
  obtain ⟨q, hq⟩ : ∃ q : ℕ → F3, ∀ j, lin nA (eL A) (Qv A j) = q j := ⟨_, fun _ => rfl⟩
  obtain ⟨m, hm⟩ : ∃ m : ℕ → ℕ → F3, ∀ s j, lin nA (eL A) (cm (el A) s j) = m s j := ⟨_, fun _ _ => rfl⟩
  obtain ⟨a, h_a⟩ : ∃ a : ℕ → F3, ∀ s, lin nA (eL A) (ca (el A) s) = a s := ⟨_, fun _ => rfl⟩
  obtain ⟨b, hb⟩ : ∃ b : ℕ → F3, ∀ s, lin n X (cb A s) = b s := ⟨_, fun _ => rfl⟩
  have sl : ∀ a < nA, ∀ b < nA, Sl A a b = ip (eL A a) (eL A b) := fun a h b k => SM_eq F (ln a h) (ln b k)
  have s1 : ∀ x : ℕ → ℝ, ∀ b < nA, ∑ a ∈ range nA, x a * Sl A a b = ip (lin nA (eL A) x) (eL A b) := fun x b h => mv (ip.flip (eL A b)) x fun a k => sl a k b h
  have sq : ∀ j, ∀ b < nA, SQ A j b = ip (q j) (eL A b) := fun j b h => by rw [SQ, s1 _ b h, hq]
  have c1 : ip (q 0) (q 0) = 1 := by
    have : cnr A = _ := mv _ _ (s1 _)
    --> this : cnr A = (ip (lin nA (eL A) (cq (el A) 0))) (lin nA (eL A) (cq (el A) 0))
    rw [← hq]; unfold Qv; simp only [lin_mul, if_true, map_smul, LinearMap.smul_apply, smul_eq_mul, ← this]; field_simp; /-> ⊢ cnr A = √(cnr A) ^ 2 -/ rw [sq_sqrt n0.le]
  have zc : ∀ j < nq, ∀ Y, St.GJ nA (fun a a' b b' => JT (hh a a') (hh b b')) (Xc A j) Y = tr2 nA (Zc A j) Y := fun j hj Y => by
    --> j : ℕ;  hj : j < nq;  Y : ℕ → ℕ → ℝ
    --> ⊢ St.GJ nA (fun a a' b b' => JT (hh a a') (hh b b')) (Xc A j) Y = tr2 nA (Zc A j) Y
    dsimp only [St.GJ, tr2, Zc]; refine scongr fun c => scongr fun d => congrArg (Y c d * ·) <| rcongr fun a h => ?_
    --> h_a : ∀ (s : ℕ), lin nA (eL A) (ca (el A) s) = a✝ s;  c d a : ℕ;  h : a < nA
    --> ⊢ ∑ q ∈ range nA, Xc A j a q * JT (hh a c) (hh q d) = ∑ l ∈ range (cbn (el A) j a), Xc A j a (cbl (el A) j a l) * JT (hh a c) (hh (cbl (el A) j a l) d)
    exact sum_mult _ _ (fun b => Xc A j a b * JT (hh a c) (hh b d)) (sparse j hj a h).1 fun b k => ((sparse j hj a h).2 b k).imp id fun h => by rw [h, zero_mul]
  have tc : ∀ {N} {g M M' : ℕ → ℕ → ℝ}, (∀ p < N, ∀ q, M p q = M' p q) → tr2 N g M = tr2 N g M' := fun h => rcongr fun p hp => scongr fun q => by rw [h p hp]
  rw [tc (N := nq) (M' := Nc A) fun j hj k => zc j hj (Xc A k), tc (N := nq) (M' := Kc A) fun j hj k => zc j hj fun a b => Xc A k b a]; simp only [hq]
  --> ⊢ (… + tr2 n (fun p q => (S.g (X p)) (X q)) …) ≤ 2 * ∑ x ∈ range nq, tr2 nA (fun a b => S.G2 (eL A a) (q 0) (eL A b) (q x)) (Xc A x) - tr2 nq (fun r r' => S.G2 (q 0) (q 0) (q r) (q r')) (Nc A) - tr2 nq (fun r r' => S.G2 (q r) (q 0) (q 0) (q r')) (Kc A)
  have b13 : ∀ c d, ∃ B : F3 →ₗ[ℝ] F3 →ₗ[ℝ] ℝ, ∀ x y, S.G2 x c y d = B x y := fun c d => ⟨LinearMap.mk₂ ℝ (fun x y => S.G2 x c y d) (by intros; simp [Fer.G2]; ring) (by intros; simp [Fer.G2]; ring) (by intros; simp [Fer.G2]; ring) (by intros; simp [Fer.G2]; ring), fun _ _ => rfl⟩
  obtain ⟨B1, hB1⟩ : ∃ B : F3 →ₗ[ℝ] F3 →ₗ[ℝ] ℝ, ∀ x y, S.G2 (q 0) (q 0) x y = B x y := ⟨LinearMap.mk₂ ℝ (fun x y => S.G2 (q 0) (q 0) x y) (by intros; simp [Fer.G2]; ring) (by intros; simp [Fer.G2]; ring) (by intros; simp [Fer.G2]; ring) (by intros; simp [Fer.G2]; ring), fun _ _ => rfl⟩
  obtain ⟨B2, hB2⟩ : ∃ B : F3 →ₗ[ℝ] F3 →ₗ[ℝ] ℝ, ∀ x y, S.G2 x (q 0) (q 0) y = B x y := ⟨LinearMap.mk₂ ℝ (fun x y => S.G2 x (q 0) (q 0) y) (by intros; simp [Fer.G2]; ring) (by intros; simp [Fer.G2]; ring) (by intros; simp [Fer.G2]; ring) (by intros; simp [Fer.G2]; ring), fun _ _ => rfl⟩
  have e1 : ∀ r, tr2 nA (fun a b => S.G2 (eL A a) (q 0) (eL A b) (q r)) (Xc A r) = B1 (m nFt r) (q r) + B2 (m (nFt + 1) r) (q r) + ∑ s ∈ range nFt, S.G2 (a s) (q 0) (m s r) (q r) := fun r => by
    --> r : ℕ
    --> ⊢ tr2 nA (fun a b => S.G2 (eL A a) (q 0) (eL A b) (q r)) (Xc A r) = (B1 (m nFt r)) (q r) + (B2 (m (nFt + 1) r)) (q r) + ∑ s ∈ range nFt, S.G2 (a s) (q 0) (m s r) (q r)
    obtain ⟨B, hB⟩ := b13 (q 0) (q r); rw [← hB1, ← hB2]; unfold Xc; /-> B : F3 →ₗ[ℝ] F3 →ₗ[ℝ] ℝ;  hB : ∀ (x y : F3), S.G2 x (q 0) y (q r) = (B x) y  ⊢ (tr2 nA … fun a b => Qv A 0 a * cm (el A) nFt r b + cm (el A) (nFt + 1) r a * Qv A 0 b + ∑ s ∈ range nFt, ca (el A) s a * cm (el A) s r b) = S.G2 (q 0) (q 0) (m nFt r) (q r) + S.G2 (m (nFt + 1) r) (q 0) (q 0) (q r) + … -/ simp only [hB, tr2_add, tr2_sum, tr2_out, hq, hm, h_a]
  have e2 : tr2 nA (fun a b => B1 (eL A a) (eL A b)) (Ac A) - tr2 nA (fun a b => B2 (eL A a) (eL A b)) (Bc A) = 2 * ∑ r ∈ range nq, B1 (m nFt r) (q r) + 2 * ∑ r ∈ range nq, B2 (m (nFt + 1) r) (q r)
      - (tr2 nq (fun j k => B1 (q j) (q k)) (Nc A) + tr2 nq (fun j k => B2 (q j) (q k)) (Kc A)) := by
    unfold Ac Bc; simp only [tr2_sub, tr2_mul, tr2_sum, tr2_out, lin_sum, lin_mul, hq, hm, map_sum, map_smul, smul_eq_mul]
    --> ⊢ 2 * ∑ x ∈ range nq, (B1 (m nFt x)) (q x) - ∑ x ∈ range nq, ∑ x_1 ∈ range nq, (Nc A x x_1 + (1 - omg x * omg x_1) * Kc A x x_1) * (B1 (q x)) (q x_1) - (∑ x ∈ range nq, ∑ x_1 ∈ range nq, omg x * omg x_1 * Kc A x x_1 * (B2 (q x)) (q x_1) - 2 * ∑ x ∈ range nq, (B2 (m (nFt + 1) x)) (q x)) = 2 * ∑ x ∈ range nq, (B1 (m nFt x)) (q x) + 2 * ∑ x ∈ range nq, (B2 (m (nFt + 1) x)) (q x) - …
    have : tr2 nq (fun j k => B1 (q j) (q k)) (Nc A) + tr2 nq (fun j k => B2 (q j) (q k)) (Kc A) = ∑ j ∈ range nq, ∑ k ∈ range nq, (Nc A j k + (1 - omg j * omg k) * Kc A j k) * B1 (q j) (q k) + ∑ j ∈ range nq, ∑ k ∈ range nq, omg j * omg k * Kc A j k * B2 (q j) (q k) := by
      simp only [tr2, ← sum_add_distrib]; refine scongr fun j => scongr fun k => ?_; simp only [← hB1, ← hB2, omg]
      --> j k : ℕ
      --> ⊢ Nc A j k * S.G2 (q 0) (q 0) (q j) (q k) + Kc A j k * S.G2 (q j) (q 0) (q 0) (q k) = (Nc A j k + (1 - (if j = 0 then 0 else 1) * if k = 0 then 0 else 1) * Kc A j k) * S.G2 (q 0) (q 0) (q j) (q k) + ((if j = 0 then 0 else 1) * if k = 0 then 0 else 1) * Kc A j k * S.G2 (q j) (q 0) (q 0) (q k)
      split_ifs with h1 h2 h2 <;> (try subst h1) <;> (try subst h2) <;> (try ring1)
      --> h1 : ¬j = 0
      --> ⊢ Nc A j 0 * S.G2 (q 0) (q 0) (q j) (q 0) + Kc A j 0 * S.G2 (q j) (q 0) (q 0) (q 0) = (Nc A j 0 + (1 - 1 * 0) * Kc A j 0) * S.G2 (q 0) (q 0) (q j) (q 0) + 1 * 0 * Kc A j 0 * S.G2 (q j) (q 0) (q 0) (q 0)
      simp only [Fer.G2]; rw [S.ps.symm (S.T (q 0) (q j)), S.TT (q 0) (q 0) (q j) (q 0), S.g_comm (q j)]; ring
    linarith
  have h1 := S.mono c1 P1 P2 (eL A); have h2 := S.exchb c1 P3 P4 (eL A); simp only [hB1] at h1 ⊢; simp only [hB2] at h2 ⊢
  --> h1 : tr2 nA (fun i j => 2 * (S.g (eL A i)) (eL A j) - (ip (q 0)) (eL A i) * (S.g (q 0)) (eL A j) - (ip (q 0)) (eL A j) * (S.g (q 0)) (eL A i) + 2 * (ip (q 0)) (eL A i) * (ip (q 0)) (eL A j) - (B1 (eL A i)) (eL A j)) (Ac A) ≤ 2 * (2 - (S.g (q 0)) (q 0)) * tr2 nA (fun i j => (ip (eL A i)) (eL A j)) fun a b => cP (el A) a b
  --> h2 : tr2 nA (fun i j => (B2 (eL A i)) (eL A j) + (S.g (eL A i)) (eL A j) - 2 * (ip (q 0)) (eL A i) * (S.g (q 0)) (eL A j) - 2 * (ip (q 0)) (eL A j) * (S.g (q 0)) (eL A i) + 4 * (ip (q 0)) (eL A i) * (ip (q 0)) (eL A j)) (Bc A) ≤ 2 * (2 - (S.g (q 0)) (q 0)) * tr2 nA (fun i j => (ip (eL A i)) (eL A j)) fun a b => cK (el A) a b
  --> ⊢ … ≤ … - tr2 nq (fun r r' => (B1 (q r)) (q r')) (Nc A) - tr2 nq (fun r r' => (B2 (q r)) (q r')) (Kc A)
  have e3 : ctr A = tr2 nA (fun i j => ip (eL A i) (eL A j)) (fun a b => cP (el A) a b) + tr2 nA (fun i j => ip (eL A i) (eL A j)) (fun a b => cK (el A) a b) := by
    rw [← tr2_add]; /-> ⊢ ctr A = tr2 nA (fun i j => (ip (eL A i)) (eL A j)) fun p q => cP (el A) p q + cK (el A) p q -/ exact rcongr fun a h => rcongr fun b k => by rw [sl a h b k]
  have e4 : tr2 nA (fun i j => 2 * S.g (eL A i) (eL A j) - ip (q 0) (eL A i) * S.g (q 0) (eL A j) - ip (q 0) (eL A j) * S.g (q 0) (eL A i) + 2 * ip (q 0) (eL A i) * ip (q 0) (eL A j) - B1 (eL A i) (eL A j)) (Ac A) +
      tr2 nA (fun i j => B2 (eL A i) (eL A j) + S.g (eL A i) (eL A j) - 2 * ip (q 0) (eL A i) * S.g (q 0) (eL A j) - 2 * ip (q 0) (eL A j) * S.g (q 0) (eL A i) + 4 * ip (q 0) (eL A i) * ip (q 0) (eL A j)) (Bc A) +
      (tr2 nA (fun a b => B1 (eL A a) (eL A b)) (Ac A) - tr2 nA (fun a b => B2 (eL A a) (eL A b)) (Bc A)) =
      tr2 nA (fun i j => S.g (eL A i) (eL A j)) (fun a b => 2 * Ac A a b + Bc A a b) + (∑ b ∈ range nA, cbe A b * SQ A 0 b - S.g (q 0) (lin nA (eL A) (cbe A))) := by
    have : ∑ b ∈ range nA, cbe A b * SQ A 0 b - S.g (q 0) (lin nA (eL A) (cbe A)) = tr2 nA (fun a b => SQ A 0 a * (SQ A 0 b - S.g (q 0) (eL A b))) (fun a b => Ac A a b + 2 * Bc A a b) + tr2 nA (fun b a => SQ A 0 a * (SQ A 0 b - S.g (q 0) (eL A b))) (fun a b => Ac A a b + 2 * Bc A a b) := by
      rw [map_lin, tr2, sum_comm, tr2]; simp only [cbe, sum_mul, ← sum_sub_distrib, ← sum_add_distrib]; exact scongr fun _ => scongr fun _ => by ring
    rw [this]; simp only [tr2, ← sum_sub_distrib, ← sum_add_distrib]; exact rcongr fun a h => rcongr fun b k => by rw [sq 0 a h, sq 0 b k]; /-> h_a : ∀ (s : ℕ), lin nA (eL A) (ca (el A) s) = a✝ s;  hb : ∀ (s : ℕ), lin n X (cb A s) = b✝ s;  e1 : ∀ (r : ℕ), … = … + ∑ s ∈ range nFt, S.G2 (a✝ s) (q 0) (m s r) (q r);  a : ℕ;  h : a < nA;  b : ℕ;  k : b < nA  ⊢ (long) -/ ring
  have up : ∀ a < nA, lin n X (emb A a) = eL A a := fun a h => by simp [lin, emb, ln a h, eL]
  have up2 : ∀ x : ℕ → ℝ, lin n X (fun p => ∑ a ∈ range nA, x a * emb A a p) = lin nA (eL A) x := fun x => by rw [lin_sum]; /-> x : ℕ → ℝ  ⊢ (∑ k ∈ range nA, lin n X fun p => x k * emb A k p) = lin nA (eL A) x -/ exact rcongr fun a h => by rw [lin_mul, up a h]
  have cg : lin n X (cG A) = q 0 := (up2 _).trans (hq 0)
  have ag : ∀ s, lin n X (caG A s) = a s - b s := fun s => by unfold caG; /-> s : ℕ  ⊢ (lin n X fun p => ∑ a ∈ range nA, ca (el A) s a * emb A a p - cb A s p) = a s - b s -/ rw [lin_sub, up2, h_a, hb]
  have bs : ∀ s, ∀ p < n, cbS A s p = ip.flip (b s) (X p) := fun s p h => by rw [← hb]; /-> s p : ℕ;  h : p < n  ⊢ cbS A s p = (ip.flip (lin n X (cb A s))) (X p) -/ exact mv (ip (X p)) _ fun r k => SM_eq F h k
  have f1 : ∀ s, cbb A s = ip (b s) (b s) := fun s => by rw [cbb, mv _ _ (bs s), hb]; /-> s : ℕ  ⊢ (ip.flip (b s)) (b s) = (ip (b s)) (b s) -/ rfl
  have f2 : ∀ s, cal A s = ip (q 0) (b s) := fun s => by rw [cal, mv _ _ (bs s), cg]; /-> s : ℕ  ⊢ (ip.flip (b s)) (q 0) = (ip (q 0)) (b s) -/ rfl
  have f3 : ∀ j k, cqq A j k = ip (q j) (q k) := fun j k => by rw [cqq, mv _ _ (sq j), hq]
  have f4 : ∀ s j k, cmm A s j k = (1 + Fer.om j * Fer.om k) * ip (m s j) (m s k) := fun s j k => by simp only [cmm, Sm]; rw [mv _ _ (s1 _), hm, hm]; /-> s j k : ℕ  ⊢ (1 + omg j * omg k) * (ip (m s j)) (m s k) = (1 + Fer.om j * Fer.om k) * (ip (m s j)) (m s k) -/ rfl
  have f5 : ∀ s j, ccm A s j = Fer.om j * ip (q 0) (m s j) := fun s j => by rw [ccm, mv _ _ (sq 0), hm]; /-> s j : ℕ  ⊢ omg j * (ip (q 0)) (m s j) = Fer.om j * (ip (q 0)) (m s j) -/ rfl
  have e5 : tr2 n (fun p q => S.g (X p) (X q)) (fun p q => ∑ a ∈ range nA, emb A a p * MlG A a q) = tr2 nA (fun a b => S.g (eL A a) (eL A b)) (Ml A) := by
    rw [tr2_sum]; refine rcongr fun a h => ?_; unfold MlG; /-> h_a : ∀ (s : ℕ), lin nA (eL A) (ca (el A) s) = a✝ s;  e1 : ∀ (r : ℕ), … = … + ∑ s ∈ range nFt, S.G2 (a✝ s) (q 0) (m s r) (q r);  ag : ∀ (s : ℕ), lin n X (caG A s) = a✝ s - b s;  a : ℕ;  h : a < nA  ⊢ (tr2 n (fun p q => (S.g (X p)) (X q)) fun p q => emb A a p * ∑ b ∈ range nA, Ml A a b * emb A b q) = ∑ q ∈ range nA, Ml A a q * … a q -/ rw [tr2_out, up a h, up2, map_lin]
  have e6 : ∑ j ∈ range nq, S.g (q j) (lin nA (eL A) (cL1 A j)) + ∑ s ∈ range nFt, ∑ j ∈ range nq, S.g (m s j) (lin nA (eL A) (cL2 A s j)) =
      ∑ s ∈ range nFt, ((1 / cx A s + 1 / cy A s) * S.Yb nq (m s) q (cw A s) + 2 * ∑ j ∈ range nq, Fer.om j * ip (q 0) (m s j) * S.g (a s) (q j)) := by
    unfold cL1 cL2; simp only [lin_sum, lin_add, lin_sub, lin_mul, hq, hm, h_a, map_sum, map_add, map_sub, map_smul, smul_eq_mul]
    --> ⊢ ∑ x ∈ range nq, ∑ x_1 ∈ range nFt, (cz A x_1 * ∑ x_2 ∈ range nq, cmm A x_1 x x_2 * (S.g (q x)) (q x_2) + 2 * ccm A x_1 x * (S.g (q x)) (a x_1)) + ∑ x ∈ range nFt, ∑ x_1 ∈ range nq, cz A x * (cww A x x_1 * (S.g (m x x_1)) (m x x_1) - ∑ x_2 ∈ range nq, (1 + omg x_1 * omg x_2) * cqq A x_1 x_2 * (S.g (m x x_1)) (m x x_2)) = …
    rw [sum_comm, ← sum_add_distrib]; refine scongr fun s => ?_
    --> s : ℕ
    --> ⊢ ∑ x ∈ range nq, (cz A s * ∑ x_1 ∈ range nq, cmm A s x x_1 * (S.g (q x)) (q x_1) + 2 * ccm A s x * (S.g (q x)) (a s)) + ∑ x ∈ range nq, cz A s * (cww A s x * (S.g (m s x)) (m s x) - ∑ x_1 ∈ range nq, (1 + omg x * omg x_1) * cqq A x x_1 * (S.g (m s x)) (m s x_1)) = … + …
    rw [Fer.Yb, mul_sum, mul_sum, ← sum_add_distrib, ← sum_add_distrib]; refine scongr fun j => ?_
    --> j : ℕ  ⊢ (long)
    simp only [f4, f5, cww, f3, cz, show omg = Fer.om from rfl, S.g_comm (a s)]; ring
  have h3 := rle fun s h => S.sterm nq (m s) q c1 (cw A s) (wpos s h).2.2 (a s) (b s) (wpos s h).1 (wpos s h).2.1
  --> h3 : ∑ x ∈ range nFt, (-(cx A x * (S.g (a x - b x)) (a x - b x)) - cy A x * ((ip (b x)) (b x) * (2 - (S.g (q 0)) (q 0)) + 2 * (ip (q 0)) (b x) * (S.g (q 0)) (b x) - 2 * (ip (q 0)) (b x) ^ 2) - (1 / cx A x + 1 / cy A x) * S.Yb nq (m x) q (cw A x) - 2 * ∑ j ∈ range nq, Fer.om j * (ip (q 0)) (m x j) * (S.g (a x)) (q j)) ≤ ∑ x ∈ range nFt, 2 * ∑ j ∈ range nq, S.G2 (a x) (q 0) (m x j) (q j)
  rw [tr2_sub, tr2_add, e5]; unfold Ml chG
  simp only [e1, tr2_sub, tr2_add, tr2_sum, tr2_out, lin_sub, lin_mul, lin_sum, hq, hm, hb, cg, ag, map_sub (S.g (q 0)), map_smul, map_sum, smul_eq_mul, f1, f2] at e4 ⊢
  --> e4 : … = (tr2 nA … fun p q => 2 * Ac A p q) + tr2 nA (fun i j => (S.g (eL A i)) (eL A j)) (Bc A) + …
  --> ⊢ (long)
  rw [sum_add_distrib, sum_add_distrib, sum_comm (s := range nq) (t := range nFt)]; rw [← mul_sum] at h3
  --> h3 : … ≤ 2 * ∑ i ∈ range nFt, ∑ j ∈ range nq, S.G2 (a i) (q 0) (m i j) (q j)  ⊢ (long)
  have e7 : ∑ s ∈ range nFt, cy A s * (ip (b s) (b s) * (2 - S.g (q 0) (q 0)) + 2 * ip (q 0) (b s) * S.g (q 0) (b s) - 2 * ip (q 0) (b s) ^ 2) + ∑ s ∈ range nFt, 2 * cy A s * (ip (q 0) (b s) ^ 2 - ip (b s) (b s)) +
      ∑ s ∈ range nFt, cy A s * (ip (b s) (b s) * S.g (q 0) (q 0) - 2 * ip (q 0) (b s) * S.g (q 0) (b s)) = 0 := by simp only [← sum_add_distrib]; /-> ⊢ ∑ x ∈ range nFt, (cy A x * ((ip (b x)) (b x) * (2 - (S.g (q 0)) (q 0)) + 2 * (ip (q 0)) (b x) * (S.g (q 0)) (b x) - 2 * (ip (q 0)) (b x) ^ 2) + 2 * cy A x * ((ip (q 0)) (b x) ^ 2 - (ip (b x)) (b x)) + cy A x * ((ip (b x)) (b x) * (S.g (q 0)) (q 0) - 2 * (ip (q 0)) (b x) * (S.g (q 0)) (b x))) = 0 -/ exact sum_eq_zero fun _ _ => by ring
  rw [sum_sub_distrib, sum_sub_distrib, sum_sub_distrib, sum_neg_distrib] at h3; rw [sum_add_distrib] at e6; rw [e3]; /-> e6 : … = ∑ x ∈ range nFt, (1 / cx A x + 1 / cy A x) * S.Yb nq (m x) q (cw A x) + ∑ x ∈ range nFt, 2 * ∑ j ∈ range nq, Fer.om j * (ip (q 0)) (m x j) * (S.g (a x)) (q j);  h3 : -∑ x ∈ range nFt, cx A x * (S.g (a x - b x)) (a x - b x) - ∑ x ∈ range nFt, … - ∑ x ∈ range nFt, … - ∑ x ∈ range nFt, … ≤ …  ⊢ (long) -/ linarith
end
end
section
open Numerics
lemma nuclei_eq : nuclei = (List.range 16).map fun A => (Zn A, Rp A) := by
  have : ∀ A, Rp A = !₂[Rn A 0, Rn A 1, Rn A 2] := fun A => congrArg _ (funext fun k => by fin_cases k <;> rfl)
  simp only [this]; /-> ⊢ nuclei = List.map (fun A => (Zn A, !₂[Rn A 0, Rn A 1, Rn A 2])) (List.range 16) -/ simp [List.range_succ, nuclei, Zn, Rn]
lemma enuc_eq : nuclearRepulsion nuclei = Enuc := by
  have ap : ∀ (l : List (ℝ × Space)) x, nuclearRepulsion (l ++ [x]) = nuclearRepulsion l + (l.map fun m => m.1 * x.1 / ‖m.2 - x.2‖).sum := fun l x => by
    --> l : List (ℝ × Space);  x : ℝ × Space
    --> ⊢ nuclearRepulsion (l ++ [x]) = nuclearRepulsion l + (List.map (fun m => m.1 * x.1 / ‖m.2 - x.2‖) l).sum
    induction l with
    --> ⊢ nuclearRepulsion ([] ++ [x]) = nuclearRepulsion [] + (List.map (fun m => m.1 * x.1 / ‖m.2 - x.2‖) []).sum
    | nil => simp [nuclearRepulsion]
    --> a : ℝ × Space
    --> ih : nuclearRepulsion (l ++ [x]) = nuclearRepulsion l + (List.map (fun m => m.1 * x.1 / ‖m.2 - x.2‖) l).sum
    --> ⊢ nuclearRepulsion (a :: l ++ [x]) = nuclearRepulsion (a :: l) + (List.map (fun m => m.1 * x.1 / ‖m.2 - x.2‖) (a :: l)).sum
    | cons a l ih => simp [nuclearRepulsion, ih]; /-> ⊢ (List.map (fun m => a.1 * m.1 / ‖a.2 - m.2‖) l).sum + a.1 * x.1 / ‖a.2 - x.2‖ + (nuclearRepulsion l + (List.map (fun m => m.1 * x.1 / ‖m.2 - x.2‖) l).sum) = (List.map (fun m => a.1 * m.1 / ‖a.2 - m.2‖) l).sum + nuclearRepulsion l + (a.1 * x.1 / ‖a.2 - x.2‖ + (List.map (fun m => m.1 * x.1 / ‖m.2 - x.2‖) l).sum) -/ ring
  rw [nuclei_eq, Enuc]; generalize 16 = N
  --> N : ℕ
  --> ⊢ nuclearRepulsion (List.map (fun A => (Zn A, Rp A)) (List.range N)) = ∑ A ∈ range N, ∑ B ∈ range A, Zn B * Zn A / √((Rn B 0 - Rn A 0) * (Rn B 0 - Rn A 0) + (Rn B 1 - Rn A 1) * (Rn B 1 - Rn A 1) + (Rn B 2 - Rn A 2) * (Rn B 2 - Rn A 2))
  induction N with
  --> ⊢ nuclearRepulsion (List.map (fun A => (Zn A, Rp A)) (List.range 0)) = ∑ A ∈ range 0, …
  | zero => rfl
  | succ N ih =>
    --> ih : nuclearRepulsion (List.map (fun A => (Zn A, Rp A)) (List.range N)) = ∑ A ∈ range N, ∑ B ∈ range A, Zn B * Zn A / √((Rn B 0 - Rn A 0) * (Rn B 0 - Rn A 0) + (Rn B 1 - Rn A 1) * (Rn B 1 - Rn A 1) + (Rn B 2 - Rn A 2) * (Rn B 2 - Rn A 2))
    --> ⊢ nuclearRepulsion (List.map (fun A => (Zn A, Rp A)) (List.range (N + 1))) = ∑ A ∈ range (N + 1), …
    rw [sum_range_succ, ← ih, List.range_succ, List.map_append, List.map_singleton, ap, List.map_map, ← List.sum_toFinset _ List.nodup_range, List.toFinset_range]
    --> ⊢ nuclearRepulsion (List.map (fun A => (Zn A, Rp A)) (List.range N)) + (range N).sum ((fun m => m.1 * (Zn N, Rp N).1 / ‖m.2 - (Zn N, Rp N).2‖) ∘ fun A => (Zn A, Rp A)) = nuclearRepulsion (List.map (fun A => (Zn A, Rp A)) (List.range N)) + ∑ B ∈ range N, Zn B * Zn N / √((Rn B 0 - Rn N 0) * (Rn B 0 - Rn N 0) + (Rn B 1 - Rn N 1) * (Rn B 1 - Rn N 1) + (Rn B 2 - Rn N 2) * (Rn B 2 - Rn N 2))
    exact congrArg _ (scongr fun B => by simp only [Function.comp, norm_d2]; /-> B : ℕ  ⊢ Zn B * Zn N / √(d2 (Rp B).ofLp (Rp N).ofLp) = … -/ rfl)
def dens (f : ℕ → ℕ → ℝ) : F3 := ∑ a ∈ range nv, ∑ p ∈ range nv, f a p • (X a * X p)
lemma fam_dens (f : ℕ → ℕ → ℕ → ℝ) (i) : fam 0 nv nv (fun a p i => syC (f i) a p) i = dens (f i) := by
  trans ∑ a ∈ range nv, ∑ p ∈ range nv, (if fs a < fs p then 0 else f i a p) • (X a * X p) + ∑ p ∈ range nv, ∑ a ∈ range nv, (if fs a < fs p then f i a p else 0) • (X a * X p)
  --> ⊢ … = ∑ a ∈ range nv, ∑ p ∈ range nv, (if fs a < fs p then 0 else f i a p) • (X a * X p) + ∑ p ∈ range nv, ∑ a ∈ range nv, (if fs a < fs p then f i a p else 0) • (X a * X p)
  · simp only [← sum_add_distrib]; refine scongr fun a => scongr fun p => ?_
    --> a p : ℕ
    --> ⊢ (if fs (0 + a) < fs p then 0 else (fun a p i => syC (f i) a p) a p i) • (X (0 + a) * X p) = … + (if fs p < fs a then f i p a else 0) • (X p * X a)
    rw [zero_add, mul_comm (X p), ← add_smul]; refine congrArg (· • _) ?_; simp only [syC]; /-> ⊢ (if fs a < fs p then 0 else if fs a = fs p then f i a p else f i a p + f i p a) = … + if fs p < fs a then f i p a else 0 -/ split_ifs <;> first | omega | ring
  --> ⊢ ∑ a ∈ range nv, ∑ p ∈ range nv, (if fs a < fs p then 0 else f i a p) • (X a * X p) + ∑ p ∈ range nv, ∑ a ∈ range nv, (if fs a < fs p then f i a p else 0) • (X a * X p) = dens (f i)
  · rw [sum_comm (f := fun p a => (if fs a < fs p then f i a p else 0) • (X a * X p))]; simp only [← sum_add_distrib]; /-> ⊢ ∑ x ∈ range nv, ∑ x_1 ∈ range nv, ((if fs x < fs x_1 then 0 else f i x x_1) • (X x * X x_1) + (if fs x < fs x_1 then f i x x_1 else 0) • (X x * X x_1)) = dens (f i) -/ exact scongr fun a => scongr fun p => by split_ifs <;> simp
lemma dens_out (c : ℝ) (x y : ℕ → ℝ) : dens (fun a b => c * (x a * y b)) = c • (lin nv X x * lin nv X y) := by simp only [lin, sum_mul_sum, smul_sum, smul_mul_smul_comm, smul_smul, dens]
lemma dens_sum (N) (f : ℕ → ℕ → ℕ → ℝ) : dens (fun a b => ∑ k ∈ range N, f k a b) = ∑ k ∈ range N, dens (f k) := by simp only [dens, sum_smul]; /-> ⊢ ∑ x ∈ range nv, ∑ x_1 ∈ range nv, ∑ i ∈ range N, f i x x_1 • (X x * X x_1) = ∑ k ∈ range N, ∑ a ∈ range nv, ∑ p ∈ range nv, f k a p • (X a * X p) -/ exact (scongr fun _ => sum_comm).trans sum_comm
lemma dens_two (f : ℕ → ℕ → ℝ) : Dp (dens fun a b => f a b * sq2) (dens fun a b => f a b * sq2) = 2 * Dp (dens f) (dens f) := by
  have : (dens fun a b => f a b * sq2) = sq2 • dens f := by simp only [dens, smul_sum, smul_smul, mul_comm sq2]
  rw [this]; /-> ⊢ (Dp (sq2 • dens f)) (sq2 • dens f) = 2 * (Dp (dens f)) (dens f) -/ simp [sq2, ← mul_assoc]
lemma nrm_up {K f} {t e : ℝ} (h : |nrm (BK K) f - t| ≤ e) : ∑ i ∈ range K, Dp (f i) (f i) ≤ (t + e) ^ 2 := by
  rw [← BK_eq]; /-> ⊢ ((BK K) f) f ≤ (t + e) ^ 2 -/ exact (sqrt_le_iff.1 (by rw [nrm] at h; linarith [abs_le.1 h])).2
def orbi (i : ℕ) : F3 := lin nv X (uo i)
lemma HS_smooth {f} (h : f ∈ HS) : ContDiff ℝ (⊤ : ℕ∞) f := by
  induction h using Submodule.span_induction with
  --> h : f ∈ {f | ∃ s A t, 0 < s ∧ f = H s A t}
  | mem f h => obtain ⟨s, A, t, -, rfl⟩ := h; /-> s : ℝ;  A : Fin 3 → ℝ;  t : Fin 3 → ℕ  ⊢ ContDiff ℝ (↑⊤) (H s A t) -/ exact H_smooth _ _ _
  --> ⊢ ContDiff ℝ (↑⊤) 0
  | zero => exact contDiff_const
  --> hx✝ : x✝ ∈ Submodule.span ℝ {f | ∃ s A t, 0 < s ∧ f = H s A t}
  --> hy✝ : y✝ ∈ Submodule.span ℝ {f | ∃ s A t, 0 < s ∧ f = H s A t};  a : ContDiff ℝ (↑⊤) x✝
  --> b : ContDiff ℝ (↑⊤) y✝  ⊢ ContDiff ℝ (↑⊤) (x✝ + y✝)
  | add _ _ _ _ a b => exact a.add b
  --> c : ℝ;  hx✝ : x✝ ∈ Submodule.span ℝ {f | ∃ s A t, 0 < s ∧ f = H s A t};  a : ContDiff ℝ (↑⊤) x✝
  --> ⊢ ContDiff ℝ (↑⊤) (c • x✝)
  | smul c _ _ a => exact a.const_smul c
section
variable (F : Facts)
include F
lemma orbi_on {i j} (hi : i < nU) (hj : j < nU) : ip (orbi i) (orbi j) = if i = j then 1 else 0 := by
  obtain ⟨w, h⟩ : ∃ w : ℕ → F3, ∀ i, lin nv X (uw i) = w i := ⟨_, fun _ => rfl⟩
  have g : ∀ i j, uG i j = ip (lin nv X (ur i)) (lin nv X (ur j)) := fun i j => mv _ _ fun a ha => mv (ip.flip (X a)) _ fun b hb => SM_eq F (by om) (by om)
  have e : ∀ i, w i = lin nv X (ur i) - ∑ l ∈ range i, (LD l i / LD l l) • w l := fun i => by
    --> hi : i✝ < nU  ⊢ w i = lin nv X (ur i) - ∑ l ∈ range i, (LD l i / LD l l) • w l
    rw [← h, show uw i = fun a => ur i a - ∑ l ∈ range i, LD l i / LD l l * uw l a from funext fun a => by rw [uw]]; /-> ⊢ (lin nv X fun a => ur i a - ∑ l ∈ range i, LD l i / LD l l * uw l a) = … -/ simp only [lin_sub, lin_sum, lin_mul, h]
  have l : ∀ j i, LD j i = ip (w j) (lin nv X (ur i)) := fun j => by
    --> hj : j✝ < nU  ⊢ ∀ (i : ℕ), LD j i = (ip (w j)) (lin nv X (ur i))
    induction j using Nat.strong_induction_on with | _ j ih =>
    --> ih : ∀ m < j, ∀ (i : ℕ), LD m i = (ip (w m)) (lin nv X (ur i))
    intro i; rw [LD, e j, g, map_sub, LinearMap.sub_apply, map_sum ip, LinearMap.sum_apply]; /-> hi : i✝ < nU  ⊢ (ip (lin nv X (ur j))) (lin nv X (ur i)) - ∑ l ∈ range j, LD l j / LD l l * LD l i = (ip (lin nv X (ur j))) (lin nv X (ur i)) - ∑ d ∈ range j, (ip ((LD d j / LD d d) • w d)) (lin nv X (ur i)) -/ exact congrArg _ (rcongr fun k hk => by rw [ih k hk i]; /-> k : ℕ;  hk : k < j  ⊢ LD k j / LD k k * (ip (w k)) (lin nv X (ur i)) = (ip ((LD k j / LD k k) • w k)) (lin nv X (ur i)) -/ simp)
  have o : ∀ i < nU, ∀ j ≤ i, ip (w j) (w i) = if j = i then LD i i else 0 := fun i => by
    --> hi : i✝ < nU  ⊢ i < nU → ∀ j ≤ i, (ip (w j)) (w i) = if j = i then LD i i else 0
    induction i using Nat.strong_induction_on with | _ i ih =>
    --> ih : ∀ m < i, m < nU → ∀ j ≤ m, (ip (w j)) (w m) = if j = m then LD m m else 0
    intro hi; have k : ∀ j < i, ip (w j) (w i) = 0 := fun j hj => by
      --> hj✝ : j✝ < nU;  hi : i < nU;  hj : j < i  ⊢ (ip (w j)) (w i) = 0
      rw [e i, map_sub, ← l, map_sum, sum_eq_single_of_mem j (mem_range.2 hj), map_smul, ih j hj (by omega) j le_rfl, if_pos rfl, smul_eq_mul, div_mul_cancel₀ _ (F_ub0 F j (by omega)).1.ne', sub_self]
      --> ⊢ ∀ b ∈ range i, b ≠ j → (ip (w j)) ((LD b i / LD b b) • w b) = 0
      intro m hm n; rw [mem_range] at hm; rw [map_smul]; rcases le_total j m with c | c
      --> m : ℕ;  hm : m < i;  n : m ≠ j;  c : j ≤ m  ⊢ (LD m i / LD m m) • (ip (w j)) (w m) = 0
      · rw [ih m hm (by omega) j c, if_neg n.symm, smul_zero]
      --> m : ℕ;  hm : m < i;  n : m ≠ j;  c : m ≤ j  ⊢ (LD m i / LD m m) • (ip (w j)) (w m) = 0
      · rw [ip_comm, ih j hj (by omega) m c, if_neg n, smul_zero]
    --> hi : i < nU
    intro j hj; split_ifs with c; swap; /-> hj✝ : j✝ < nU;  hj : j ≤ i;  c : ¬j = i  ⊢ (ip (w j)) (w i) = 0 -/ exact k j (by omega)
    --> hj✝ : j✝ < nU;  hj : j ≤ i;  c : j = i  ⊢ (ip (w j)) (w i) = LD i i
    rw [e i, c, map_sub, ← l, map_sum, sum_eq_zero fun m hm => by rw [map_smul, ip_comm, k m (mem_range.1 hm), smul_zero], sub_zero]
  unfold orbi uo; simp only [lin_mul, h, map_smul, LinearMap.smul_apply, smul_eq_mul]; rcases lt_trichotomy i j with c | rfl | c
  --> c : i < j  ⊢ 1 / √(LD j j) * (1 / √(LD i i) * (ip (w i)) (w j)) = if i = j then 1 else 0
  · simp [o j hj i c.le, c.ne]
  --> hj : i < nU  ⊢ 1 / √(LD i i) * (1 / √(LD i i) * (ip (w i)) (w i)) = if i = i then 1 else 0
  · have := (F_ub0 F i hi).1; simp only [o i hi i le_rfl, if_true]; field_simp; /-> this : 0 < LD i i  ⊢ LD i i = √(LD i i) ^ 2 -/ rw [sq_sqrt this.le]
  --> c : j < i  ⊢ 1 / √(LD j j) * (1 / √(LD i i) * (ip (w i)) (w j)) = if i = j then 1 else 0
  · rw [ip_comm]; /-> ⊢ 1 / √(LD j j) * (1 / √(LD i i) * (ip (w j)) (w i)) = if i = j then 1 else 0 -/ simp [o i hi j c.le, c.ne, c.ne']
lemma two_body : 2 * Dp (dens uR) (dens uR) - 2 * ∑ g ∈ range 23, Dp (dens (uD g)) (dens (uD g)) + tr2 nU (fun p q => Dp (orbi p * orbi q) (orbi p * orbi q)) uB ≤ (topA + errA) ^ 2 + (topB + errB) ^ 2 - (topC - errC) ^ 2 := by
  obtain ⟨k1, k2, k3, -⟩ := F_ub2 F; obtain ⟨w1, w2⟩ := F_ub1 F
  --> k1 : KKA + KKB = nUp + 1;  k2 : KKC = 23 + nUn;  k3 : errC ≤ topC
  --> w1 : ∀ p < nU, ∀ q < nU, uB p q + uB q p ≤ uW p q + uW q p
  --> w2 : ∀ k < nUp + nUn, xp k < nU ∧ xq k < nU
  have a := add_le_add (nrm_up (famA F)) (nrm_up (famB F))
  --> a : ∑ i ∈ range KKA, (Dp (fam 0 nv nv (fun a p i => syC (uP i) a p) i)) (fam 0 nv nv (fun a p i => syC (uP i) a p) i) + ∑ i ∈ range KKB, (Dp (fam 0 nv nv (fun a p i => syC (uP (KKA + i)) a p) i)) (fam 0 nv nv (fun a p i => syC (uP (KKA + i)) a p) i) ≤ (topA + errA) ^ 2 + (topB + errB) ^ 2
  have c : (topC - errC) ^ 2 ≤ _ := (le_sqrt (sub_nonneg.2 k3) ((BK_ps KKC).pos (fam 0 nv nv fun a p i => syC (uN i) a p))).1 (by have := famC F; rw [nrm] at this; /-> this : |√(((BK KKC) (fam 0 nv nv fun a p i => syC (uN i) a p)) (fam 0 nv nv fun a p i => syC (uN i) a p)) - topC| ≤ errC  ⊢ topC - errC ≤ √(((BK KKC) (fam 0 nv nv fun a p i => syC (uN i) a p)) (fam 0 nv nv fun a p i => syC (uN i) a p)) -/ linarith [abs_le.1 this])
  --> c : (topC - errC) ^ 2 ≤ ((BK KKC) (fam 0 nv nv fun a p i => syC (uN i) a p)) (fam 0 nv nv fun a p i => syC (uN i) a p)
  simp only [BK_eq, fam_dens] at a c; rw [← sum_range_add (fun i => Dp (dens (uP i)) (dens (uP i))), k1, sum_range_succ] at a; rw [k2, sum_range_add] at c
  --> a : ∑ x ∈ range nUp, (Dp (dens (uP x))) (dens (uP x)) + (Dp (dens (uP nUp))) (dens (uP nUp)) ≤ …
  --> c : (topC - errC) ^ 2 ≤ ∑ x ∈ range 23, (Dp (dens (uN x))) (dens (uN x)) + ∑ x ∈ range nUn, (Dp (dens (uN (23 + x)))) (dens (uN (23 + x)))
  obtain ⟨D, hD⟩ : ∃ D : ℕ → ℕ → ℝ, ∀ p q, Dp (orbi p * orbi q) (orbi p * orbi q) = D p q := ⟨_, fun _ _ => rfl⟩
  have p : ∀ k, Dp (dens fun a b => xl a k * xr b k) (dens fun a b => xl a k * xr b k) = xw k ^ 2 * D (xp k) (xq k) := fun k => by
    --> k : ℕ
    --> ⊢ (Dp (dens fun a b => xl a k * xr b k)) (dens fun a b => xl a k * xr b k) = xw k ^ 2 * D (xp k) (xq k)
    simp only [xl, xr, mul_assoc, dens_out, map_smul, LinearMap.smul_apply, smul_eq_mul, ← hD, orbi]; /-> ⊢ xw k * (xw k * (Dp (lin nv X (uo (xp k)) * lin nv X (uo (xq k)))) (lin nv X (uo (xp k)) * lin nv X (uo (xq k)))) = xw k ^ 2 * (Dp (lin nv X (uo (xp k)) * lin nv X (uo (xq k)))) (lin nv X (uo (xp k)) * lin nv X (uo (xq k))) -/ ring
  rw [rcongr (g := fun k => xw k ^ 2 * D (xp k) (xq k)) fun k hk => by unfold uP; simp only [if_pos hk, p]] at a; unfold uP at a; simp only [lt_irrefl, if_false, dens_two] at a
  --> a : ∑ x ∈ range nUp, xw x ^ 2 * D (xp x) (xq x) + 2 * (Dp (dens uR)) (dens uR) ≤ …
  rw [rcongr (g := fun g => 2 * Dp (dens (uD g)) (dens (uD g))) fun k hk => by unfold uN; simp only [if_pos hk, dens_two], ← mul_sum] at c
  --> c : (topC - errC) ^ 2 ≤ 2 * ∑ i ∈ range 23, (Dp (dens (uD i))) (dens (uD i)) + …
  unfold uN at c; simp only [Nat.not_lt.2 (Nat.le_add_right _ _), if_false, Nat.add_sub_cancel_left, p] at c
  --> c : (topC - errC) ^ 2 ≤ … + ∑ x ∈ range nUn, xw (nUp + x) ^ 2 * D (xp (nUp + x)) (xq (nUp + x))
  have s : ∀ M, 2 * tr2 nU D M = tr2 nU D fun p q => M p q + M q p := fun M => by
    --> M : ℕ → ℕ → ℝ  ⊢ 2 * tr2 nU D M = tr2 nU D fun p q => M p q + M q p
    rw [tr2_add, two_mul]; /-> ⊢ tr2 nU D M + tr2 nU D M = tr2 nU D M + tr2 nU D fun p q => M q p -/ exact congrArg _ (sum_comm.trans (scongr fun p => scongr fun q => by simp only [← hD, mul_comm (orbi p)]))
  have l : 2 * tr2 nU D uB ≤ 2 * tr2 nU D uW := by rw [s, s]; /-> ⊢ (tr2 nU D fun p q => uB p q + uB q p) ≤ tr2 nU D fun p q => uW p q + uW q p -/ exact rle fun p hp => rle fun q hq => mul_le_mul_of_nonneg_right (w1 p hp q hq) (hD p q ▸ Dp_ps.pos _)
  have e : tr2 nU D uW = ∑ k ∈ range (nUp + nUn), (if k < nUp then xw k ^ 2 else -xw k ^ 2) * D (xp k) (xq k) := by
    unfold uW; rw [tr2_sum]; refine rcongr fun k hk => ?_; generalize (if k < nUp then xw k ^ 2 else -xw k ^ 2) = z; /-> k : ℕ;  hk : k < nUp + nUn;  z : ℝ  ⊢ (tr2 nU D fun p q => if xp k = p ∧ xq k = q then z else 0) = z * D (xp k) (xq k) -/ simp [tr2, ite_and, w2 k hk]
  rw [sum_range_add, rcongr fun k hk => by rw [if_pos hk]] at e; simp only [Nat.not_lt.2 (Nat.le_add_right _ _), if_false, neg_mul, sum_neg_distrib] at e
  --> e : tr2 nU D uW = ∑ x ∈ range nUp, xw x ^ 2 * D (xp x) (xq x) + -∑ x ∈ range nUn, xw (nUp + x) ^ 2 * D (xp (nUp + x)) (xq (nUp + x))
  simp only [hD]; /-> ⊢ … + tr2 nU (fun p q => D p q) uB ≤ … -/ linarith
theorem upper (hb : BddBelow ((molecule 46 23 nuclei).energy '' {ψ | (molecule 46 23 nuclei).IsState ψ})) : quantity < uppB := by
  have ix : ∀ p : Fin 23 × Fin nUk, p.1 * nUk + p.2 < nU := fun p => by rw [nU]; /-> p : Fin 23 × Fin nUk  ⊢ ↑p.1 * nUk + ↑p.2 < 23 * nUk -/ nlinarith [p.1.2, p.2.2]
  have sm : ∀ f : ℕ → ℝ, ∑ i ∈ range nU, f i = ∑ p : Fin 23 × Fin nUk, f (p.1 * nUk + p.2) := fun f => by rw [nU, sum_mul_range, Fintype.sum_prod_type]; /-> f : ℕ → ℝ  ⊢ ∑ i ∈ range 23, ∑ a ∈ range nUk, f (i * nUk + a) = ∑ x, ∑ y, f (↑(x, y).1 * nUk + ↑(x, y).2) -/ simp only [sum_range]
  have np : ∀ g : Fin 23, 0 < ∑ a ∈ range nUk, ucr (g * nUk + a) ^ 2 := fun g => sum_pos (fun a h => sq_pos_iff.2 (F_ub0 F _ (ix (g, ⟨a, mem_range.1 h⟩))).2) (nonempty_range_iff.2 (by om))
  have om' : ∀ i, orbi i ∈ HS := fun i => linb F (by om) _
  refine (apsg (κ := Fin nUk) (fun p => uc (p.1 * nUk + p.2)) (fun p => ?_) (fun g => ?_) hb nuclei_eq (fun p => orbi (p.1 * nUk + p.2)) (fun p => HS_c1 (om' _)) (fun p => HS_smooth (om' _)) fun p q => ?_).trans_lt (lt_of_le_of_lt ?_ (F_ub2 F).2.2.2)
  --> p : Fin 23 × Fin nUk  ⊢ uc (↑p.1 * nUk + ↑p.2) ≠ 0
  · simp only [uc, dm p.2.2]; /-> ⊢ ucr (↑p.1 * nUk + ↑p.2) / √(∑ x ∈ range nUk, ucr (↑p.1 * nUk + x) ^ 2) ≠ 0 -/ exact div_ne_zero (F_ub0 F _ (ix p)).2 (sqrt_pos.2 (np _)).ne'
  --> g : Fin 23  ⊢ ∑ b, uc (↑(g, b).1 * nUk + ↑(g, b).2) ^ 2 = 1
  · simp only [uc, dm (Fin.is_lt _), div_pow, sq_sqrt (np g).le, ← sum_div]; /-> ⊢ (∑ i, ucr (↑g * nUk + ↑i) ^ 2) / ∑ x ∈ range nUk, ucr (↑g * nUk + x) ^ 2 = 1 -/ rw [div_eq_one_iff_eq (np g).ne', sum_range]
  --> p q : Fin 23 × Fin nUk
  --> ⊢ (ip (orbi (↑p.1 * nUk + ↑p.2))) (orbi (↑q.1 * nUk + ↑q.2)) = if p = q then 1 else 0
  · rw [orbi_on F (ix p) (ix q)]; refine if_congr ⟨fun h => ?_, fun h => by rw [h]⟩ rfl rfl
    --> h : ↑p.1 * nUk + ↑p.2 = ↑q.1 * nUk + ↑q.2  ⊢ p = q
    have a := dm p.2.2 p.1; rw [h] at a; simp only [dm q.2.2] at a; /-> a : ↑q.1 = ↑p.1 ∧ ↑q.2 = ↑p.2 -/ exact Prod.ext (Fin.ext a.1.symm) (Fin.ext a.2.symm)
  have r : uR = fun a b => ∑ i ∈ range nU, uc i ^ 2 * (uo i a * uo i b) := by simp only [nU, sum_mul_range]; /-> ⊢ uR = fun a b => ∑ i ∈ range 23, ∑ a_1 ∈ range nUk, uc (i * nUk + a_1) ^ 2 * (uo (i * nUk + a_1) a * uo (i * nUk + a_1) b) -/ rfl
  have e1 : ∑ a ∈ range nv, ∑ b ∈ range nv, uR a b * (TM a b - PM 3 a b) = ∑ i ∈ range nU, uc i ^ 2 * (kin - wp (pot 3)) (orbi i) (orbi i) := by
    trans tr2 nv (fun a b => (kin - wp (pot 3)) (X a) (X b)) uR
    --> ⊢ … = tr2 nv (fun a b => ((kin - wp (pot 3)) (X a)) (X b)) uR
    · exact rcongr fun a ha => rcongr fun b hb => by rw [TM_eq F (by om) (by om), PM_eq F _ (by om) (by om)]; /-> a : ℕ;  ha : a < nv;  b : ℕ;  hb : b < nv  ⊢ uR a b * ((kin (X a)) (X b) - ((wp (pot 3)) (X a)) (X b)) = uR a b * … a b -/ rfl
    --> ⊢ tr2 nv (fun a b => ((kin - wp (pot 3)) (X a)) (X b)) uR = …
    simp only [r, tr2_sum, tr2_mul, tr2_out, orbi]
  have e2 : ∀ f, Dec f → wp (pot 3) f f ≤ ∑ A ∈ range 16, Zn A * ∫ x, f x * f x * (1 / ‖x - Rp A‖) := fun f h => by
    --> f : Space → ℝ;  h : Dec f
    --> ⊢ ((wp (pot 3)) f) f ≤ ∑ A ∈ range 16, Zn A * ∫ (x : Space), f x * f x * (1 / ‖x - Rp A‖)
    have I := fun A (_ : A ∈ range 16) => (int_coul1 (h.mul h.tame) (Rp A)).const_mul (Zn A)
    --> I : ∀ A ∈ range 16, Integrable (fun x => Zn A * (f x * f x / ‖x - Rp A‖)) volume
    simp only [mul_one_div, ← integral_const_mul]; rw [wp_eq (pot_tame F 3) h h, ← integral_finset_sum _ I]
    --> ⊢ ∫ (x : Space), pot 3 x * f x * f x ≤ ∫ (a : Space), ∑ i ∈ range 16, Zn i * (f a * f a / ‖a - Rp i‖)
    refine integral_mono_ae ((h.lmul (pot_tame F 3)).mul h.tame).int (integrable_finset_sum _ I) ((ae_all_iff.2 fun A => Measure.ae_ne volume (Rp A)).mono fun x hx => ?_)
    --> x : Space;  hx : ∀ (i : ℕ), x ≠ Rp i
    --> ⊢ (fun x => pot 3 x * f x * f x) x ≤ (fun a => ∑ i ∈ range 16, Zn i * (f a * f a / ‖a - Rp i‖)) x
    dsimp only; rw [pot, sum_mul, sum_mul]; refine rle fun A hA => ?_
    --> A : ℕ;  hA : A < 16
    --> ⊢ (∑ j ∈ range 7, pv7 3 A j * VV (ps7 A j) (d2 x.ofLp (Rv A))) * f x * f x ≤ Zn A * (f x * f x / ‖x - Rp A‖)
    have p := norm_sub_pos_iff.2 (hx A); rw [norm_d2] at p ⊢
    --> p : 0 < √(d2 x.ofLp (Rp A).ofLp)  ⊢ … ≤ Zn A * (f x * f x / √(d2 x.ofLp (Rp A).ofLp))
    have := mul_le_mul_of_nonneg_left (inv_VV (F_par F).2.1 (sqrt_pos.1 p)).1 (mul_nonneg ((F_theta F).2 A hA) (mul_self_nonneg (f x)))
    --> this : Zn A * (f x * f x) * VV vn (d2 x.ofLp (Rp A).ofLp) ≤ Zn A * (f x * f x) * (1 / √(d2 x.ofLp (Rp A).ofLp))
    simp [sum_range_succ, pv7, ps7]; simp only [Rp, div_eq_mul_inv] at this ⊢; /-> this : Zn A * (f x * f x) * VV vn (d2 x.ofLp (Rv A)) ≤ Zn A * (f x * f x) * (1 * (√(d2 x.ofLp (Rv A)))⁻¹)  ⊢ Zn A * VV vn (d2 x.ofLp (Rv A)) * f x * f x ≤ Zn A * (f x * f x * (√(d2 x.ofLp (Rv A)))⁻¹) -/ linarith
  have e3 : 2 * ∑ i ∈ range nU, uc i ^ 2 * wp (pot 3) (orbi i) (orbi i) ≤ ∑ A ∈ range 16, Zn A * (2 * ∑ i ∈ range nU, uc i ^ 2 * ∫ x, orbi i x * orbi i x * (1 / ‖x - Rp A‖)) := by
    simp only [mul_sum]; rw [sum_comm]; refine rle fun i _ => ?_; grw [e2 _ (.hs (om' i))]; simp only [mul_sum]; /-> i : ℕ;  x✝ : i < nU  ⊢ ∑ i_1 ∈ range 16, 2 * (uc i ^ 2 * (Zn i_1 * ∫ (x : Space), orbi i x * orbi i x * (1 / ‖x - Rp i_1‖))) ≤ ∑ x ∈ range 16, Zn x * (2 * (uc i ^ 2 * ∫ (x_1 : Space), orbi i x_1 * orbi i x_1 * (1 / ‖x_1 - Rp x‖))) -/ exact rle fun _ _ => by linarith
  have e4 := mul_le_mul_of_nonneg_left (two_body F) two_pi_pos.le
  --> e4 : 2 * π * (2 * (Dp (dens uR)) (dens uR) - 2 * ∑ g ∈ range 23, (Dp (dens (uD g))) (dens (uD g)) + tr2 nU (fun p q => (Dp (orbi p * orbi q)) (orbi p * orbi q)) uB) ≤ 2 * π * ((topA + errA) ^ 2 + (topB + errB) ^ 2 - (topC - errC) ^ 2)
  --> ⊢ (long)
  rw [e1, enuc_eq, tpi]; simp only [LinearMap.sub_apply, mul_sub (uc _ ^ 2), sum_sub_distrib, sm] at e3 ⊢
  --> e3 : 2 * ∑ p, uc (↑p.1 * nUk + ↑p.2) ^ 2 * ((wp (pot 3)) (orbi (↑p.1 * nUk + ↑p.2))) (orbi (↑p.1 * nUk + ↑p.2)) ≤ ∑ x ∈ range 16, Zn x * (2 * ∑ p, uc (↑p.1 * nUk + ↑p.2) ^ 2 * ∫ (x_1 : Space), orbi (↑p.1 * nUk + ↑p.2) x_1 * orbi (↑p.1 * nUk + ↑p.2) x_1 * (1 / ‖x_1 - Rp x‖))
  --> ⊢ (long)
  refine (fun (k t t' n v b e : ℝ) (h1 : 2 * v ≤ n) (h2 : 2 * π * t' ≤ b) (h : t' = t) => (by subst h; linarith : 2 * k + (2 * π * t - n + e) ≤ 2 * (k - v) + b + e)) _ _ _ _ _ _ _ e3 e4 ?_
  have pm : ∀ i j, orbi i * orbi j ∈ HS := fun i j => by
    --> i j : ℕ  ⊢ orbi i * orbi j ∈ HS
    rw [← one_smul ℝ (_ * _), orbi, orbi, ← dens_out]; /-> ⊢ (dens fun a b => 1 * (uo i a * uo j b)) ∈ HS -/ exact HS.sum_mem fun a ha => HS.sum_mem fun b hb => HS.smul_mem _ (by rw [mem_range] at ha hb; /-> a : ℕ;  ha : a < nv;  b : ℕ;  hb : b < nv  ⊢ X a * X b ∈ HS -/ exact X_mul_mem F (by om) (by om))
  rw [r]; unfold uD; simp only [dens_sum, dens_out]; simp only [bil_sum, tr2, ← orbi.eq_1, ← Dp_eq (pm _ _) (pm _ _), sm, Fintype.sum_prod_type]
  simp only [sum_range, mul_sum, ← sum_sub_distrib, ← sum_add_distrib]; refine scongr fun g => scongr fun a => ?_
  --> g : Fin 23;  a : Fin nUk  ⊢ (long)
  rw [← Fintype.sum_ite_eq g fun _ => ∑ b : Fin nUk, 2 * (uc (g * nUk + a) ^ 2 * Dp (orbi (g * nUk + a) * orbi (g * nUk + a)) (orbi (g * nUk + b) * orbi (g * nUk + b)) * uc (g * nUk + b) ^ 2), ← sum_sub_distrib, ← sum_add_distrib]
  refine scongr fun h => ?_; simp only [uB, dm (Fin.is_lt _), Fin.val_inj]; split_ifs with c
  --> h : Fin 23;  c : g = h  ⊢ (long)
  · subst c; rw [sub_self, zero_add]
  --> h : Fin 23;  c : ¬g = h  ⊢ (long)
  · rw [sub_zero, ← sum_add_distrib]; exact scongr fun _ => by ring
end
end
section
open Numerics
def bf (N K : ℕ) (x y : ℕ → ℝ) (M : ℕ → ℕ → ℝ) : ℝ := ∑ p ∈ range N, ∑ q ∈ range K, x p * M p q * y q
def cat (N : ℕ) (x y : ℕ → ℝ) (i : ℕ) : ℝ := if i < N then x i else y (i - N)
section
variable {N K : ℕ} {x y : ℕ → ℝ}
lemma bf_add (A B : ℕ → ℕ → ℝ) : bf N K x y (fun p q => A p q + B p q) = bf N K x y A + bf N K x y B := by simp only [bf, mul_add, add_mul, sum_add_distrib]
lemma bf_sub (A B : ℕ → ℕ → ℝ) : bf N K x y (fun p q => A p q - B p q) = bf N K x y A - bf N K x y B := by simp only [bf, mul_sub, sub_mul, sum_sub_distrib]
lemma bf_mul (c : ℝ) (A : ℕ → ℕ → ℝ) : bf N K x y (fun p q => c * A p q) = c * bf N K x y A := by simp only [bf, mul_sum]; /-> ⊢ ∑ x_1 ∈ range N, ∑ x_2 ∈ range K, x x_1 * (c * A x_1 x_2) * y x_2 = ∑ x_1 ∈ range N, ∑ i ∈ range K, c * (x x_1 * A x_1 i * y i) -/ exact scongr fun _ => scongr fun _ => by ring
lemma bf_out (L : ℕ) (a b : ℕ → ℕ → ℝ) : bf N K x y (fun p q => ∑ k ∈ range L, a k p * b k q) = ∑ k ∈ range L, dot N x (a k) * dot K y (b k) := by
  simp only [dot, sum_mul_sum]; simp only [bf, mul_sum, sum_mul]; /-> ⊢ ∑ x_1 ∈ range N, ∑ x_2 ∈ range K, ∑ i ∈ range L, x x_1 * (a i x_1 * b i x_2) * y x_2 = ∑ k ∈ range L, ∑ i ∈ range N, ∑ j ∈ range K, x i * a k i * (y j * b k j) -/ exact ((scongr fun _ => sum_comm).trans sum_comm).trans (scongr fun _ => scongr fun _ => scongr fun _ => by ring)
lemma bf_dg (d : ℕ → ℝ) : bf N N x y (fun p q => if p = q then d p else 0) = ∑ p ∈ range N, x p * d p * y p := rcongr fun p h => by simp [h]
lemma bf_cutR {L} (h : L ≤ K) (A : ℕ → ℕ → ℝ) : bf N K x y (fun p q => if q < L then A p q else 0) = bf N L x y A :=
  scongr fun p => (sum_trunc h _ fun i _ k => by simp [not_lt.2 k]).trans (rcongr fun q k => by simp [k])
lemma bf_cut {L} (h : L ≤ N) (A : ℕ → ℕ → ℝ) : bf N N x y (fun p q => if p < L ∧ q < L then A p q else 0) = bf L L x y A :=
  (sum_trunc h _ fun i _ k => by simp [not_lt.2 k]).trans ((rcongr fun q k => by simp [k]).trans (bf_cutR h A))
lemma sum_cat {V} [AddCommMonoid V] (f : ℝ → ℕ → V) : ∑ i ∈ range (N + K), f (cat N x y i) i = ∑ i ∈ range N, f (x i) i + ∑ i ∈ range K, f (y i) (N + i) := by
  rw [sum_range_add]; /-> ⊢ ∑ x_1 ∈ range N, f (cat N x y x_1) x_1 + ∑ x_1 ∈ range K, f (cat N x y (N + x_1)) (N + x_1) = … -/ exact congrArg₂ _ (rcongr fun i h => by simp [cat, h]) (by simp [cat])
lemma bf_cat {L z} (A B : ℕ → ℕ → ℝ) : bf (N + K) L (cat N x y) z (fun i j => if i < N then A i j else B (i - N) j) = bf N L x z A + bf K L y z B :=
  (sum_cat fun c i => ∑ q ∈ range L, c * (if i < N then A i q else B (i - N) q) * z q).trans (congrArg₂ _ (rcongr fun i h => by simp [h]) (by simp [bf]))
lemma bf_tr (A) : bf N K x y A = bf K N y x fun p q => A q p := sum_comm.trans (scongr fun _ => scongr fun _ => by ring)
lemma bf_blk (A C P) : bf (N + K) (N + K) (cat N x y) (cat N x y) (blk2 N A C P) = bf N N x x A + bf N K x y C + bf K K y y P := by
  refine (bf_cat (fun i j => if j < N then A i j else C i (j - N)) fun i j => if j < N then 0 else P i (j - N)).trans ?_
  --> ⊢ ((bf N (N + K) x (cat N x y) fun i j => if j < N then A i j else C i (j - N)) + bf K (N + K) y (cat N x y) fun i j => if j < N then 0 else P i (j - N)) = …
  rw [bf_tr (N := N), bf_cat (fun j i => A i j) fun j i => C i j, bf_tr (N := K) (K := N + K), bf_cat (fun _ _ => 0) fun j i => P i j, ← bf_tr A, ← bf_tr C, ← bf_tr P]; /-> ⊢ bf N N x x A + bf N K x y C + ((bf N K x y fun x x_1 => 0) + bf K K y y P) = … -/ simp [bf]
end
def In : F3 →ₗ[ℝ] ℝ where
  toFun f := ∫ x, pr f x
  map_add' f g := by simp only [map_add, Pi.add_apply, integral_add (pr_dec f).int (pr_dec g).int]
  map_smul' c f := by simp [integral_const_mul]
lemma In_eq {f} (h : Dec f) : In f = ∫ x, f x := icongr fun x => by rw [h.pr]
attribute [irreducible] In
def HasI (f : F3) (r : ℝ) : Prop := Integrable f ∧ ∫ x, f x = r
lemma HasI.add {f g r s} (a : HasI f r) (b : HasI g s) : HasI (fun x => f x + g x) (r + s) := ⟨a.1.add b.1, by rw [integral_add a.1 b.1, a.2, b.2]⟩
lemma HasI.mul {f r} (a : HasI f r) (c : ℝ) : HasI (fun x => c * f x) (c * r) := ⟨a.1.const_mul c, by rw [integral_const_mul, a.2]⟩
lemma HasI.sum {f : ℕ → F3} {r : ℕ → ℝ} (N) (a : ∀ i, HasI (f i) (r i)) : HasI (fun x => ∑ i ∈ range N, f i x) (∑ i ∈ range N, r i) :=
  ⟨integrable_finset_sum _ fun i _ => (a i).1, by rw [integral_finset_sum _ fun i _ => (a i).1]; /-> ⊢ ∑ i ∈ range N, ∫ (a : Space), f i a = ∑ i ∈ range N, r i -/ exact scongr fun i => (a i).2⟩
lemma hasI_wp {w f g : F3} (h : Tame w) (hf : Dec f) (hg : Dec g) : HasI (fun x => w x * f x * g x) (wp w f g) := ⟨((hf.lmul h).mul hg.tame).int, (wp_eq h hf hg).symm⟩
lemma hasI_ip {f g : F3} (hf : Dec f) (hg : Dec g) : HasI (fun x => f x * g x) (ip f g) := ⟨(hf.mul hg.tame).int, (ip_eq hf hg).symm⟩
lemma HasI.le {f g r s} (a : HasI f r) (b : HasI g s) (h : ∀ x, f x ≤ g x) : r ≤ s := a.2 ▸ b.2 ▸ integral_mono a.1 b.1 h
def vF (i : ℕ) : F3 := lin nu X (vd i)
def tF (i : ℕ) : F3 := lin nu X (vt i)
def zF (i : ℕ) : F3 := lin nu X (zd i)
def uF (m : ℕ) : F3 := lin nu X (ud0 m)
def fF (m : ℕ) : F3 := lin na (fun a => X (n + a)) (fd m)
def fP (m : ℕ) : F3 := lin na (fun a => Xh vs (n + a)) (fd m)
def qF : F3 := lin nQ (fun w => X (g0 + (nG1 + w))) qc
def fuF (i : ℕ) : F3 := ∑ b ∈ range nk, fF (i * nk + b) * uF (i * nk + b)
def rF (i : ℕ) : F3 := fuF i - zF i + Wg 0 * tF i - Wg 1 * tF i
def cw' (c : ℝ) (w : F3) : F3 →ₗ[ℝ] F3 →ₗ[ℝ] ℝ := c • ip + wp w
lemma cw_eq (c w f g) : cw' c w f g = c * ip f g + wp w f g := rfl
attribute [irreducible] cw'
lemma hasI_cw (c) {w f g : F3} (h : Tame w) (hf : Dec f) (hg : Dec g) : HasI (fun x => c * (f x * g x) + w x * f x * g x) (cw' c w f g) := by rw [cw_eq]; /-> ⊢ HasI (fun x => c * (f x * g x) + w x * f x * g x) (c * (ip f) g + ((wp w) f) g) -/ exact ((hasI_ip hf hg).mul c).add (hasI_wp h hf hg)
lemma lin_lin (N K e f x y) : lin N e x * lin K f y = ∑ a ∈ range N, ∑ p ∈ range K, (x a * y p) • (e a * f p) := by simp only [lin, sum_mul_sum, smul_mul_smul_comm]
lemma fuF_eq (i) : fuF i = ∑ a ∈ range na, ∑ p ∈ range nu, CF i p a • (X (n + a) * X p) := by
  simp only [fuF, fF, uF, lin_lin, CF, sum_smul]; /-> ⊢ ∑ b ∈ range nk, ∑ a ∈ range na, ∑ p ∈ range nu, (fd (i * nk + b) a * ud0 (i * nk + b) p) • (X (n + a) * X p) = ∑ x ∈ range na, ∑ p ∈ range nu, ∑ i_1 ∈ range nk, (fd (i * nk + i_1) x * ud0 (i * nk + i_1) p) • (X (n + x) * X p) -/ exact sum_comm.trans (scongr fun _ => sum_comm)
def hart : F3 := fun x => ∑ A ∈ range 16, ∑ j ∈ range 6, pc 0 A j * VV (psj A j) (d2 x (Rv A))
section
variable (F : Facts)
include F
lemma linu (x) : lin nu X x ∈ HS := linb F (by om) x
lemma fF_mem (m) : fF m ∈ HS := lin_mem (fun a h => X_mem F (by om) (by om)) _
lemma fP_mem (m) : fP m ∈ HS := lin_mem (fun a h => HB_mem (sub_pos.2 (F_aux F a h)) _ _ _) _
lemma fP_heat (m) (x : Space) : ip (H vs x 0) (fP m) = fF m x := by
  rw [fP, map_lin, fF, lin_ap]; /-> ⊢ ∑ p ∈ range na, fd m p * (ip (H vs x.ofLp 0)) (Xh vs (n + p)) = ∑ p ∈ range na, fd m p * X (n + p) x -/ exact rcongr fun a h => by rw [X_h F (by om) (by om), Xh, Xh, heat_HB (sub_pos.2 (F_aux F a h)) (F_par F).1, add_sub_cancel, sub_zero]
lemma NN_eq (i j) : NN i j = kin (fP i) (fP j) / (2 * π) := by
  have : ∀ i j, ∑ b ∈ range na, fd j b * fN i b = kin (fP i) (fP j) := fun i j => mv _ _ fun b hb => by
    --> b : ℕ;  hb : b < na  ⊢ fN i b = (kin (fP i)) (Xh vs (n + b))
    rw [kin_ps.symm]; /-> ⊢ fN i b = (kin (Xh vs (n + b))) (fP i) -/ exact mv _ _ fun a ha => by rw [← kin_Xh F (by om) (by om) (F_aux F b hb) (F_aux F a ha)]; /-> a : ℕ;  ha : a < na  ⊢ NA b a = kin3 fun k d => ovf (↑k) (fi (n + b) ↑k) (fi (n + a) ↑k) d vs -/ rfl
  exact symt (fun _ => by rw [this, tpi]) fun _ => by rw [this, tpi, kin_ps.symm]
lemma mv2 {M : ℕ → ℕ → ℝ} (B : F3 →ₗ[ℝ] F3 →ₗ[ℝ] ℝ) (h : ∀ p < n, ∀ q < n, M p q = B (X p) (X q)) (x y : ℕ → ℝ) : ∑ q ∈ range nu, y q * ∑ p ∈ range nu, x p * M q p = B (lin nu X y) (lin nu X x) :=
  mv (B.flip _) _ fun q hq => mv (B (X q)) _ fun p hp => h q (by om) p (by om)
lemma mvS (x y : ℕ → ℝ) : ∑ q ∈ range nu, y q * ∑ p ∈ range nu, x p * SM q p = ip (lin nu X x) (lin nu X y) := (mv2 F ip (fun _ a _ b => SM_eq F a b) x y).trans (ip_comm _ _)
lemma qF_tame : Tame qF := (Dec.hs (lin_mem (fun a h => X_mem F (by om) (by om)) _)).tame
lemma Wg_tame (l) : Tame (Wg l) := (Dec.hs (lin_mem (fun a h => X_mem F (by om) (by om)) _)).tame
lemma QV_eq (i j) : QV i j = cw' Om qF (vF j) (vF i) := mv2 F _ (fun p hp q hq => by
  --> ⊢ QM p q = ((cw' Om qF) (X p)) (X q)
  rw [QM, cw_eq, SM_eq F hp hq, wp_def]; exact congrArg _ (mv ((ip.flip (X q)).comp (LinearMap.mulRight ℝ (X p))) _ fun w h => trip_eq F (by om) (by om) (by omega) hp hq)) _ _
lemma TR_eq {a p q} (h : a < na) (hp : p < n) (hq : q < n) : TR (px p q) a = ip (X (n + a) * X p) (X q) := by
  obtain ⟨a1, a2⟩ := F_px F p hp q hq; rw [TR, a1, a2, trip_eq F (by om) (by omega) (by om) (by omega) (by omega)]; rcases le_total p q with c | c
  --> a1 : pa (px p q) = max p q;  a2 : pb (px p q) = min p q;  c : p ≤ q
  --> ⊢ (ip (X (n + a) * X (max p q))) (X (min p q)) = (ip (X (n + a) * X p)) (X q)
  · rw [max_eq_right c, min_eq_left c, ← wp_def, ← wp_def, wp_comm (X_tame F (by om)) (.hs (Xb F hq)) (.hs (Xb F hp))]
  --> a1 : pa (px p q) = max p q;  a2 : pb (px p q) = min p q;  c : q ≤ p
  --> ⊢ (ip (X (n + a) * X (max p q))) (X (min p q)) = (ip (X (n + a) * X p)) (X q)
  · rw [max_eq_left c, min_eq_right c]
lemma FU_eq {q i} (hq : q < n) (hi : i < no) : FU q i = ip (fuF i) (X q) := by
  obtain ⟨-, -, a, b⟩ := F_dom F i hi
  --> a : ∀ l < aln i, al i l < na
  --> b : ∀ a < na, (∑ l ∈ range (aln i), if al i l = a then 1 else 0) = 1 ∨ ∀ b < nk, fd (i * nk + b) a = 0
  rw [fuF_eq, sum_comm]; simp only [map_sum, map_smul, LinearMap.sum_apply, LinearMap.smul_apply, smul_eq_mul]; refine rcongr fun p hp => ?_
  --> p : ℕ;  hp : p < nu  ⊢ FU1 i p (px p q) = ∑ x ∈ range na, CF i p x * (ip (X (n + x) * X p)) (X q)
  rw [sum_mult (N := na) (aln i) (al i) _ a fun c h => (b c h).imp id fun k => by rw [CF, sum_eq_zero fun m hm => by rw [k m (mem_range.1 hm), zero_mul], zero_mul]]
  --> ⊢ FU1 i p (px p q) = ∑ j ∈ range (aln i), CF i p (al i j) * (ip (X (n + al i j) * X p)) (X q)
  exact rcongr fun l hl => by rw [TR_eq F (a l hl) (by om) hq, CFl]
lemma FV_eq {q m} (hq : q < n) (hm : m < nM) : FV q m = ip (fF m * vF (m / nk)) (X q) := by
  obtain ⟨a, b, -⟩ := F_dom F (m / nk) (Nat.div_lt_of_lt_mul (by rw [mul_comm]; /-> ⊢ m < no * nk -/ exact hm))
  --> a : ∀ l < vln (m / nk), vl (m / nk) l < nu
  --> b : ∀ p < nu, (∑ l ∈ range (vln (m / nk)), if vl (m / nk) l = p then 1 else 0) = 1 ∨ vd (m / nk) p = 0
  refine mv ((ip.flip (X q)).comp (LinearMap.mulRight ℝ (vF (m / nk)))) _ fun c hc => Eq.trans ?_ (mv ((ip.flip (X q)).comp (LinearMap.mulLeft ℝ (X (n + c)))) _ fun p hp => TR_eq F hc (by om) hq)
  --> c : ℕ;  hc : c < na  ⊢ AV q c (m / nk) = ∑ p ∈ range nu, vd (m / nk) p * TR (px p q) c
  exact (sum_mult _ _ (fun p => vd (m / nk) p * TR (px p q) c) a fun p h => (b p h).imp id fun k => by rw [k, zero_mul]).symm
lemma rF_eq {i} (hi : i < no) : fam n (na + 1 + nW) nu CR i = rF i := by
  have w : ∀ l < 2, Wg l = lin nW (fun w => X (w0 + w)) (rc l) := fun l hl => sum_trunc (by omega) _ fun w h k => by
    --> l : ℕ;  hl : l < 2;  w : ℕ;  h : w < nW + nG;  k : nW ≤ w  ⊢ rc l w • (fun w => X (w0 + w)) w = 0
    obtain ⟨a, b, -⟩ := F_rad1 F w h; interval_cases l; rw [a.resolve_left (by om), zero_smul]; /-> a : w < nC ∨ rc 0 w = 0;  b : w < nW ∨ rc 1 w = 0;  hl : 1 < 2  ⊢ rc 1 w • (fun w => X (w0 + w)) w = 0 -/ rw [b.resolve_left (by omega), zero_smul]
  rw [fam, rcongr fun a ha => rcongr fun p hp => by rw [if_neg (not_lt.2 (F_ord F a ha p hp)), CR, if_pos hi], sum_range_add, sum_range_succ, rF, add_sub_assoc, sub_eq_add_neg (fuF i), fuF_eq]
  refine congrArg₂ _ (congrArg₂ _ (rcongr fun a h => by simp only [if_pos h]) ?_) ?_
  --> ⊢ ∑ x ∈ range nu, (if na < na then CF i x na else if na = na then -zd i x else (rc 0 (na - (na + 1)) - rc 1 (na - (na + 1))) * vt i x) • (X (n + na) * X x) = -zF i
  · rw [← one, X_one F]; /-> ⊢ ∑ x ∈ range nu, … • (1 * X x) = -zF i -/ simp [zF, lin]
  --> ⊢ ∑ x ∈ range nW, ∑ x_1 ∈ range nu, (if na + 1 + x < na then CF i x_1 (na + 1 + x) else if na + 1 + x = na then -zd i x_1 else (rc 0 (na + 1 + x - (na + 1)) - rc 1 (na + 1 + x - (na + 1))) * vt i x_1) • (X (n + (na + 1 + x)) * X x_1) = Wg 0 * tF i - Wg 1 * tF i
  · rw [w 0 (by omega), w 1 (by omega), ← sub_mul, ← lin_sub, tF, lin_lin]; refine scongr fun a => scongr fun p => ?_
    --> a p : ℕ
    --> ⊢ (if na + 1 + a < na then CF i p (na + 1 + a) else if na + 1 + a = na then -zd i p else (rc 0 (na + 1 + a - (na + 1)) - rc 1 (na + 1 + a - (na + 1))) * vt i p) • (X (n + (na + 1 + a)) * X p) = ((rc 0 a - rc 1 a) * vt i p) • (X (w0 + a) * X p)
    rw [if_neg (by omega), if_neg (by omega), Nat.add_sub_cancel_left, show n + (na + 1 + a) = w0 + a by om]
lemma rF_mem {i} (hi : i < no) : rF i ∈ HS := by
  rw [← rF_eq F hi]; /-> ⊢ fam n (na + 1 + nW) nu CR i ∈ HS -/ exact HS.sum_mem fun a ha => HS.sum_mem fun b hb => HS.smul_mem _ (by rw [mem_range] at ha hb; /-> a : ℕ;  ha : a < na + 1 + nW;  b : ℕ;  hb : b < nu  ⊢ X (n + a) * X b ∈ HS -/ exact X_mul_mem F (by om) (by om))
theorem big (u : F3) (c : ℕ → ℝ) : ∃ a : ℕ → ℝ, ∀ u1 u0, lin n X c = u1 → (lin no tF fun i => ip (vF i) u) = u0 →
    0 ≤ (1 - eH) * kin u1 u1 - wp (pot 0) u1 u1 + kap * ip u1 u1 + 2 * (kap - lam * (1 - eH)) * ip u1 (u - u1) - cw' (ec1 * 16) (pot 1) u0 u0 - cw' (ec2 * 16) (pot 2) (u1 - u0) (u1 - u0)
      - wd2 / th3 * ∑ p ∈ range n, c p * SM p p * c p - 2 * ip (lin n X a) (u - u1) - 1 / th1 * Gam (lin n rho c + lin n X a) (lin n rho c + lin n X a)
      + 2 * ip (lin no fuF fun i => ip (vF i) u) u1 + 2 * ip (lin no zF fun i => ip (vF i) u) (u - u1) - 2 * ∑ m ∈ range nM, ip (fF m * vF (m / nk)) u1 * ip (uF m) u
      + bf n n (fun p => ip (X p) u) (fun p => ip (X p) u) Ms := by
  obtain ⟨s, h_s⟩ : ∃ s : ℕ → ℝ, ∀ p, ip (X p) u = s p := ⟨_, fun _ => rfl⟩
  obtain ⟨a, h_a⟩ : ∃ a : ℕ → ℝ, ∀ k, a k = dot n c (Zd k) + dot n s fun q => Zd k (n + q) := ⟨_, fun _ => rfl⟩
  refine ⟨a, fun u1 u0 h1 h0 => ?_⟩
  --> u1 u0 : F3;  h1 : lin n X c = u1;  h0 : (lin no tF fun i => (ip (vF i)) u) = u0
  have P : 0 ≤ bf (n + n + n) (n + n + n) (cat (n + n) (cat n c a) s) (cat (n + n) (cat n c a) s) (blk2 (n + n) (fun i j => blk2 n bCC bCA bAA i j - 1 / th1 * WG i j) (fun i j => if i < n then bCS i j else bAS (i - n) j) bSS) := F_big F _
  rw [bf_blk, bf_sub, bf_blk, bf_mul, bf_cat] at P
  --> P : 0 ≤ bf n n c c bCC + bf n n c a bCA + bf n n a a bAA - 1 / th1 * bf (n + n) (n + n) (cat n c a) (cat n c a) WG + (bf n n c s bCS + bf n n a s bAS) + bf n n s s bSS
  have nun : nu ≤ n := by om
  have m1 : Dec u1 := .hs (h1 ▸ linb F le_rfl _); have m0 : Dec u0 := .hs (h0 ▸ lin_mem (fun _ _ => linu F _) _)
  have ds : ∀ N x, dot N s x = ip (lin N X x) u := fun N x => by rw [bil_lin]; /-> N : ℕ;  x : ℕ → ℝ  ⊢ dot N s x = ∑ p ∈ range N, x p * (ip (X p)) u -/ exact scongr fun _ => by rw [h_s, mul_comm]
  have e1 : bf (n + n) (n + n) (cat n c a) (cat n c a) WG = Gam (lin n rho c + lin n X a) (lin n rho c + lin n X a) := by
    rw [bf, bf_bil (M := WG) (e := rho) (f := rho) (N := n + n) (K := n + n) Gam _ _ fun _ p _ q => WG_eq F p q, show lin (n + n) rho (cat n c a) = lin n rho c + lin n X a from (sum_cat fun c i => c • rho i).trans (congrArg _ (rcongr fun p h => by rw [rho_n F h]))]
  have em : ∀ l c, ∀ p < n, ∀ q < n, c * SM p q + PM l p q = cw' c (pot l) (X p) (X q) := fun l c p hp q hq => by rw [cw_eq, SM_eq F hp hq, PM_eq F l hp hq]
  have eS : ∀ y, bf n n c y SM = ip u1 (lin n X y) := fun y => h1 ▸ bf_bil ip _ _ fun _ p _ q => SM_eq F p q
  have eT : bf n n c c TM = kin u1 u1 := h1 ▸ bf_bil kin _ _ fun _ p _ q => TM_eq F p q
  have eP : bf n n c c (PM 0) = wp (pot 0) u1 u1 := h1 ▸ bf_bil _ _ _ fun _ p _ q => PM_eq F 0 p q
  have eE : bf n n c c EM2 = cw' (ec2 * 16) (pot 2) u1 u1 := h1 ▸ bf_bil _ _ _ (em _ _)
  have eZ : bf n n c c ZZ + 2 * bf n n c s (fun p q => ZZ p (n + q)) + bf n n s s (fun p q => ZZ (n + p) (n + q)) - 2 * bf n n c a ZT1 - 2 * bf n n a s (fun p q => ZT1 (n + q) p) + ∑ p ∈ range n, a p * Zw p * a p = 0 := by
    have z : ZZ = fun i j => ∑ k ∈ range n, Zd k i * (Zw k * Zd k j) := funext₂ fun i j => symt (fun _ => rfl) fun _ => scongr fun k => by rw [ZT0, ZT1]; /-> i j : ℕ;  x✝ : i ≤ j;  k : ℕ  ⊢ Zd k j * (Zw k * Zd k i) = Zd k i * (Zw k * Zd k j) -/ ring
    have d : ∀ x y (w : ℝ), dot n x (fun p => w * y p) = w * dot n x y := fun x y w => by simp only [dot, mul_sum, mul_left_comm w]
    have b : ∀ x (f : ℕ → ℕ → ℝ), bf n n a x (fun k q => Zw k * f k q) = ∑ k ∈ range n, a k * Zw k * dot n x (f k) := fun x f => scongr fun k => by rw [dot, mul_sum]; /-> x : ℕ → ℝ;  f : ℕ → ℕ → ℝ;  k : ℕ  ⊢ ∑ q ∈ range n, a k * (fun k q => Zw k * f k q) k q * x q = ∑ i ∈ range n, a k * Zw k * (x i * f k i) -/ exact scongr fun _ => by ring
    rw [bf_tr ZT1, z]; simp only [ZT1, b, bf_out, d, mul_sum, ← sum_add_distrib, ← sum_sub_distrib]; /-> ⊢ ∑ x ∈ range n, (dot n c (Zd x) * (Zw x * dot n c (Zd x)) + 2 * (dot n c (Zd x) * (Zw x * dot n s fun p => Zd x (n + p))) + (dot n s fun p => Zd x (n + p)) * (Zw x * dot n s fun p => Zd x (n + p)) - 2 * (a x * Zw x * dot n c (Zd x)) - 2 * (a x * Zw x * dot n s fun p => Zd x (n + p)) + a x * Zw x * a x) = 0 -/ exact sum_eq_zero fun k _ => by rw [h_a]; /-> k : ℕ;  x✝ : k ∈ range n  ⊢ (long) -/ ring
  have eG1 : ∑ i ∈ range no, dot n c (fun p => G1 p i) * ip (vF i) u = ip (lin no fuF fun i => ip (vF i) u) u1 - ip (lin no zF fun i => ip (vF i) u) u1 + cw' (ec2 * 16) (pot 2) u1 u0 := by
    rw [← h0, bil_lin, bil_lin, map_lin, ← sum_sub_distrib, ← sum_add_distrib]; refine rcongr fun i hi => ?_
    --> i : ℕ;  hi : i < no
    --> ⊢ … = (ip (vF i)) u * (ip (fuF i)) u1 - (ip (vF i)) u * (ip (zF i)) u1 + (ip (vF i)) u * ((cw' (ec2 * 16) (pot 2)) u1) (tF i)
    rw [dot, mv (e := X) (ip (fuF i) - ip.flip (zF i) + (cw' (ec2 * 16) (pot 2)).flip (tF i)) c, h1]
    --> ⊢ (ip (fuF i) - ip.flip (zF i) + (cw' (ec2 * 16) (pot 2)).flip (tF i)) u1 * (ip (vF i)) u = …
    · simp only [LinearMap.add_apply, LinearMap.sub_apply, LinearMap.flip_apply, ip_comm u1]; /-> ⊢ ((ip (fuF i)) u1 - (ip (zF i)) u1 + …) * (ip (vF i)) u = (ip (vF i)) u * (ip (fuF i)) u1 - (ip (vF i)) u * (ip (zF i)) u1 + (ip (vF i)) u * ((cw' (ec2 * 16) (pot 2)) u1) (tF i) -/ ring
    --> ⊢ ∀ p < n, G1 p i = (ip (fuF i) - ip.flip (zF i) + (cw' (ec2 * 16) (pot 2)).flip (tF i)) (X p)
    exact fun p hp => congrArg₂ _ (congrArg₂ _ (FU_eq F hp hi) (mv (ip (X p)) _ fun q hq => SM_eq F hp (by omega))) (mv (cw' _ _ (X p)) _ fun q hq => em _ _ p hp q (by omega))
  have eG2 : ∑ i ∈ range no, ip (vF i) u * ip (lin nu X fun q => G2 q i) u = 2 * ip (lin no zF fun i => ip (vF i) u) u - cw' (ec1 * 16) (pot 1) u0 u0 - cw' (ec2 * 16) (pot 2) u0 u0 := by
    have t : ∀ i j, tEE i j = cw' (ec1 * 16) (pot 1) (tF j) (tF i) + cw' (ec2 * 16) (pot 2) (tF j) (tF i) := fun i j => by
      --> i j : ℕ
      --> ⊢ tEE i j = ((cw' (ec1 * 16) (pot 1)) (tF j)) (tF i) + ((cw' (ec2 * 16) (pot 2)) (tF j)) (tF i)
      simp only [tEE, mul_add, sum_add_distrib]; /-> ⊢ ∑ x ∈ range nu, vt j x * tE1 i x + ∑ x ∈ range nu, vt j x * tE2 i x = … -/ exact congrArg₂ _ (mv2 F _ (em _ _) _ _) (mv2 F _ (em _ _) _ _)
    simp only [G2, lin_sub, lin_mul, lin_sum, ← vF.eq_1, ← zF.eq_1, t]; rw [← h0, bil_lin, map_lin, map_lin]
    simp only [bil_lin, map_sub, map_smul, map_sum, LinearMap.sub_apply, LinearMap.smul_apply, LinearMap.sum_apply, smul_eq_mul]
    rw [mul_sum, ← sum_sub_distrib, ← sum_sub_distrib]; refine scongr fun i => ?_; simp only [add_mul, sum_add_distrib, mul_comm (cw' _ _ _ _)]; /-> i : ℕ  ⊢ (ip (vF i)) u * (2 * (ip (zF i)) u - (∑ x ∈ range no, (ip (vF x)) u * ((cw' (ec1 * 16) (pot 1)) (tF x)) (tF i) + ∑ x ∈ range no, (ip (vF x)) u * ((cw' (ec2 * 16) (pot 2)) (tF x)) (tF i))) = 2 * ((ip (vF i)) u * (ip (zF i)) u) - (ip (vF i)) u * ∑ p ∈ range no, (ip (vF p)) u * ((cw' (ec1 * 16) (pot 1)) (tF p)) (tF i) - (ip (vF i)) u * ∑ p ∈ range no, (ip (vF p)) u * ((cw' (ec2 * 16) (pot 2)) (tF p)) (tF i) -/ ring
  have eV : ∑ m ∈ range nM, dot n c (fun p => FV p m) * ip (uF m) u = ∑ m ∈ range nM, ip (fF m * vF (m / nk)) u1 * ip (uF m) u := rcongr fun m hm => by rw [dot, mv _ c fun p hp => FV_eq F hp hm, h1]
  have d1 : ∀ (x : ℕ → ℝ) (k : ℝ), ∑ p ∈ range n, x p * k * s p = k * ip (lin n X x) u := fun x k => by rw [← ds, dot, mul_sum]; /-> x : ℕ → ℝ;  k : ℝ  ⊢ ∑ p ∈ range n, x p * k * s p = ∑ i ∈ range n, k * (s i * x i) -/ exact scongr fun _ => by ring
  have d3 : ∑ p ∈ range n, c p * (wd2 / th3 * SM p p) * c p = wd2 / th3 * ∑ p ∈ range n, c p * SM p p * c p := by rw [mul_sum]; /-> ⊢ ∑ p ∈ range n, c p * (wd2 / th3 * SM p p) * c p = ∑ i ∈ range n, wd2 / th3 * (c i * SM i i * c i) -/ exact scongr fun _ => by ring
  unfold bCC bCA bAA bCS bAS bSS at P
  simp only [bf_add, bf_sub, bf_mul, bf_dg, bf_cutR nun, bf_cut nun, bf_out, uT, ds, ← vF.eq_1, ← uF.eq_1, e1, eS, eT, eP, eE, eG1, eG2, eV, d1, d3, h1] at P
  simp only [h_s, map_sub, LinearMap.sub_apply, cw_eq, wp_comm (pot_tame F 2) m0 m1, ip_comm u0 u1, ip_comm (lin n X a) u1] at P ⊢; linarith
theorem onebody {u} (hu : C1 u) : 0 ≤ (1 - eH) * kin u u - wp (pot 0) u u + kap * ip u u + 2 * ∑ m ∈ range nM, (ip (fF m * uF m) u * ip (vF (m / nk)) u - ip (fF m * vF (m / nk)) u * ip (uF m) u)
    + tr2 n (fun p q => ip (X p) u * ip (X q) u) Ms + tr2 nM (fun i j => ip (uF i) u * ip (uF j) u) (fun i j => NN i j * QV (i / nk) (j / nk)) + 1 / th2 * tr2 no (fun i j => ip (vF i) u * ip (vF j) u) fun i j => Dp (rF i) (rF j) := by
  obtain ⟨c, ho⟩ := split F u; obtain ⟨a, B⟩ := big F u c; specialize B _ _ rfl rfl
  --> c : ℕ → ℝ;  ho : ∀ p < n, (kin (X p)) (u - lin n X c) + lam * (ip (X p)) (u - lin n X c) = 0
  --> a : ℕ → ℝ
  obtain ⟨v0, -, -, -, -, t1, t2, t3, -⟩ := F_par F
  --> v0 : 0 < vs;  t1 : 0 < th1;  t2 : 0 < th2;  t3 : 0 < th3
  have m1 := linb F le_rfl c; have ma := linb F le_rfl a; have mr : lin n rho c ∈ HS := lin_mem (fun p h => rho_mem F (by omega)) _
  --> m1 : lin n X c ∈ HS;  ma : lin n X a ∈ HS
  have m0 := Dec.hs (lin_mem (N := no) (e := tF) (fun _ _ => linu F _) fun i => ip (vF i) u)
  --> m0 : Dec (lin no tF fun i => (ip (vF i)) u)
  obtain ⟨u2, h2⟩ : ∃ u2, u - lin n X c = u2 := ⟨_, rfl⟩
  have c2 : C1 u2 := h2 ▸ C1S.sub_mem hu (HS_c1 m1)
  rw [h2] at ho B; have gl : ∀ r, Gam r r ≤ Dp r r := fun r => by rw [Gam_eq]; /-> ho : ∀ p < n, (kin (X p)) u2 + lam * (ip (X p)) u2 = 0;  r : F3  ⊢ (Dp r) r - ∑ j ∈ range n, (bb r) (eY j) * (bb r) (eY j) ≤ (Dp r) r -/ exact sub_le_self _ (sum_nonneg fun _ _ => mul_self_nonneg _)
  --> ho : ∀ p < n, (kin (X p)) u2 + lam * (ip (X p)) u2 = 0
  have T1 := tail F c2 ho (HS.add_mem mr ma) t1
  --> T1 : -(th1 * (kin u2) u2 + (Gam (lin n rho c + lin n X a)) (lin n rho c + lin n X a) / th1) ≤ 2 * (ip (lin n rho c + lin n X a)) u2
  have T2 := tail F c2 ho (lin_mem (N := no) (fun i h => rF_mem F h) fun i => ip (vF i) u) t2
  --> T2 : -(th2 * (kin u2) u2 + (Gam (lin no (fun i => rF i) fun i => (ip (vF i)) u)) (lin no (fun i => rF i) fun i => (ip (vF i)) u) / th2) ≤ 2 * (ip (lin no (fun i => rF i) fun i => (ip (vF i)) u)) u2
  have T3 := tail F c2 ho (HS.neg_mem (HS.add_mem (Wg_mul F 0 le_rfl c) mr)) t3
  --> T3 : -(th3 * (kin u2) u2 + (Gam (-(Wg 0 * lin n X c + lin n rho c))) (-(Wg 0 * lin n X c + lin n rho c)) / th3) ≤ 2 * (ip (-(Wg 0 * lin n X c + lin n rho c))) u2
  have AP := apriori F c2 ho
  --> AP : ((wp Lam) u2) u2 ≤ (th0 + thL) * (kin u2) u2
  have G2' := div_le_div_of_nonneg_right (gl (lin no rF fun i => ip (vF i) u)) t2.le
  --> G2' : (Gam (lin no rF fun i => (ip (vF i)) u)) (lin no rF fun i => (ip (vF i)) u) / th2 ≤ (Dp (lin no rF fun i => (ip (vF i)) u)) (lin no rF fun i => (ip (vF i)) u) / th2
  have G3 := div_le_div_of_nonneg_right ((gl _).trans (werr F c)) t3.le
  --> G3 : (Gam (Wg 0 * lin n X c + lin n rho c)) (Wg 0 * lin n X c + lin n rho c) / th3 ≤ (wd2 * ∑ p ∈ range n, c p * SM p p * c p) / th3
  have eD : Dp (lin no rF fun i => ip (vF i) u) (lin no rF fun i => ip (vF i) u) = tr2 no (fun i j => ip (vF i) u * ip (vF j) u) fun i j => Dp (rF i) (rF j) := (bil_sum _ _ _ _ _ _ _).trans (scongr fun _ => scongr fun _ => by ring)
  have eR : ∀ σ, ip (lin no rF σ) u2 = ip (lin no fuF σ) u2 - ip (lin no zF σ) u2 + wp (Wg 0) (lin no tF σ) u2 - wp (Wg 1) (lin no tF σ) u2 := fun σ => by
    --> σ : ℕ → ℝ
    --> ⊢ (ip (lin no rF σ)) u2 = (ip (lin no fuF σ)) u2 - (ip (lin no zF σ)) u2 + ((wp (Wg 0)) (lin no tF σ)) u2 - ((wp (Wg 1)) (lin no tF σ)) u2
    simp only [bil_lin, ← sum_sub_distrib, ← sum_add_distrib]; /-> ⊢ ∑ p ∈ range no, σ p * (ip (rF p)) u2 = ∑ x ∈ range no, (σ x * (ip (fuF x)) u2 - σ x * (ip (zF x)) u2 + σ x * ((wp (Wg 0)) (tF x)) u2 - σ x * ((wp (Wg 1)) (tF x)) u2) -/ exact scongr fun i => by simp [rF, wp_def]; /-> i : ℕ  ⊢ σ i * ((ip (fuF i)) u2 - (ip (zF i)) u2 + (ip (Wg 0 * tF i)) u2 - (ip (Wg 1 * tF i)) u2) = σ i * (ip (fuF i)) u2 - σ i * (ip (zF i)) u2 + σ i * (ip (Wg 0 * tF i)) u2 - σ i * (ip (Wg 1 * tF i)) u2 -/ ring
  have eO : kin (lin n X c) u2 = -lam * ip (lin n X c) u2 := by rw [bil_lin, bil_lin, mul_sum]; /-> ⊢ ∑ p ∈ range n, c p * (kin (X p)) u2 = ∑ i ∈ range n, -lam * (c i * (ip (X i)) u2) -/ exact rcongr fun p h => by linear_combination c p * ho p h
  have eM : bf n n (fun p => ip (X p) u) (fun p => ip (X p) u) Ms = tr2 n (fun p q => ip (X p) u * ip (X q) u) Ms := scongr fun _ => scongr fun _ => by ring
  have eU : ∑ m ∈ range nM, ip (fF m * uF m) u * ip (vF (m / nk)) u = ip (lin no fuF fun i => ip (vF i) u) u := by
    rw [nM, sum_blocks no nk fun i m => ip (fF m * uF m) u * ip (vF i) u, bil_lin]; /-> ⊢ ∑ i ∈ range no, ∑ a ∈ range nk, (ip (fF (i * nk + a) * uF (i * nk + a))) u * (ip (vF i)) u = ∑ p ∈ range no, (ip (vF p)) u * (ip (fuF p)) u -/ exact scongr fun i => by rw [← sum_mul, mul_comm, fuF, map_sum, LinearMap.sum_apply]
  have TH := mul_le_mul_of_nonneg_right (F_theta F).1 (kin_ps.pos u2); rw [← eH] at TH
  --> TH : (eH + th0 + thL + th1 + th2 + th3) * (kin u2) u2 ≤ 1 * (kin u2) u2
  rw [eR] at T2; rw [eD] at G2'; rw [eM] at B; rw [sum_sub_distrib, eU]
  --> T2 : … ≤ 2 * ((ip (lin no fuF fun i => (ip (vF i)) u)) u2 - (ip (lin no zF fun i => (ip (vF i)) u)) u2 + ((wp (Wg 0)) (lin no tF fun i => (ip (vF i)) u)) u2 - ((wp (Wg 1)) (lin no tF fun i => (ip (vF i)) u)) u2)
  --> G2' : … ≤ (tr2 no (fun i j => (ip (vF i)) u * (ip (vF j)) u) fun i j => (Dp (rF i)) (rF j)) / th2
  --> ⊢ 0 ≤ (… + 2 * ((ip (lin no fuF fun i => (ip (vF i)) u)) u - ∑ x ∈ range nM, (ip (fF x * vF (x / nk))) u * (ip (uF x)) u) + … + …) + …
  simp only [map_neg, LinearMap.neg_apply, neg_neg] at T3; rw [map_add ip, LinearMap.add_apply] at T1 T3; rw [← wp_def] at T3
  --> T1 : … ≤ 2 * ((ip (lin n rho c)) u2 + (ip (lin n X a)) u2)
  --> T3 : -(th3 * (kin u2) u2 + (Gam (Wg 0 * lin n X c + lin n rho c)) (Wg 0 * lin n X c + lin n rho c) / th3) ≤ 2 * -(((wp (Wg 0)) (lin n X c)) u2 + (ip (lin n rho c)) u2)
  generalize (lin no tF fun i => ip (vF i) u) = u0 at *; generalize lin n X c = u1 at *
  --> u0 : F3;  m0 : Dec u0;  T2 : … ≤ 2 * (… + ((wp (Wg 0)) u0) u2 - ((wp (Wg 1)) u0) u2);  u1 : F3
  --> m1 : u1 ∈ HS;  h2 : u - u1 = u2
  --> G3 : (Gam (Wg 0 * u1 + lin n rho c)) (Wg 0 * u1 + lin n rho c) / th3 ≤ …
  --> eO : (kin u1) u2 = -lam * (ip u1) u2
  --> T3 : -(th3 * (kin u2) u2 + (Gam (Wg 0 * u1 + lin n rho c)) (Wg 0 * u1 + lin n rho c) / th3) ≤ 2 * -(((wp (Wg 0)) u1) u2 + (ip (lin n rho c)) u2)
  have d1 := Dec.hs m1; have d3 := c2.dec; have dv := fun i => Dec.hs (linu F (vd i)); have d4 : Dec (u1 - u0) := d1.sub m0
  --> d1 : Dec u1;  d3 : Dec u2;  dv : ∀ (i : ℕ), Dec (lin nu X (vd i))
  have hu' : u = u1 + u2 := by rw [← h2]; /-> ⊢ u = u1 + (u - u1) -/ abel
  have PT := HasI.le ((hasI_wp (pot_tame F 0) hu.dec hu.dec).add ((HasI.sum nM fun m => (hasI_wp (f := vF (m / nk)) (Dec.hs (fF_mem F m)).tame (dv _) d3).mul (ip (uF m) u)).mul 2))
    ((((((((hasI_wp (pot_tame F 0) d1 d1).add ((hasI_wp (Wg_tame F 1) m0 d3).mul 2)).add ((hasI_wp (Wg_tame F 0) d4 d3).mul 2)).add (hasI_cw (ec1 * 16) (pot_tame F 1) m0 m0)).add (hasI_cw (ec2 * 16) (pot_tame F 2) d4 d4)).add
      ((hasI_ip d3 d3).mul kap)).add (hasI_wp (Dec.hs (Lam_mem F)).tame d3 d3)).add
      (HasI.sum nM fun i => HasI.sum nM fun j => (hasI_cw (f := vF (j / nk)) (g := vF (i / nk)) Om (qF_tame F) (dv _) (dv _)).mul (NN i j * (ip (uF i) u * ip (uF j) u)))) fun x => by
    --> x : Space  ⊢ (long)
    have r := radial F x (u0 x) (u1 x - u0 x) (u2 x); obtain ⟨-, q0, q1⟩ := box_ok F x
    --> r : pot 0 x * (u2 x ^ 2 + 2 * u0 x * u2 x + 2 * (u1 x - u0 x) * u2 x) ≤ Wg 1 x * (2 * u0 x * u2 x) + Wg 0 x * (2 * (u1 x - u0 x) * u2 x) + (ec1 * 16 + pot 1 x) * u0 x ^ 2 + (ec2 * 16 + pot 2 x) * (u1 x - u0 x) ^ 2 + (c2c * 16 + Wg 2 x) * u2 x ^ 2
    --> q0 : 0 < F3d x 2;  q1 : ∀ (y : ℝ), wz * (2 * y - F3d x 2 * y ^ 2) ≤ F3d x 1  ⊢ (long)
    have f2 : F3d x 2 = Om + qF x := by
      rw [F3d, nG, sum_range_add, sum_eq_zero fun w h => by simp [co, mem_range.1 h], qF, lin_ap]; /-> ⊢ co0 2 + (0 + ∑ x_1 ∈ range nQ, co 2 (nG1 + x_1) * X (g0 + (nG1 + x_1)) x) = Om + ∑ p ∈ range nQ, qc p * X (g0 + (nG1 + p)) x -/ simp [co0, co]
    have f1 : F3d x 1 = kap - 16 * c2c + (Lam x - Wg 2 x) := by
      simp only [F3d, co, co0, one_ne_zero, if_false, if_true, sub_mul, sum_sub_distrib, Lam, Wg, lin_ap]; refine congrArg _ (congrArg₂ _ ?_ ?_)
      --> ⊢ ∑ x_1 ∈ range nG, (if x_1 < nP then gc x_1 * ga x_1 else 0) * X (g0 + x_1) x = ∑ p ∈ range nP, gc p * ga p * X (g0 + p) x
      · exact (sum_trunc (a := nP) (by om) _ fun i _ k => by simp [not_lt.2 k]).trans (rcongr fun q k => by simp [k])
      --> ⊢ ∑ x_1 ∈ range nG, rc 2 (nW + x_1) * X (g0 + x_1) x = ∑ p ∈ range (nW + nG), rc 2 p * X (w0 + p) x
      · rw [sum_range_add, sum_eq_zero (s := range nW) fun w h => by rw [mem_range] at h; rw [(F_rad1 F w (by omega)).2.2.resolve_left (by omega), zero_mul], zero_add]; /-> ⊢ ∑ x_1 ∈ range nG, rc 2 (nW + x_1) * X (g0 + x_1) x = ∑ x_1 ∈ range nG, rc 2 (nW + x_1) * X (w0 + (nW + x_1)) x -/ simp only [g0, add_assoc]
    have mH := HS.smul_mem (2 * π * u2 x) (H_mem v0 x 0)
    --> mH : (2 * π * u2 x) • H vs x.ofLp 0 ∈ HS  ⊢ (long)
    have d := duality mH (HS_c1 (HS.smul_mem (F3d x 2) (lin_mem (N := nM) (fun m _ => fP_mem F m) fun m => ip (uF m) u * vF (m / nk) x)))
    --> d : 2 * (ip ((2 * π * u2 x) • H vs x.ofLp 0)) (F3d x 2 • lin nM fP fun m => (ip (uF m)) u * vF (m / nk) x) ≤ (kin (F3d x 2 • lin nM fP fun m => (ip (uF m)) u * vF (m / nk) x)) (F3d x 2 • lin nM fP fun m => (ip (uF m)) u * vF (m / nk) x) + (DD ((2 * π * u2 x) • H vs x.ofLp 0)) ((2 * π * u2 x) • H vs x.ofLp 0)
    --> ⊢ (long)
    have w : wz = 2 * π * Dp (H vs x 0) (H vs x 0) := by rw [Dp_H0 v0 v0, wz, VN_eq, VV]; /-> ⊢ 2 * π * Fn 0 (vs + vs) 0 = 2 * π * Fn 0 (vs + vs) (d2 x.ofLp x.ofLp) -/ simp [d2]
    have s1 : ∑ m ∈ range nM, ip (uF m) u * (fF m x * vF (m / nk) x * u2 x) = u2 x * ip (H vs x 0) (lin nM fP fun m => ip (uF m) u * vF (m / nk) x) := by
      rw [map_lin, mul_sum]; /-> ⊢ … = ∑ i ∈ range nM, u2 x * ((ip (uF i)) u * vF (i / nk) x * (ip (H vs x.ofLp 0)) (fP i)) -/ exact scongr fun m => by rw [fP_heat F]; /-> m : ℕ  ⊢ (ip (uF m)) u * (fF m x * vF (m / nk) x * u2 x) = u2 x * ((ip (uF m)) u * vF (m / nk) x * fF m x) -/ ring
    have s2 : ∑ i ∈ range nM, ∑ j ∈ range nM, NN i j * (ip (uF i) u * ip (uF j) u) * (Om * (vF (j / nk) x * vF (i / nk) x) + qF x * vF (j / nk) x * vF (i / nk) x) =
        F3d x 2 / (2 * π) * kin (lin nM fP fun m => ip (uF m) u * vF (m / nk) x) (lin nM fP fun m => ip (uF m) u * vF (m / nk) x) := by
      rw [lin, bil_sum]; simp only [mul_sum]; /-> ⊢ … = ∑ x_1 ∈ range nM, ∑ i ∈ range nM, F3d x 2 / (2 * π) * ((ip (uF x_1)) u * vF (x_1 / nk) x * (kin (fP x_1)) (fP i) * ((ip (uF i)) u * vF (i / nk) x)) -/ exact scongr fun i => scongr fun j => by rw [NN_eq F, f2]; /-> i j : ℕ  ⊢ (kin (fP i)) (fP j) / (2 * π) * ((ip (uF i)) u * (ip (uF j)) u) * … = (Om + qF x) / (2 * π) * ((ip (uF i)) u * vF (i / nk) x * (kin (fP i)) (fP j) * ((ip (uF j)) u * vF (j / nk) x)) -/ ring
    rw [← Dp_eq mH mH] at d; simp only [s1, s2]; generalize (lin nM fP fun m => ip (uF m) u * vF (m / nk) x) = g at *
    --> g : F3
    --> d : 2 * … (F3d x 2 • g) ≤ (kin (F3d x 2 • g)) (F3d x 2 • g) + (Dp ((2 * π * u2 x) • H vs x.ofLp 0)) ((2 * π * u2 x) • H vs x.ofLp 0)
    --> s1 : ∑ m ∈ range nM, (ip (uF m)) u * (fF m x * vF (m / nk) x * u2 x) = u2 x * (ip (H vs x.ofLp 0)) g
    --> s2 : … = F3d x 2 / (2 * π) * (kin g) g
    --> ⊢ pot 0 x * u x * u x + 2 * (u2 x * (ip (H vs x.ofLp 0)) g) ≤ pot 0 x * u1 x * u1 x + 2 * (Wg 1 x * u0 x * u2 x) + 2 * (Wg 0 x * (u1 - u0) x * u2 x) + (ec1 * 16 * (u0 x * u0 x) + pot 1 x * u0 x * u0 x) + (ec2 * 16 * ((u1 - u0) x * (u1 - u0) x) + pot 2 x * (u1 - u0) x * (u1 - u0) x) + kap * (u2 x * u2 x) + Lam x * u2 x * u2 x + F3d x 2 / (2 * π) * (kin g) g
    have k : 2 * (u2 x * ip (H vs x 0) g) ≤ F3d x 1 * u2 x ^ 2 + F3d x 2 / (2 * π) * kin g g := by
      simp only [map_smul, LinearMap.smul_apply, smul_eq_mul] at d; grw [← q1 (1 / F3d x 2)]; rw [w]; field_simp; /-> d : 2 * (F3d x 2 * (2 * π * u2 x * (ip (H vs x.ofLp 0)) g)) ≤ F3d x 2 * (F3d x 2 * (kin g) g) + 2 * π * u2 x * (2 * π * u2 x * (Dp (H vs x.ofLp 0)) (H vs x.ofLp 0))  ⊢ 2 ^ 2 * u2 x * (ip (H vs x.ofLp 0)) g * π * F3d x 2 ≤ 2 ^ 2 * u2 x ^ 2 * π ^ 2 * (Dp (H vs x.ofLp 0)) (H vs x.ofLp 0) * (2 - 1) + F3d x 2 ^ 2 * (kin g) g -/ linarith only [d]
    rw [f1] at k; rw [show u x = u1 x + u2 x from congrFun hu' x]; simp only [Pi.sub_apply]; /-> k : 2 * (u2 x * (ip (H vs x.ofLp 0)) g) ≤ (kap - 16 * c2c + (Lam x - Wg 2 x)) * u2 x ^ 2 + F3d x 2 / (2 * π) * (kin g) g  ⊢ pot 0 x * (u1 x + u2 x) * (u1 x + u2 x) + 2 * (u2 x * (ip (H vs x.ofLp 0)) g) ≤ … + 2 * (Wg 0 x * (u1 x - u0 x) * u2 x) + … + (ec2 * 16 * ((u1 x - u0 x) * (u1 x - u0 x)) + pot 2 x * (u1 x - u0 x) * (u1 x - u0 x)) + kap * (u2 x * u2 x) + Lam x * u2 x * u2 x + F3d x 2 / (2 * π) * (kin g) g -/ linarith only [r, k]
  --> PT : ((wp (pot 0)) u) u + 2 * ∑ i ∈ range nM, (ip (uF i)) u * ((wp (fF i)) (vF (i / nk))) u2 ≤ ((wp (pot 0)) u1) u1 + 2 * ((wp (Wg 1)) u0) u2 + 2 * ((wp (Wg 0)) (u1 - u0)) u2 + ((cw' (ec1 * 16) (pot 1)) u0) u0 + ((cw' (ec2 * 16) (pot 2)) (u1 - u0)) (u1 - u0) + kap * (ip u2) u2 + ((wp Lam) u2) u2 + ∑ i ∈ range nM, ∑ i_1 ∈ range nM, NN i i_1 * ((ip (uF i)) u * (ip (uF i_1)) u) * ((cw' Om qF) (vF (i_1 / nk))) (vF (i / nk))
  have s1 : ∑ m ∈ range nM, ip (fF m * vF (m / nk)) u * ip (uF m) u = ∑ m ∈ range nM, ip (fF m * vF (m / nk)) u1 * ip (uF m) u + ∑ m ∈ range nM, ip (uF m) u * wp (fF m) (vF (m / nk)) u2 := by
    rw [← sum_add_distrib]; /-> ⊢ … = ∑ x ∈ range nM, ((ip (fF x * vF (x / nk))) u1 * (ip (uF x)) u + (ip (uF x)) u * ((wp (fF x)) (vF (x / nk))) u2) -/ exact scongr fun m => by rw [wp_def, ← h2, map_sub]; /-> m : ℕ  ⊢ … = (ip (fF m * vF (m / nk))) u1 * (ip (uF m)) u + (ip (uF m)) u * ((ip (fF m * vF (m / nk))) u - (ip (fF m * vF (m / nk))) u1) -/ ring
  have s2 : tr2 nM (fun i j => ip (uF i) u * ip (uF j) u) (fun i j => NN i j * QV (i / nk) (j / nk)) = ∑ i ∈ range nM, ∑ j ∈ range nM, NN i j * (ip (uF i) u * ip (uF j) u) * cw' Om qF (vF (j / nk)) (vF (i / nk)) :=
    scongr fun i => scongr fun j => by simp only [QV_eq F]; /-> i j : ℕ  ⊢ NN i j * ((cw' Om qF) (vF (j / nk))) (vF (i / nk)) * ((ip (uF i)) u * (ip (uF j)) u) = NN i j * ((ip (uF i)) u * (ip (uF j)) u) * ((cw' Om qF) (vF (j / nk))) (vF (i / nk)) -/ ring
  have s3 : kin u u = kin u1 u1 - 2 * lam * ip u1 u2 + kin u2 u2 := by rw [hu']; simp only [map_add, LinearMap.add_apply, kin_ps.symm u2 u1, eO]; /-> ⊢ (kin u1) u1 + -lam * (ip u1) u2 + (-lam * (ip u1) u2 + (kin u2) u2) = … -/ ring
  have s4 : ip u u = ip u1 u1 + 2 * ip u1 u2 + ip u2 u2 := by rw [hu']; simp only [map_add, LinearMap.add_apply, ip_comm u2 u1]; /-> ⊢ (ip u1) u1 + (ip u1) u2 + ((ip u1) u2 + (ip u2) u2) = (ip u1) u1 + 2 * (ip u1) u2 + (ip u2) u2 -/ ring
  have s5 : ∀ f, ip f u = ip f u1 + ip f u2 := fun f => by rw [hu', map_add]
  rw [s1, s2, s3, s4, s5 (lin no fuF _)]; rw [map_sub (wp _), LinearMap.sub_apply] at PT
  --> PT : … ≤ … + 2 * (((wp (Wg 0)) u1) u2 - ((wp (Wg 0)) u0) u2) + ((cw' (ec1 * 16) (pot 1)) u0) u0 + … + kap * (ip u2) u2 + ((wp Lam) u2) u2 + …
  --> ⊢ (long)
  simp only [div_eq_mul_inv] at B T1 T2 T3 G2' G3 ⊢; /-> T1 : -(th1 * (kin u2) u2 + … * th1⁻¹) ≤ …;  T2 : -(th2 * (kin u2) u2 + … * th2⁻¹) ≤ …;  T3 : -(th3 * (kin u2) u2 + … * th3⁻¹) ≤ …;  G2' : … * th2⁻¹ ≤ … * th2⁻¹;  G3 : … * th3⁻¹ ≤ … * th3⁻¹  ⊢ (long) -/ linarith only [B, T1, T2, T3, G2', G3, AP, TH, PT]
lemma Mr_le {W : Type} [AddCommGroup W] [Module ℝ W] (S : Fer W) : tr2 nu (fun p q => S.g (X p) (X q)) Mr + tr2 nM (fun i j => S.g (uF i) (uF j)) (fun i j => NN i j * QV (i / nk) (j / nk))
    ≤ -(2 * tr2 nM (fun n m => S.B (S.T (uF n) (vF (n / nk)) - S.T (vF (n / nk)) (uF n)) (S.T (uF m) (vF (m / nk)) - S.T (vF (m / nk)) (uF m))) NN) := by
  refine le_trans (le_of_eq ?_) (S.rpa nM uF (fun m => vF (m / nk)) ze Cd Ct NN (F_rpa F).1 (F_rpa F).2)
  have e1 : ∀ i j, uu i j = ip (uF i) (uF j) := fun i j => symt (fun _ => mvS F _ _) fun _ => (mvS F _ _).trans (ip_comm _ _)
  have e2 : ∀ i j, uv i j = ip (uF i) (vF j) := fun i j => mvS F _ _
  have e3 : ∀ i j, vv i j = ip (vF i) (vF j) := fun i j => mvS F _ _
  have t1 : ∀ N, ∑ m ∈ range N, ∑ j ∈ range (m + 1), UL m j * S.g (uF m) (uF j) = ∑ m ∈ range N, ∑ j ∈ range N, UU m j * S.g (uF m) (uF j) := fun N => by
    --> N : ℕ
    --> ⊢ ∑ m ∈ range N, ∑ j ∈ range (m + 1), UL m j * (S.g (uF m)) (uF j) = ∑ m ∈ range N, ∑ j ∈ range N, UU m j * (S.g (uF m)) (uF j)
    induction N with
    --> ⊢ ∑ m ∈ range 0, … = ∑ m ∈ range 0, ∑ j ∈ range 0, UU m j * (S.g (uF m)) (uF j)
    | zero => rfl
    | succ N ih =>
      --> ih : ∑ m ∈ range N, ∑ j ∈ range (m + 1), UL m j * (S.g (uF m)) (uF j) = ∑ m ∈ range N, ∑ j ∈ range N, UU m j * (S.g (uF m)) (uF j)
      --> ⊢ ∑ m ∈ range (N + 1), … = ∑ m ∈ range (N + 1), ∑ j ∈ range (N + 1), UU m j * (S.g (uF m)) (uF j)
      rw [sum_range_succ, ih, sum_range_succ, rcongr (f := fun j => UL N j * S.g (uF N) (uF j)) fun j h => by rw [UL, if_neg h.ne', add_mul]]
      --> ⊢ ∑ m ∈ range N, ∑ j ∈ range N, UU m j * (S.g (uF m)) (uF j) + (∑ x ∈ range N, (UU N x * (S.g (uF N)) (uF x) + UU x N * (S.g (uF N)) (uF x)) + UL N N * (S.g (uF N)) (uF N)) = …
      simp only [sum_range_succ, sum_add_distrib, UL, if_true, S.g_comm _ (uF N)]; /-> ⊢ … + (∑ x ∈ range N, UU N x * (S.g (uF N)) (uF x) + ∑ x ∈ range N, UU x N * (S.g (uF N)) (uF x) + UU N N * (S.g (uF N)) (uF N)) = ∑ m ∈ range N, ∑ j ∈ range N, UU m j * (S.g (uF m)) (uF j) + ∑ x ∈ range N, UU N x * (S.g (uF N)) (uF x) + (∑ x ∈ range N, UU x N * (S.g (uF N)) (uF x) + UU N N * (S.g (uF N)) (uF N)) -/ ring
  have t2 : ∀ m, ∑ j ∈ range no, UVb m j * S.g (uF m) (vF j) = ∑ j ∈ range nM, UVf m j * S.g (uF m) (vF (j / nk)) := fun m => by
    --> m : ℕ
    --> ⊢ ∑ j ∈ range no, UVb m j * (S.g (uF m)) (vF j) = ∑ j ∈ range nM, UVf m j * (S.g (uF m)) (vF (j / nk))
    simp only [UVb, sum_mul]; /-> ⊢ ∑ j ∈ range no, ∑ i ∈ range nk, UVf m (j * nk + i) * (S.g (uF m)) (vF j) = … -/ exact (sum_blocks no nk fun i j => UVf m j * S.g (uF m) (vF i)).symm
  have t3 : ∑ i ∈ range no, ∑ j ∈ range no, VVb i j * S.g (vF i) (vF j) = ∑ m ∈ range nM, ∑ j ∈ range nM, VVf m j * S.g (vF (m / nk)) (vF (j / nk)) := by
    simp only [VVb, sum_mul]; refine Eq.trans (scongr fun i => sum_comm.trans (scongr fun a => ?_)) (sum_blocks no nk fun i m => ∑ j ∈ range nM, VVf m j * S.g (vF i) (vF (j / nk))).symm
    --> i a : ℕ
    --> ⊢ ∑ x ∈ range no, ∑ i_1 ∈ range nk, VVf (i * nk + a) (x * nk + i_1) * (S.g (vF i)) (vF x) = ∑ j ∈ range nM, VVf (i * nk + a) j * (S.g (vF i)) (vF (j / nk))
    exact (sum_blocks no nk fun l j => VVf (i * nk + a) j * S.g (vF i) (vF l)).symm
  unfold Mr Lu Lv; simp only [uT, tr2_add, tr2_sum, tr2_out, lin_add, lin_sum, lin_mul, ← uF.eq_1, ← vF.eq_1, map_add, map_sum, map_smul, smul_eq_mul]; rw [sum_add_distrib, t1, t3]; simp only [t2]
  have z := sum_comm (s := range nM) (t := range nM) (f := fun i j => 2 * Dm j i * ip (uF j) (vF (i / nk)) * S.g (uF i) (vF (j / nk)))
  --> z : ∑ x ∈ range nM, ∑ y ∈ range nM, 2 * Dm y x * (ip (uF y)) (vF (x / nk)) * (S.g (uF x)) (vF (y / nk)) = ∑ y ∈ range nM, ∑ x ∈ range nM, 2 * Dm y x * (ip (uF y)) (vF (x / nk)) * (S.g (uF x)) (vF (y / nk))
  --> ⊢ (long)
  refine add_right_cancel (Eq.trans ?_ (congrArg _ z.symm)); simp only [tr2, ← sum_add_distrib, ← sum_sub_distrib]; refine rcongr fun i hi => ?_
  --> i : ℕ;  hi : i < nM  ⊢ (long)
  rw [sub_add_eq_add_sub, eq_sub_iff_add_eq', ← eq_sub_iff_add_eq, ← sum_add_distrib, ← sum_sub_distrib, sum_eq_single_of_mem i (mem_range.2 hi) fun j _ h => ?_]
  · simp only [UU, UVf, VVf, Dm, e1, e2, e3, if_true]; ring
  --> j : ℕ;  x✝ : j ∈ range nM;  h : j ≠ i  ⊢ (long)
  · simp only [UU, UVf, VVf, Dm, e1, e2, e3, if_neg h.symm]; ring
lemma lamV_nonneg : 0 ≤ lamV := by have := F_par F; tauto
set_option maxHeartbeats 200000 in
theorem lower (S : St) : lowB ≤ (molecule 46 23 nuclei).energy S.ψ.1 := by
  obtain ⟨v0, n0, -, -, -, -, t2, -⟩ := F_par F
  --> v0 : 0 < vs;  n0 : 0 < vn;  t2 : 0 < th2
  have ps := fun A (h : A ∈ range 16) j (k : j ∈ range 6) => ((F_rad0 F).2.2 A (mem_range.1 h)).2 j (mem_range.1 k)
  --> ps : ∀ A ∈ range 16, ∀ j ∈ range 6, vn ≤ psj A j ∧ (pc 0 A j = 0 ∨ vs < psj A j)
  have tv : ∀ {s} A, 0 < s → Tame fun x : Space => VV s (d2 x (Rv A)) := fun A h => VV_tame h (by fun_prop) continuous_const
  have th : Tame hart := Tame.sum _ fun A h => Tame.sum _ fun j k => (tame_const _).mul (tv A (n0.trans_le (ps A h j k).1))
  have lt : ∀ N (e : ℕ → F3) M, S.Lift (fun u => tr2 N (fun i j => ip (e i) u * ip (e j) u) M) (tr2 N (fun i j => S.F.g (e i) (e j)) M) := fun N e M => .sum N fun i => .sum N fun j => (S.lift_g _ _).mul _
  have L := (((((((S.lift_kin.sub (.sum 16 fun A => (S.lift_nuc (Rp A)).mul (Zn A))).add (S.lift_pot th)).add (S.lift_one.mul kap)).add
    ((St.Lift.sum nM fun m => (S.lift_g (fF m * uF m) (vF (m / nk))).sub (S.lift_g (fF m * vF (m / nk)) (uF m))).mul 2)).add (lt n X Ms)).add (lt nM uF fun i j => NN i j * QV (i / nk) (j / nk))).add
    ((lt no vF fun i j => Dp (rF i) (rF j)).mul (1 / th2))).nonneg fun u hu => by
    --> u : Space → ℝ;  hu : C1 u  ⊢ (long)
    have h1 := onebody F hu; have h2 := rle fun A h => mul_le_mul_of_nonneg_left (coul_le hu (Rp A) n0) ((F_theta F).2 A h)
    --> h1 : 0 ≤ ((1 - eH) * (kin u) u - ((wp (pot 0)) u) u + kap * (ip u) u + 2 * ∑ m ∈ range nM, ((ip (fF m * uF m)) u * (ip (vF (m / nk))) u - (ip (fF m * vF (m / nk))) u * (ip (uF m)) u) + tr2 n (fun p q => (ip (X p)) u * (ip (X q)) u) Ms + tr2 nM (fun i j => (ip (uF i)) u * (ip (uF j)) u) fun i j => NN i j * QV (i / nk) (j / nk)) + 1 / th2 * tr2 no (fun i j => (ip (vF i)) u * (ip (vF j)) u) fun i j => (Dp (rF i)) (rF j)
    --> h2 : ∑ x ∈ range 16, Zn x * ∫ (x_1 : Space), u x_1 ^ 2 / ‖x_1 - Rp x‖ ≤ ∑ x ∈ range 16, Zn x * ((∫ (x_1 : Space), u x_1 ^ 2 * VV vn (d2 x_1.ofLp (Rp x).ofLp)) + 16 * √vn * (kin u) u)
    --> ⊢ (long)
    have h3 := HasI.le (HasI.sum 16 fun A => HasI.mul ⟨(hu.dec.sq.mul (tv A n0)).int, rfl⟩ (Zn A)) ((hasI_wp (pot_tame F 0) hu.dec hu.dec).add ⟨(hu.dec.sq.mul th).int, rfl⟩) fun x => by
      --> x : Space
      --> ⊢ ∑ i ∈ range 16, Zn i * (u x ^ 2 * VV vn (d2 x.ofLp (Rv i))) ≤ pot 0 x * u x * u x + u x ^ 2 * hart x
      simp only [pot, hart, sum_mul (range 16), mul_sum (range 16), ← sum_add_distrib]; refine rle fun A h => ?_
      --> A : ℕ;  h : A < 16
      --> ⊢ Zn A * (u x ^ 2 * VV vn (d2 x.ofLp (Rv A))) ≤ (∑ x_1 ∈ range 7, pv7 0 A x_1 * VV (ps7 A x_1) (d2 x.ofLp (Rv A))) * u x * u x + u x ^ 2 * ∑ x_1 ∈ range 6, pc 0 A x_1 * VV (psj A x_1) (d2 x.ofLp (Rv A))
      rw [← F_neut F A h]; simp [sum_range_succ, pv7, ps7]; linarith
    --> h3 : ∑ i ∈ range 16, Zn i * ∫ (x : Space), u x ^ 2 * VV vn (d2 x.ofLp (Rv i)) ≤ ((wp (pot 0)) u) u + ∫ (x : Space), u x ^ 2 * hart x
    --> ⊢ (long)
    have h4 : ∑ A ∈ range 16, Zn A * (16 * √vn * kin u u) = eH * kin u u := by rw [eH, sum_mul]; /-> ⊢ ∑ A ∈ range 16, Zn A * (16 * √vn * (kin u) u) = ∑ i ∈ range 16, Zn i * (16 * √vn) * (kin u) u -/ exact scongr fun _ => by ring
    simp only [mul_add, sum_add_distrib, show ∀ A, (Rp A).ofLp = Rv A from fun _ => rfl, h4] at h2
    --> h2 : … ≤ (∑ x ∈ range 16, Zn x * ∫ (x_1 : Space), u x_1 ^ 2 * VV vn (d2 x_1.ofLp (Rv x))) + eH * (kin u) u
    --> ⊢ (long)
    rw [ip_eq hu.dec hu.dec] at h1; simp only [← pow_two] at h1 ⊢; /-> h1 : 0 ≤ ((… + kap * ∫ (x : Space), u x ^ 2) + … + … + …) + …  ⊢ (long) -/ linarith only [h1, h2, h3]
  obtain ⟨σ, hσ⟩ : ∃ σ, σ = ∑ A ∈ range 16, ∑ j ∈ range 6, pc 0 A j • H |psj A j - vs| (Rv A) 0 := ⟨_, rfl⟩
  have mσ : σ ∈ HS := hσ ▸ HS.sum_mem fun A h => HS.sum_mem fun j k => (ps A h j k).2.elim (fun z => by simp [z]) fun z => HS.smul_mem _ (H_mem (abs_pos_of_pos (sub_pos.2 z)) _ _)
  have dσ : ∀ {s} B, 0 < s → 2 * π * Dp (H s B 0) σ = ∑ A ∈ range 16, ∑ j ∈ range 6, pc 0 A j * VV (s + |psj A j - vs|) (d2 B (Rv A)) := fun B p => by
    --> s✝ : ℝ;  B : Fin 3 → ℝ;  p : 0 < s✝
    --> ⊢ 2 * π * (Dp (H s✝ B 0)) σ = ∑ A ∈ range 16, ∑ j ∈ range 6, pc 0 A j * VV (s✝ + |psj A j - vs|) (d2 B (Rv A))
    simp only [hσ, map_sum, mul_sum]; exact sum_congr rfl fun A h => sum_congr rfl fun j k => (ps A h j k).2.elim (fun z => by simp [z]) fun z => by
      --> A : ℕ;  h : A ∈ range 16;  j : ℕ;  k : j ∈ range 6;  z : vs < psj A j
      --> ⊢ 2 * π * (Dp (H s✝ B 0)) (pc 0 A j • H |psj A j - vs| (Rv A) 0) = …
      rw [map_smul, Dp_H0 p (abs_pos_of_pos (sub_pos.2 z)), VV, smul_eq_mul]; /-> ⊢ 2 * π * (pc 0 A j * Fn 0 (s✝ + |psj A j - vs|) (d2 B (Rv A))) = pc 0 A j * (2 * π * Fn 0 (s✝ + |psj A j - vs|) (d2 B (Rv A))) -/ ring
  have O := S.onsager v0 mσ th (fun x => by
    --> x : Space  ⊢ hart x = 2 * π * (DD (H vs x.ofLp 0)) σ
    rw [← Dp_eq (H_mem v0 _ _) mσ, dσ _ v0]; /-> ⊢ hart x = ∑ A ∈ range 16, ∑ j ∈ range 6, pc 0 A j * VV (vs + |psj A j - vs|) (d2 x.ofLp (Rv A)) -/ exact sum_congr rfl fun A h => sum_congr rfl fun j k => (ps A h j k).2.elim (fun z => by simp [z]) fun z => by rw [abs_of_pos (sub_pos.2 z), add_sub_cancel])
    nM fF fP uF (fun m => vF (m / nk)) (fun m => ⟨(Dec.hs (fF_mem F m)).tame, HS_c1 (fP_mem F m), .hs (linu F _), .hs (linu F _)⟩) (fP_heat F)
  simp only [← NN_eq F] at O; rw [← Dp_eq mσ mσ] at O
  --> O : (S.ex hart - π * (Dp σ) σ - 23 * VV (vs + vs) 0 + 2 * ∑ m ∈ range nM, ((S.F.g (fF m * uF m)) (vF (m / nk)) - (S.F.g (fF m * vF (m / nk))) (uF m)) - 2 * tr2 nM (fun n m => (S.F.B ((S.F.T (uF n)) (vF (n / nk)) - (S.F.T (vF (n / nk))) (uF n))) ((S.F.T (uF m)) (vF (m / nk)) - (S.F.T (vF (m / nk))) (uF m))) fun n m => NN n m) ≤ (St.off fun i j => ∫ (x : Cf), ↑S.ψ x ^ 2 * VV (vs + vs) (d2 (x i).ofLp (x j).ofLp)) / 2
  have E : Elow = Enuc - 2 * π * Dp σ σ / 2 - 23 * VV (vs + vs) 0 - 46 * kap - 1035 * eps + Ecl - 2 * ∑ j ∈ range nfl, ip (lin n X (fld j)) (lin n X (fld j)) - 2 * lamV * (topD + errD) ^ 2 / th2 := by
    have a : 2 * π * Dp σ σ = ∑ A ∈ range 16, ∑ i ∈ range 6, pc 0 A i * ∑ B ∈ range 16, ∑ j ∈ range 6, pc 0 B j * VV (|psj A i - vs| + |psj B j - vs|) (d2 (Rv A) (Rv B)) := by
      nth_rw 1 [hσ]; simp only [map_sum, LinearMap.sum_apply]; rw [mul_sum]; refine sum_congr rfl fun A h => ?_; rw [mul_sum]
      --> A : ℕ;  h : A ∈ range 16  ⊢ ∑ i ∈ range 6, 2 * π * (Dp (pc 0 A i • H |psj A i - vs| (Rv A) 0)) σ = …
      exact sum_congr rfl fun j k => (ps A h j k).2.elim (fun z => by simp [z]) fun z => by rw [← dσ _ (abs_pos_of_pos (sub_pos.2 z))]; simp; /-> j : ℕ;  k : j ∈ range 6;  z : vs < psj A j  ⊢ 2 * π * (pc 0 A j * (Dp (H |psj A j - vs| (Rv A) 0)) σ) = pc 0 A j * (2 * π * (Dp (H |psj A j - vs| (Rv A) 0)) σ) -/ ring
    have b : ∀ j, ip (lin n X (fld j)) (lin n X (fld j)) = ∑ p ∈ range n, ∑ q ∈ range n, fld j p * fld j q * SM p q := fun j => by rw [← tr2_out]; /-> j : ℕ  ⊢ (tr2 n (fun p q => (ip (X p)) (X q)) fun p q => fld j p * fld j q) = ∑ p ∈ range n, ∑ q ∈ range n, fld j p * fld j q * SM p q -/ exact rcongr fun p a => rcongr fun q b => by rw [SM_eq F a b]
    rw [a]; simp only [b, ← VN_eq]; /-> ⊢ Elow = Enuc - (∑ x ∈ range 16, ∑ x_1 ∈ range 6, pc 0 x x_1 * ∑ x_2 ∈ range 16, ∑ x_3 ∈ range 6, pc 0 x_2 x_3 * VN (|psj x x_1 - vs| + |psj x_2 x_3 - vs|) (d2 (Rv x) (Rv x_2))) / 2 - 23 * VN (vs + vs) 0 - 46 * kap - 1035 * eps + Ecl - 2 * ∑ x ∈ range nfl, ∑ p ∈ range n, ∑ q ∈ range n, fld x p * fld x q * SM p q - 2 * lamV * (topD + errD) ^ 2 / th2 -/ rfl
  have M := Mr_le F S.F
  --> M : (tr2 nu (fun p q => (S.F.g (X p)) (X q)) Mr + tr2 nM (fun i j => (S.F.g (uF i)) (uF j)) fun i j => NN i j * QV (i / nk) (j / nk)) ≤ -(2 * tr2 nM (fun n m => (S.F.B ((S.F.T (uF n)) (vF (n / nk)) - (S.F.T (vF (n / nk))) (uF n))) ((S.F.T (uF m)) (vF (m / nk)) - (S.F.T (vF (m / nk))) (uF m))) NN)
  have C := rle fun A h => cluster F S (A := A) h; rw [sum_add_distrib, ← Ecl, ← tr2_sum, ← sum_div] at C
  --> C : (Ecl + tr2 n (fun p q => (S.F.g (X p)) (X q)) fun p q => ∑ k ∈ range 6, (∑ a ∈ range nA, emb k a p * MlG k a q + cG k p * chG k q - ∑ s ∈ range nFt, caG k s p * (cx k s * caG k s q))) ≤ (∑ i ∈ range 6, St.off fun i_1 j => ∫ (x : Cf), ↑S.ψ x ^ 2 * (1 / pker i (x i_1) (x j))) / 2
  have eM : tr2 n (fun p q => S.F.g (X p) (X q)) Ms = tr2 nu (fun p q => S.F.g (X p) (X q)) Mr + tr2 n (fun p q => S.F.g (X p) (X q)) (fun p q => ∑ A ∈ range 6, (∑ a ∈ range nA, emb A a p * MlG A a q + cG A p * chG A q - ∑ s ∈ range nFt, caG A s p * (cx A s * caG A s q)))
      + ∑ j ∈ range nfl, S.F.g (lin n X (fld j)) (lin n X (fld j)) := by
    have h : nu ≤ n := by om
    unfold Ms; rw [tr2_add _ fun p q => ∑ j ∈ range nfl, fld j p * fld j q, tr2_add _ Mcl]; refine congrArg₂ (· + ·) (congrArg₂ (· + ·) ?_ (congrArg (tr2 n _) (funext₂ fun p q => ?_))) (by simp only [tr2_sum, tr2_out])
    --> ⊢ (tr2 n (fun p q => (S.F.g (X p)) (X q)) fun p q => if p < nu ∧ q < nu then Mr p q else 0) = …
    · exact (sum_trunc h _ fun i _ k => by simp [not_lt.2 k]).trans (rcongr fun p a => (sum_trunc h _ fun i _ k => by simp [not_lt.2 k]).trans (rcongr fun q b => by simp [a, b]))
    --> p q : ℕ  ⊢ Mcl p q = …
    · rw [sum_sub_distrib]; /-> ⊢ Mcl p q = ∑ x ∈ range 6, (∑ a ∈ range nA, emb x a p * MlG x a q + cG x p * chG x q) - ∑ x ∈ range 6, ∑ s ∈ range nFt, caG x s p * (cx x s * caG x s q) -/ exact congrArg₂ (· - ·) (by simp only [emb, ite_mul, one_mul, zero_mul]) (symt (fun _ => rfl) fun _ => scongr fun _ => scongr fun _ => by rw [caT, caX]; /-> x✝² : p ≤ q  ⊢ caG x✝¹ x✝ q * (cx x✝¹ x✝ * caG x✝¹ x✝ p) = caG x✝¹ x✝ p * (cx x✝¹ x✝ * caG x✝¹ x✝ q) -/ ring)
  have FL := rle (n := nfl) fun j _ => S.F.g_le (lin n X (fld j)); rw [← mul_sum] at FL
  --> FL : ∑ x ∈ range nfl, (S.F.g (lin n X (fld x))) (lin n X (fld x)) ≤ 2 * ∑ i ∈ range nfl, (ip (lin n X (fld i))) (lin n X (fld i))
  have RS : tr2 no (fun i j => S.F.g (vF i) (vF j)) (fun i j => Dp (rF i) (rF j)) ≤ 2 * lamV * (topD + errD) ^ 2 := by
    have a := Dp_ps.tr (psd_gram (B := (2:ℝ) • ip - S.F.g) (fun z => by simpa using S.F.g_le z) no vF) rF; have b := Dp_ps.tr (F_lam F) rF
    --> a : 0 ≤ ∑ i ∈ range no, ∑ j ∈ range no, ((2 • ip - S.F.g) (vF i)) (vF j) * (Dp (rF i)) (rF j)
    --> b : 0 ≤ ∑ i ∈ range no, ∑ j ∈ range no, ((if i = j then lamV else 0) - vv i j) * (Dp (rF i)) (rF j)
    have e3 : ∀ i j, vv i j = ip (vF i) (vF j) := fun i j => mvS F _ _
    have c := (sum_le_sum_of_subset_of_nonneg (range_mono (F_low F).1) fun _ _ _ => Dp_ps.pos _).trans (nrm_up (famD F))
    --> c : ∑ i ∈ range no, (Dp (fam n (na + 1 + nW) nu CR i)) (fam n (na + 1 + nW) nu CR i) ≤ (topD + errD) ^ 2
    rw [rcongr (g := fun i => Dp (rF i) (rF i)) fun i h => by rw [rF_eq F h]] at c; replace c := mul_le_mul_of_nonneg_left c (lamV_nonneg F)
    --> c : lamV * ∑ x ∈ range no, (Dp (rF x)) (rF x) ≤ lamV * (topD + errD) ^ 2
    simp only [LinearMap.sub_apply, LinearMap.smul_apply, smul_eq_mul, sub_mul, sum_sub_distrib, e3, mul_assoc, ← mul_sum, mul_comm (S.F.g _ _)] at a b
    --> a : 0 ≤ 2 * ∑ i ∈ range no, ∑ i_1 ∈ range no, (ip (vF i)) (vF i_1) * (Dp (rF i)) (rF i_1) - ∑ x ∈ range no, ∑ x_1 ∈ range no, (Dp (rF x)) (rF x_1) * (S.F.g (vF x)) (vF x_1)
    --> b : 0 ≤ ∑ x ∈ range no, ∑ x_1 ∈ range no, (if x = x_1 then lamV else 0) * (Dp (rF x)) (rF x_1) - ∑ x ∈ range no, ∑ x_1 ∈ range no, (ip (vF x)) (vF x_1) * (Dp (rF x)) (rF x_1)
    rw [rcongr (g := fun i => lamV * Dp (rF i) (rF i)) fun i h => by simp [h], ← mul_sum] at b; rw [tr2]; /-> b : 0 ≤ lamV * ∑ i ∈ range no, (Dp (rF i)) (rF i) - …  ⊢ ∑ p ∈ range no, ∑ q ∈ range no, (Dp (rF p)) (rF q) * (S.F.g (vF p)) (vF q) ≤ 2 * lamV * (topD + errD) ^ 2 -/ linarith only [a, b, c]
  replace RS := div_le_div_of_nonneg_right RS t2.le
  --> RS : … / th2 ≤ 2 * lamV * (topD + errD) ^ 2 / th2
  have KE := St.off_le (f := fun i j => (∫ x, S.ψ.1 x ^ 2 * VV (vs + vs) (d2 (x i) (x j))) + ∑ A ∈ range 6, (∫ x, S.ψ.1 x ^ 2 * (1 / pker A (x i) (x j))) - eps) (g := fun i j => ∫ x, S.ψ.1 x ^ 2 * (1 / ‖x i - x j‖)) fun i j h => by
    --> i j : Fin 46;  h : i ≠ j
    --> ⊢ ((∫ (x : Cf), ↑S.ψ x ^ 2 * VV (vs + vs) (d2 (x i).ofLp (x j).ofLp)) + ∑ A ∈ range 6, ∫ (x : Cf), ↑S.ψ x ^ 2 * (1 / pker A (x i) (x j))) - eps ≤ ∫ (x : Cf), ↑S.ψ x ^ 2 * (1 / ‖x i - x j‖)
    clear * - F h v0
    have p0 := mul_pos (kf_pos F (t := 0) (by omega) le_rfl) (kf_pos F (t := 1) (by omega) le_rfl); have pp := fun A x y => p0.trans_le (pker_ge F A x y); have d := (dd S.ψ).sq
    --> p0 : 0 < kf 0 0 * kf 1 0;  pp : ∀ (A : ℕ) (x y : Space), 0 < pker A x y;  d : Dec fun x => ↑S.ψ x ^ 2
    have D1 := d.mul (VV_tame (add_pos v0 v0) (f := fun x : Cf => x i) (g := fun x => x j) (by fun_prop) (by fun_prop))
    --> D1 : Dec fun x => ↑S.ψ x ^ 2 * VV (vs + vs) (d2 (x i).ofLp (x j).ofLp)
    have D2 := fun A => d.mul (tame_bdd (f := fun x : Cf => 1 / pker A (x i) (x j)) (continuous_const.div₀ (pker_tame F A i j).1 fun x => (pp _ _ _).ne') _ fun x => (abs_of_pos (one_div_pos.2 (pp _ _ _))).trans_le (one_div_le_one_div_of_le p0 (pker_ge F _ _ _)))
    --> D2 : ∀ (A : ℕ), Dec fun x => ↑S.ψ x ^ 2 * (1 / pker A (x i) (x j))
    have D3 := Dec.sum (range 6) fun A _ => D2 A
    --> D3 : Dec fun x => ∑ i_1 ∈ range 6, ↑S.ψ x ^ 2 * (1 / pker i_1 (x i) (x j))
    have ae : ∀ᵐ x : Cf, x i ≠ x j := by
      refine measure_mono_null (fun x hx => ?_) (Measure.addHaar_submodule volume (LinearMap.eqLocus (LinearMap.proj (R := ℝ) (φ := fun _ : Fin 46 => Space) i) (LinearMap.proj j)) fun k => ?_)
      --> x : Cf;  hx : x ∈ {x | (fun x => x i ≠ x j) x}ᶜ
      --> ⊢ x ∈ ↑((LinearMap.proj i).eqLocus (LinearMap.proj j))
      · simpa using hx
      --> k : (LinearMap.proj i).eqLocus (LinearMap.proj j) = ⊤  ⊢ False
      · obtain ⟨z, hz⟩ := exists_ne (0 : Space); have := LinearMap.congr_fun (LinearMap.eqLocus_eq_top.1 k) (Pi.single i z); /-> z : Space;  hz : z ≠ 0;  this : (LinearMap.proj i) (Pi.single i z) = (LinearMap.proj j) (Pi.single i z) -/ simp [h.symm, hz] at this
    refine le_trans (le_of_eq ?_) (integral_mono_ae ((D1.add D3).sub (d.cmul eps)).int (S.int_pair h) (ae.mono fun x hx => ?_))
    --> ⊢ … = ∫ (x : Cf), ↑S.ψ x ^ 2 * VV (vs + vs) (d2 (x i).ofLp (x j).ofLp) + ∑ i_1 ∈ range 6, ↑S.ψ x ^ 2 * (1 / pker i_1 (x i) (x j)) - eps * ↑S.ψ x ^ 2
    · rw [integral_sub (D1.add D3).int (d.cmul eps).int, integral_add D1.int D3.int, integral_finset_sum _ fun A _ => (D2 A).int, integral_const_mul, S.one, mul_one]
    --> x : Cf;  hx : x i ≠ x j
    --> ⊢ (fun x => … + ∑ i_1 ∈ range 6, ↑S.ψ x ^ 2 * (1 / pker i_1 (x i) (x j)) - eps * ↑S.ψ x ^ 2) x ≤ (fun x => ↑S.ψ x ^ 2 * (1 / ‖x i - x j‖)) x
    · dsimp only; rw [← mul_sum]; /-> ⊢ … + ↑S.ψ x ^ 2 * ∑ i_1 ∈ range 6, 1 / pker i_1 (x i) (x j) - eps * ↑S.ψ x ^ 2 ≤ ↑S.ψ x ^ 2 * (1 / ‖x i - x j‖) -/ linarith [mul_le_mul_of_nonneg_left (kernel_le F hx) (sq_nonneg (S.ψ.1 x))]
  --> KE : (St.off fun i j => ((∫ (x : Cf), ↑S.ψ x ^ 2 * VV (vs + vs) (d2 (x i).ofLp (x j).ofLp)) + ∑ A ∈ range 6, ∫ (x : Cf), ↑S.ψ x ^ 2 * (1 / pker A (x i) (x j))) - eps) ≤ St.off fun i j => ∫ (x : Cf), ↑S.ψ x ^ 2 * (1 / ‖x i - x j‖)
  rw [St.off_sub, St.off_add, St.off_sum, St.off_const] at KE
  --> KE : ((St.off fun i j => ∫ (x : Cf), …) + ∑ k ∈ range 6, St.off fun i j => ∫ (x : Cf), ↑S.ψ x ^ 2 * (1 / pker k (x i) (x j))) - 2070 * eps ≤ …
  rw [(energy_eq nuclei_eq (dd S.ψ) (by rw [funext (St.kinetic_eq _)]; exact (Dec.sum _ fun i _ => S.dec_kin i).int)).2, S.one, enuc_eq]; refine (F_low F).2.trans ?_
  --> ⊢ Elow ≤ (∫ (x : Fin 46 → Space), kinetic (fun x => 1) (↑S.ψ) x) + (((St.off fun i j => ∫ (x : Cf), ↑S.ψ x ^ 2 * (1 / ‖x i - x j‖)) / 2 - ∑ A ∈ range 16, Zn A * ∑ i, ∫ (x : Cf), ↑S.ψ x ^ 2 * (1 / ‖x i - Rp A‖)) + Enuc * 1)
  rw [eM] at L; rw [E]; simp only [St.ex] at L O; rw [one_div_mul_eq_div] at L; /-> O : ((∑ i, ∫ (x : Cf), ↑S.ψ x ^ 2 * hart (x i)) - π * (Dp σ) σ - 23 * VV (vs + vs) 0 + … - …) ≤ …  ⊢ Enuc - 2 * π * (Dp σ) σ / 2 - 23 * VV (vs + vs) 0 - 46 * kap - 1035 * eps + Ecl - 2 * ∑ j ∈ range nfl, (ip (lin n X (fld j))) (lin n X (fld j)) - 2 * lamV * (topD + errD) ^ 2 / th2 ≤ … -/ linarith only [L, O, M, C, FL, RS, KE]
theorem final (a b : ℝ) (h1 : a ≤ lowB) (h2 : uppB ≤ b) : Claim a ∧ ¬Claim b := by
  have l : ∀ E ∈ (molecule 46 23 nuclei).energy '' {ψ | (molecule 46 23 nuclei).IsState ψ}, lowB ≤ E := by
    rintro _ ⟨ψ, ⟨s, c, p, o⟩, rfl⟩; /-> ψ : (Fin 46 → Space) → ℝ;  s : ContDiff ℝ (↑⊤) ψ;  c : HasCompactSupport ψ;  p : (molecule 46 23 nuclei).Allowed ψ;  o : ∫ (x : Fin 46 → Space), ψ x ^ 2 = 1  ⊢ lowB ≤ (molecule 46 23 nuclei).energy ψ -/ exact lower F ⟨⟨ψ, dec_compact s.continuous c⟩, s, c, fun i j a b => p i j a (decide_eq_decide.1 b), o⟩
  exact ⟨h1.trans (Real.le_sInf l (F_neg F)), not_le.2 ((upper F ⟨_, l⟩).trans_le h2)⟩
end
end
end Q
end

theorem main : Facts → Claim (-247.23633) ∧ ¬Claim (-236.98136) :=
  fun F => Q.final F _ _ (Q.F_end F).1 (Q.F_end F).2
```
